# The collapse of matter without the exclusion principle: bounds proved in Lean

## Problem

I want a rigorous lower bound on the energy that hydrogen would have if electrons were bosons. With n electrons and n protons, the lowest energy over all positions of the protons is known to fall as n^(5/3) rather than as n, so that bulk matter would collapse. I want the coefficient of n^(5/3), in hartree, in the limit of large n, and the bound must hold wherever the protons are. The Hamiltonian is the nonrelativistic Coulomb one for all the electrons, with fixed point nuclei, and the energy includes the nuclei's repulsion. I expect the lowest energy to be that of a condensate of electrons in which the protons form a body-centred cubic crystal of slowly varying density. My own calculation of that state gives the known value, -0.09502 hartree.

## Result

The exact value is between -0.0952428002 and -0.0950170867. The bounds differ by 0.24% of the size of the lower one.

## The claim in Lean 4

```lean
import Mathlib

open MeasureTheory

abbrev Space := EuclideanSpace ℝ (Fin 3)

/-- The charge of each nucleus, and the number of electrons for each. -/
abbrev Z : ℕ := 1

/-- `ψ` is a normalised state of `N` bosons. -/
def IsState (N : ℕ) (ψ : (Fin N → Space) → ℝ) : Prop :=
  ContDiff ℝ (⊤ : ℕ∞) ψ ∧ HasCompactSupport ψ ∧
    (∀ i j : Fin N, ∀ x, ψ (x ∘ Equiv.swap i j) = ψ x) ∧ ∫ x, ψ x ^ 2 = 1

noncomputable def kinetic {N : ℕ} (ψ : (Fin N → Space) → ℝ) : ℝ :=
  1 / 2 * ∫ x, ∑ i, ∑ k, fderiv ℝ ψ x (Pi.single i (EuclideanSpace.single k 1)) ^ 2

/-- The mean energy of `ψ`, if particles at `x` have the potential energy `V x`. -/
noncomputable def energy {N : ℕ} (V ψ : (Fin N → Space) → ℝ) : ℝ :=
  kinetic ψ + ∫ x, V x * ψ x ^ 2

/-- The Coulomb energy of electrons at `x` and of nuclei, each given as (charge, position). -/
noncomputable def coulomb {N : ℕ} {ι : Type} [Fintype ι] [DecidableEq ι]
    (nucleus : ι → ℝ × Space) (x : Fin N → Space) : ℝ :=
  (∑ i, ∑ j ∈ Finset.Iio i, 1 / ‖x i - x j‖) -
    (∑ i, ∑ a, (nucleus a).1 / ‖x i - (nucleus a).2‖) +
    (∑ a, ∑ b ∈ {a}ᶜ, (nucleus a).1 * (nucleus b).1 / ‖(nucleus a).2 - (nucleus b).2‖) / 2

/-- For every large enough number `n` of nuclei, wherever they lie, every state of their bosonic
electrons has energy at least `bound` times `n` to the power 5/3. -/
def Claim (bound : ℝ) : Prop :=
  ∀ᶠ n : ℕ in Filter.atTop, ∀ R : Fin n → Space, Function.Injective R →
    ∀ ψ, IsState (Z * n) ψ →
      (n : ℝ) ^ (5 / 3 : ℝ) * bound ≤ energy (coulomb fun a => ((Z : ℝ), R a)) ψ
```

## Numerical facts

These assertions were checked in ball arithmetic. The proof assumes them, as the proposition `Facts` about exact real numbers, with their definitions in the namespace `Numerics`. A body of `...` stands for an array in the certificate.

```python
bits = 320

# ---- 1. A transport certificate for the Gagliardo-Nirenberg constant gG ----
def gN() -> Nat: ...
def gJ() -> Nat: ...
def gF() -> Nat: ...
def gstep() -> Real: ...
def gS() -> Real: ...
def glam() -> Real: ...
def gG() -> Real: ...
def gw(i: Nat) -> Real: ...
def geta(i: Nat) -> Real: ...
def gP(i: Nat) -> Real: ...
def gbend(i: Nat) -> Real: ...
def gtop(i: Nat) -> Real: ...
def gbot(i: Nat) -> Real: ...
def gtilt(i: Nat) -> Real: ...
def gicpt(i: Nat) -> Real: ...
def gbeta(i: Nat) -> Real: ...
def gkappa(i: Nat) -> Real: ...

gK = gN() * gF()
@table(gF())
def frac(k: Nat) -> Real:
    return k / gF()
def lerp(a: Real, b: Real, k: Nat) -> Real:
    return a + (b - a) * frac(k % gF())
def level(k: Nat) -> Real:
    return lerp(gw(k // gF()), gw(k // gF() + 1), k)
def weight(k: Nat) -> Real:
    return lerp(geta(k // gF()), geta(k // gF() + 1), k)
def press(k: Nat) -> Real:
    return lerp(gP(k // gF()), gP(k // gF() + 1) + gbend(k // gF()) * (1 - frac(k % gF())), k)
def band(i: Nat, a: Real, b: Real, h: Real, p: Real, q: Real) -> Real:
    s = q / h ** 4
    return min(min(min(b, a - b), min(h, h ** 3 * (3 * (a ** 6 - b ** 6) / a ** 3) - (p - q))), min(min(s - gbot(i), gtop(i) - s), gtilt(i) * s + gicpt(i) - (a ** 8 - glam() * b ** 6) / h ** 6))
assert (0 < gstep() and 0 < gS() and press(gK) == 0 and 0 < level(gK) and level(gK) ** 2 <= glam()
    and all(0 <= press(k) for k in range(gK + 1))
    and all(0 < band(k // gF(), level(k), level(k + 1), weight(k), press(k), press(k + 1)) for k in range(gK))
    and all(0 < gbeta(j) for j in range(gJ()))
    and all(gicpt(i) + gkappa(j) <= min(gbot(i) * (gbeta(j) - gtilt(i)), gtop(i) * (gbeta(j) - gtilt(i))) for i in range(gN()) for j in range(gJ()))
    and gS() <= sum((((real(j) + 1) * gstep()) ** 3 - (j * gstep()) ** 3) / gbeta(j // gF()) ** 3 * (gkappa(j // gF()) - ((real(j) + 1) * gstep()) ** 2) for j in range(gJ() * gF()))
    and glam() + 262144 / level(0) ** 10 + 4 / (27 * (pi * 4 / 3) ** 2 * gS() ** 2) <= gG())

# ---- 2. The three-point bound -jC on the energy of jellium at unit density ----
def jL() -> Nat: ...
def jL1() -> Nat: ...
def jM1() -> Nat: ...
def jn() -> Nat: ...
def jM() -> Nat: ...
def jg() -> Nat: ...
def jN() -> Nat: ...
def pieces() -> Nat: ...
def shell() -> Nat: ...
def colours() -> Nat: ...
def jw() -> Nat: ...
def jG() -> Nat: ...
def jQ() -> Nat: ...
def delta() -> Real: ...
def jx() -> Real: ...
def far() -> Real: ...
def core0() -> Real: ...
def mu0() -> Real: ...
def mu1() -> Real: ...
def jC() -> Real: ...
def tmax() -> Real: ...
def cuts(i: Nat) -> Nat: ...
def knot(i: Nat) -> Real: ...
def jb(i: Nat) -> Real: ...
def jc(i: Nat) -> Real: ...
def jc1(i: Nat) -> Real: ...
def jcs(g: Nat, q: Nat) -> Real: ...
def jV(p: Nat, q: Nat, i: Nat, j: Nat) -> Real: ...
def jU1(p: Nat, q: Nat, i: Nat, j: Nat) -> Real: ...
def jU(s: Nat, p: Nat, l: Nat, q: Nat, i: Nat) -> Real: ...
def jS(s: Nat, g: Nat, m: Nat, q: Nat, a: Nat, i: Nat) -> Real: ...

core = knot(0)
reach = knot(pieces())
inner = knot(shell())
outer = knot(shell() + 1)
@table(pieces() + 1, jL() + 1, jM(), jn())
def U(p: Nat, l: Nat, q: Nat, i: Nat) -> Real:
    return sum(jU(s, p, l, q, i) for s in range(3)) if p < pieces() else 0
@table(pieces() + 1, jL1() + 1, jM1(), jn())
def U1(p: Nat, l: Nat, q: Nat, i: Nat) -> Real:
    return sum(jU1(s, l, q, i) for s in range(3)) if p < pieces() else 0
def V(s: Nat, q: Nat, i: Nat) -> Real:
    return sum(jV(p, s, q, i) for p in range(3))
@table(3, jg(), jg())
def fc(s: Nat, i: Nat, j: Nat) -> Real:
    return sum(V(s, q, i) * V(s, q, j) for q in range(jg())) / sqrt(jb(i) + jb(j)) ** 3
@table(jg(), jg())
def fb(i: Nat, j: Nat) -> Real:
    return pi * (jb(i) * jb(j) / (jb(i) + jb(j)))
def mass(s: Nat) -> Real:
    return sum(sum(V(s, q, i) / sqrt(jb(i)) ** 3 for i in range(jg())) ** 2 for q in range(jg()))
def peak(s: Nat) -> Real:
    return sum(fc(s, i, j) for i in range(jg()) for j in range(jg()))
k0 = sum(jc(q) ** 2 for q in range(jM()))
k01 = sum(jc1(q) ** 2 for q in range(jM1()))
fB = pi * jb(jg() - 1)
assert (0 < delta() and 0 < jx() and 0 < core0() and core0() <= core and 0 <= far() and 0 < jN() and jL() < 25 and jL1() <= jL()
    and all(0 < jb(i) for i in range(jg())) and all(0 < mass(s) for s in range(3)) and 0 <= mu0() and 0 <= mu1()
    and 2 * mass(2) * jx() ** 3 - peak(2) - k0 <= 2 * mu1() and 2 * mass(1) * jx() ** 3 - peak(1) - k01 + 2 * mu1() <= 2 * mu0()
    and jx() ** 3 / delta() ** 2 + 2 * delta() - 2 * jC() * jx() < (mass(0) + mass(1) + mass(2)) * jx() ** 3 - (peak(0) + peak(1) + peak(2)) - k01 - k0 and core < reach)
assert (colours() <= jw() + 1 and 2 * jw() < jn() and shell() < pieces() and tmax() <= 0
    and (inner - outer) ** 2 - core ** 2 <= tmax() * (4 * inner * outer) and -core ** 2 <= tmax() * (4 * outer * outer)
    and all(0 <= knot(p) and 2 * knot(p) <= knot(pieces() + 1) and 0 < cuts(p) and cuts(p) <= 6 for p in range(pieces() + 1)))

# The inequalities for pairs.
@table(160, 160)
def binom(n: Nat, k: Nat) -> Real:
    return choose(n, k)
def sh(a: Real, b: Real, i: Nat, m: Nat) -> Real:
    return binom(i + m, i) * a ** m * b ** i
def mid(lo: Real, hi: Real, N: Nat, i: Nat) -> Real:
    return lo + (hi - lo) / (2 * real(N)) * (2 * real(i) + 1)
@table(pieces() + 1, pieces() + 1, jL() + 1, jn(), jn())
def gram(p: Nat, r: Nat, l: Nat, i: Nat, j: Nat) -> Real:
    return sum(U(p, l, q, i) * U(r, l, q, j) for q in range(jM()))
@table(pieces() + 1, pieces() + 1, jL1() + 1, jn(), jn())
def gram1(p: Nat, r: Nat, l: Nat, i: Nat, j: Nat) -> Real:
    return sum(U1(p, l, q, i) * U1(r, l, q, j) for q in range(jM1()))
@table(pieces() + 1, 2 * jn() + 2)
def diag1(p: Nat, k: Nat) -> Real:
    return ((sum(2 * jc1(q) * U1(p, 0, q, k) for q in range(jM1())) if k < jn() else 0)
        + sum(gram1(p, p, l, i, j) if k == i + j else 0 for l in range(jL1() + 1) for i in range(jn()) for j in range(jn())) + 0)
@table(pieces() + 1, colours(), 2 * jn() + 2)
def colour(p: Nat, a: Nat, k: Nat) -> Real:
    return sum(binom(a, i) * (-inner) ** (a - i) * binom(jw() - a, j) * (-1) ** j * outer ** (jw() - a - j) if k == i + j else 0
        for i in range(a + 1) for j in range(jw() - a + 1)) if p == shell() else 0
@table(pieces() + 1, 2 * jn() + 2)
def diag(p: Nat, k: Nat) -> Real:
    return ((sum(2 * jc(q) * U(p, 0, q, k) for q in range(jM())) if k < jn() else 0)
        + sum(gram(p, p, l, i, j) if k == i + j else 0 for l in range(jL() + 1) for i in range(jn()) for j in range(jn()))
        + sum(sum(jcs(g, q) ** 2 for q in range(jQ())) * colour(p, g, k) for g in range(colours())))
@table(3, jg(), jg())
def both(s: Nat, i: Nat, j: Nat) -> Real:
    return sum(fc(t, i, j) for t in range(s + 1))
@table(jg(), jg(), 12)
def series(i: Nat, j: Nat, k: Nat) -> Real:
    return (-fb(i, j)) ** k / factorial(k)
def slack(which: Nat, constant: Real, p: Nat, r: Real, h: Real) -> Real:
    H = 2 * r * h + h ** 2
    @table(jg(), jg())
    def value(i: Nat, j: Nat) -> Real:
        return both(which, i, j) * exp(-fb(i, j) * r ** 2)
    @table(12)
    def q(k: Nat) -> Real:
        return sum(value(i, j) * series(i, j, k) for i in range(jg()) for j in range(jg()))
    @table(2 * jn() + 2)
    def s(i: Nat) -> Real:
        return sum(sh(r, 1, i, k) * ((constant if i + k == 0 else 0) + (diag1(p, i + k) + (which - 1) * diag(p, i + k))) for k in range(2 * jn() + 2 - i))
    R = max(r, 0.01)
    Y = (1 - erf(sqrt(pi) * delta() * R)) / R
    E = Y + 2 * delta() * exp(-(sqrt(pi) * delta() * R) ** 2)
    return min(min(E, 1 - fB * H), Y + E / R * (R - r) - q(0) - s(0) - abs(E / R + 2 * r * q(1) + s(1)) * h - abs(q(1)) * h ** 2
        - sum(abs(q(i + 2)) * H ** (i + 2) for i in range(10)) - sum(abs(s(i + 2)) * h ** (i + 2) for i in range(2 * jn()))
        - sum(abs(value(i, j)) for i in range(jg()) for j in range(jg())) * (fB * H) ** 12)
def piece(which: Nat, constant: Real, p: Nat, lo: Real, hi: Real, N: Nat, i: Nat) -> Real:
    return slack(which, constant, p, mid(lo, hi, N, i), (hi - lo) / (2 * real(N)))
assert (all(abs(fb(i, j)) <= fB and pi * (1.01 * delta()) ** 2 <= fb(i, j) for i in range(jg()) for j in range(jg()))
    and all(sum(abs(both(s, i, j)) * exp((pi * (1.01 * delta()) ** 2 - fb(i, j)) * far() ** 2) for i in range(jg()) for j in range(jg())) <= 0.02 * delta() for s in range(3))
    and all(0 < piece(0, mu0(), pieces(), 0, core0(), 1000, i) for i in range(1000))
    and all(0 < piece(0, 0, pieces(), core0(), reach, 2 * jN(), i) for i in range(2 * jN()))
    and all(0 < piece(1, mu1(), 0, core0(), core, jN(), i) for i in range(jN()))
    and all(0 < piece(s + 1, 0, p, knot(p), knot(p + 1), jN(), i) for s in range(2) for p in range(pieces()) for i in range(jN()))
    and all(0 < piece(s, 0, pieces(), reach, far(), 3 * jN(), i) for s in range(3) for i in range(3 * jN())))

# The kernel on the sphere of neighbours.
sD = max(16, jG() + 1)
@table(jG() + 1, sD, sD, sD)
def az(m: Nat, i: Nat, j: Nat, k: Nat) -> Real:
    return (real(1) if i + j + k == 0 else 0) if m == 0 else (
        (real(2) if m == 1 else 4) * ((az(m - 1, i - 0, j - 0, k - 1) if 0 <= i and 0 <= j and 1 <= k else 0) + -1 * ((az(m - 1, i - 1, j - 0, k - 0) if 1 <= i and 0 <= j and 0 <= k else 0)
        + (az(m - 1, i - 0, j - 1, k - 0) if 0 <= i and 1 <= j and 0 <= k else 0)) + -2 * (az(m - 1, i - 1, j - 1, k - 0) if 1 <= i and 1 <= j and 0 <= k else 0))
        + (0 if m == 1 else -16) * ((az(m - 2, i - 1, j - 1, k - 0) if 1 <= i and 1 <= j and 0 <= k else 0) + (az(m - 2, i - 2, j - 1, k - 0) if 2 <= i and 1 <= j and 0 <= k else 0)
        + (az(m - 2, i - 1, j - 2, k - 0) if 1 <= i and 2 <= j and 0 <= k else 0) + (az(m - 2, i - 2, j - 2, k - 0) if 2 <= i and 2 <= j and 0 <= k else 0)))
@table(colours(), jG() + 1, jQ(), colours(), jG() + 1)
def polar(g: Nat, m: Nat, q: Nat, a: Nat, i: Nat) -> Real:
    return sum(jS(s, g, m, q, a, i) for s in range(3))
@table(colours(), colours(), colours(), jG() + 1, jG() + 1, jG() + 1)
def polarGram(g: Nat, a: Nat, b: Nat, m: Nat, u: Nat, v: Nat) -> Real:
    return sum(polar(g, m, q, a, u) * polar(g, m, q, b, v) for q in range(jQ()))
@table(colours(), colours(), colours(), sD, sD, sD)
def star(g: Nat, a: Nat, b: Nat, i: Nat, j: Nat, k: Nat) -> Real:
    return sum(polarGram(g, a, b, m, u, v) * (az(m, i - u, j - v, k - 0) if u <= i and v <= j and 0 <= k else 0)
        for m in range(jG() + 1) for u in range(jG() + 1 - m) for v in range(jG() + 1 - m))
@table(pieces() + 1, colours(), colours(), jn())
def colourPair(p: Nat, a: Nat, b: Nat, k: Nat) -> Real:
    return sum(colour(p, a, i) * colour(p, b, j) if k == i + j else 0 for i in range(jw() + 1) for j in range(jw() + 1))
def order(s: Nat) -> Nat:
    return jL() if s == 0 else max(jL(), 2 * jG()) if s == 1 else jL1()
def size(s: Nat) -> Nat:
    return max(16, max(2 * order(s) + jn(), 3 * order(s) + 1))
@table(colours(), colours(), colours(), order(1) + 1)
def starDiag(g: Nat, a: Nat, b: Nat, k: Nat) -> Real:
    return sum(star(g, a, b, i, j, 0) if k == i + j else 0 for i in range(jG() + 1) for j in range(jG() + 1))
@table(colours(), colours(), order(1) + 1)
def starLinear(g: Nat, a: Nat, m: Nat) -> Real:
    return sum(2 * jcs(g, q) * polar(g, 0, q, a, m) for q in range(jQ())) if m < jG() + 1 else 0
def starPair(p: Nat, r: Nat, i: Nat, j: Nat, m: Nat) -> Real:
    return sum(colour(p, g, i) * colour(r, a, j) * starLinear(g, a, m) + sum(colour(p, g, i) * colourPair(r, a, b, j) * starDiag(g, a, b, m) for b in range(colours()))
        for g in range(colours()) for a in range(colours()))

# The whole kernel at a corner of a triangle, as a polynomial in the three sides.
@table(2, pieces() + 1, pieces() + 1, order(1) + 1, jn(), jn())
def radial(s: Nat, p: Nat, r: Nat, m: Nat, i: Nat, j: Nat) -> Real:
    return (sum(gram1(p, r, l, i, j) * (binom(l, m) * binom(l + m, m)) for l in range(jL1() + 1)) + 0.5 * (real(0) + 0)
        + s * (sum(gram(p, r, l, i, j) * (binom(l, m) * binom(l + m, m)) for l in range(jL() + 1)) + 0.5 * (starPair(p, r, i, j, m) + starPair(r, p, j, i, m)))) / real(4) ** m
def cornerOf(s: Nat, L: Nat, a: Nat, b: Nat, i: Nat, j: Nat, k: Nat) -> Real:
    return sum(sum((binom(m, p) * binom(2 * p, q) * (-1) ** (m - p + (2 * p - q)) * radial(s, a, b, m, i - (L - m + q), j - (L - m + (2 * p - q)))
        if L - m + (2 * p - q) <= j and j < L - m + (2 * p - q) + jn() else 0) if L - m + q <= i and i < L - m + q + jn() else 0
        for q in range(2 * p + 1)) if k == L + 2 * (m - p) else 0 for m in range(L + 1) for p in range(m + 1))
@table(pieces() + 1, pieces() + 1, size(0), size(0), size(0))
def corner0(a: Nat, b: Nat, i: Nat, j: Nat, k: Nat) -> Real:
    return cornerOf(1, order(0), a, b, i, j, k) if a <= b else 0
@table(pieces() + 1, size(1), size(1), size(1))
def corner1(a: Nat, i: Nat, j: Nat, k: Nat) -> Real:
    return cornerOf(1, order(1), min(a, shell()), max(a, shell()), i, j, k)
@table(pieces() + 1, size(3), size(3), size(3))
def corner3(b: Nat, i: Nat, j: Nat, k: Nat) -> Real:
    return cornerOf(0, order(3), 0, b, i, j, k)
def corner(s: Nat, a: Nat, b: Nat, i: Nat, j: Nat, k: Nat) -> Real:
    return corner0(a, b, i, j, k) if s == 0 else corner1(a + b - shell(), i, j, k) if s == 1 else corner3(b, i, j, k)
def raw(s: Nat, a: Nat, b: Nat, c: Nat, i: Nat, j: Nat, k: Nat) -> Real:
    return (star(a, b, c, i, j, k) + star(b, a, c, i, k, j) + star(c, a, b, j, k, i) if s == 2
        else corner(s, a, b, i, j, k) + corner(s, a, c, i, k, j) + corner(s, b, c, j, k, i))

# Branch and bound, for flat triangles (kind 0) and spherical ones (kind 1).
@table(2, 46, 46)
def halfShift(t: Nat, i: Nat, m: Nat) -> Real:
    return sh(t - 0.5, 0.5, i, m)
@table(16, 16)
def pascal(n: Nat, k: Nat) -> Nat:
    return prod(n - i for i in range(k)) // prod(i + 1 for i in range(k))
@table(16)
def two(n: Nat) -> Nat:
    return 2 ** n
@table(16, 16)
def toB(i: Nat, j: Nat) -> Real:
    return sum(real(pascal(j, a) * pascal(i, a)) * real(2) ** a * (-1) ** (j - a) / pascal(15, a) for a in range(j + 1))
def digits(x: Real, k: Nat, b: Nat) -> Nat:
    return 1 if k == 0 else (b + digits(x - b, k - 1, b // 2) if b < x else digits(x, k - 1, b // 2))
def up(x: Real) -> Nat:
    return digits(x + 140737488355328.371, 48, 140737488355328)
def miss(x: Real, n: Nat) -> Nat:
    return 0 if x + 140737488355328 <= n else 1
def grad(kind: Real, s: Real, x: Real, y: Real, z: Real, h: Real) -> Real:
    return ((1 - kind) * s + kind * (4 * y * z + 2 * (y + z - x))) * h
def apex(kind: Real, x: Real, hx: Real, y: Real, hy: Real, z: Real, hz: Real) -> Real:
    return ((1 - kind) * (x + y - z) + kind * (4 * x * y * z + 2 * (x * y + y * z + z * x) - (x ** 2 + y ** 2 + z ** 2))
        + kind * (abs((2 + 4 * z) * hx * hy) + abs((2 + 4 * y) * hx * hz) + abs((2 + 4 * x) * hy * hz) + abs(4 * hx * hy * hz)))
def room(kind: Real, x: Real, hx: Real, y: Real, hy: Real, z: Real, hz: Real) -> Real:
    return min(y - x + abs(hx) + abs(hy), min(z - y + abs(hy) + abs(hz),
        apex(kind, x, hx, y, hy, z, hz) + abs(grad(kind, 1, x, y, z, hx)) + abs(grad(kind, 1, y, x, z, hy)) + abs(grad(kind, -1, z, x, y, hz)))) + 0.000000001
def multiplier(c0: Real, c1: Real, c2: Real, c3: Real, g1: Real, g2: Real, g3: Real) -> Real:
    return abs(((c1 - c0) * g1 + (c2 - c0) * g2 + (c3 - c0) * g3) / (g1 ** 2 + g2 ** 2 + g3 ** 2 + 0.00000000000000000001))
@table(1)
def failure(i: Nat) -> Nat:  # It counts as a failed box, but it is read outside its table, so that the check stops at once.
    return 1
def root(which: Nat, a: Nat, b: Nat, c: Nat, kind: Real, D: Nat, x: Real, hx: Real, y: Real, hy: Real, z: Real, hz: Real) -> Nat:
 def inside(unused: Nat) -> Nat:
  @table(D, D, D)
  def c0(i: Nat, j: Nat, k: Nat) -> Real:
   return raw(which, a, b, c, i, j, k)
  @table(D, D)
  def sx(i: Nat, m: Nat) -> Real:
   return sh(x, hx, i, m)
  @table(D, D, D)
  def c1(j: Nat, k: Nat, i: Nat) -> Real:
   return sum(sx(i, m) * c0(i + m, j, k) for m in range(D - i))
  @table(D, D)
  def sy(i: Nat, m: Nat) -> Real:
   return sh(y, hy, i, m)
  @table(D, D, D)
  def c2(j: Nat, k: Nat, i: Nat) -> Real:
   return sum(sy(i, m) * c1(i + m, j, k) for m in range(D - i))
  @table(D, D)
  def sz(i: Nat, m: Nat) -> Real:
   return sh(z, hz, i, m)
  @table(D, D, D)
  def c3(j: Nat, k: Nat, i: Nat) -> Real:
   return sum(sz(i, m) * c2(i + m, j, k) for m in range(D - i))
  D1 = min(D, 46)
  D2 = min(D, 27)
  e3 = 0 + sum(0 if i < D1 and j < D1 and k < D1 else abs(c3(i, j, k)) for i in range(D) for j in range(D) for k in range(D))
  def half4(t4: Nat) -> Nat:
   x4 = x + hx * (t4 - 0.5)
   h4 = hx * 0.5
   @table(D1, D1, D1)
   def c4(j: Nat, k: Nat, i: Nat) -> Real:
    return sum(halfShift(t4, i, m) * c3(i + m, j, k) for m in range(D1 - i))
   def half5(t5: Nat) -> Nat:
    x5 = y + hy * (t5 - 0.5)
    h5 = hy * 0.5
    @table(D1, D1, D1)
    def c5(j: Nat, k: Nat, i: Nat) -> Real:
     return sum(halfShift(t5, i, m) * c4(i + m, j, k) for m in range(D1 - i))
    def half6(t6: Nat) -> Nat:
     x6 = z + hz * (t6 - 0.5)
     h6 = hz * 0.5
     def inside6(unused6: Nat) -> Nat:
      @table(D1, D1, D1)
      def c6(j: Nat, k: Nat, i: Nat) -> Real:
       return sum(halfShift(t6, i, m) * c5(i + m, j, k) for m in range(D1 - i))
      e6 = e3 + sum(0 if i < D2 and j < D2 and k < D2 else abs(c6(i, j, k)) for i in range(D1) for j in range(D1) for k in range(D1))
      def half7(t7: Nat) -> Nat:
       x7 = x4 + h4 * (t7 - 0.5)
       h7 = h4 * 0.5
       @table(D2, D2, D2)
       def c7(j: Nat, k: Nat, i: Nat) -> Real:
        return sum(halfShift(t7, i, m) * c6(i + m, j, k) for m in range(D2 - i))
       def half8(t8: Nat) -> Nat:
        x8 = x5 + h5 * (t8 - 0.5)
        h8 = h5 * 0.5
        @table(D2, D2, D2)
        def c8(j: Nat, k: Nat, i: Nat) -> Real:
         return sum(halfShift(t8, i, m) * c7(i + m, j, k) for m in range(D2 - i))
        def half9(t9: Nat) -> Nat:
         x9 = x6 + h6 * (t9 - 0.5)
         h9 = h6 * 0.5
         def inside9(unused9: Nat) -> Nat:
          @table(D2, D2, D2)
          def c9(j: Nat, k: Nat, i: Nat) -> Real:
           return sum(halfShift(t9, i, m) * c8(i + m, j, k) for m in range(D2 - i))
          e9 = e6 + sum(0 if i < 16 and j < 16 and k < 16 else abs(c9(i, j, k)) for i in range(D2) for j in range(D2) for k in range(D2))
          scale = abs(140000000000000 / (e9 + sum(abs(c9(i, j, k)) for i in range(16) for j in range(16) for k in range(16))))
          @table(16, 16, 16)
          def c10(j: Nat, k: Nat, i: Nat) -> Real:
           return sum(toB(i, m) * c9(m, j, k) for m in range(16))
          @table(16, 16, 16)
          def c11(j: Nat, k: Nat, i: Nat) -> Real:
           return sum(toB(i, m) * c10(m, j, k) for m in range(16))
          @table(16, 16, 16)
          def c12(j: Nat, k: Nat, i: Nat) -> Real:
           return sum(toB(i, m) * c11(m, j, k) for m in range(16))
          @table(16, 16, 16)
          def c13(i: Nat, j: Nat, k: Nat) -> Nat:
           return up(scale * (c12(i, j, k) + e9))
          def whole(unused13: Nat) -> Nat:
           def tilted13(u: Nat) -> Nat:
            g1 = grad(kind, 1, x7, x8, x9, h7)
            g2 = grad(kind, 1, x8, x7, x9, h8)
            g3 = grad(kind, -1, x9, x7, x8, h9)
            l = multiplier(c13(7, 7, 7), c13(8, 7, 7), c13(7, 8, 7), c13(7, 7, 8), g1, g2, g3)
            g0 = 7.5 * (apex(kind, x7, h7, x8, h8, x9, h9) - g1 - g2 - g3)
            n0 = up(l * g0)
            n1 = up(l * g1)
            n2 = up(l * g2)
            n3 = up(l * g3)
            return miss(l * g0, n0) + miss(l * g1, n1) + miss(l * g2, n2) + miss(l * g3, n3) + sum(min(1, c13(i, j, k) + n0 + n1 * i + n2 * j + n3 * k - 140737488355328 * (2 + i + j + k)) for i in range(16) for j in range(16) for k in range(16))
           def half14(t14: Nat) -> Nat:
            x14 = x7 + h7 * (t14 - 0.5)
            h14 = h7 * 0.5
            @table(16, 16, 16)
            def c14(j: Nat, k: Nat, i: Nat) -> Nat:
             n = i if t14 == 0 else 15 - i
             o = t14 * i
             return sum(pascal(n, m) * c13(o + m, j, k) for m in range(n + 1)) // two(n) + 1
            def half15(t15: Nat) -> Nat:
             x15 = x8 + h8 * (t15 - 0.5)
             h15 = h8 * 0.5
             @table(16, 16, 16)
             def c15(j: Nat, k: Nat, i: Nat) -> Nat:
              n = i if t15 == 0 else 15 - i
              o = t15 * i
              return sum(pascal(n, m) * c14(o + m, j, k) for m in range(n + 1)) // two(n) + 1
             def half16(t16: Nat) -> Nat:
              x16 = x9 + h9 * (t16 - 0.5)
              h16 = h9 * 0.5
              @table(16, 16, 16)
              def c16(j: Nat, k: Nat, i: Nat) -> Nat:
               n = i if t16 == 0 else 15 - i
               o = t16 * i
               return sum(pascal(n, m) * c15(o + m, j, k) for m in range(n + 1)) // two(n) + 1
              def tilted16(u: Nat) -> Nat:
               g1 = grad(kind, 1, x14, x15, x16, h14)
               g2 = grad(kind, 1, x15, x14, x16, h15)
               g3 = grad(kind, -1, x16, x14, x15, h16)
               l = multiplier(c16(7, 7, 7), c16(8, 7, 7), c16(7, 8, 7), c16(7, 7, 8), g1, g2, g3)
               g0 = 7.5 * (apex(kind, x14, h14, x15, h15, x16, h16) - g1 - g2 - g3)
               n0 = up(l * g0)
               n1 = up(l * g1)
               n2 = up(l * g2)
               n3 = up(l * g3)
               return miss(l * g0, n0) + miss(l * g1, n1) + miss(l * g2, n2) + miss(l * g3, n3) + sum(min(1, c16(i, j, k) + n0 + n1 * i + n2 * j + n3 * k - 140737488355328 * (2 + i + j + k)) for i in range(16) for j in range(16) for k in range(16))
              def half17(t17: Nat) -> Nat:
               x17 = x14 + h14 * (t17 - 0.5)
               h17 = h14 * 0.5
               … (20 more lines like those above)
                  return sum(pascal(n, m) * c18(o + m, j, k) for m in range(n + 1)) // two(n) + 1
                 def tilted19(u: Nat) -> Nat:
                  g1 = grad(kind, 1, x17, x18, x19, h17)
                  g2 = grad(kind, 1, x18, x17, x19, h18)
                  g3 = grad(kind, -1, x19, x17, x18, h19)
                  l = multiplier(c19(7, 7, 7), c19(8, 7, 7), c19(7, 8, 7), c19(7, 7, 8), g1, g2, g3)
                  g0 = 7.5 * (apex(kind, x17, h17, x18, h18, x19, h19) - g1 - g2 - g3)
                  n0 = up(l * g0)
                  n1 = up(l * g1)
                  n2 = up(l * g2)
                  n3 = up(l * g3)
                  return miss(l * g0, n0) + miss(l * g1, n1) + miss(l * g2, n2) + miss(l * g3, n3) + sum(min(1, c19(i, j, k) + n0 + n1 * i + n2 * j + n3 * k - 140737488355328 * (2 + i + j + k)) for i in range(16) for j in range(16) for k in range(16))
                 def half20(t20: Nat) -> Nat:
                  x20 = x17 + h17 * (t20 - 0.5)
                  h20 = h17 * 0.5
                  … (311 more lines like those above)
                                             return miss(l * g0, n0) + miss(l * g1, n1) + miss(l * g2, n2) + miss(l * g3, n3) + sum(min(1, c46(i, j, k) + n0 + n1 * i + n2 * j + n3 * k - 140737488355328 * (2 + i + j + k)) for i in range(16) for j in range(16) for k in range(16))
                                            return 0 if room(kind, x44, h44, x45, h45, x46, h46) < 0 or sum(c46(i, j, k) - 140737488355328 for i in range(16) for j in range(16) for k in range(16)) == 0 or tilted46(0) == 0 else failure(1 if show(x44) + show(x45) + show(x46) + show(e9) + show(1 / scale) > 0 else 2)
                                           return sum(half46(t) for t in range(2))
                                          return sum(half45(t) for t in range(2))
                                         return 0 if room(kind, x41, h41, x42, h42, x43, h43) < 0 or sum(c43(i, j, k) - 140737488355328 for i in range(16) for j in range(16) for k in range(16)) == 0 or tilted43(0) == 0 else sum(half44(t) for t in range(2))
                                        return sum(half43(t) for t in range(2))
                                       return sum(half42(t) for t in range(2))
                                      return 0 if room(kind, x38, h38, x39, h39, x40, h40) < 0 or sum(c40(i, j, k) - 140737488355328 for i in range(16) for j in range(16) for k in range(16)) == 0 or tilted40(0) == 0 else sum(half41(t) for t in range(2))
                                     return sum(half40(t) for t in range(2))
                                    return sum(half39(t) for t in range(2))
                                   return 0 if room(kind, x35, h35, x36, h36, x37, h37) < 0 or sum(c37(i, j, k) - 140737488355328 for i in range(16) for j in range(16) for k in range(16)) == 0 or tilted37(0) == 0 else sum(half38(t) for t in range(2))
                                  return sum(half37(t) for t in range(2))
                                 return sum(half36(t) for t in range(2))
                                return 0 if room(kind, x32, h32, x33, h33, x34, h34) < 0 or sum(c34(i, j, k) - 140737488355328 for i in range(16) for j in range(16) for k in range(16)) == 0 or tilted34(0) == 0 else sum(half35(t) for t in range(2))
                               … (20 more lines like those above)
           return 0 if room(kind, x7, h7, x8, h8, x9, h9) < 0 or sum(c13(i, j, k) - 140737488355328 for i in range(16) for j in range(16) for k in range(16)) == 0 or tilted13(0) == 0 else sum(half14(t) for t in range(2))
          return (0 if 0 < scale else 1) + sum(miss(scale * (c12(i, j, k) + e9), c13(i, j, k)) for i in range(16) for j in range(16) for k in range(16)) + whole(0)
         return 0 if room(kind, x7, h7, x8, h8, x9, h9) < 0 else inside9(0)
        return sum(half9(t) for t in range(2))
       return sum(half8(t) for t in range(2))
      return sum(half7(t) for t in range(2))
     return 0 if room(kind, x4, h4, x5, h5, x6, h6) < 0 else inside6(0)
    return sum(half6(t) for t in range(2))
   return sum(half5(t) for t in range(2))
  return sum(half4(t) for t in range(2))
 return 0 if room(kind, x, hx, y, hy, z, hz) < 0 else inside(0)
def boxes(which: Nat, a: Nat, b: Nat, c: Nat, kind: Real, D: Nat, x0: Real, x1: Real, y0: Real, y1: Real, z0: Real, z1: Real, A: Nat, B: Nat, C: Nat, p: Nat) -> Nat:
    return root(which, a, b, c, kind, D, mid(x0, x1, A, p % A), (x1 - x0) / (2 * real(A)), mid(y0, y1, B, p // A % B), (y1 - y0) / (2 * real(B)),
        mid(z0, z1, C, p // A // B), (z1 - z0) / (2 * real(C))) if p // A // B < C else 0
def flat(a: Nat, b: Nat, c: Nat, p: Nat) -> Nat:
    s = 1 if b == shell() and (a == shell() or c == shell()) else 0
    return boxes(s, a, b, c, 0, size(s), knot(a), knot(a + 1), knot(b), knot(b + 1), knot(c), knot(c + 1), cuts(a), cuts(b), cuts(c) * (s + 1), p) if a <= b and b <= c else 0
def sphere(a: Nat, b: Nat, c: Nat, p: Nat) -> Nat:
    return boxes(2, a, b, c, 1, sD, -1, tmax(), -1, tmax(), -1, tmax(), 2, 2, 2, p)
assert all(flat(p % pieces(), p // pieces() % pieces(), p // pieces() // pieces() % (pieces() + 1), p // pieces() // pieces() // (pieces() + 1)) == 0
    for p in range(pieces() * (pieces() * ((pieces() + 1) * 432))))
assert all(sphere(p % colours(), p // colours() % colours(), p // colours() // colours() % colours(), p // colours() // colours() // colours()) == 0
    for p in range(colours() * (colours() * (colours() * 432))))
assert (all(boxes(3, 0, 0, 0, 0, size(3), core0(), reach, core0(), reach, core0(), reach, 4, 4, 4, p) == 0 for p in range(432))
    and all(boxes(3, 0, 0, pieces(), 0, size(3), core0(), reach, core0(), reach, reach, 2 * reach, 4, 3, 4, p) == 0 for p in range(432)))

# ---- 3. The lower bound ----
assert 0 < jC() and 0 < gG() and -0.0952428002 < show(-real(1) ** 3 * (jC() * gG()) ** 2 / 2)

# ---- 4. The upper bound: a condensate, and a body-centred cubic crystal ----
def tm() -> Nat: ...
def ty() -> Real: ...
def tc(i: Nat) -> Real: ...
def te(i: Nat) -> Real: ...

def tail(k: Real) -> Real:
    return (1 - erf(sqrt(pi * k))) / sqrt(k)
madelung = 12 * exp(-2 * pi) / pi + 13 * exp(-4 * pi) / (4 * pi) - 4 + (6 * tail(1) + 12 * tail(2) + 8 * tail(3) + 8 * tail(4) + 8 * tail(3 / 4) + 24 * tail(11 / 4) + 32 * tail(19 / 4))
def plain0(b: Real) -> Real:
    return 1 / sqrt(b) ** 3
def plain1(b: Real) -> Real:
    return sum(tc(k) * plain0(b + te(k)) for k in range(tm()))
def plain2(b: Real) -> Real:
    return sum(tc(k) * plain1(b + te(k)) for k in range(tm()))
def plain3(b: Real) -> Real:
    return sum(tc(k) * plain2(b + te(k)) for k in range(tm()))
def plain4(b: Real) -> Real:
    return sum(tc(k) * plain3(b + te(k)) for k in range(tm()))
def plain5(b: Real) -> Real:
    return sum(tc(k) * plain4(b + te(k)) for k in range(tm()))
def plain6(b: Real) -> Real:
    return sum(tc(k) * plain5(b + te(k)) for k in range(tm()))
def plain7(b: Real) -> Real:
    return sum(tc(k) * plain6(b + te(k)) for k in range(tm()))
def plain8(b: Real) -> Real:
    return sum(tc(k) * plain7(b + te(k)) for k in range(tm()))
def second0(b: Real) -> Real:
    return 3 / (2 * pi * b) * (1 / sqrt(b) ** 3)
def second1(b: Real) -> Real:
    return sum(tc(k) * second0(b + te(k)) for k in range(tm()))
def second2(b: Real) -> Real:
    return sum(tc(k) * second1(b + te(k)) for k in range(tm()))
def second3(b: Real) -> Real:
    return sum(tc(k) * second2(b + te(k)) for k in range(tm()))
def second4(b: Real) -> Real:
    return sum(tc(k) * second3(b + te(k)) for k in range(tm()))
tM = plain6(0)
tP = plain8(0)
tT = sum(36 * pi ** 2 * (tc(k) * te(k)) * (tc(l) * te(l)) * second4(te(k) + te(l)) for k in range(tm()) for l in range(tm()))
assert (all(0 < te(k) for k in range(tm())) and 0 < tM and 0 < ty() and 2 * tM * ty() ** 3 < 1 and madelung < 0
    and show((1 * (tT / tM) + real(1) ** 2 * (madelung * ty() * (tP / tM))) / 2) < -0.0950170867)
```

The certificate's arrays, by value or by size: jL = 16; jn = 16; jM = 21; jg = 17; jN = 12000; pieces = 3; shell = 1; colours = 3; jw = 4; jG = 13; jQ = 43; tmax = -0.05080645111290327; cuts = [1, 2, 2, 3]; knot = [1.3, 1.55, 2.5, 3.85, 7.7]; jcs: 3 × 43; jS: 3 × 3 × 14 × 43 × 3 × 14; delta = 0.33; jx = 0.6203504908994; far = 12.0; mu1 = 0.019928118719765194; mu0 = 0.15057419322932902; core0 = 1.05; jL1 = 12; jM1 = 14; jc1: 14; jU1: 3 × 13 × 14 × 16; jC = 1.4459421714344518; jb: 17; jc: 21; jU: 3 × 3 × 17 × 21 × 16; jV: 3 × 3 × 17 × 17; gw: 5335; geta: 5335; gP: 5335; gbend: 5334; gtop: 5332; gbot: 5332; gtilt: 5332; gicpt: 5332; gbeta: 4000; gkappa: 4000; gN = 5332; gJ = 4000; gF = 8000; gstep = 7.788628351011032e-07; gS = 0.4096783926598574; glam = 0.2515348165589675; gG = 0.3018423345052072; tm = 6; tc: 6; te: 6; ty = 0.06527275893035493.

The calls to `show` printed:

```text
[-0.09524280012337048009978649 +/- 1.89e-27]
[-0.09501708684336060918497773 +/- 4.41e-27]
```

## Proof

Comments that start with `-->` or `/->` are Lean's own output: what is new in the first goal and its hypotheses before the next tactic, apart from very long entries. In them, … is a subterm that hasn't changed since that goal or hypothesis was last shown.

```lean
open MeasureTheory
noncomputable section
namespace BH
open Set Metric Filter Topology ENNReal

/-! ## Prékopa–Leindler, Brunn–Minkowski and the isoperimetric inequality -/

lemma bm1 {a b : ℝ} (ha : 0 < a) (hb : 0 < b) {A B C : Set ℝ} (hA : MeasurableSet A)
    (hB : MeasurableSet B) (nA : A.Nonempty) (nB : B.Nonempty)
    (h : ∀ x ∈ A, ∀ y ∈ B, a * x + b * y ∈ C) :
    ENNReal.ofReal a * volume A + ENNReal.ofReal b * volume B ≤ volume C := …  -- left out, as it's proved elsewhere

def PL (a b : ℝ) (E : Type) [MeasureSpace E] [Add E] [SMul ℝ E] : Prop :=
  ∀ f g h : E → ℝ≥0∞, Measurable f → Measurable g → Measurable h →
    (∀ x y, f x ^ a * g y ^ b ≤ h (a • x + b • y)) → (∫⁻ x, f x) ^ a * (∫⁻ x, g x) ^ b ≤ ∫⁻ x, h x

lemma cake {f : ℝ → ℝ≥0∞} (hf : Measurable f) :
    ∫⁻ t in Ioi (0:ℝ), volume {x | ENNReal.ofReal t < f x} = ∫⁻ x, f x := by
  have hs : MeasurableSet {p : ℝ × ℝ | ENNReal.ofReal p.1 < f p.2} :=
    measurableSet_lt (by fun_prop) (by fun_prop)
  refine ((Measure.prod_apply (μ := volume.restrict (Ioi 0)) (ν := volume) hs).symm.trans
    (Measure.prod_apply_symm hs)).trans (lintegral_congr fun x => ?_)
  --> x : ℝ  ⊢ (volume.restrict (Ioi 0)) ((fun x_1 => (x_1, x)) ⁻¹' {p | ENNReal.ofReal p.1 < f p.2}) = f x
  rw [Measure.restrict_apply' measurableSet_Ioi]
  --> ⊢ volume ((fun x_1 => (x_1, x)) ⁻¹' {p | ENNReal.ofReal p.1 < f p.2} ∩ Ioi 0) = f x
  by_cases h : f x = ∞
  --> h : f x = ∞
  · simp [h]
  --> h : ¬f x = ∞
  · convert (Real.volume_Ioo (a := 0) (b := (f x).toReal)) using 2
    --> ⊢ (fun x_1 => (x_1, x)) ⁻¹' {p | ENNReal.ofReal p.1 < f p.2} ∩ Ioi 0 = Ioo 0 (f x).toReal
    · ext t; simp only [mem_inter_iff, mem_preimage, mem_setOf_eq, mem_Ioi, mem_Ioo]
      --> t : ℝ  ⊢ ENNReal.ofReal t < f x ∧ 0 < t ↔ 0 < t ∧ t < (f x).toReal
      rw [and_comm]; /-> ⊢ 0 < t ∧ ENNReal.ofReal t < f x ↔ 0 < t ∧ t < (f x).toReal -/ exact and_congr_right fun ht => ENNReal.ofReal_lt_iff_lt_toReal ht.le h
    --> ⊢ f x = ENNReal.ofReal ((f x).toReal - 0)
    · simp [h]

lemma pl1 {a b : ℝ} (ha : 0 < a) (hb : 0 < b) (hab : a + b = 1) : PL a b ℝ := by
  have ra : ∀ x : ℝ≥0∞, x ^ a * x ^ b = x := fun x => by
    --> x : ℝ≥0∞  ⊢ x ^ a * x ^ b = x
    rw [← ENNReal.rpow_add_of_nonneg _ _ ha.le hb.le, hab, ENNReal.rpow_one]
  have s1 : ∀ f g h : ℝ → ℝ≥0∞, Measurable f → Measurable g → Measurable h → iSup f = 1 → iSup g = 1 →
      (∀ x y, f x ^ a * g y ^ b ≤ h (a • x + b • y)) → (∫⁻ x, f x) ^ a * (∫⁻ x, g x) ^ b ≤ ∫⁻ x, h x := by
    intro f g h hf hg hh sf sg H
    --> f g h : ℝ → ℝ≥0∞;  hf : Measurable f;  hg : Measurable g;  hh : Measurable h;  sf : iSup f = 1
    --> sg : iSup g = 1;  H : ∀ (x y : ℝ), f x ^ a * g y ^ b ≤ h (a • x + b • y)
    have := ENNReal.young_inequality ((∫⁻ x, f x) ^ a) ((∫⁻ x, g x) ^ b)
      (Real.HolderConjugate.inv_inv ha hb hab)
    --> this : (∫⁻ (x : ℝ), f x) ^ a * (∫⁻ (x : ℝ), g x) ^ b ≤ ((∫⁻ (x : ℝ), f x) ^ a) ^ a⁻¹ / ENNReal.ofReal a⁻¹ + ((∫⁻ (x : ℝ), g x) ^ b) ^ b⁻¹ / ENNReal.ofReal b⁻¹
    rw [ENNReal.rpow_rpow_inv ha.ne', ENNReal.rpow_rpow_inv hb.ne', ENNReal.ofReal_inv_of_pos ha,
      ENNReal.ofReal_inv_of_pos hb, ENNReal.div_eq_inv_mul, ENNReal.div_eq_inv_mul, inv_inv, inv_inv] at this
    --> this : … ≤ (ENNReal.ofReal a * ∫⁻ (x : ℝ), f x) + ENNReal.ofReal b * ∫⁻ (x : ℝ), g x
    refine this.trans ?_
    --> ⊢ (ENNReal.ofReal a * ∫⁻ (x : ℝ), f x) + ENNReal.ofReal b * ∫⁻ (x : ℝ), g x ≤ ∫⁻ (x : ℝ), h x
    rw [← cake hf, ← cake hg, ← cake hh, ← lintegral_const_mul' _ _ ofReal_ne_top,
      ← lintegral_const_mul' _ _ ofReal_ne_top]
    --> ⊢ (∫⁻ (a_1 : ℝ) in Ioi 0, ENNReal.ofReal a * volume {x | ENNReal.ofReal a_1 < f x}) + ∫⁻ (a : ℝ) in Ioi 0, ENNReal.ofReal b * volume {x | ENNReal.ofReal a < g x} ≤ ∫⁻ (t : ℝ) in Ioi 0, volume {x | ENNReal.ofReal t < h x}
    refine (le_lintegral_add _ _).trans (lintegral_mono fun t => ?_)
    --> t : ℝ
    --> ⊢ ENNReal.ofReal a * volume {x | ENNReal.ofReal t < f x} + ENNReal.ofReal b * volume {x | ENNReal.ofReal t < g x} ≤ volume {x | ENNReal.ofReal t < h x}
    by_cases ht : ENNReal.ofReal t < 1
    --> ht : ENNReal.ofReal t < 1
    · refine bm1 ha hb (measurableSet_lt measurable_const hf) (measurableSet_lt measurable_const hg)
        ((lt_iSup_iff (f := f)).1 (ht.trans_eq sf.symm)) ((lt_iSup_iff (f := g)).1 (ht.trans_eq sg.symm)) fun x hx y hy => lt_of_lt_of_le ?_ (H x y)
      --> x : ℝ;  hx : x ∈ {x | ENNReal.ofReal t < f x};  y : ℝ;  hy : y ∈ {x | ENNReal.ofReal t < g x}
      --> ⊢ ENNReal.ofReal t < f x ^ a * g y ^ b
      rw [← ra (ENNReal.ofReal t)]
      --> ⊢ ENNReal.ofReal t ^ a * ENNReal.ofReal t ^ b < f x ^ a * g y ^ b
      exact ENNReal.mul_lt_mul (ENNReal.rpow_lt_rpow hx ha) (ENNReal.rpow_lt_rpow hy hb)
    --> ht : ¬ENNReal.ofReal t < 1
    · have e : ∀ f : ℝ → ℝ≥0∞, iSup f = 1 → {x | ENNReal.ofReal t < f x} = ∅ := fun f sf =>
        eq_empty_of_forall_notMem fun x hx => ht (sf ▸ lt_iSup_iff.2 ⟨x, hx⟩)
      simp only [e f sf, e g sg]; /-> ⊢ ENNReal.ofReal a * volume ∅ + ENNReal.ofReal b * volume ∅ ≤ volume {x | ENNReal.ofReal t < h x} -/ simp
  have s2 : ∀ f g h : ℝ → ℝ≥0∞, Measurable f → Measurable g → Measurable h → iSup f ≠ ∞ → iSup g ≠ ∞ →
      (∀ x y, f x ^ a * g y ^ b ≤ h (a • x + b • y)) → (∫⁻ x, f x) ^ a * (∫⁻ x, g x) ^ b ≤ ∫⁻ x, h x := by
    intro f g h hf hg hh sf sg H
    --> f g h : ℝ → ℝ≥0∞;  hf : Measurable f;  hg : Measurable g;  hh : Measurable h;  sf : iSup f ≠ ∞
    --> sg : iSup g ≠ ∞;  H : ∀ (x y : ℝ), f x ^ a * g y ^ b ≤ h (a • x + b • y)
    by_cases f0 : iSup f = 0
    --> f0 : iSup f = 0
    · simp [ENNReal.iSup_eq_zero.1 f0, ha]
    --> f0 : ¬iSup f = 0
    by_cases g0 : iSup g = 0
    --> g0 : iSup g = 0
    · simp [ENNReal.iSup_eq_zero.1 g0, hb]
    --> g0 : ¬iSup g = 0
    have := s1 (fun x => (iSup f)⁻¹ * f x) (fun x => (iSup g)⁻¹ * g x)
      (fun x => ((iSup f)⁻¹ ^ a * (iSup g)⁻¹ ^ b) * h x) (by fun_prop) (by fun_prop) (by fun_prop)
      (by rw [← ENNReal.mul_iSup]; /-> ⊢ (iSup f)⁻¹ * ⨆ i, f i = 1 -/ exact ENNReal.inv_mul_cancel f0 sf)
      (by rw [← ENNReal.mul_iSup]; exact ENNReal.inv_mul_cancel g0 sg) (fun x y => by
        --> x y : ℝ
        --> ⊢ ((iSup f)⁻¹ * f x) ^ a * ((iSup g)⁻¹ * g y) ^ b ≤ (iSup f)⁻¹ ^ a * (iSup g)⁻¹ ^ b * h (a • x + b • y)
        rw [ENNReal.mul_rpow_of_nonneg _ _ ha.le, ENNReal.mul_rpow_of_nonneg _ _ hb.le, mul_mul_mul_comm]
        --> ⊢ (iSup f)⁻¹ ^ a * (iSup g)⁻¹ ^ b * (f x ^ a * g y ^ b) ≤ (iSup f)⁻¹ ^ a * (iSup g)⁻¹ ^ b * h (a • x + b • y)
        gcongr; /-> ⊢ f x ^ a * g y ^ b ≤ h (a • x + b • y) -/ exact H x y)
    --> this : (∫⁻ (x : ℝ), (iSup f)⁻¹ * f x) ^ a * (∫⁻ (x : ℝ), (iSup g)⁻¹ * g x) ^ b ≤ ∫⁻ (x : ℝ), (iSup f)⁻¹ ^ a * (iSup g)⁻¹ ^ b * h x
    rw [lintegral_const_mul _ hf, lintegral_const_mul _ hg, lintegral_const_mul _ hh,
      ENNReal.mul_rpow_of_nonneg _ _ ha.le, ENNReal.mul_rpow_of_nonneg _ _ hb.le, mul_mul_mul_comm] at this
    --> this : (iSup f)⁻¹ ^ a * (iSup g)⁻¹ ^ b * ((∫⁻ (a : ℝ), f a ∂volume) ^ a * (∫⁻ (a : ℝ), g a ∂volume) ^ b) ≤ (iSup f)⁻¹ ^ a * (iSup g)⁻¹ ^ b * ∫⁻ (a : ℝ), h a ∂volume
    refine (ENNReal.mul_le_mul_iff_right ?_ ?_).1 this
    --> ⊢ (iSup f)⁻¹ ^ a * (iSup g)⁻¹ ^ b ≠ 0
    · exact mul_ne_zero (ENNReal.rpow_pos_of_nonneg (ENNReal.inv_pos.2 sf) ha.le).ne' (ENNReal.rpow_pos_of_nonneg (ENNReal.inv_pos.2 sg) hb.le).ne'
    --> ⊢ (iSup f)⁻¹ ^ a * (iSup g)⁻¹ ^ b ≠ ∞
    · exact ENNReal.mul_ne_top (ENNReal.rpow_ne_top_of_nonneg ha.le (ENNReal.inv_ne_top.2 f0)) (ENNReal.rpow_ne_top_of_nonneg hb.le (ENNReal.inv_ne_top.2 g0))
  intro f g h hf hg hh H
  --> f g h : ℝ → ℝ≥0∞;  hf : Measurable f;  hg : Measurable g;  hh : Measurable h
  --> H : ∀ (x y : ℝ), f x ^ a * g y ^ b ≤ h (a • x + b • y)
  --> ⊢ (∫⁻ (x : ℝ), f x) ^ a * (∫⁻ (x : ℝ), g x) ^ b ≤ ∫⁻ (x : ℝ), h x
  have e : ∀ (f : ℝ → ℝ≥0∞) (a : ℝ), 0 < a → Measurable f → (∫⁻ x, f x) ^ a = ⨆ n : ℕ, (∫⁻ x, min (f x) n) ^ a := by
    intro f a ha hf
    --> ha✝ : 0 < a✝;  hab : a✝ + b = 1;  ra : ∀ (x : ℝ≥0∞), x ^ a✝ * x ^ b = x
    --> s1 : ∀ (f g h : ℝ → ℝ≥0∞), Measurable f → Measurable g → Measurable h → iSup f = 1 → iSup g = 1 → (∀ (x y : ℝ), f x ^ a✝ * g y ^ b ≤ h (a✝ • x + b • y)) → (∫⁻ (x : ℝ), f x) ^ a✝ * (∫⁻ (x : ℝ), g x) ^ b ≤ ∫⁻ (x : ℝ), h x
    --> s2 : ∀ (f g h : ℝ → ℝ≥0∞), Measurable f → Measurable g → Measurable h → iSup f ≠ ∞ → iSup g ≠ ∞ → (∀ (x y : ℝ), f x ^ a✝ * g y ^ b ≤ h (a✝ • x + b • y)) → (∫⁻ (x : ℝ), f x) ^ a✝ * (∫⁻ (x : ℝ), g x) ^ b ≤ ∫⁻ (x : ℝ), h x
    --> hf✝ : Measurable f✝;  H : ∀ (x y : ℝ), f✝ x ^ a✝ * g y ^ b ≤ h (a✝ • x + b • y)
    refine Eq.trans ?_ ((ENNReal.orderIsoRpow a ha).map_iSup fun n : ℕ => ∫⁻ x, min (f x) n)
    --> ⊢ (∫⁻ (x : ℝ), f x) ^ a = (orderIsoRpow a ha) (⨆ i, ∫⁻ (x : ℝ), min (f x) ↑i)
    rw [← lintegral_iSup (by intro n; fun_prop) (fun m n hmn x => by dsimp only; /-> m n : ℕ;  hmn : m ≤ n;  x : ℝ  ⊢ min (f x) ↑m ≤ min (f x) ↑n -/ gcongr)]
    --> ⊢ (∫⁻ (x : ℝ), f x) ^ a = (orderIsoRpow a ha) (∫⁻ (a : ℝ), ⨆ n, min (f a) ↑n)
    simp [← inf_iSup_eq, ENNReal.iSup_natCast]
  rw [e f a ha hf, e g b hb hg, ENNReal.iSup_mul]
  --> ⊢ ⨆ i, (∫⁻ (x : ℝ), min (f x) ↑i) ^ a * ⨆ n, (∫⁻ (x : ℝ), min (g x) ↑n) ^ b ≤ ∫⁻ (x : ℝ), h x
  simp only [ENNReal.mul_iSup, iSup_le_iff]
  --> ⊢ ∀ (i i_1 : ℕ), (∫⁻ (x : ℝ), min (f x) ↑i) ^ a * (∫⁻ (x : ℝ), min (g x) ↑i_1) ^ b ≤ ∫⁻ (x : ℝ), h x
  intro m n
  --> m n : ℕ  ⊢ (∫⁻ (x : ℝ), min (f x) ↑m) ^ a * (∫⁻ (x : ℝ), min (g x) ↑n) ^ b ≤ ∫⁻ (x : ℝ), h x
  refine s2 _ _ h (by fun_prop) (by fun_prop) hh (ne_top_of_le_ne_top (natCast_ne_top m) (by simp))
    (ne_top_of_le_ne_top (natCast_ne_top n) (by simp)) fun x y => le_trans ?_ (H x y)
  --> x y : ℝ  ⊢ min (f x) ↑m ^ a * min (g y) ↑n ^ b ≤ f x ^ a * g y ^ b
  gcongr <;> simp

lemma pl_prod {a b : ℝ} {E : Type} [MeasureSpace E] [SFinite (volume : Measure E)] [Add E] [SMul ℝ E]
    (h1 : PL a b ℝ) (h2 : PL a b E) : PL a b (ℝ × E) := by
  intro f g h hf hg hh H
  --> f g h : ℝ × E → ℝ≥0∞;  hf : Measurable f;  hg : Measurable g;  hh : Measurable h
  --> H : ∀ (x y : ℝ × E), f x ^ a * g y ^ b ≤ h (a • x + b • y)
  --> ⊢ (∫⁻ (x : ℝ × E), f x) ^ a * (∫⁻ (x : ℝ × E), g x) ^ b ≤ ∫⁻ (x : ℝ × E), h x
  rw [Measure.volume_eq_prod, lintegral_prod _ hf.aemeasurable, lintegral_prod _ hg.aemeasurable, lintegral_prod _ hh.aemeasurable]
  --> ⊢ (∫⁻ (x : ℝ) (y : E), f (x, y)) ^ a * (∫⁻ (x : ℝ) (y : E), g (x, y)) ^ b ≤ ∫⁻ (x : ℝ) (y : E), h (x, y)
  exact h1 _ _ _ hf.lintegral_prod_right' hg.lintegral_prod_right' hh.lintegral_prod_right' fun x y =>
    h2 _ _ _ (by fun_prop) (by fun_prop) (by fun_prop) fun u v => H (x, u) (y, v)

lemma pl3 {a b : ℝ} (ha : 0 < a) (hb : 0 < b) (hab : a + b = 1) : PL a b Space := by
  have h1 := pl1 ha hb hab
  --> h1 : PL a b ℝ
  have mp : MeasurePreserving (fun p : ℝ × ℝ × ℝ => (!₂[p.1, p.2.1, p.2.2] : Space)) := by
    have := ((PiLp.volume_preserving_toLp (Fin 3)).comp (volume_preserving_piFinSuccAbove (fun _ : Fin 3 => ℝ) 0).symm).comp
      ((MeasurePreserving.id (volume : Measure ℝ)).prod (volume_preserving_finTwoArrow ℝ).symm)
    --> this : MeasurePreserving ((WithLp.toLp 2 ∘ ⇑(MeasurableEquiv.piFinSuccAbove (fun x => ℝ) 0).symm) ∘ Prod.map id ⇑MeasurableEquiv.finTwoArrow.symm) (volume.prod volume) volume
    convert this using 1
    --> ⊢ (fun p => !₂[p.1, p.2.1, p.2.2]) = (WithLp.toLp 2 ∘ ⇑(MeasurableEquiv.piFinSuccAbove (fun x => ℝ) 0).symm) ∘ Prod.map id ⇑MeasurableEquiv.finTwoArrow.symm
    · ext p i; /-> p : ℝ × ℝ × ℝ;  i : Fin 3  ⊢ !₂[p.1, p.2.1, p.2.2].ofLp i = ((… ∘ …) p).ofLp i -/ fin_cases i <;> rfl
    --> ⊢ volume = volume.prod volume
    · rfl
  intro f g h hf hg hh H
  --> f g h : Space → ℝ≥0∞;  hf : Measurable f;  hg : Measurable g;  hh : Measurable h
  --> H : ∀ (x y : Space), f x ^ a * g y ^ b ≤ h (a • x + b • y)
  --> ⊢ (∫⁻ (x : Space), f x) ^ a * (∫⁻ (x : Space), g x) ^ b ≤ ∫⁻ (x : Space), h x
  rw [← mp.lintegral_comp hf, ← mp.lintegral_comp hg, ← mp.lintegral_comp hh]
  --> ⊢ (∫⁻ (a : ℝ × ℝ × ℝ), f !₂[a.1, a.2.1, a.2.2] ∂volume) ^ a * (∫⁻ (a : ℝ × ℝ × ℝ), g !₂[a.1, a.2.1, a.2.2] ∂volume) ^ b ≤ ∫⁻ (a : ℝ × ℝ × ℝ), h !₂[a.1, a.2.1, a.2.2] ∂volume
  refine pl_prod h1 (pl_prod h1 h1) _ _ _ (hf.comp mp.measurable) (hg.comp mp.measurable) (hh.comp mp.measurable) fun x y => (H _ _).trans (le_of_eq ?_)
  --> x y : ℝ × ℝ × ℝ
  --> ⊢ h (a • !₂[x.1, x.2.1, x.2.2] + b • !₂[y.1, y.2.1, y.2.2]) = h !₂[(a • x + b • y).1, (a • x + b • y).2.1, (a • x + b • y).2.2]
  congr 1; ext i; /-> i : Fin 3  ⊢ ….ofLp i = ….ofLp i -/ fin_cases i <;> simp

/-- The volume of the unit ball. -/
def vB : ℝ := Real.pi * 4 / 3
lemma vB_pos : 0 < vB := by unfold vB; /-> ⊢ 0 < Real.pi * 4 / 3 -/ positivity

lemma vol_ball (z : Space) {r : ℝ} (hr : 0 ≤ r) : volume (ball z r) = ENNReal.ofReal (vB * r ^ 3) := by
  rw [EuclideanSpace.volume_ball_fin_three, ← ENNReal.ofReal_pow hr, ← ENNReal.ofReal_mul (by positivity), mul_comm, vB]

lemma bm3 {A C : Set Space} (hA : MeasurableSet A) (hC : MeasurableSet C) {r h : ℝ} (hr : 0 < r) (hh : 0 < h)
    (vA : ENNReal.ofReal (vB * r ^ 3) ≤ volume A) (H : ∀ x ∈ A, ∀ y : Space, ‖y‖ < h → x + y ∈ C) :
    ENNReal.ofReal (vB * (r + h) ^ 3) ≤ volume C := by
  have ha : 0 < r / (r + h) := by positivity
  have hb : 0 < h / (r + h) := by positivity
  have hab : r / (r + h) + h / (r + h) = 1 := by field_simp
  have m1 : MeasurableSet ((fun x : Space => (r / (r + h)) • x) ⁻¹' A) := hA.preimage (by fun_prop)
  have m2 : MeasurableSet ((fun x : Space => (h / (r + h)) • x) ⁻¹' ball 0 h) := measurableSet_ball.preimage (by fun_prop)
  have := pl3 ha hb hab _ _ _ (measurable_one.indicator m1) (measurable_one.indicator m2) (measurable_one.indicator hC) (fun x y => by
    --> x y : Space
    --> ⊢ ((fun x => (r / (r + h)) • x) ⁻¹' A).indicator 1 x ^ (r / (r + h)) * ((fun x => (h / (r + h)) • x) ⁻¹' ball 0 h).indicator 1 y ^ (h / (r + h)) ≤ C.indicator 1 ((r / (r + h)) • x + (h / (r + h)) • y)
    by_cases hx : x ∈ (fun x : Space => (r / (r + h)) • x) ⁻¹' A
    --> hx : x ∈ (fun x => (r / (r + h)) • x) ⁻¹' A
    · by_cases hy : y ∈ (fun x : Space => (h / (r + h)) • x) ⁻¹' ball 0 h
      --> hy : y ∈ (fun x => (h / (r + h)) • x) ⁻¹' ball 0 h
      · rw [indicator_of_mem hx, indicator_of_mem hy, indicator_of_mem (H _ hx _ (mem_ball_zero_iff.1 hy))]; /-> ⊢ 1 x ^ (r / (r + h)) * 1 y ^ (h / (r + h)) ≤ 1 ((fun x => (r / (r + h)) • x) x + (fun x => (h / (r + h)) • x) y) -/ simp
      --> hy : y ∉ (fun x => (h / (r + h)) • x) ⁻¹' ball 0 h
      · rw [indicator_of_notMem hy, ENNReal.zero_rpow_of_pos hb]; /-> ⊢ ((fun x => (r / (r + h)) • x) ⁻¹' A).indicator 1 x ^ (r / (r + h)) * 0 ≤ C.indicator 1 ((r / (r + h)) • x + (h / (r + h)) • y) -/ simp
    --> hx : x ∉ (fun x => (r / (r + h)) • x) ⁻¹' A
    · rw [indicator_of_notMem hx, ENNReal.zero_rpow_of_pos ha]; /-> ⊢ 0 * ((fun x => (h / (r + h)) • x) ⁻¹' ball 0 h).indicator 1 y ^ (h / (r + h)) ≤ C.indicator 1 ((r / (r + h)) • x + (h / (r + h)) • y) -/ simp)
  --> this : (∫⁻ (x : Space), ((fun x => (r / (r + h)) • x) ⁻¹' A).indicator 1 x) ^ (r / (r + h)) * (∫⁻ (x : Space), ((fun x => (h / (r + h)) • x) ⁻¹' ball 0 h).indicator 1 x) ^ (h / (r + h)) ≤ ∫⁻ (x : Space), C.indicator 1 x
  rw [lintegral_indicator_one m1, lintegral_indicator_one m2, lintegral_indicator_one hC] at this
  --> this : volume … ^ (r / (r + h)) * volume … ^ (h / (r + h)) ≤ volume C
  have e : ∀ (s : ℝ) (A : Set Space), 0 < s → ENNReal.ofReal (vB * s ^ 3) ≤ volume A →
      ENNReal.ofReal (vB * (r + h) ^ 3) ≤ volume ((fun x : Space => (s / (r + h)) • x) ⁻¹' A) := by
    intro s A hs vA
    --> hA : MeasurableSet A✝;  vA✝ : ENNReal.ofReal (vB * r ^ 3) ≤ volume A✝
    --> H : ∀ x ∈ A✝, ∀ (y : Space), ‖y‖ < h → x + y ∈ C
    --> m1 : MeasurableSet ((fun x => (r / (r + h)) • x) ⁻¹' A✝)
    --> this : volume ((fun x => (r / (r + h)) • x) ⁻¹' A✝) ^ (r / (r + h)) * … ≤ volume C;  s : ℝ
    --> hs : 0 < s;  vA : ENNReal.ofReal (vB * s ^ 3) ≤ volume A
    rw [Measure.addHaar_preimage_smul _ (by positivity), finrank_euclideanSpace_fin, abs_of_pos (by positivity)]
    --> ⊢ ENNReal.ofReal (vB * (r + h) ^ 3) ≤ ENNReal.ofReal ((s / (r + h)) ^ 3)⁻¹ * volume A
    grw [← vA]
    --> ⊢ ENNReal.ofReal (vB * (r + h) ^ 3) ≤ ENNReal.ofReal ((s / (r + h)) ^ 3)⁻¹ * ENNReal.ofReal (vB * s ^ 3)
    rw [← ENNReal.ofReal_mul (by positivity)]
    --> ⊢ ENNReal.ofReal (vB * (r + h) ^ 3) ≤ ENNReal.ofReal (((s / (r + h)) ^ 3)⁻¹ * (vB * s ^ 3))
    apply le_of_eq; congr 1; /-> ⊢ vB * (r + h) ^ 3 = ((s / (r + h)) ^ 3)⁻¹ * (vB * s ^ 3) -/ field_simp
  grw [← e r A hr vA, ← e h _ hh (vol_ball 0 hh.le).ge] at this
  --> this : ENNReal.ofReal (vB * (r + h) ^ 3) ^ (r / (r + h)) * ENNReal.ofReal (vB * (r + h) ^ 3) ^ (h / (r + h)) ≤ volume C
  rwa [← ENNReal.rpow_add_of_nonneg _ _ ha.le hb.le, hab, ENNReal.rpow_one] at this

lemma exists_cube {v : ℝ} (hv : 0 ≤ v) : ∃ r : ℝ, 0 ≤ r ∧ r ^ 3 = v :=
  ⟨v ^ ((3:ℕ)⁻¹ : ℝ), by positivity, Real.rpow_inv_natCast_pow hv (by norm_num)⟩

lemma level_finite {ρ : Space → ℝ} (hc : HasCompactSupport ρ) {A : Set Space} (h : ∀ x ∈ A, 0 < ρ x) : volume A ≠ ∞ :=
  ne_top_of_le_ne_top hc.measure_lt_top.ne (measure_mono fun x hx => subset_tsupport _ (h x hx).ne')

lemma iso_open {ρ : Space → ℝ} (hρ : ContDiff ℝ 1 ρ) (hc : HasCompactSupport ρ) {a a' b r ε : ℝ} (ha : 0 < a)
    (ha' : a < a') (hr : 0 < r) (hε : 0 < ε) (hv : ENNReal.ofReal (vB * r ^ 3) ≤ volume {x | b ≤ ρ x}) :
    ENNReal.ofReal (3 * vB * r ^ 2 * (b - a')) ≤ ∫⁻ x in ρ ⁻¹' Ico a b, ENNReal.ofReal (‖fderiv ℝ ρ x‖ + ε) := by
  have cρ := hρ.continuous
  --> cρ : Continuous ρ
  have vp := vB_pos
  --> vp : 0 < vB
  have cd : Continuous (fderiv ℝ ρ) := hρ.continuous_fderiv one_ne_zero
  obtain ⟨M, hM⟩ := cd.bounded_above_of_compact_support (hc.fderiv ℝ)
  --> M : ℝ;  hM : ∀ (x : Space), ‖fderiv ℝ ρ x‖ ≤ M
  obtain ⟨δ, hδ, Hδ⟩ := Metric.uniformContinuous_iff.1 ((hc.fderiv ℝ).uniformContinuous_of_continuous cd) ε hε
  --> δ : ℝ;  hδ : δ > 0;  Hδ : ∀ ⦃a b : Space⦄, dist a b < δ → dist (fderiv ℝ ρ a) (fderiv ℝ ρ b) < ε
  have M0 : 0 ≤ M := (norm_nonneg _).trans (hM 0)
  obtain ⟨h, hh, h1, h2⟩ : ∃ h, 0 < h ∧ h ≤ δ ∧ h * (M + ε) ≤ a' - a :=
    ⟨min δ ((a' - a) / (M + ε)), lt_min hδ (div_pos (by linarith) (by linarith)), min_le_left _ _,
      (le_div_iff₀ (by linarith)).1 (min_le_right _ _)⟩
  set S : Set (ℝ × Space) := {p | ρ p.2 ≤ p.1} ∩ {p | p.1 < ρ p.2 + h * (‖fderiv ℝ ρ p.2‖ + ε)} with hS
  have mS : MeasurableSet S := (measurableSet_le (by fun_prop) (by fun_prop)).inter (measurableSet_lt (by fun_prop) (by fun_prop))
  have k1 : ∀ t ∈ Ioo a' b, ENNReal.ofReal (h * (3 * vB * r ^ 2)) ≤ volume.restrict (ρ ⁻¹' Ico a b) (Prod.mk t ⁻¹' S) := by
    intro t ht
    --> t : ℝ;  ht : t ∈ Ioo a' b
    have fin : volume {x | t < ρ x} ≠ ∞ := level_finite hc fun x (hx : t < ρ x) => by linarith [ht.1]
    obtain ⟨s, s0, hs⟩ := exists_cube (v := (volume {x | t < ρ x}).toReal / vB) (by positivity)
    --> s : ℝ;  s0 : 0 ≤ s;  hs : s ^ 3 = (volume {x | t < ρ x}).toReal / vB
    have es : ENNReal.ofReal (vB * s ^ 3) = volume {x | t < ρ x} := by
      rw [hs, mul_div_cancel₀ _ vp.ne', ofReal_toReal fin]
    have rs : r ≤ s := by
      have := hv.trans ((measure_mono fun x hx => lt_of_lt_of_le ht.2 hx).trans es.ge)
      --> this : ENNReal.ofReal (vB * r ^ 3) ≤ ENNReal.ofReal (vB * s ^ 3)
      rw [ofReal_le_ofReal_iff (by positivity)] at this
      --> this : vB * r ^ 3 ≤ vB * s ^ 3
      exact le_of_pow_le_pow_left₀ (n := 3) (by norm_num) s0 (le_of_mul_le_mul_left this vp)
    have := bm3 (C := {x | t < ρ x + h * (‖fderiv ℝ ρ x‖ + ε)}) (measurableSet_lt measurable_const cρ.measurable)
      (measurableSet_lt (by fun_prop) (by fun_prop)) (hr.trans_le rs) hh es.le (fun x (hx : t < ρ x) y hy => by
        --> x : Space;  hx : t < ρ x;  y : Space;  hy : ‖y‖ < h
        --> ⊢ x + y ∈ {x | t < ρ x + h * (‖fderiv ℝ ρ x‖ + ε)}
        have := (convex_ball (x + y) h).norm_image_sub_le_of_norm_fderiv_le (f := ρ) (𝕜 := ℝ) (C := ‖fderiv ℝ ρ (x + y)‖ + ε) (x := x) (y := x + y)
          (fun z _ => hρ.differentiable one_ne_zero z) (fun z hz => by
            --> z : Space;  hz : z ∈ ball (x + y) h  ⊢ ‖fderiv ℝ ρ z‖ ≤ ‖fderiv ℝ ρ (x + y)‖ + ε
            have := Hδ (lt_of_lt_of_le (mem_ball.1 hz) h1)
            --> this : dist (fderiv ℝ ρ z) (fderiv ℝ ρ (x + y)) < ε
            rw [dist_eq_norm] at this
            --> this : ‖fderiv ℝ ρ z - fderiv ℝ ρ (x + y)‖ < ε
            linarith [norm_sub_norm_le (fderiv ℝ ρ z) (fderiv ℝ ρ (x + y))]) (by simpa using hy) (mem_ball_self hh)
        --> this : ‖ρ (x + y) - ρ x‖ ≤ (‖fderiv ℝ ρ (x + y)‖ + ε) * ‖x + y - x‖
        rw [add_sub_cancel_left] at this
        --> this : ‖ρ (x + y) - ρ x‖ ≤ (‖fderiv ℝ ρ (x + y)‖ + ε) * ‖y‖
        have := (abs_le.1 this).1
        --> this : -((‖fderiv ℝ ρ (x + y)‖ + ε) * ‖y‖) ≤ ρ (x + y) - ρ x
        show t < _
        --> ⊢ t < ρ (x + y) + h * (‖fderiv ℝ ρ (x + y)‖ + ε)
        nlinarith [norm_nonneg (fderiv ℝ ρ (x + y))])
    --> this : ENNReal.ofReal (vB * (s + h) ^ 3) ≤ volume {x | t < ρ x + h * (‖fderiv ℝ ρ x‖ + ε)}
    rw [Measure.restrict_apply (mS.preimage measurable_prodMk_left)]
    --> ⊢ ENNReal.ofReal (h * (3 * vB * r ^ 2)) ≤ volume (Prod.mk t ⁻¹' S ∩ ρ ⁻¹' Ico a b)
    refine le_trans ?_ ((le_measure_diff (s₁ := {x | t < ρ x + h * (‖fderiv ℝ ρ x‖ + ε)}) (s₂ := {x | t < ρ x})).trans (measure_mono ?_))
    --> ⊢ ENNReal.ofReal (h * (3 * vB * r ^ 2)) ≤ volume {x | t < ρ x + h * (‖fderiv ℝ ρ x‖ + ε)} - volume {x | t < ρ x}
    · grw [← this]
      --> ⊢ ENNReal.ofReal (h * (3 * vB * r ^ 2)) ≤ ENNReal.ofReal (vB * (s + h) ^ 3) - volume {x | t < ρ x}
      rw [← es, ← ofReal_sub _ (by positivity)]
      --> ⊢ ENNReal.ofReal (h * (3 * vB * r ^ 2)) ≤ ENNReal.ofReal (vB * (s + h) ^ 3 - vB * s ^ 3)
      apply ofReal_le_ofReal
      --> ⊢ h * (3 * vB * r ^ 2) ≤ vB * (s + h) ^ 3 - vB * s ^ 3
      grw [rs]
      --> ⊢ h * (3 * vB * s ^ 2) ≤ vB * (s + h) ^ 3 - vB * s ^ 3
      nlinarith [show 0 ≤ vB * (3 * s * h ^ 2 + h ^ 3) by positivity]
    --> ⊢ {x | t < ρ x + h * (‖fderiv ℝ ρ x‖ + ε)} \ {x | t < ρ x} ⊆ Prod.mk t ⁻¹' S ∩ ρ ⁻¹' Ico a b
    · rintro x ⟨x1 : t < _, x2 : ¬ t < _⟩
      --> x : Space;  x1 : t < ρ x + h * (‖fderiv ℝ ρ x‖ + ε);  x2 : ¬t < ρ x
      --> ⊢ x ∈ Prod.mk t ⁻¹' S ∩ ρ ⁻¹' Ico a b
      push Not at x2
      --> x2 : ρ x ≤ t
      exact ⟨⟨x2, x1⟩, by nlinarith [hM x, ht.1], by linarith [ht.2]⟩
  have k2 := (setLIntegral_mono' (μ := volume) measurableSet_Ioo k1).trans ((Measure.prod_apply mS).symm.trans (Measure.prod_apply_symm mS)).le
  --> k2 : ∫⁻ (x : ℝ) in Ioo a' b, ENNReal.ofReal (h * (3 * vB * r ^ 2)) ≤ ∫⁻ (y : Space) in ρ ⁻¹' Ico a b, (volume.restrict (Ioo a' b)) ((fun x => (x, y)) ⁻¹' S) ∂volume
  rw [setLIntegral_const, Real.volume_Ioo, ← ofReal_mul (by positivity), mul_assoc, ofReal_mul hh.le] at k2
  --> k2 : ENNReal.ofReal h * ENNReal.ofReal (3 * vB * r ^ 2 * (b - a')) ≤ …
  refine (ENNReal.mul_le_mul_iff_right (ofReal_pos.2 hh).ne' ofReal_ne_top).1 (k2.trans ?_)
  --> ⊢ ∫⁻ (y : Space) in ρ ⁻¹' Ico a b, (volume.restrict (Ioo a' b)) ((fun x => (x, y)) ⁻¹' S) ∂volume ≤ ENNReal.ofReal h * …
  rw [← lintegral_const_mul' _ _ ofReal_ne_top]
  --> ⊢ … ≤ ∫⁻ (a : Space) in ρ ⁻¹' Ico a b, ENNReal.ofReal h * ENNReal.ofReal (‖fderiv ℝ ρ a‖ + ε)
  refine lintegral_mono fun x => (Measure.restrict_apply_le _ _).trans ?_
  --> x : Space
  --> ⊢ volume ((fun x_1 => (x_1, x)) ⁻¹' S) ≤ ENNReal.ofReal h * ENNReal.ofReal (‖fderiv ℝ ρ x‖ + ε)
  change volume (Ico (ρ x) (ρ x + h * (‖fderiv ℝ ρ x‖ + ε))) ≤ _
  --> ⊢ volume (Ico (ρ x) (ρ x + h * (‖fderiv ℝ ρ x‖ + ε))) ≤ ENNReal.ofReal h * ENNReal.ofReal (‖fderiv ℝ ρ x‖ + ε)
  rw [Real.volume_Ico, add_sub_cancel_left, ofReal_mul hh.le]

lemma iso {ρ : Space → ℝ} (hρ : ContDiff ℝ 1 ρ) (hc : HasCompactSupport ρ) {a b r : ℝ} (ha : 0 < a)
    (hr : 0 ≤ r) (hv : vB * r ^ 3 = volume.real {x | b ≤ ρ x}) :
    3 * vB * r ^ 2 * (b - a) ≤ ∫ x in ρ ⁻¹' Ico a b, ‖fderiv ℝ ρ x‖ := by
  rcases hr.eq_or_lt with rfl | hr
  --> hr : 0 ≤ 0;  hv : vB * 0 ^ 3 = volume.real {x | b ≤ ρ x}
  --> ⊢ 3 * vB * 0 ^ 2 * (b - a) ≤ ∫ (x : Space) in ρ ⁻¹' Ico a b, ‖fderiv ℝ ρ x‖
  · simp; /-> ⊢ 0 ≤ ∫ (x : Space) in ρ ⁻¹' Ico a b, ‖fderiv ℝ ρ x‖ -/ positivity
  --> hr : 0 < r
  have fin : volume (ρ ⁻¹' Ico a b) ≠ ∞ := level_finite hc fun x hx => ha.trans_le hx.1
  have i1 : IntegrableOn (fun x => ‖fderiv ℝ ρ x‖) (ρ ⁻¹' Ico a b) :=
    ((hρ.continuous_fderiv one_ne_zero).integrable_of_hasCompactSupport (hc.fderiv ℝ)).norm.integrableOn
  have : ∀ ε > 0, 3 * vB * r ^ 2 * (b - (a + ε)) - volume.real (ρ ⁻¹' Ico a b) * ε ≤ ∫ x in ρ ⁻¹' Ico a b, ‖fderiv ℝ ρ x‖ := by
    intro ε hε
    --> ε : ℝ;  hε : ε > 0
    have := iso_open hρ hc (b := b) ha (lt_add_of_pos_right a hε) hr hε (hv ▸ ofReal_toReal_le)
    --> this : ENNReal.ofReal (3 * vB * r ^ 2 * (b - (a + ε))) ≤ ∫⁻ (x : Space) in ρ ⁻¹' Ico a b, ENNReal.ofReal (‖fderiv ℝ ρ x‖ + ε)
    have i2 : IntegrableOn (fun _ => ε) (ρ ⁻¹' Ico a b) := integrableOn_const fin
    --> i2 : IntegrableOn (fun x => ε) (ρ ⁻¹' Ico a b) volume
    rw [← ofReal_integral_eq_lintegral_ofReal (i1.fun_add i2) (ae_of_all _ fun x => by positivity),
      ofReal_le_ofReal_iff (by positivity), integral_add i1 i2, setIntegral_const, smul_eq_mul] at this
    --> this : 3 * vB * r ^ 2 * (b - (a + ε)) ≤ (∫ (a : Space) in ρ ⁻¹' Ico a b, ‖fderiv ℝ ρ a‖) + volume.real (ρ ⁻¹' Ico a b) * ε
    linarith
  refine le_of_tendsto (x := 𝓝[>] (0:ℝ)) ?_ (eventually_nhdsWithin_of_forall this)
  --> ⊢ Tendsto (fun x => 3 * vB * r ^ 2 * (b - (a + x)) - volume.real (ρ ⁻¹' Ico a b) * x) (𝓝[>] 0) (𝓝 (3 * vB * r ^ 2 * (b - a)))
  exact (Continuous.tendsto' (by fun_prop) _ _ (by simp)).mono_left nhdsWithin_le_nhds

end BH
end
open MeasureTheory
noncomputable section
namespace BH
open Finset

/-! ## The sharp Gagliardo–Nirenberg inequality, by a discrete mass transport -/

lemma holder_step {ι : Type} (s : Finset ι) (w a : ι → ℝ) {b Y x Y' x' : ℝ} (hw : ∀ i ∈ s, 0 ≤ w i)
    (ha : ∀ i ∈ s, 0 ≤ a i) (hb : 0 ≤ b) (hY : 0 ≤ Y) (hx : 0 ≤ x) (hY' : 0 ≤ Y') (hx' : 0 ≤ x')
    (e1 : Y' ^ 3 = Y ^ 3 + ∑ i ∈ s, w i * a i ^ 3) (e2 : x' ^ 3 = x ^ 3 + (∑ i ∈ s, w i) * b ^ 3) :
    Y * x ^ 2 + (∑ i ∈ s, w i * a i) * b ^ 2 ≤ Y' * x' ^ 2 := by
  have am : ∀ p q : ℝ, 0 ≤ p → 0 ≤ q → 3 * p * q ^ 2 ≤ p ^ 3 + 2 * q ^ 3 := fun p q hp hq => by
    --> p q : ℝ;  hp : 0 ≤ p;  hq : 0 ≤ q  ⊢ 3 * p * q ^ 2 ≤ p ^ 3 + 2 * q ^ 3
    nlinarith [show 0 ≤ (p - q) ^ 2 * (p + 2 * q) by positivity]
  have k : ∀ ε > 0, Y * x ^ 2 + (∑ i ∈ s, w i * a i) * b ^ 2 ≤ (Y' + ε) * (x' + ε) ^ 2 := by
    intro ε hε
    --> ε : ℝ;  hε : ε > 0
    have l1 : Y' ^ 3 ≤ (Y' + ε) ^ 3 := by gcongr; /-> ⊢ Y' ≤ Y' + ε -/ linarith
    have l2 : x' ^ 3 ≤ (x' + ε) ^ 3 := by gcongr; /-> ⊢ x' ≤ x' + ε -/ linarith
    have p1 : 0 < Y' + ε := by linarith
    have p2 : 0 < x' + ε := by linarith
    generalize Y' + ε = A at *; generalize x' + ε = B at *
    --> A : ℝ;  l1 : Y' ^ 3 ≤ A ^ 3;  p1 : 0 < A;  B : ℝ;  l2 : x' ^ 3 ≤ B ^ 3;  p2 : 0 < B
    --> ⊢ Y * x ^ 2 + (∑ i ∈ s, w i * a i) * b ^ 2 ≤ A * B ^ 2
    have h1 : (∑ i ∈ s, w i * a i) * (3 * B * (b * A) ^ 2) ≤ (∑ i ∈ s, w i * a i ^ 3) * B ^ 3 + (∑ i ∈ s, w i) * (2 * (b * A) ^ 3) := by
      simp only [sum_mul, ← sum_add_distrib]
      --> ⊢ ∑ i ∈ s, w i * a i * (3 * B * (b * A) ^ 2) ≤ ∑ x ∈ s, (w x * a x ^ 3 * B ^ 3 + w x * (2 * (b * A) ^ 3))
      refine sum_le_sum fun i hi => ?_
      --> i : ι;  hi : i ∈ s
      --> ⊢ w i * a i * (3 * B * (b * A) ^ 2) ≤ w i * a i ^ 3 * B ^ 3 + w i * (2 * (b * A) ^ 3)
      have := ha i hi
      --> this : 0 ≤ a i
      linarith [mul_le_mul_of_nonneg_left (am (a i * B) (b * A) (by positivity) (by positivity)) (hw i hi)]
    have h2 := am (Y * B) (x * A) (by positivity) (by positivity)
    --> h2 : 3 * (Y * B) * (x * A) ^ 2 ≤ (Y * B) ^ 3 + 2 * (x * A) ^ 3
    rw [e1] at l1; rw [e2] at l2
    --> l1 : Y ^ 3 + ∑ i ∈ s, w i * a i ^ 3 ≤ A ^ 3;  l2 : x ^ 3 + (∑ i ∈ s, w i) * b ^ 3 ≤ B ^ 3
    refine le_of_mul_le_mul_left ?_ (show 0 < 3 * B * A ^ 2 by positivity)
    --> ⊢ 3 * B * A ^ 2 * (Y * x ^ 2 + (∑ i ∈ s, w i * a i) * b ^ 2) ≤ 3 * B * A ^ 2 * (A * B ^ 2)
    linarith [mul_le_mul_of_nonneg_left l1 (pow_pos p2 3).le, mul_le_mul_of_nonneg_left l2 (pow_pos p1 3).le]
  refine ge_of_tendsto (x := nhdsWithin (0:ℝ) (Set.Ioi 0)) ?_ (eventually_nhdsWithin_of_forall k)
  --> ⊢ Filter.Tendsto (fun x => (Y' + x) * (x' + x) ^ 2) (nhdsWithin 0 (Set.Ioi 0)) (nhds (Y' * x' ^ 2))
  exact (Continuous.tendsto' (by fun_prop) _ _ (by simp)).mono_left nhdsWithin_le_nhds

structure Transport (K J : ℕ) (p W η P β κ : ℕ → ℝ) (h S : ℝ) : Prop where
  h0 : 0 < h
  S0 : 0 < S
  η0 : ∀ k < K, 0 < η k
  P0 : ∀ k < K, 0 ≤ P (k + 1)
  PK : P K = 0
  P00 : 0 ≤ P 0
  dP : ∀ k < K, P k - P (k + 1) ≤ η k ^ 3 * p k
  β0 : ∀ j < J, 0 < β j
  main : ∀ k < K, ∀ j < J, W k + η k ^ 6 * κ j ≤ P (k + 1) * η k ^ 2 * β j
  val : S ≤ ∑ j ∈ range J, (((j + 1) * h) ^ 3 - (j * h) ^ 3) / β j ^ 3 * (κ j - ((j + 1) * h) ^ 2)

lemma Transport.fixed {K J p W η P β κ h S} (C : Transport K J p W η P β κ h S) :
    ∃ M₀ ≥ 0, ∀ x T : ℕ → ℝ, (∀ k, 0 ≤ x k) → (∀ k < K, x k ^ 3 ≤ x (k + 1) ^ 3) →
      (∀ k < K, ∀ g ≥ 0, g * p k * x k ^ 2 - g ^ 2 * (x (k + 1) ^ 3 - x k ^ 3) ≤ T k) →
      ∑ k ∈ range K, η k ^ 6 * (x (k + 1) ^ 3 - x k ^ 3) = M₀ →
      S ≤ ∑ k ∈ range K, (T k - W k * (x (k + 1) ^ 3 - x k ^ 3)) := by
  have h0 := C.h0
  --> h0 : 0 < h
  let dM : ℕ → ℝ := fun j => (((j + 1) * h) ^ 3 - (j * h) ^ 3) / β j ^ 3
  have dM0 : ∀ j < J, 0 ≤ dM j := fun j hj =>
    div_nonneg (sub_nonneg.2 (by gcongr; linarith)) (pow_pos (C.β0 j hj) 3).le
  let M : ℕ → ℝ := fun j => ∑ i ∈ range j, dM i
  have Mm : ∀ i j, i ≤ j → j ≤ J → M i ≤ M j := fun i j hij hj =>
    sum_le_sum_of_subset_of_nonneg (range_mono hij) fun k hk _ => dM0 k (by have := mem_range.1 hk; /-> i j : ℕ;  hij : i ≤ j;  hj : j ≤ J;  k : ℕ;  hk : k ∈ range j;  x✝ : k ∉ range i;  this : k < j  ⊢ k < J -/ omega)
  have M0 : M 0 = 0 := by simp [M]
  have Ms : ∀ j, M (j + 1) = M j + dM j := fun j => sum_range_succ _ _
  refine ⟨M J, M0 ▸ Mm 0 J (by omega) le_rfl, fun x T x0 xm hT hM => ?_⟩
  --> x T : ℕ → ℝ;  x0 : ∀ (k : ℕ), 0 ≤ x k;  xm : ∀ k < K, x k ^ 3 ≤ x (k + 1) ^ 3
  --> hT : ∀ k < K, ∀ g ≥ 0, g * p k * x k ^ 2 - g ^ 2 * (x (k + 1) ^ 3 - x k ^ 3) ≤ T k
  --> hM : ∑ k ∈ range K, η k ^ 6 * (x (k + 1) ^ 3 - x k ^ 3) = M J
  let m : ℕ → ℝ := fun k => ∑ k ∈ range k, η k ^ 6 * (x (k + 1) ^ 3 - x k ^ 3)
  have mm : ∀ i j, i ≤ j → j ≤ K → m i ≤ m j := fun i j hij hj =>
    sum_le_sum_of_subset_of_nonneg (range_mono hij) fun k hk _ =>
      mul_nonneg (by positivity) (sub_nonneg.2 (xm k (by have := mem_range.1 hk; /-> i j : ℕ;  hij : i ≤ j;  hj : j ≤ K;  k : ℕ;  hk : k ∈ range j;  x✝ : k ∉ range i;  this : k < j  ⊢ k < K -/ omega)))
  have m0 : m 0 = 0 := by simp [m]
  change m K = M J at hM
  let l : ℕ → ℕ → ℝ := fun k j => min (m k) (M (j + 1)) - min (m k) (M j)
  have ls : ∀ k ≤ K, ∑ j ∈ range J, l k j = m k := fun k hk => by
    --> k : ℕ;  hk : k ≤ K  ⊢ ∑ j ∈ range J, l k j = m k
    rw [sum_range_sub (fun j => min (m k) (M j)), min_eq_left (hM ▸ mm k K hk le_rfl), M0,
      min_eq_right (m0 ▸ mm 0 k (by omega) hk), sub_zero]
  have lb : ∀ k, ∀ j < J, 0 ≤ l k j ∧ l k j ≤ dM j := fun k j hj => by
    --> k j : ℕ;  hj : j < J  ⊢ 0 ≤ l k j ∧ l k j ≤ dM j
    have := dM0 j hj; simp only [l, Ms, min_def]; /-> this : 0 ≤ dM j  ⊢ (0 ≤ (if m k ≤ M j + dM j then m k else M j + dM j) - if m k ≤ M j then m k else M j) ∧ ((if m k ≤ M j + dM j then m k else M j + dM j) - if m k ≤ M j then m k else M j) ≤ dM j -/ split_ifs <;> constructor <;> linarith
  have lz : ∀ k, ∀ j < J, m k ≤ M j → l k j = 0 := fun k j hj hm => by
    --> k j : ℕ;  hj : j < J;  hm : m k ≤ M j  ⊢ l k j = 0
    have := dM0 j hj; simp only [l, Ms, min_def]; /-> this : 0 ≤ dM j  ⊢ ((if m k ≤ M j + dM j then m k else M j + dM j) - if m k ≤ M j then m k else M j) = 0 -/ split_ifs <;> linarith
  choose Y Y0 hY using fun k => exists_cube (v := ∑ j ∈ range J, l k j * β j ^ 3)
    (sum_nonneg fun j hj => mul_nonneg (lb k j (mem_range.1 hj)).1 (pow_pos (C.β0 j (mem_range.1 hj)) 3).le)
  --> Y : ℕ → ℝ;  Y0 : ∀ (k : ℕ), 0 ≤ Y k;  hY : ∀ (k : ℕ), Y k ^ 3 = ∑ j ∈ range J, l k j * β j ^ 3
  have Yb : ∀ k, ∀ j ≤ J, m k ≤ M j → Y k ≤ j * h := by
    intro k j hj hm
    --> k j : ℕ;  hj : j ≤ J;  hm : m k ≤ M j
    refine le_of_pow_le_pow_left₀ (n := 3) (by norm_num) (by positivity) ?_
    --> ⊢ Y k ^ 3 ≤ (↑j * h) ^ 3
    rw [hY, ← sum_subset (range_mono hj) fun i hi hi' => by
      --> i : ℕ;  hi : i ∈ range J;  hi' : i ∉ range j  ⊢ l k i * β i ^ 3 = 0
      rw [lz k i (mem_range.1 hi) (hm.trans (Mm _ _ (by simpa using hi') (mem_range.1 hi).le)), zero_mul]]
    --> ⊢ ∑ x ∈ range j, l k x * β x ^ 3 ≤ (↑j * h) ^ 3
    refine le_trans (sum_le_sum fun i hi => ?_) ((sum_range_sub (fun i => (i * h) ^ 3) j).le.trans (by simp))
    --> i : ℕ;  hi : i ∈ range j  ⊢ l k i * β i ^ 3 ≤ (↑(i + 1) * h) ^ 3 - (↑i * h) ^ 3
    have hi : i < J := (mem_range.1 hi).trans_le hj
    push_cast
    --> ⊢ l k i * β i ^ 3 ≤ ((↑i + 1) * h) ^ 3 - (↑i * h) ^ 3
    exact (le_div_iff₀ (pow_pos (C.β0 i hi) 3)).1 (lb k i hi).2
  have inv : ∀ k ≤ K, ∑ j ∈ range J, l k j * (κ j - ((j + 1) * h) ^ 2) - P k * (Y k * x k ^ 2) ≤
      ∑ k ∈ range k, (T k - W k * (x (k + 1) ^ 3 - x k ^ 3)) := by
    intro k
    --> k : ℕ
    --> ⊢ k ≤ K → ∑ j ∈ range J, l k j * (κ j - ((↑j + 1) * h) ^ 2) - P k * (Y k * x k ^ 2) ≤ ∑ k ∈ range k, (T k - W k * (x (k + 1) ^ 3 - x k ^ 3))
    induction k with
    | zero =>
      --> ⊢ 0 ≤ K → ∑ j ∈ range J, l 0 j * (κ j - ((↑j + 1) * h) ^ 2) - P 0 * (Y 0 * x 0 ^ 2) ≤ ∑ k ∈ range 0, …
      intro _
      --> a✝ : 0 ≤ K
      rw [sum_eq_zero fun j hj => by rw [lz 0 j (mem_range.1 hj) (by rw [m0, ← M0]; exact Mm _ _ (by omega) (mem_range.1 hj).le), zero_mul]]
      --> ⊢ 0 - P 0 * (Y 0 * x 0 ^ 2) ≤ ∑ k ∈ range 0, (T k - W k * (x (k + 1) ^ 3 - x k ^ 3))
      have := C.P00; have := Y0 0
      --> this✝ : 0 ≤ P 0;  this : 0 ≤ Y 0
      simp; /-> ⊢ 0 ≤ P 0 * (Y 0 * x 0 ^ 2) -/ positivity
    | succ k ih =>
      --> ih : k ≤ K → ∑ j ∈ range J, l k j * (κ j - ((↑j + 1) * h) ^ 2) - P k * (Y k * x k ^ 2) ≤ ∑ k ∈ range k, (T k - W k * (x (k + 1) ^ 3 - x k ^ 3))
      --> ⊢ k + 1 ≤ K → ∑ j ∈ range J, l (k + 1) j * (κ j - ((↑j + 1) * h) ^ 2) - P (k + 1) * (Y (k + 1) * x (k + 1) ^ 2) ≤ ∑ k ∈ range (k + 1), …
      intro hk
      --> hk : k + 1 ≤ K
      have ih := ih (by omega)
      --> ih : ∑ j ∈ range J, l k j * (κ j - ((↑j + 1) * h) ^ 2) - P k * (Y k * x k ^ 2) ≤ ∑ k ∈ range k, (T k - W k * (x (k + 1) ^ 3 - x k ^ 3))
      have η0 := C.η0 k hk
      --> η0 : 0 < η k
      have d0 : ∀ j ∈ range J, 0 ≤ l (k + 1) j - l k j := fun j hj => by
        --> j : ℕ;  hj : j ∈ range J  ⊢ 0 ≤ l (k + 1) j - l k j
        have := dM0 j (mem_range.1 hj); have := mm k (k + 1) (by omega) hk
        --> this✝ : 0 ≤ dM j;  this : m k ≤ m (k + 1)
        simp only [l, Ms, min_def]; /-> ⊢ 0 ≤ ((if m (k + 1) ≤ M j + dM j then m (k + 1) else M j + dM j) - if m (k + 1) ≤ M j then m (k + 1) else M j) - ((if m k ≤ M j + dM j then m k else M j + dM j) - if m k ≤ M j then m k else M j) -/ split_ifs <;> linarith
      have ds : ∑ j ∈ range J, (l (k + 1) j - l k j) = η k ^ 6 * (x (k + 1) ^ 3 - x k ^ 3) := by
        rw [sum_sub_distrib, ls _ hk, ls k (by omega)]; simp only [m, sum_range_succ]; /-> ⊢ ∑ x_1 ∈ range k, η x_1 ^ 6 * (x (x_1 + 1) ^ 3 - x x_1 ^ 3) + η k ^ 6 * (x (k + 1) ^ 3 - x k ^ 3) - ∑ k ∈ range k, η k ^ 6 * (x (k + 1) ^ 3 - x k ^ 3) = η k ^ 6 * (x (k + 1) ^ 3 - x k ^ 3) -/ ring
      have H := holder_step (range J) (fun j => l (k + 1) j - l k j) β (b := 1 / η k ^ 2) d0
        (fun j hj => (C.β0 j (mem_range.1 hj)).le) (by positivity) (Y0 k) (x0 k) (Y0 (k + 1)) (x0 (k + 1))
        (by simp only [hY, sub_mul (l _ _), sum_sub_distrib]; ring) (by rw [ds]; field_simp; /-> ⊢ x (k + 1) ^ 3 = x k ^ 3 + (x (k + 1) ^ 3 - x k ^ 3) -/ ring)
      --> H : Y k * x k ^ 2 + (∑ i ∈ range J, (l (k + 1) i - l k i) * β i) * (1 / η k ^ 2) ^ 2 ≤ Y (k + 1) * x (k + 1) ^ 2
      have H2 : ∑ j ∈ range J, (l (k + 1) j - l k j) * (κ j - ((j + 1) * h) ^ 2) +
          (∑ j ∈ range J, (l (k + 1) j - l k j)) * (Y k ^ 2 + W k / η k ^ 6) ≤
          (∑ j ∈ range J, (l (k + 1) j - l k j) * β j) * ((1 / η k ^ 2) ^ 2 * P (k + 1)) := by
        simp only [sum_mul, ← sum_add_distrib]
        --> ⊢ ∑ x ∈ range J, ((l (k + 1) x - l k x) * (κ x - ((↑x + 1) * h) ^ 2) + (l (k + 1) x - l k x) * (Y k ^ 2 + W k / η k ^ 6)) ≤ ∑ i ∈ range J, (l (k + 1) i - l k i) * β i * ((1 / η k ^ 2) ^ 2 * P (k + 1))
        refine sum_le_sum fun j hj => ?_
        --> j : ℕ;  hj : j ∈ range J
        --> ⊢ (l (k + 1) j - l k j) * (κ j - ((↑j + 1) * h) ^ 2) + (l (k + 1) j - l k j) * (Y k ^ 2 + W k / η k ^ 6) ≤ (l (k + 1) j - l k j) * β j * ((1 / η k ^ 2) ^ 2 * P (k + 1))
        by_cases hm : m k ≤ M (j + 1)
        --> hm : m k ≤ M (j + 1)
        · have y := pow_le_pow_left₀ (Y0 k) (Yb k (j + 1) (mem_range.1 hj) hm) 2
          --> y : Y k ^ 2 ≤ (↑(j + 1) * h) ^ 2
          have : κ j + W k / η k ^ 6 ≤ β j * ((1 / η k ^ 2) ^ 2 * P (k + 1)) := by
            have := C.main k hk j (mem_range.1 hj)
            --> this : W k + η k ^ 6 * κ j ≤ P (k + 1) * η k ^ 2 * β j
            field_simp; /-> ⊢ κ j * η k ^ 6 + W k ≤ η k ^ 2 * β j * P (k + 1) -/ linarith
          rw [← mul_add, mul_assoc]
          --> ⊢ (l (k + 1) j - l k j) * (κ j - ((↑j + 1) * h) ^ 2 + (Y k ^ 2 + W k / η k ^ 6)) ≤ (l (k + 1) j - l k j) * (β j * ((1 / η k ^ 2) ^ 2 * P (k + 1)))
          push_cast at y
          --> y : Y k ^ 2 ≤ ((↑j + 1) * h) ^ 2
          exact mul_le_mul_of_nonneg_left (by linarith) (d0 j hj)
        --> hm : ¬m k ≤ M (j + 1)
        · have : l (k + 1) j - l k j = 0 := by
            have := dM0 j (mem_range.1 hj); have := mm k (k + 1) (by omega) hk
            --> this✝ : 0 ≤ dM j;  this : m k ≤ m (k + 1)
            rw [Ms] at hm
            --> hm : ¬m k ≤ M j + dM j
            simp only [l, Ms, min_def]; /-> ⊢ ((if m (k + 1) ≤ M j + dM j then m (k + 1) else M j + dM j) - if m (k + 1) ≤ M j then m (k + 1) else M j) - ((if m k ≤ M j + dM j then m k else M j + dM j) - if m k ≤ M j then m k else M j) = 0 -/ split_ifs <;> linarith
          simp [this]
      have e : η k ^ 6 * (x (k + 1) ^ 3 - x k ^ 3) * (Y k ^ 2 + W k / η k ^ 6) =
        (x (k + 1) ^ 3 - x k ^ 3) * (η k ^ 6 * Y k ^ 2 + W k) := by field_simp
      rw [ds, e] at H2
      --> H2 : … + (x (k + 1) ^ 3 - x k ^ 3) * (η k ^ 6 * Y k ^ 2 + W k) ≤ …
      simp only [sub_mul (l _ _), sum_sub_distrib] at H H2
      --> H : Y k * x k ^ 2 + (∑ x ∈ range J, l (k + 1) x * β x - ∑ x ∈ range J, l k x * β x) * (1 / η k ^ 2) ^ 2 ≤ Y (k + 1) * x (k + 1) ^ 2
      --> H2 : ∑ x ∈ range J, l (k + 1) x * (κ x - ((↑x + 1) * h) ^ 2) - ∑ x ∈ range J, l k x * (κ x - ((↑x + 1) * h) ^ 2) + … ≤ (∑ x ∈ range J, l (k + 1) x * β x - ∑ x ∈ range J, l k x * β x) * ((1 / η k ^ 2) ^ 2 * P (k + 1))
      rw [sum_range_succ]
      --> ⊢ … ≤ ∑ x_1 ∈ range k, (T x_1 - W x_1 * (x (x_1 + 1) ^ 3 - x x_1 ^ 3)) + …
      have := Y0 k
      --> this : 0 ≤ Y k
      linarith [mul_le_mul_of_nonneg_left H (C.P0 k hk), hT k hk (η k ^ 3 * Y k) (by positivity),
        mul_le_mul_of_nonneg_right (C.dP k hk) (show 0 ≤ Y k * x k ^ 2 by positivity)]
  refine C.val.trans (le_trans (le_of_eq ?_) (inv K le_rfl))
  --> ⊢ ∑ j ∈ range J, (((↑j + 1) * h) ^ 3 - (↑j * h) ^ 3) / β j ^ 3 * (κ j - ((↑j + 1) * h) ^ 2) = ∑ j ∈ range J, l K j * (κ j - ((↑j + 1) * h) ^ 2) - P K * (Y K * x K ^ 2)
  rw [C.PK, zero_mul, sub_zero]
  --> ⊢ ∑ j ∈ range J, (((↑j + 1) * h) ^ 3 - (↑j * h) ^ 3) / β j ^ 3 * (κ j - ((↑j + 1) * h) ^ 2) = ∑ j ∈ range J, l K j * (κ j - ((↑j + 1) * h) ^ 2)
  refine sum_congr rfl fun j hj => ?_
  --> j : ℕ;  hj : j ∈ range J  ⊢ … = l K j * (κ j - ((↑j + 1) * h) ^ 2)
  congr 1
  --> ⊢ (((↑j + 1) * h) ^ 3 - (↑j * h) ^ 3) / β j ^ 3 = l K j
  have := mem_range.1 hj
  --> this : j < J
  simp only [l]
  --> ⊢ (((↑j + 1) * h) ^ 3 - (↑j * h) ^ 3) / β j ^ 3 = min (m K) (M (j + 1)) - min (m K) (M j)
  rw [hM, min_eq_right (Mm _ _ this le_rfl), min_eq_right (Mm _ _ this.le le_rfl), Ms]; /-> ⊢ (((↑j + 1) * h) ^ 3 - (↑j * h) ^ 3) / β j ^ 3 = M j + dM j - M j -/ ring

lemma Transport.free {K J p W η P β κ h S} (C : Transport K J p W η P β κ h S) (x T : ℕ → ℝ) (T₀ : ℝ)
    (x0 : ∀ k, 0 ≤ x k) (xm : ∀ k < K, x k ^ 3 ≤ x (k + 1) ^ 3)
    (hT : ∀ k < K, ∀ g ≥ 0, g * p k * x k ^ 2 - g ^ 2 * (x (k + 1) ^ 3 - x k ^ 3) ≤ T k)
    (hT₀ : ∑ k ∈ range K, T k ≤ T₀) (T0 : 0 ≤ T₀) :
    ∑ k ∈ range K, W k * (x (k + 1) ^ 3 - x k ^ 3) ≤ 4 * T₀ ^ 3 / (27 * S ^ 2) := by
  obtain ⟨M, M0, H⟩ := C.fixed
  --> M : ℝ;  M0 : M ≥ 0
  --> H : ∀ (x T : ℕ → ℝ), (∀ (k : ℕ), 0 ≤ x k) → (∀ k < K, x k ^ 3 ≤ x (k + 1) ^ 3) → (∀ k < K, ∀ g ≥ 0, g * p k * x k ^ 2 - g ^ 2 * (x (k + 1) ^ 3 - x k ^ 3) ≤ T k) → ∑ k ∈ range K, η k ^ 6 * (x (k + 1) ^ 3 - x k ^ 3) = M → S ≤ ∑ k ∈ range K, (T k - W k * (x (k + 1) ^ 3 - x k ^ 3))
  have S0 := C.S0
  --> S0 : 0 < S
  have nn : ∀ k ∈ range K, 0 ≤ η k ^ 6 * (x (k + 1) ^ 3 - x k ^ 3) := fun k hk =>
    mul_nonneg (by positivity) (sub_nonneg.2 (xm k (mem_range.1 hk)))
  rcases (sum_nonneg nn).eq_or_lt with e | pos
  --> e : 0 = ∑ i ∈ range K, η i ^ 6 * (x (i + 1) ^ 3 - x i ^ 3)
  · rw [sum_eq_zero fun k hk => ?_]
    --> ⊢ 0 ≤ 4 * T₀ ^ 3 / (27 * S ^ 2)
    · positivity
    --> k : ℕ;  hk : k ∈ range K  ⊢ W k * (x (k + 1) ^ 3 - x k ^ 3) = 0
    have := (sum_eq_zero_iff_of_nonneg nn).1 e.symm k hk
    --> this : η k ^ 6 * (x (k + 1) ^ 3 - x k ^ 3) = 0
    rw [(mul_eq_zero.1 this).resolve_left (pow_pos (C.η0 k (mem_range.1 hk)) 6).ne', mul_zero]
  --> pos : 0 < ∑ i ∈ range K, η i ^ 6 * (x (i + 1) ^ 3 - x i ^ 3)
  obtain ⟨c, c0, hc⟩ := exists_cube (div_nonneg M0 pos.le)
  --> c : ℝ;  c0 : 0 ≤ c;  hc : c ^ 3 = M / ∑ i ∈ range K, η i ^ 6 * (x (i + 1) ^ 3 - x i ^ 3)
  have e : ∀ f : ℕ → ℝ, ∑ k ∈ range K, f k * ((c * x (k + 1)) ^ 3 - (c * x k) ^ 3) = c ^ 3 * ∑ k ∈ range K, f k * (x (k + 1) ^ 3 - x k ^ 3) := fun f => by
    --> f : ℕ → ℝ
    --> ⊢ ∑ k ∈ range K, f k * ((c * x (k + 1)) ^ 3 - (c * x k) ^ 3) = c ^ 3 * ∑ k ∈ range K, f k * (x (k + 1) ^ 3 - x k ^ 3)
    rw [mul_sum]; /-> ⊢ … = ∑ i ∈ range K, c ^ 3 * (f i * (x (i + 1) ^ 3 - x i ^ 3)) -/ exact sum_congr rfl fun _ _ => by ring
  have := H (fun k => c * x k) (fun k => c * T k) (fun k => mul_nonneg c0 (x0 k))
    (fun k hk => by simp only [mul_pow]; /-> k : ℕ;  hk : k < K  ⊢ c ^ 3 * x k ^ 3 ≤ c ^ 3 * x (k + 1) ^ 3 -/ exact mul_le_mul_of_nonneg_left (xm k hk) (by positivity))
    (fun k hk g hg => by
      --> k : ℕ;  hk : k < K;  g : ℝ;  hg : g ≥ 0
      --> ⊢ g * p k * (c * x k) ^ 2 - g ^ 2 * ((c * x (k + 1)) ^ 3 - (c * x k) ^ 3) ≤ c * T k
      rcases c0.eq_or_lt with rfl | c0
      --> c0 : 0 ≤ 0;  hc : 0 ^ 3 = M / ∑ i ∈ range K, η i ^ 6 * (x (i + 1) ^ 3 - x i ^ 3)
      --> e : ∀ (f : ℕ → ℝ), ∑ k ∈ range K, f k * ((0 * x (k + 1)) ^ 3 - (0 * x k) ^ 3) = 0 ^ 3 * …
      --> ⊢ g * p k * (0 * x k) ^ 2 - g ^ 2 * ((0 * x (k + 1)) ^ 3 - (0 * x k) ^ 3) ≤ 0 * T k
      · simp
      --> c0 : 0 < c
      refine le_trans (le_of_eq ?_) (mul_le_mul_of_nonneg_left (hT k hk (g * c) (by positivity)) c0.le)
      --> ⊢ … = c * (g * c * p k * x k ^ 2 - (g * c) ^ 2 * (x (k + 1) ^ 3 - x k ^ 3))
      ring) (by rw [e, hc, div_mul_cancel₀ _ pos.ne'])
  --> this : S ≤ ∑ k ∈ range K, (c * T k - W k * ((c * x (k + 1)) ^ 3 - (c * x k) ^ 3))
  rw [sum_sub_distrib, e, ← mul_sum] at this
  --> this : S ≤ c * ∑ i ∈ range K, T i - c ^ 3 * ∑ k ∈ range K, W k * (x (k + 1) ^ 3 - x k ^ 3)
  rcases c0.eq_or_lt with rfl | c0
  --> c0 : 0 ≤ 0;  hc : 0 ^ 3 = M / ∑ i ∈ range K, η i ^ 6 * (x (i + 1) ^ 3 - x i ^ 3)
  --> e : ∀ (f : ℕ → ℝ), ∑ k ∈ range K, f k * ((0 * x (k + 1)) ^ 3 - (0 * x k) ^ 3) = 0 ^ 3 * …
  --> this : S ≤ 0 * ∑ i ∈ range K, T i - 0 ^ 3 * ∑ k ∈ range K, W k * (x (k + 1) ^ 3 - x k ^ 3)
  · linarith
  --> c0 : 0 < c
  grw [hT₀] at this
  --> this : S ≤ c * T₀ - c ^ 3 * ∑ k ∈ range K, W k * (x (k + 1) ^ 3 - x k ^ 3)
  rw [le_div_iff₀ (by positivity)]
  --> ⊢ (∑ k ∈ range K, W k * (x (k + 1) ^ 3 - x k ^ 3)) * (27 * S ^ 2) ≤ 4 * T₀ ^ 3
  refine le_of_mul_le_mul_left ?_ (pow_pos c0 3)
  --> ⊢ c ^ 3 * ((∑ k ∈ range K, W k * (x (k + 1) ^ 3 - x k ^ 3)) * (27 * S ^ 2)) ≤ c ^ 3 * (4 * T₀ ^ 3)
  linarith [mul_le_mul_of_nonneg_left this (sq_nonneg S), show 0 ≤ (2 * c * T₀ - 3 * S) ^ 2 * (c * T₀ + 3 * S) by positivity]

/-- A probability density whose square root has Dirichlet integral at most one. -/
structure Dens (ρ : Space → ℝ) : Prop where
  smooth : ContDiff ℝ 1 ρ
  cs : HasCompactSupport ρ
  nn : ∀ x, 0 ≤ ρ x
  one : ∫ x, ρ x = 1
  kin : ∃ τ : Space → ℝ, Integrable τ ∧ ∫ x, τ x ≤ 1 ∧ ∀ x, ∀ s ≥ 0, s * ‖fderiv ℝ ρ x‖ ≤ ρ x * s ^ 2 + τ x

lemma Dens.int {ρ} (D : Dens ρ) (f : ℝ → ℝ) (hf : Continuous f) (f0 : f 0 = 0) : Integrable fun x => f (ρ x) :=
  (hf.comp D.smooth.continuous).integrable_of_hasCompactSupport (D.cs.comp_left f0)

lemma Dens.sobolev {ρ} (D : Dens ρ) : ∫ x, ρ x ^ 3 ≤ 262144 := by
  obtain ⟨τ, iτ, τ1, hτ⟩ := D.kin
  --> τ : Space → ℝ;  iτ : Integrable τ volume;  τ1 : ∫ (x : Space), τ x ≤ 1
  --> hτ : ∀ (x : Space), ∀ s ≥ 0, s * ‖fderiv ℝ ρ x‖ ≤ ρ x * s ^ 2 + τ x
  have i3 := D.int (· ^ 3) (by fun_prop) (by simp)
  --> i3 : Integrable (fun x => ρ x ^ 3) volume
  by_contra! hI
  --> hI : 262144 < ∫ (x : Space), ρ x ^ 3  ⊢ False
  obtain ⟨a, a0, ha⟩ : ∃ a : ℝ, 0 < a ∧ a ^ 6 = ∫ x, ρ x ^ 3 :=
    ⟨(∫ x, ρ x ^ 3) ^ ((6:ℕ)⁻¹ : ℝ), Real.rpow_pos_of_pos (by linarith) _, Real.rpow_inv_natCast_pow (by linarith) (by norm_num)⟩
  let e : (Fin 3 → ℝ) ≃L[ℝ] Space := (EuclideanSpace.equiv (Fin 3) ℝ).symm
  have he : ∀ f : Space → ENNReal, ∫⁻ x, f (e x) = ∫⁻ x, f x := fun f =>
    (PiLp.volume_preserving_toLp (Fin 3)).lintegral_comp_emb e.toHomeomorph.measurableEmbedding f
  have ne : ∀ v, ‖e v‖ ≤ 2 * ‖v‖ := fun v => by
    --> v : Fin 3 → ℝ  ⊢ ‖e v‖ ≤ 2 * ‖v‖
    refine le_of_pow_le_pow_left₀ two_ne_zero (by positivity) ?_
    --> ⊢ ‖e v‖ ^ 2 ≤ (2 * ‖v‖) ^ 2
    rw [EuclideanSpace.norm_sq_eq]
    --> ⊢ ∑ i, ‖(e v).ofLp i‖ ^ 2 ≤ (2 * ‖v‖) ^ 2
    refine (sum_le_sum fun i _ => pow_le_pow_left₀ (norm_nonneg _) (norm_le_pi_norm v i) 2).trans ?_
    --> ⊢ ∑ i, ‖v‖ ^ 2 ≤ (2 * ‖v‖) ^ 2
    simp; /-> ⊢ 3 * ‖v‖ ^ 2 ≤ (2 * ‖v‖) ^ 2 -/ nlinarith [sq_nonneg ‖v‖]
  have H := lintegral_pow_le_pow_lintegral_fderiv_aux (ι := Fin 3) (p := 3 / 2) (u := fun x => ρ (e x) ^ 2)
    (by rw [Real.holderConjugate_iff]; norm_num) ((D.smooth.comp e.contDiff).pow 2)
    ((D.cs.comp_left (g := (· ^ 2)) (by simp)).comp_homeomorph e.toHomeomorph)
  --> H : ∫⁻ (x : Fin 3 → ℝ), ‖ρ (e x) ^ 2‖ₑ ^ (3 / 2) ≤ (∫⁻ (x : Fin 3 → ℝ), ‖fderiv ℝ (fun x => ρ (e x) ^ 2) x‖ₑ) ^ (3 / 2)
  have b : ∀ x, 4 * ρ x * ‖fderiv ℝ ρ x‖ ≤ 4 / a ^ 3 * ρ x ^ 3 + 4 * a ^ 3 * τ x := fun x => by
    --> x : Space  ⊢ 4 * ρ x * ‖fderiv ℝ ρ x‖ ≤ 4 / a ^ 3 * ρ x ^ 3 + 4 * a ^ 3 * τ x
    have := D.nn x
    --> this : 0 ≤ ρ x
    convert mul_le_mul_of_nonneg_left (hτ x (ρ x / a ^ 3) (by positivity)) (show 0 ≤ 4 * a ^ 3 by positivity) using 1 <;> first | rfl | field_simp
  have h1 : ∫⁻ x, ‖fderiv ℝ (fun x => ρ (e x) ^ 2) x‖ₑ ≤ ENNReal.ofReal (8 * a ^ 3) := by
    calc _ ≤ ∫⁻ x, ENNReal.ofReal (4 / a ^ 3 * ρ x ^ 3 + 4 * a ^ 3 * τ x) := by
          rw [← he]
          --> ⊢ … ≤ ∫⁻ (x : Fin 3 → ℝ), ENNReal.ofReal (4 / a ^ 3 * ρ (e x) ^ 3 + 4 * a ^ 3 * τ (e x))
          refine lintegral_mono fun x => ?_
          --> x : Fin 3 → ℝ
          --> ⊢ ‖fderiv ℝ (fun x => ρ (e x) ^ 2) x‖ₑ ≤ ENNReal.ofReal (4 / a ^ 3 * ρ (e x) ^ 3 + 4 * a ^ 3 * τ (e x))
          have := D.nn (e x)
          --> this : 0 ≤ ρ (e x)
          rw [← ofReal_norm]
          --> ⊢ ENNReal.ofReal ‖fderiv ℝ (fun x => ρ (e x) ^ 2) x‖ ≤ …
          refine ENNReal.ofReal_le_ofReal (le_trans (ContinuousLinearMap.opNorm_le_bound _ (by positivity) fun v => ?_) (b _))
          --> v : Fin 3 → ℝ  ⊢ ‖(fderiv ℝ (fun x => ρ (e x) ^ 2) x) v‖ ≤ 4 * ρ (e x) * ‖fderiv ℝ ρ (e x)‖ * ‖v‖
          have d : HasFDerivAt (fun x => ρ (e x) ^ 2) _ x := ((D.smooth.differentiable one_ne_zero (e x)).hasFDerivAt.comp x e.hasFDerivAt).pow 2
          --> d : HasFDerivAt (fun x => ρ (e x) ^ 2) ((2 • (ρ ∘ ⇑e) x ^ (2 - 1)) • fderiv ℝ ρ (e x) ∘SL ↑e) x
          rw [d.fderiv]
          --> ⊢ ‖((2 • (ρ ∘ ⇑e) x ^ (2 - 1)) • fderiv ℝ ρ (e x) ∘SL ↑e) v‖ ≤ 4 * ρ (e x) * ‖fderiv ℝ ρ (e x)‖ * ‖v‖
          have h := (fderiv ℝ ρ (e x)).le_opNorm_of_le (ne v)
          --> h : ‖(fderiv ℝ ρ (e x)) (e v)‖ ≤ ‖fderiv ℝ ρ (e x)‖ * (2 * ‖v‖)
          simp [abs_of_nonneg this] at h ⊢
          --> h : |(fderiv ℝ ρ (e x)) (e v)| ≤ ‖fderiv ℝ ρ (e x)‖ * (2 * ‖v‖)
          --> ⊢ 2 * ρ (e x) * |(fderiv ℝ ρ (e x)) (e v)| ≤ 4 * ρ (e x) * ‖fderiv ℝ ρ (e x)‖ * ‖v‖
          nlinarith
      _ ≤ _ := by
          rw [← ofReal_integral_eq_lintegral_ofReal ((i3.const_mul _).fun_add (iτ.const_mul _))
            (ae_of_all _ fun x => le_trans (by have := D.nn x; simp only [Pi.zero_apply]; positivity) (b x)), integral_add (i3.const_mul _) (iτ.const_mul _),
            integral_const_mul, integral_const_mul, ← ha]
          --> ⊢ ENNReal.ofReal (4 / a ^ 3 * a ^ 6 + 4 * a ^ 3 * ∫ (a : Space), τ a) ≤ ENNReal.ofReal (8 * a ^ 3)
          grw [τ1]
          --> ⊢ ENNReal.ofReal (4 / a ^ 3 * a ^ 6 + 4 * a ^ 3 * 1) ≤ ENNReal.ofReal (8 * a ^ 3)
          apply le_of_eq; congr 1; field_simp; /-> ⊢ 4 * (1 + 1) = 8 -/ ring
  have h2 : ∫⁻ x, ‖ρ (e x) ^ 2‖ₑ ^ (3 / 2 : ℝ) = ENNReal.ofReal (a ^ 6) := by
    rw [ha, ofReal_integral_eq_lintegral_ofReal i3 (ae_of_all _ fun x => pow_nonneg (D.nn x) 3), ← he]
    --> ⊢ ∫⁻ (x : Fin 3 → ℝ), ‖ρ (e x) ^ 2‖ₑ ^ (3 / 2) = ∫⁻ (x : Fin 3 → ℝ), ENNReal.ofReal (ρ (e x) ^ 3)
    refine lintegral_congr fun x => ?_
    --> x : Fin 3 → ℝ  ⊢ ‖ρ (e x) ^ 2‖ₑ ^ (3 / 2) = ENNReal.ofReal (ρ (e x) ^ 3)
    rw [Real.enorm_of_nonneg (by positivity), ENNReal.ofReal_rpow_of_nonneg (by positivity) (by norm_num), ← Real.rpow_natCast_mul (D.nn _)]
    --> ⊢ ENNReal.ofReal (ρ (e x) ^ (↑2 * (3 / 2))) = ENNReal.ofReal (ρ (e x) ^ 3)
    norm_num
  grw [h2, h1] at H
  --> H : ENNReal.ofReal (a ^ 6) ≤ ENNReal.ofReal (8 * a ^ 3) ^ (3 / 2)
  rw [ENNReal.ofReal_rpow_of_nonneg (by positivity) (by norm_num), ENNReal.ofReal_le_ofReal_iff (by positivity)] at H
  --> H : a ^ 6 ≤ (8 * a ^ 3) ^ (3 / 2)
  have H := pow_le_pow_left₀ (by positivity) H 2
  --> H : (a ^ 6) ^ 2 ≤ ((8 * a ^ 3) ^ (3 / 2)) ^ 2
  rw [← Real.rpow_mul_natCast (by positivity)] at H
  --> H : (a ^ 6) ^ 2 ≤ (8 * a ^ 3) ^ (3 / 2 * ↑2)
  norm_num at H
  --> H : (a ^ 6) ^ 2 ≤ (8 * a ^ 3) ^ 3
  have : a ^ 3 ≤ 512 := le_of_mul_le_mul_left (by linarith) (pow_pos a0 9)
  linarith [pow_le_pow_left₀ (by positivity) this 2]

lemma cube_43 {y : ℝ} (hy : 0 ≤ y) : (y ^ 3) ^ (4 / 3 : ℝ) = y ^ 4 := by
  rw [← Real.rpow_natCast_mul hy]; /-> ⊢ y ^ (↑3 * (4 / 3)) = y ^ 4 -/ norm_num

/-- The Gagliardo–Nirenberg inequality with constant `G`. -/
def GNI (G : ℝ) : Prop := ∀ ρ, Dens ρ → ∫ x, ρ x ^ (4 / 3 : ℝ) ≤ G

theorem gni_of_transport {K J η P β κ h S} {w : ℕ → ℝ} {lam : ℝ}
    (C : Transport K J (fun k => 3 * (w k ^ 6 - w (k + 1) ^ 6) / w k ^ 3) (fun k => w k ^ 8 - lam * w (k + 1) ^ 6) η P β κ h S)
    (wK : 0 < w K) (wl : w K ^ 2 ≤ lam) (wm : ∀ k < K, 0 < w (k + 1) ∧ w (k + 1) ≤ w k) :
    GNI (lam + 262144 / w 0 ^ 10 + 4 / (27 * vB ^ 2 * S ^ 2)) := by
  intro ρ D
  --> ρ : Space → ℝ;  D : Dens ρ
  --> ⊢ ∫ (x : Space), ρ x ^ (4 / 3) ≤ lam + 262144 / w 0 ^ 10 + 4 / (27 * vB ^ 2 * S ^ 2)
  obtain ⟨τ, iτ, τ1, hτ⟩ := D.kin
  --> τ : Space → ℝ;  iτ : Integrable τ volume;  τ1 : ∫ (x : Space), τ x ≤ 1
  --> hτ : ∀ (x : Space), ∀ s ≥ 0, s * ‖fderiv ℝ ρ x‖ ≤ ρ x * s ^ 2 + τ x
  have vp := vB_pos
  --> vp : 0 < vB
  have S0 := C.S0
  --> S0 : 0 < S
  have l0 : 0 ≤ lam := le_trans (by positivity) wl
  have τ0 : ∀ x, 0 ≤ τ x := fun x => by simpa using hτ x 0 le_rfl
  have w0 : ∀ k ≤ K, 0 < w k := fun k hk => by
    --> k : ℕ;  hk : k ≤ K  ⊢ 0 < w k
    rcases hk.eq_or_lt with rfl | hk
    --> C : Transport k J … … η P β κ h S;  wK : 0 < w k;  wl : w k ^ 2 ≤ lam
    --> wm : ∀ k_1 < k, 0 < w (k_1 + 1) ∧ w (k_1 + 1) ≤ w k_1;  hk : k ≤ k
    exacts [wK, (wm k hk).1.trans_le (wm k hk).2]
  let A : ℕ → Set Space := fun k => {x | w k ^ 6 ≤ ρ x}
  let B : ℕ → Set Space := fun k => ρ ⁻¹' Set.Ico (w (k + 1) ^ 6) (w k ^ 6)
  have mρ := D.smooth.continuous.measurable
  --> mρ : Measurable ρ
  have mA : ∀ k, MeasurableSet (A k) := fun k => measurableSet_le measurable_const mρ
  have mB : ∀ k, MeasurableSet (B k) := fun k => mρ measurableSet_Ico
  have fA : ∀ k ≤ K, volume (A k) ≠ ⊤ := fun k hk => level_finite D.cs fun x hx => (pow_pos (w0 k hk) 6).trans_le hx
  have fB : ∀ k < K, volume (B k) ≠ ⊤ := fun k hk => level_finite D.cs fun x hx => (pow_pos (w0 (k + 1) hk) 6).trans_le hx.1
  have sp : ∀ k < K, ∀ f : Space → ℝ, IntegrableOn f (A (k + 1)) → ∫ x in B k, f x = (∫ x in A (k + 1), f x) - ∫ x in A k, f x := by
    intro k hk f hf
    --> k : ℕ;  hk : k < K;  f : Space → ℝ;  hf : IntegrableOn f (A (k + 1)) volume
    rw [← setIntegral_diff (mA k) hf fun x hx => le_trans (pow_le_pow_left₀ (wm k hk).1.le (wm k hk).2 6) hx]
    --> ⊢ ∫ (x : Space) in B k, f x = ∫ (x : Space) in A (k + 1) \ A k, f x ∂volume
    congr 2; ext x; /-> x : Space  ⊢ x ∈ B k ↔ x ∈ A (k + 1) \ A k -/ simp [A, B]
  have tel : ∀ f : Space → ℝ, Integrable f → ∑ k ∈ range K, ∫ x in B k, f x = (∫ x in A K, f x) - ∫ x in A 0, f x := fun f hf => by
    --> f : Space → ℝ;  hf : Integrable f volume
    --> ⊢ ∑ k ∈ range K, ∫ (x : Space) in B k, f x = (∫ (x : Space) in A K, f x) - ∫ (x : Space) in A 0, f x
    rw [← sum_range_sub (fun k => ∫ x in A k, f x)]
    --> ⊢ … = ∑ i ∈ range K, ((∫ (x : Space) in A (i + 1), f x) - ∫ (x : Space) in A i, f x)
    exact sum_congr rfl fun k hk => sp k (mem_range.1 hk) f hf.integrableOn
  choose r r0 hr using fun k => exists_cube (v := volume.real (A k) / vB) (by positivity)
  --> r : ℕ → ℝ;  r0 : ∀ (k : ℕ), 0 ≤ r k;  hr : ∀ (k : ℕ), r k ^ 3 = volume.real (A k) / vB
  have vb : ∀ k < K, volume.real (B k) = vB * (r (k + 1) ^ 3 - r k ^ 3) := fun k hk => by
    --> k : ℕ;  hk : k < K  ⊢ volume.real (B k) = vB * (r (k + 1) ^ 3 - r k ^ 3)
    have := sp k hk (fun _ => 1) (integrableOn_const (fA _ hk))
    --> this : ∫ (x : Space) in B k, 1 = (∫ (x : Space) in A (k + 1), 1) - ∫ (x : Space) in A k, 1
    simp only [setIntegral_const, smul_eq_mul, mul_one] at this
    --> this : volume.real (B k) = volume.real (A (k + 1)) - volume.real (A k)
    rw [this, hr, hr]; /-> ⊢ volume.real (A (k + 1)) - volume.real (A k) = vB * (volume.real (A (k + 1)) / vB - volume.real (A k) / vB) -/ field_simp
  have key := C.free r (fun k => (∫ x in B k, τ x) / vB) (1 / vB) r0
    (fun k hk => by nlinarith [vb k hk, show 0 ≤ volume.real (B k) by positivity])
    (fun k hk g hg => by
      --> k : ℕ;  hk : k < K;  g : ℝ;  hg : g ≥ 0
      --> ⊢ g * (3 * (w k ^ 6 - w (k + 1) ^ 6) / w k ^ 3) * r k ^ 2 - g ^ 2 * (r (k + 1) ^ 3 - r k ^ 3) ≤ (∫ (x : Space) in B k, τ x) / vB
      have wk := w0 k hk.le
      --> wk : 0 < w k
      have I := iso D.smooth D.cs (b := w k ^ 6) (pow_pos (w0 (k + 1) hk) 6) (r0 k) (by rw [hr, mul_div_cancel₀ _ vp.ne'])
      --> I : 3 * vB * r k ^ 2 * (w k ^ 6 - w (k + 1) ^ 6) ≤ ∫ (x : Space) in ρ ⁻¹' Set.Ico (w (k + 1) ^ 6) (w k ^ 6), ‖fderiv ℝ ρ x‖
      have i2 : IntegrableOn (fun _ => g ^ 2) (B k) := integrableOn_const (fB k hk)
      --> i2 : IntegrableOn (fun x => g ^ 2) (B k) volume
      have I2 : ∫ x in B k, g / w k ^ 3 * ‖fderiv ℝ ρ x‖ ≤ ∫ x in B k, (g ^ 2 + τ x) := by
        refine integral_mono_of_nonneg (ae_of_all _ fun x => by positivity) (i2.fun_add iτ.integrableOn) (ae_restrict_of_forall_mem (mB k) fun x hx => ?_)
        --> x : Space;  hx : x ∈ B k  ⊢ (fun x => g / w k ^ 3 * ‖fderiv ℝ ρ x‖) x ≤ (fun x => g ^ 2 + τ x) x
        refine (hτ x _ (by positivity)).trans ?_
        --> ⊢ ρ x * (g / w k ^ 3) ^ 2 + τ x ≤ (fun x => g ^ 2 + τ x) x
        grw [hx.2.le]
        --> ⊢ w k ^ 6 * (g / w k ^ 3) ^ 2 + τ x ≤ (fun x => g ^ 2 + τ x) x
        apply le_of_eq; /-> ⊢ w k ^ 6 * (g / w k ^ 3) ^ 2 + τ x = (fun x => g ^ 2 + τ x) x -/ field_simp
      rw [integral_const_mul, integral_add i2 iτ.integrableOn, setIntegral_const, vb k hk, smul_eq_mul] at I2
      --> I2 : g / w k ^ 3 * ∫ (a : Space) in B k, ‖fderiv ℝ ρ a‖ ≤ vB * (r (k + 1) ^ 3 - r k ^ 3) * g ^ 2 + ∫ (a : Space) in B k, τ a
      have := (mul_le_mul_of_nonneg_left I (show 0 ≤ g / w k ^ 3 by positivity)).trans I2
      --> this : g / w k ^ 3 * (3 * vB * r k ^ 2 * (w k ^ 6 - w (k + 1) ^ 6)) ≤ vB * (r (k + 1) ^ 3 - r k ^ 3) * g ^ 2 + ∫ (a : Space) in B k, τ a
      rw [le_div_iff₀ vp]
      --> ⊢ (… - g ^ 2 * (r (k + 1) ^ 3 - r k ^ 3)) * vB ≤ ∫ (x : Space) in B k, τ x
      linear_combination this)
    (by
      --> ⊢ ∑ k ∈ range K, (∫ (x : Space) in B k, τ x) / vB ≤ 1 / vB
      rw [← sum_div, tel τ iτ]; gcongr
      --> ⊢ (∫ (x : Space) in A K, τ x) - ∫ (x : Space) in A 0, τ x ≤ 1
      linarith [setIntegral_le_integral (s := A K) iτ (ae_of_all _ τ0), integral_nonneg (μ := volume.restrict (A 0)) (f := τ) τ0]) (by positivity)
  --> key : ∑ k ∈ range K, (w k ^ 8 - lam * w (k + 1) ^ 6) * (r (k + 1) ^ 3 - r k ^ 3) ≤ 4 * (1 / vB) ^ 3 / (27 * S ^ 2)
  have i43 := D.int (· ^ (4 / 3 : ℝ)) (Real.continuous_rpow_const (by norm_num)) (by simp)
  --> i43 : Integrable (fun x => ρ x ^ (4 / 3)) volume
  have i1 := D.int (lam * ·) (by fun_prop) (by simp)
  --> i1 : Integrable (fun x => lam * ρ x) volume
  have i3 := D.int (· ^ 3 / w 0 ^ 10) (by fun_prop) (by simp)
  --> i3 : Integrable (fun x => ρ x ^ 3 / w 0 ^ 10) volume
  let F : Space → ℝ := fun x => ρ x ^ (4 / 3 : ℝ) - lam * ρ x
  have iF : Integrable F := i43.sub i1
  choose y y0 hy using fun x => exists_cube (D.nn x)
  --> y : Space → ℝ;  y0 : ∀ (x : Space), 0 ≤ y x;  hy : ∀ (x : Space), y x ^ 3 = ρ x
  have eF : ∀ x, F x = y x ^ 4 - lam * y x ^ 3 := fun x => by simp only [F]; /-> x : Space  ⊢ ρ x ^ (4 / 3) - lam * ρ x = y x ^ 4 - lam * y x ^ 3 -/ rw [← hy, cube_43 (y0 x)]
  have yl : ∀ x k, ρ x ≤ w k ^ 6 → y x ≤ w k ^ 2 := fun x k h =>
    le_of_pow_le_pow_left₀ (n := 3) (by norm_num) (by positivity) (by linarith [hy x])
  have a1 : ∫ x in (A K)ᶜ, F x ≤ 0 := setIntegral_nonpos (mA K).compl fun x hx => by
    --> x : Space;  hx : x ∈ (A K)ᶜ  ⊢ F x ≤ 0
    rw [eF]; /-> ⊢ y x ^ 4 - lam * y x ^ 3 ≤ 0 -/ nlinarith [yl x K (le_of_not_ge hx), pow_nonneg (y0 x) 3]
  have a2 : ∫ x in A 0, F x ≤ 262144 / w 0 ^ 10 := by
    have := w0 0 (by omega)
    --> this : 0 < w 0
    grw [← D.sobolev]
    --> ⊢ ∫ (x : Space) in A 0, F x ≤ (∫ (x : Space), ρ x ^ 3) / w 0 ^ 10
    rw [← integral_div]
    --> ⊢ ∫ (x : Space) in A 0, F x ≤ ∫ (a : Space), ρ a ^ 3 / w 0 ^ 10
    refine (setIntegral_mono_on iF.integrableOn i3.integrableOn (mA 0) fun x (hx : _ ≤ ρ x) => ?_).trans
      (setIntegral_le_integral i3 (ae_of_all _ fun x => by have := D.nn x; /-> x : Space;  this : 0 ≤ ρ x  ⊢ 0 x ≤ (fun x => ρ x ^ 3 / w 0 ^ 10) x -/ positivity))
    --> x : Space;  hx : w 0 ^ 6 ≤ ρ x  ⊢ F x ≤ ρ x ^ 3 / w 0 ^ 10
    have := y0 x
    --> this : 0 ≤ y x
    have h : w 0 ^ 2 ≤ y x := le_of_pow_le_pow_left₀ (n := 3) (by norm_num) this (by linarith [hy x])
    rw [eF, le_div_iff₀ (by positivity), ← hy]
    --> ⊢ (y x ^ 4 - lam * y x ^ 3) * w 0 ^ 10 ≤ (y x ^ 3) ^ 3
    linarith [show y x ^ 4 * (w 0 ^ 2) ^ 5 ≤ y x ^ 4 * y x ^ 5 by gcongr, show 0 ≤ lam * y x ^ 3 * w 0 ^ 10 by positivity]
  have a3 : ∑ k ∈ range K, ∫ x in B k, F x ≤ 4 / (27 * vB ^ 2 * S ^ 2) := by
    refine le_trans ?_ ((mul_le_mul_of_nonneg_left key vp.le).trans (le_of_eq (by field_simp)))
    --> ⊢ … ≤ vB * ∑ k ∈ range K, (w k ^ 8 - lam * w (k + 1) ^ 6) * (r (k + 1) ^ 3 - r k ^ 3)
    rw [mul_sum]
    --> ⊢ … ≤ ∑ i ∈ range K, vB * ((w i ^ 8 - lam * w (i + 1) ^ 6) * (r (i + 1) ^ 3 - r i ^ 3))
    refine sum_le_sum fun k hk => ?_
    --> k : ℕ;  hk : k ∈ range K
    --> ⊢ ∫ (x : Space) in B k, F x ≤ vB * ((w k ^ 8 - lam * w (k + 1) ^ 6) * (r (k + 1) ^ 3 - r k ^ 3))
    have hk := mem_range.1 hk
    --> hk : k < K
    refine (setIntegral_mono_on (g := fun _ => w k ^ 8 - lam * w (k + 1) ^ 6) iF.integrableOn (integrableOn_const (fB k hk)) (mB k) fun x hx => ?_).trans ?_
    --> x : Space;  hx : x ∈ B k  ⊢ F x ≤ w k ^ 8 - lam * w (k + 1) ^ 6
    · rw [eF, hy]
      --> ⊢ y x ^ 4 - lam * ρ x ≤ w k ^ 8 - lam * w (k + 1) ^ 6
      linarith [pow_le_pow_left₀ (y0 x) (yl x k hx.2.le) 4, mul_le_mul_of_nonneg_left hx.1 l0]
    --> ⊢ ∫ (x : Space) in B k, w k ^ 8 - lam * w (k + 1) ^ 6 ≤ …
    · rw [setIntegral_const, vb k hk, smul_eq_mul]; /-> ⊢ vB * (r (k + 1) ^ 3 - r k ^ 3) * (w k ^ 8 - lam * w (k + 1) ^ 6) ≤ … -/ linarith
  rw [tel F iF] at a3
  --> a3 : (∫ (x : Space) in A K, F x) - ∫ (x : Space) in A 0, F x ≤ 4 / (27 * vB ^ 2 * S ^ 2)
  have e1 := integral_add_compl (mA K) iF
  --> e1 : ∫ (x : Space) in A K, F x ∂volume + ∫ (x : Space) in (A K)ᶜ, F x ∂volume = ∫ (x : Space), F x ∂volume
  have e2 : ∫ x, F x = _ := integral_sub i43 i1
  --> e2 : ∫ (x : Space), F x = (∫ (a : Space), ρ a ^ (4 / 3)) - ∫ (a : Space), lam * ρ a
  rw [integral_const_mul, D.one] at e2
  --> e2 : ∫ (x : Space), F x = (∫ (a : Space), ρ a ^ (4 / 3)) - lam * 1
  linarith

end BH
end
open MeasureTheory
noncomputable section
namespace BH
open Finset ENNReal

/-! ## Gaussians and convolutions -/

def ga (b : ℝ) (x : Space) : ℝ := Real.exp (-(Real.pi * b) * ‖x‖ ^ 2)

lemma ga_pos (b x) : 0 < ga b x := Real.exp_pos _
@[simp] lemma ga_zero (b) : ga b 0 = 1 := by simp [ga]
@[simp] lemma ga_neg (b x) : ga b (-x) = ga b x := by simp [ga]
lemma ga_le {b} (hb : 0 ≤ b) (x) : ga b x ≤ 1 := by
  rw [ga, Real.exp_le_one_iff, neg_mul, neg_nonpos]; /-> ⊢ 0 ≤ Real.pi * b * ‖x‖ ^ 2 -/ positivity
lemma ga_add (a b x) : ga (a + b) x = ga a x * ga b x := by
  simp only [ga, ← Real.exp_add]; congr 1; ring
@[fun_prop] lemma ga_cont {X} [TopologicalSpace X] {f : X → ℝ} {g : X → Space} (hf : Continuous f) (hg : Continuous g) :
    Continuous fun x => ga (f x) (g x) := by unfold ga; /-> ⊢ Continuous fun x => Real.exp (-(Real.pi * f x) * ‖g x‖ ^ 2) -/ fun_prop
@[fun_prop] lemma ga_meas {X} [MeasurableSpace X] {f : X → ℝ} {g : X → Space} (hf : Measurable f) (hg : Measurable g) :
    Measurable fun x => ga (f x) (g x) := by unfold ga; /-> ⊢ Measurable fun x => Real.exp (-(Real.pi * f x) * ‖g x‖ ^ 2) -/ fun_prop

lemma ga_integral {b} (hb : 0 < b) : ∫ x, ga b x = 1 / √b ^ 3 := by
  unfold ga
  --> ⊢ ∫ (x : Space), Real.exp (-(Real.pi * b) * ‖x‖ ^ 2) = 1 / √b ^ 3
  rw [GaussianFourier.integral_rexp_neg_mul_sq_norm (by positivity), finrank_euclideanSpace_fin,
    show Real.pi / (Real.pi * b) = (1 / √b) ^ 2 by rw [div_pow, Real.sq_sqrt hb.le]; /-> ⊢ Real.pi / (Real.pi * b) = 1 ^ 2 / b -/ field_simp,
    ← Real.rpow_natCast_mul (by positivity)]
  --> ⊢ (1 / √b) ^ (↑2 * (↑3 / 2)) = 1 / √b ^ 3
  norm_num

lemma ga_int {b} (hb : 0 < b) : Integrable (ga b) :=
  Integrable.of_integral_ne_zero (by rw [ga_integral hb]; /-> ⊢ 1 / √b ^ 3 ≠ 0 -/ positivity)

lemma ga_prod {a b} (ha : 0 < a) (hb : 0 < b) (x y z : Space) :
    ga a (z - x) * ga b (z - y) = ga (a + b) (z - (x - (b / (a + b)) • (x - y))) * ga (a * b / (a + b)) (x - y) := by
  simp only [ga, ← Real.exp_add]; congr 1
  --> ⊢ -(Real.pi * a) * ‖z - x‖ ^ 2 + -(Real.pi * b) * ‖z - y‖ ^ 2 = -(Real.pi * (a + b)) * ‖z - (x - (b / (a + b)) • (x - y))‖ ^ 2 + -(Real.pi * (a * b / (a + b))) * ‖x - y‖ ^ 2
  rw [← sub_add, ← sub_add_sub_cancel z x y, norm_add_sq_real, norm_add_sq_real, norm_smul, inner_smul_right, mul_pow, Real.norm_eq_abs, sq_abs]
  --> ⊢ -(Real.pi * a) * ‖z - x‖ ^ 2 + -(Real.pi * b) * (‖z - x‖ ^ 2 + 2 * inner ℝ (z - x) (x - y) + ‖x - y‖ ^ 2) = -(Real.pi * (a + b)) * (‖z - x‖ ^ 2 + 2 * (b / (a + b) * inner ℝ (z - x) (x - y)) + (b / (a + b)) ^ 2 * ‖x - y‖ ^ 2) + …
  field_simp; /-> ⊢ (-(a * ‖z - x‖ ^ 2) + -(b * …)) * (a + b) = -((a + b) * (‖z - x‖ ^ 2 * (a + b) + b * 2 * inner ℝ (z - x) (x - y)) + b ^ 2 * ‖x - y‖ ^ 2) + -(a * b * ‖x - y‖ ^ 2) -/ ring

lemma ga_conv {a b} (ha : 0 < a) (hb : 0 < b) (x y : Space) :
    ∫ z, ga a (z - x) * ga b (z - y) = 1 / √(a + b) ^ 3 * ga (a * b / (a + b)) (x - y) := by
  simp_rw [ga_prod ha hb x y]
  --> ⊢ ∫ (z : Space), ga (a + b) (z - (x - (b / (a + b)) • (x - y))) * ga (a * b / (a + b)) (x - y) = …
  rw [integral_mul_const, integral_sub_right_eq_self (ga (a + b)), ga_integral (by positivity)]

lemma ga_conv_int {a b} (ha : 0 < a) (hb : 0 < b) (x y : Space) : Integrable fun z => ga a (z - x) * ga b (z - y) :=
  Integrable.of_integral_ne_zero (by rw [ga_conv ha hb]; unfold ga; /-> ⊢ 1 / √(a + b) ^ 3 * Real.exp (-(Real.pi * (a * b / (a + b))) * ‖x - y‖ ^ 2) ≠ 0 -/ positivity)

lemma ga_t (x : Space) : (fun t : ℝ => 2 * ga (t ^ 2) x) = fun t => 2 * Real.exp (-(Real.pi * ‖x‖ ^ 2) * t ^ 2) := by
  ext t; unfold ga; congr 2; /-> t : ℝ  ⊢ -(Real.pi * t ^ 2) * ‖x‖ ^ 2 = -(Real.pi * ‖x‖ ^ 2) * t ^ 2 -/ ring

lemma ga_t_int {x : Space} (hx : x ≠ 0) : Integrable fun t : ℝ => 2 * ga (t ^ 2) x := by
  rw [ga_t]; /-> ⊢ Integrable (fun t => 2 * Real.exp (-(Real.pi * ‖x‖ ^ 2) * t ^ 2)) volume -/ exact (integrable_exp_neg_mul_sq (by positivity)).const_mul 2

lemma ga_t_integral {x : Space} (hx : x ≠ 0) : ∫ t in Set.Ioi (0:ℝ), 2 * ga (t ^ 2) x = 1 / ‖x‖ := by
  have : 0 < ‖x‖ := by positivity
  rw [ga_t, integral_const_mul, integral_gaussian_Ioi, show Real.pi / (Real.pi * ‖x‖ ^ 2) = (1 / ‖x‖) ^ 2 by field_simp,
    Real.sqrt_sq (by positivity)]; /-> ⊢ 2 * (1 / ‖x‖ / 2) = 1 / ‖x‖ -/ ring

/-- The Coulomb kernel, infinite at the origin. -/
def cE (x : Space) : ℝ≥0∞ := ‖x‖ₑ⁻¹
@[fun_prop] lemma cE_meas : Measurable cE := by unfold cE; /-> ⊢ Measurable fun x => ‖x‖ₑ⁻¹ -/ fun_prop
lemma cE_eq {x : Space} (hx : x ≠ 0) : cE x = ENNReal.ofReal (1 / ‖x‖) := by
  rw [one_div, ofReal_inv_of_pos (by positivity), ofReal_norm, cE]
lemma cE_comm (x y : Space) : cE (x - y) = cE (y - x) := by rw [cE, cE, enorm_sub_rev]

lemma cE_rep (x : Space) : cE x = ∫⁻ t in Set.Ioi (0:ℝ), ENNReal.ofReal (2 * ga (t ^ 2) x) := by
  by_cases hx : x = 0
  --> hx : x = 0
  · simp [hx, cE]
  --> hx : ¬x = 0
  rw [cE_eq hx, ← ga_t_integral hx, ofReal_integral_eq_lintegral_ofReal (ga_t_int hx).integrableOn (ae_of_all _ fun t => by unfold ga; /-> t : ℝ  ⊢ 0 t ≤ (fun t => 2 * Real.exp (-(Real.pi * t ^ 2) * ‖x‖ ^ 2)) t -/ positivity)]

/-- The short-range part of the Coulomb potential, `erfc(√π δ r) / r`. -/
def Yf (δ : ℝ) (x : Space) : ℝ := ∫ t in Set.Ioi δ, 2 * ga (t ^ 2) x

lemma Yf_nn (δ x) : 0 ≤ Yf δ x := by unfold Yf ga; /-> ⊢ 0 ≤ ∫ (t : ℝ) in Set.Ioi δ, 2 * Real.exp (-(Real.pi * t ^ 2) * ‖x‖ ^ 2) -/ positivity

/-- The sum of `f` over ordered pairs of distinct particles. -/
def pr {ι M : Type} [DecidableEq ι] [AddCommMonoid M] (f : Space → M) (s : Finset ι) (R : ι → Space) : M :=
  ∑ a ∈ s, ∑ b ∈ s.erase a, f (R a - R b)

lemma pr_full {ι M : Type} [DecidableEq ι] [CommSemiring M] (f : Space → M) (s : Finset ι) (R : ι → Space) :
    ∑ a ∈ s, ∑ b ∈ s, f (R a - R b) = pr f s R + s.card * f 0 := by
  rw [pr, ← nsmul_eq_mul, ← sum_const, ← sum_add_distrib]
  --> ⊢ ∑ a ∈ s, ∑ b ∈ s, f (R a - R b) = ∑ x ∈ s, (∑ b ∈ s.erase x, f (R x - R b) + f 0)
  exact sum_congr rfl fun a ha => by rw [← sum_erase_add _ _ ha, sub_self]

def cv (k f : Space → ℝ≥0∞) (x : Space) : ℝ≥0∞ := ∫⁻ v, k v * f (x + v)

@[fun_prop] lemma lint_meas {X Y : Type} [MeasurableSpace X] [MeasurableSpace Y] {ν : Measure Y} [SFinite ν] {f : X → Y → ℝ≥0∞}
    (hf : Measurable fun p : X × Y => f p.1 p.2) : Measurable fun x => ∫⁻ y, f x y ∂ν := hf.lintegral_prod_right'

@[fun_prop] lemma cv_meas {X : Type} [MeasurableSpace X] {k f : X → Space → ℝ≥0∞} {y : X → Space}
    (hk : Measurable fun p : X × Space => k p.1 p.2) (hf : Measurable fun p : X × Space => f p.1 p.2) (hy : Measurable y) :
    Measurable fun x => cv (k x) (f x) (y x) :=
  (hk.mul (hf.comp (f := fun p : X × Space => (p.1, y p.1 + p.2)) (by fun_prop))).lintegral_prod_right'

lemma cv_m {k f} (hk : Measurable k) (hf : Measurable f) : Measurable (cv k f) :=
  cv_meas (k := fun _ => k) (f := fun _ => f) (by fun_prop) (by fun_prop) measurable_id

structure Ker (k : Space → ℝ≥0∞) (r : ℝ≥0∞) : Prop where
  m : Measurable k
  ev : ∀ x, k (-x) = k x
  one : ∫⁻ x, k x = 1
  mom : ∫⁻ x, k x * ‖x‖ₑ ≤ r

lemma cv_eq (k f x) : cv k f x = ∫⁻ y, k (y - x) * f y := by
  rw [← lintegral_add_left_eq_self _ x]; /-> ⊢ cv k f x = ∫⁻ (x_1 : Space), k (x + x_1 - x) * f (x + x_1) ∂volume -/ simp [cv]

lemma cv_mono {k f g} (h : ∀ x, f x ≤ g x) (x) : cv k f x ≤ cv k g x := by unfold cv; gcongr; /-> v : Space  ⊢ f (x + v) ≤ g (x + v) -/ apply h

lemma cv_add {k f} (hk : Measurable k) (hf : Measurable f) (g x) : cv k (fun y => f y + g y) x = cv k f x + cv k g x := by
  simp only [cv, mul_add]; /-> ⊢ ∫⁻ (v : Space), k v * f (x + v) + k v * g (x + v) = (∫⁻ (v : Space), k v * f (x + v)) + ∫⁻ (v : Space), k v * g (x + v) -/ exact lintegral_add_left (by fun_prop) _

lemma cv_comm {k l f} (hk : Measurable k) (hl : Measurable l) (hf : Measurable f) : cv k (cv l f) = cv l (cv k f) := by
  ext x; unfold cv
  --> x : Space
  --> ⊢ ∫⁻ (v : Space), k v * ∫⁻ (v_1 : Space), l v_1 * f (x + v + v_1) = ∫⁻ (v : Space), l v * ∫⁻ (v_1 : Space), k v_1 * f (x + v + v_1)
  simp (disch := fun_prop) only [← lintegral_const_mul]
  --> ⊢ ∫⁻ (v : Space) (a : Space), k v * (l a * f (x + v + a)) = ∫⁻ (v : Space) (a : Space), l v * (k a * f (x + v + a))
  rw [lintegral_lintegral_swap (by fun_prop)]
  --> ⊢ ∫⁻ (y : Space) (x_1 : Space), k x_1 * (l y * f (x + x_1 + y)) = …
  exact lintegral_congr fun u => lintegral_congr fun v => by rw [add_right_comm]; /-> u v : Space  ⊢ k v * (l u * f (x + u + v)) = l u * (k v * f (x + u + v)) -/ ring

namespace Ker
variable {k f g : Space → ℝ≥0∞} {r : ℝ≥0∞} (K : Ker k r)
include K

lemma symm (hf : Measurable f) (hg : Measurable g) : ∫⁻ x, f x * cv k g x = ∫⁻ x, cv k f x * g x := by
  have := K.m
  --> this : Measurable k
  simp (disch := fun_prop) only [cv_eq, ← lintegral_const_mul, ← lintegral_mul_const]
  --> ⊢ ∫⁻ (x : Space) (a : Space), f x * (k (a - x) * g a) = ∫⁻ (x : Space) (a : Space), k (a - x) * f a * g x
  rw [lintegral_lintegral_swap (by fun_prop)]
  --> ⊢ ∫⁻ (y : Space) (x : Space), f x * (k (y - x) * g y) = ∫⁻ (x : Space) (a : Space), k (a - x) * f a * g x
  exact lintegral_congr fun u => lintegral_congr fun v => by rw [← K.ev, neg_sub]; /-> u v : Space  ⊢ f v * (k (v - u) * g u) = k (v - u) * f v * g u -/ ring

lemma const (c x) : cv k (fun _ => c) x = c := by rw [cv, lintegral_mul_const _ K.m, K.one, one_mul]

lemma le {M} (h : ∀ x, f x ≤ M) (x) : cv k f x ≤ M := (cv_mono h x).trans (K.const M x).le

lemma mass (hf : Measurable f) : ∫⁻ x, cv k f x = ∫⁻ x, f x := by
  simpa [K.const] using K.symm (f := fun _ => 1) measurable_const hf

lemma twice (hf : Measurable f) : cv (cv k k) f = cv k (cv k f) := by
  ext x
  --> x : Space  ⊢ cv (cv k k) f x = cv k (cv k f) x
  rw [cv, ← K.symm K.m (by fun_prop)]; /-> ⊢ ∫⁻ (x_1 : Space), k x_1 * cv k (fun v => f (x + v)) x_1 = cv k (cv k f) x -/ simp only [cv, add_assoc]

lemma avg {a b : Space → ℝ≥0∞} {L} (h : ∀ v, a v ≤ b v + L * ‖v‖ₑ) : ∫⁻ v, k v * a v ≤ (∫⁻ v, k v * b v) + L * r := by
  have := K.m
  --> this : Measurable k
  grw [← K.mom]
  --> ⊢ ∫⁻ (v : Space), k v * a v ≤ (∫⁻ (v : Space), k v * b v) + L * ∫⁻ (x : Space), k x * ‖x‖ₑ
  rw [← lintegral_const_mul _ (by fun_prop), ← lintegral_add_right _ (by fun_prop)]
  --> ⊢ ∫⁻ (v : Space), k v * a v ≤ ∫⁻ (a : Space), k a * b a + L * (k a * ‖a‖ₑ)
  exact lintegral_mono fun v => by grw [h v]; apply le_of_eq; /-> v : Space  ⊢ k v * (b v + L * ‖v‖ₑ) = k v * b v + L * (k v * ‖v‖ₑ) -/ ring

lemma avg_const (c) : ∫⁻ v, k v * c = c := K.const c 0

lemma jensen (hf : Measurable f) {p : ℝ} (hp : 1 ≤ p) : ∫⁻ x, cv k f x ^ p ≤ ∫⁻ x, f x ^ p := by
  have := K.m
  --> this : Measurable k
  have p0 : 0 < p := by linarith
  have p1 : 0 ≤ 1 - p⁻¹ := sub_nonneg.2 (inv_le_one_of_one_le₀ hp)
  rw [← K.mass (f := fun x => f x ^ p) (by fun_prop)]
  --> ⊢ ∫⁻ (x : Space), cv k f x ^ p ≤ ∫⁻ (x : Space), cv k (fun x => f x ^ p) x
  refine lintegral_mono fun x => (ENNReal.le_rpow_inv_iff p0).1 ?_
  --> x : Space  ⊢ cv k f x ≤ cv k (fun x => f x ^ p) x ^ p⁻¹
  have := lintegral_mul_norm_pow_le (μ := volume) (f := k) (g := fun v => k v * f (x + v) ^ p) (by fun_prop) (by fun_prop) p1 (inv_pos.2 p0).le (by ring)
  --> this : ∫⁻ (a : Space), k a ^ (1 - p⁻¹) * (k a * f (x + a) ^ p) ^ p⁻¹ ≤ (∫⁻ (a : Space), k a) ^ (1 - p⁻¹) * (∫⁻ (a : Space), k a * f (x + a) ^ p) ^ p⁻¹
  rw [K.one, ENNReal.one_rpow, one_mul] at this
  --> this : ∫⁻ (a : Space), k a ^ (1 - p⁻¹) * (k a * f (x + a) ^ p) ^ p⁻¹ ≤ (∫⁻ (a : Space), k a * f (x + a) ^ p) ^ p⁻¹
  refine le_trans (lintegral_mono fun v => ?_) this
  --> v : Space  ⊢ k v * f (x + v) ≤ k v ^ (1 - p⁻¹) * (k v * f (x + v) ^ p) ^ p⁻¹
  rw [ENNReal.mul_rpow_of_nonneg _ _ (inv_pos.2 p0).le, ← mul_assoc, ← ENNReal.rpow_add_of_nonneg _ _ p1 (inv_pos.2 p0).le, ENNReal.rpow_rpow_inv p0.ne']
  --> ⊢ k v * f (x + v) ≤ k v ^ (1 - p⁻¹ + p⁻¹) * f (x + v)
  simp

lemma jensenN (hf : Measurable f) (p : ℕ) (hp : 1 ≤ p) : ∫⁻ x, cv k f x ^ p ≤ ∫⁻ x, f x ^ p := by
  simpa using K.jensen hf (p := p) (by exact_mod_cast hp)

lemma field {ι : Type} (s : Finset ι) (R : ι → Space) (hf : Measurable f) :
    ∫⁻ z, (∑ a ∈ s, k (z - R a)) * f z = ∑ a ∈ s, cv k f (R a) := by
  have := K.m
  --> this : Measurable k
  simp only [sum_mul, cv_eq]; /-> ⊢ ∫⁻ (z : Space), ∑ i ∈ s, k (z - R i) * f z = ∑ x ∈ s, ∫⁻ (y : Space), k (y - R x) * f y -/ exact lintegral_finset_sum _ fun _ _ => by fun_prop

lemma cv_field {ι : Type} (s : Finset ι) (R : ι → Space) (x) :
    cv k (fun z => ∑ a ∈ s, k (z - R a)) x = ∑ a ∈ s, cv k k (x - R a) := by
  have := K.m
  --> this : Measurable k
  simp only [mul_sum, cv, add_sub_right_comm]; /-> ⊢ ∫⁻ (v : Space), ∑ i ∈ s, k v * k (x - R i + v) = ∑ a ∈ s, ∫⁻ (v : Space), k v * k (x - R a + v) -/ exact lintegral_finset_sum _ fun _ _ => by fun_prop

lemma field_sq {N : ℕ} (R : Fin N → Space) :
    ∫⁻ z, (∑ a, k (z - R a)) ^ 2 = pr (cv k k) univ R + N * cv k k 0 := by
  have := K.m
  --> this : Measurable k
  simp only [sq]
  --> ⊢ ∫⁻ (z : Space), (∑ a, k (z - R a)) * ∑ a, k (z - R a) = pr (cv k k) univ R + ↑N * cv k k 0
  rw [K.field _ _ (by fun_prop)]; /-> ⊢ ∑ a, cv k (fun z => ∑ a, k (z - R a)) (R a) = pr (cv k k) univ R + ↑N * cv k k 0 -/ simp [K.cv_field, pr_full]

end Ker

lemma two_mul_le (a b : ℝ≥0∞) : 2 * (a * b) ≤ a ^ 2 + b ^ 2 := by
  induction a with
  | top => simp
  | coe a => induction b with
    | top => simp
    | coe b => norm_cast; rw [← mul_assoc]; exact two_mul_le_add_sq a b

lemma lint_amgm {f g : Space → ℝ≥0∞} (hf : Measurable f) (hg : Measurable g) (θ : ℝ≥0∞) :
    2 * θ * ∫⁻ x, f x * g x ≤ θ ^ 2 * (∫⁻ x, f x ^ 2) + ∫⁻ x, g x ^ 2 := by
  simp (disch := fun_prop) only [← lintegral_const_mul, ← lintegral_add_left]
  --> ⊢ ∫⁻ (a : Space), 2 * θ * (f a * g a) ≤ ∫⁻ (a : Space), θ ^ 2 * f a ^ 2 + g a ^ 2
  exact lintegral_mono fun x => by simpa only [mul_pow, mul_assoc] using two_mul_le (θ * f x) (g x)

/-- The normalised Gaussian of width `1/t`. -/
def gE (t : ℝ) (x : Space) : ℝ≥0∞ := ENNReal.ofReal (t ^ 3 * ga (t ^ 2) x)

@[fun_prop] lemma gE_meas {X} [MeasurableSpace X] {f : X → ℝ} {g : X → Space} (hf : Measurable f) (hg : Measurable g) :
    Measurable fun x => gE (f x) (g x) := by unfold gE; /-> ⊢ Measurable fun x => ENNReal.ofReal (f x ^ 3 * ga (f x ^ 2) (g x)) -/ fun_prop

lemma gE_le {t} (ht : 0 < t) (x) : gE t x ≤ ENNReal.ofReal (t ^ 3) :=
  ofReal_le_ofReal (mul_le_of_le_one_right (by positivity) (ga_le (by positivity) x))

lemma ga_lint {t c : ℝ} (ht : 0 < t) (hc : 0 ≤ c) : ∫⁻ x, ENNReal.ofReal (c * ga (t ^ 2) x) = ENNReal.ofReal (c / t ^ 3) := by
  rw [← ofReal_integral_eq_lintegral_ofReal ((ga_int (by positivity)).const_mul _) (ae_of_all _ fun x => mul_nonneg hc (ga_pos _ _).le),
    integral_const_mul, ga_integral (by positivity), Real.sqrt_sq ht.le, mul_one_div]

lemma gE_ker {t} (ht : 0 < t) : Ker (gE t) (ENNReal.ofReal (8 / t)) where
  m := by fun_prop
  ev x := by simp [gE]
  one := by unfold gE; /-> ⊢ ∫⁻ (x : Space), ENNReal.ofReal (t ^ 3 * ga (t ^ 2) x) = 1 -/ rw [ga_lint ht (by positivity), div_self (by positivity), ofReal_one]
  mom := by
    --> ⊢ ∫⁻ (x : Space), gE t x * ‖x‖ₑ ≤ ENNReal.ofReal (8 / t)
    rw [show 8 / t = t ^ 2 / (t / 2) ^ 3 by field_simp; norm_num, ← ga_lint (by positivity) (by positivity)]
    --> ⊢ ∫⁻ (x : Space), gE t x * ‖x‖ₑ ≤ ∫⁻ (x : Space), ENNReal.ofReal (t ^ 2 * ga ((t / 2) ^ 2) x)
    refine lintegral_mono fun x => ?_
    --> x : Space  ⊢ gE t x * ‖x‖ₑ ≤ ENNReal.ofReal (t ^ 2 * ga ((t / 2) ^ 2) x)
    rw [gE, ← ofReal_norm, ← ofReal_mul' (norm_nonneg _)]
    --> ⊢ ENNReal.ofReal (t ^ 3 * ga (t ^ 2) x * ‖x‖) ≤ ENNReal.ofReal (t ^ 2 * ga ((t / 2) ^ 2) x)
    apply ofReal_le_ofReal
    --> ⊢ t ^ 3 * ga (t ^ 2) x * ‖x‖ ≤ t ^ 2 * ga ((t / 2) ^ 2) x
    have : t * ‖x‖ ≤ ga (-(3 / 4) * t ^ 2) x := le_trans (by nlinarith [Real.pi_gt_three, sq_nonneg (t * ‖x‖), sq_nonneg (t * ‖x‖ - 1)]) (Real.add_one_le_exp _)
    rw [show (t / 2) ^ 2 = t ^ 2 + -(3 / 4) * t ^ 2 by ring, ga_add]
    --> ⊢ t ^ 3 * ga (t ^ 2) x * ‖x‖ ≤ t ^ 2 * (ga (t ^ 2) x * ga (-(3 / 4) * t ^ 2) x)
    linarith [mul_le_mul_of_nonneg_left this (mul_pos (pow_pos ht 2) (ga_pos (t ^ 2) x)).le]

lemma gE_root {t} (ht : 0 < t) : ∃ g, Ker g (ENNReal.ofReal (8 / t)) ∧ cv g g = gE t := by
  have s1 : 1 ≤ √2 := Real.one_le_sqrt.2 (by norm_num)
  have s2 : (√2 * t) ^ 2 = 2 * t ^ 2 := by rw [mul_pow, Real.sq_sqrt (by norm_num)]
  have K := gE_ker (t := √2 * t) (by positivity)
  --> K : Ker (gE (√2 * t)) (ENNReal.ofReal (8 / (√2 * t)))
  refine ⟨gE (√2 * t), ⟨K.m, K.ev, K.one, K.mom.trans (by gcongr; nlinarith)⟩, funext fun x => ?_⟩
  --> x : Space  ⊢ cv (gE (√2 * t)) (gE (√2 * t)) x = gE t x
  have p : 0 < 2 * t ^ 2 := by positivity
  have : ∀ y, gE (√2 * t) (y - x) * gE (√2 * t) y = ENNReal.ofReal ((2 * t ^ 2) ^ 3 * (ga (2 * t ^ 2) (y - x) * ga (2 * t ^ 2) (y - 0))) := fun y => by
    --> y : Space
    --> ⊢ gE (√2 * t) (y - x) * gE (√2 * t) y = ENNReal.ofReal ((2 * t ^ 2) ^ 3 * (ga (2 * t ^ 2) (y - x) * ga (2 * t ^ 2) (y - 0)))
    rw [gE, gE, ← ofReal_mul (by unfold ga; positivity), ← s2, sub_zero]; congr 1; /-> ⊢ (√2 * t) ^ 3 * ga ((√2 * t) ^ 2) (y - x) * ((√2 * t) ^ 3 * ga ((√2 * t) ^ 2) y) = ((√2 * t) ^ 2) ^ 3 * (ga ((√2 * t) ^ 2) (y - x) * ga ((√2 * t) ^ 2) y) -/ ring
  simp only [cv_eq, this]
  --> ⊢ ∫⁻ (y : Space), ENNReal.ofReal ((2 * t ^ 2) ^ 3 * (ga (2 * t ^ 2) (y - x) * ga (2 * t ^ 2) (y - 0))) = gE t x
  rw [← ofReal_integral_eq_lintegral_ofReal ((ga_conv_int p p _ _).const_mul _) (ae_of_all _ fun x => by unfold ga; /-> this : ∀ (y : Space), gE (√2 * t) (y - x✝) * gE (√2 * t) y = ENNReal.ofReal ((2 * t ^ 2) ^ 3 * (ga (2 * t ^ 2) (y - x✝) * ga (2 * t ^ 2) (y - 0)))  ⊢ 0 x ≤ (fun x => (2 * t ^ 2) ^ 3 * (Real.exp (-(Real.pi * (2 * t ^ 2)) * ‖x - x✝‖ ^ 2) * Real.exp (-(Real.pi * (2 * t ^ 2)) * ‖x - 0‖ ^ 2))) x -/ positivity),
    integral_const_mul, ga_conv p p, gE, show 2 * t ^ 2 + 2 * t ^ 2 = (2 * t) ^ 2 by ring, Real.sqrt_sq (by positivity), ← mul_assoc, sub_zero]
  --> ⊢ ENNReal.ofReal ((2 * t ^ 2) ^ 3 * (1 / (2 * t) ^ 3) * ga (2 * t ^ 2 * (2 * t ^ 2) / (2 * t) ^ 2) x) = ENNReal.ofReal (t ^ 3 * ga (t ^ 2) x)
  congr 2
  --> ⊢ (2 * t ^ 2) ^ 3 * (1 / (2 * t) ^ 3) = t ^ 3
  · field_simp
  --> ⊢ ga (2 * t ^ 2 * (2 * t ^ 2) / (2 * t) ^ 2) x = ga (t ^ 2) x
  · congr 1; /-> ⊢ 2 * t ^ 2 * (2 * t ^ 2) / (2 * t) ^ 2 = t ^ 2 -/ field_simp

lemma cE_rep' (x : Space) : cE x = ∫⁻ t in Set.Ioi (0:ℝ), ENNReal.ofReal (2 / t ^ 3) * gE t x := by
  rw [cE_rep]
  --> ⊢ ∫⁻ (t : ℝ) in Set.Ioi 0, ENNReal.ofReal (2 * ga (t ^ 2) x) = …
  refine setLIntegral_congr_fun measurableSet_Ioi fun t (ht : 0 < t) => ?_
  --> t : ℝ;  ht : 0 < t  ⊢ ENNReal.ofReal (2 * ga (t ^ 2) x) = ENNReal.ofReal (2 / t ^ 3) * gE t x
  rw [gE, ← ofReal_mul (by positivity)]; congr 1; /-> ⊢ 2 * ga (t ^ 2) x = 2 / t ^ 3 * (t ^ 3 * ga (t ^ 2) x) -/ field_simp

/-- All that we use about the distribution `μ` of the electrons, whose density is `N ρ`:
moving one electron by `v` changes it by at most `2‖v‖` in total variation. -/
structure MB (N : ℕ) (μ : Measure (Fin N → Space)) (ρ : Space → ℝ≥0∞) : Prop where
  N0 : N ≠ 0
  prob : IsProbabilityMeasure μ
  m : Measurable ρ
  marg : ∀ f : Space → ℝ≥0∞, Measurable f → ∫⁻ x, ∑ i, f (x i) ∂μ = N * ∫⁻ z, ρ z * f z
  tv : ∀ (U : Fin N → (Fin N → Space) → ℝ≥0∞) (M : ℝ≥0∞) (v : Space), (∀ i, Measurable (U i)) → (∀ i x, U i x ≤ M) →
    ∫⁻ x, ∑ i, U i (x + Pi.single i v) ∂μ ≤ (∫⁻ x, ∑ i, U i x ∂μ) + N * (2 * M) * ‖v‖ₑ

end BH
end
open MeasureTheory
noncomputable section
namespace BH
open Finset ENNReal

/-! ## At the scale of the crystal, the electrons are an uncorrelated smooth background -/

namespace MB
variable {N : ℕ} {μ : Measure (Fin N → Space)} {ρ f σ : Space → ℝ≥0∞} (H : MB N μ ρ)
include H

lemma one : ∫⁻ z, ρ z = 1 := by
  have := H.prob
  --> this : IsProbabilityMeasure μ
  have := H.marg (fun _ => 1) measurable_const
  --> this : ∫⁻ (x : Fin N → Space), ∑ i, 1 ∂μ = ↑N * ∫⁻ (z : Space), ρ z * 1
  refine (ENNReal.mul_right_inj (a := N) (by simpa using H.N0) (by simp)).1 ?_
  --> ⊢ ↑N * ∫⁻ (z : Space), ρ z = ↑N * 1
  simpa using this.symm

lemma tv1 (hf : Measurable f) {M} (hM : ∀ x, f x ≤ M) (v) : ∫⁻ z, ρ z * f (z + v) ≤ (∫⁻ z, ρ z * f z) + 2 * M * ‖v‖ₑ := by
  have := H.tv (fun i x => f (x i)) M v (fun i => by fun_prop) (fun _ _ => hM _)
  --> this : ∫⁻ (x : Fin N → Space), ∑ i, f ((x + Pi.single i v) i) ∂μ ≤ ∫⁻ (x : Fin N → Space), ∑ i, f (x i) ∂μ + ↑N * (2 * M) * ‖v‖ₑ
  simp only [Pi.add_apply, Pi.single_eq_same] at this
  --> this : ∫⁻ (x : Fin N → Space), ∑ x_1, f (x x_1 + v) ∂μ ≤ …
  rw [H.marg f hf, H.marg (fun z => f (z + v)) (by fun_prop), mul_assoc, ← mul_add] at this
  --> this : ↑N * ∫⁻ (z : Space), ρ z * f (z + v) ≤ ↑N * ((∫⁻ (z : Space), ρ z * f z) + 2 * M * ‖v‖ₑ)
  exact (ENNReal.mul_le_mul_iff_right (by simpa using H.N0) (by simp)).1 this

lemma tv2 {k r} (K : Ker k r) (hf : Measurable f) {M} (hM : ∀ x, f x ≤ M) :
    ∫⁻ z, ρ z * cv k f z ≤ (∫⁻ z, ρ z * f z) + 2 * M * r ∧ ∫⁻ z, ρ z * f z ≤ (∫⁻ z, ρ z * cv k f z) + 2 * M * r := by
  have := K.m; have := H.m
  --> this✝ : Measurable k;  this : Measurable ρ
  have e : ∫⁻ z, ρ z * cv k f z = ∫⁻ v, k v * ∫⁻ z, ρ z * f (z + v) := by
    simp (disch := fun_prop) only [cv, ← lintegral_const_mul]
    --> ⊢ ∫⁻ (z : Space) (a : Space), ρ z * (k a * f (z + a)) = ∫⁻ (v : Space) (a : Space), k v * (ρ a * f (a + v))
    rw [lintegral_lintegral_swap (by fun_prop)]
    --> ⊢ ∫⁻ (y : Space) (x : Space), ρ x * (k y * f (x + y)) = ∫⁻ (v : Space) (a : Space), k v * (ρ a * f (a + v))
    simp only [mul_left_comm]
  rw [e, ← K.avg_const (∫⁻ z, ρ z * f z)]
  --> ⊢ ∫⁻ (v : Space), k v * ∫⁻ (z : Space), ρ z * f (z + v) ≤ (∫⁻ (v : Space), k v * ∫⁻ (z : Space), ρ z * f z) + 2 * M * r ∧ ∫⁻ (v : Space), k v * ∫⁻ (z : Space), ρ z * f z ≤ (∫⁻ (v : Space), k v * ∫⁻ (z : Space), ρ z * f (z + v)) + 2 * M * r
  refine ⟨K.avg (H.tv1 hf hM), K.avg fun v => ?_⟩
  --> v : Space  ⊢ ∫⁻ (z : Space), ρ z * f z ≤ (∫⁻ (z : Space), ρ z * f (z + v)) + 2 * M * ‖v‖ₑ
  simpa using H.tv1 (f := fun z => f (z + v)) (by fun_prop) (fun _ => hM _) (-v)

lemma ee_trunc {g κ rg rκ B} (G : Ker g rg) (K : Ker κ rκ) (hB : ∀ x, κ x ≤ B) (M : ℝ≥0∞) :
    ∫⁻ x, (∫⁻ z, (∑ j, g (z - x j)) * cv κ (fun z => min (∑ j, g (z - x j)) M) z) ∂μ ≤
      (∫⁻ x, pr (cv g g) univ x ∂μ) + N * (2 * M) * rκ + N * B := by
  have := H.prob; have mg := G.m; have mk := K.m
  --> this : IsProbabilityMeasure μ;  mg : Measurable g;  mk : Measurable κ
  have h := K.avg fun v => H.tv (fun i x => cv g (fun z => min (∑ j ∈ univ.erase i, g (z - x j)) M) (x i)) M v
    (fun i => by fun_prop) (fun i x => G.le (fun _ => min_le_right _ _) _)
  --> h : ∫⁻ (v : Space), κ v * ∫⁻ (x : Fin N → Space), ∑ i, cv g (fun z => min (∑ j ∈ univ.erase i, g (z - (x + Pi.single i v) j)) M) ((x + Pi.single i v) i) ∂μ ≤ (∫⁻ (v : Space), κ v * ∫⁻ (x : Fin N → Space), ∑ i, cv g (fun z => min (∑ j ∈ univ.erase i, g (z - x j)) M) (x i) ∂μ) + ↑N * (2 * M) * rκ
  have e : ∀ (i : Fin N) (x : Fin N → Space) (v z : Space), ∑ j ∈ univ.erase i, g (z - (x + Pi.single i v : Fin N → Space) j) = ∑ j ∈ univ.erase i, g (z - x j) :=
    fun i x v z => sum_congr rfl fun j hj => by simp [ne_of_mem_erase hj]
  simp only [e] at h
  --> h : ∫⁻ (v : Space), κ v * ∫⁻ (x : Fin N → Space), ∑ x_1, cv g (fun z => min (∑ j ∈ univ.erase x_1, g (z - x j)) M) ((x + Pi.single x_1 v) x_1) ∂μ ≤ …
  rw [K.avg_const] at h
  --> h : … ≤ … + ↑N * (2 * M) * rκ
  simp only [Pi.add_apply, Pi.single_eq_same] at h
  --> h : ∫⁻ (v : Space), κ v * ∫⁻ (x : Fin N → Space), ∑ x_1, cv g … (x x_1 + v) ∂μ ≤ …
  simp (disch := fun_prop) only [← lintegral_const_mul] at h
  --> h : ∫⁻ (v : Space), ∫⁻ (a : Fin N → Space), κ v * ∑ x, cv g (fun z => min (∑ j ∈ univ.erase x, g (z - a j)) M) (a x + v) ∂μ ≤ …
  rw [lintegral_lintegral_swap (by apply Measurable.aemeasurable; unfold Function.uncurry; fun_prop)] at h
  --> h : ∫⁻ (y : Fin N → Space), ∫⁻ (x : Space), κ x * ∑ x_1, cv g (fun z => min (∑ j ∈ univ.erase x_1, g (z - y j)) M) (y x_1 + x) ∂μ ≤ …
  have h2 : ∫⁻ x, ∑ i, cv g (fun z => min (∑ j ∈ univ.erase i, g (z - x j)) M) (x i) ∂μ ≤ ∫⁻ x, pr (cv g g) univ x ∂μ :=
    lintegral_mono fun x => sum_le_sum fun i _ => (cv_mono (fun _ => min_le_left _ _) _).trans (G.cv_field _ _ _).le
  grw [← h2, ← h]
  --> ⊢ … ≤ ∫⁻ (y : Fin N → Space), ∫⁻ (x : Space), κ x * ∑ x_1, cv g (fun z => min (∑ j ∈ univ.erase x_1, g (z - y j)) M) (y x_1 + x) ∂μ + ↑N * B
  rw [show (N : ℝ≥0∞) * B = ∫⁻ _, ∑ _ : Fin N, B ∂μ by simp, ← lintegral_add_right _ measurable_const]
  --> ⊢ … ≤ ∫⁻ (a : Fin N → Space), (∫⁻ (x : Space), κ x * ∑ x_1, cv g (fun z => min (∑ j ∈ univ.erase x_1, g (z - a j)) M) (a x_1 + x)) + ∑ x, B ∂μ
  refine lintegral_mono fun x => ?_
  --> x : Fin N → Space
  --> ⊢ … ≤ (∫⁻ (x_1 : Space), κ x_1 * ∑ x_2, cv g (fun z => min (∑ j ∈ univ.erase x_2, g (z - x j)) M) (x x_2 + x_1)) + ∑ x, B
  simp only [mul_sum]
  --> ⊢ … ≤ (∫⁻ (x_1 : Space), ∑ i, κ x_1 * cv g (fun z => min (∑ j ∈ univ.erase i, g (z - x j)) M) (x i + x_1)) + ∑ x, B
  rw [G.field _ _ (cv_m mk (by fun_prop)), lintegral_finset_sum _ (fun _ _ => by fun_prop), ← sum_add_distrib]
  --> ⊢ ∑ a, cv g (cv κ fun z => min (∑ j, g (z - x j)) M) (x a) ≤ ∑ x_1, ((∫⁻ (a : Space), κ a * cv g (fun z => min (∑ j ∈ univ.erase x_1, g (z - x j)) M) (x x_1 + a)) + B)
  refine sum_le_sum fun i _ => ?_
  --> i : Fin N;  x✝ : i ∈ univ
  --> ⊢ cv g … (x i) ≤ (∫⁻ (a : Space), κ a * cv g (fun z => min (∑ j ∈ univ.erase i, g (z - x j)) M) (x i + a)) + B
  rw [cv_comm mg mk (by fun_prop)]
  --> ⊢ cv κ (cv g fun z => min (∑ j, g (z - x j)) M) (x i) ≤ …
  calc _ ≤ cv κ (fun y => cv g (fun z => min (∑ j ∈ univ.erase i, g (z - x j)) M) y + cv g (fun z => g (z - x i)) y) (x i) := by
        refine cv_mono (fun y => ?_) _
        --> y : Space  ⊢ cv g (fun z => min (∑ j, g (z - x j)) M) y ≤ …
        rw [← cv_add mg (by fun_prop)]
        --> ⊢ … ≤ cv g (fun y => min (∑ j ∈ univ.erase i, g (y - x j)) M + g (y - x i)) y
        refine cv_mono (fun z => ?_) _
        --> z : Space  ⊢ min (∑ j, g (z - x j)) M ≤ min (∑ j ∈ univ.erase i, g (z - x j)) M + g (z - x i)
        rw [← sum_erase_add _ _ (mem_univ i), ← min_add_add_right]
        --> ⊢ min (∑ x_1 ∈ univ.erase i, g (z - x x_1) + g (z - x i)) M ≤ min (∑ j ∈ univ.erase i, g (z - x j) + g (z - x i)) (M + g (z - x i))
        exact min_le_min le_rfl le_self_add
    _ ≤ _ := by
        rw [cv_add mk (by fun_prop)]
        --> ⊢ cv κ (cv g fun z => …) (x i) + cv κ (cv g fun z => g (z - x i)) (x i) ≤ …
        refine add_le_add le_rfl ?_
        --> ⊢ cv κ (cv g fun z => g (z - x i)) (x i) ≤ B
        rw [cv_eq]
        --> ⊢ ∫⁻ (y : Space), κ (y - x i) * cv g (fun z => g (z - x i)) y ≤ B
        refine (lintegral_mono fun y => mul_le_mul' (hB _) le_rfl).trans ?_
        --> ⊢ ∫⁻ (a : Space), B * cv g (fun z => g (z - x i)) a ≤ B
        rw [lintegral_const_mul _ (by fun_prop), G.mass (by fun_prop), lintegral_sub_right_eq_self, G.one, mul_one]

lemma ee {g b rg rb rκ B S M θ} (G : Ker g rg) (Kb : Ker b rb) (K : Ker (cv b b) rκ) (hB : ∀ x, cv b b x ≤ B)
    (mσ : Measurable σ) (hS : ∀ x, σ x ≤ S) (hM : 2 * N * S ≤ θ * M) :
    2 * N * N * ∫⁻ z, ρ z * σ z ≤ N ^ 2 * (∫⁻ z, σ z ^ 2) + (1 + θ) * (∫⁻ x, pr (cv g g) univ x ∂μ) + N * (2 * M) * rκ + N * B
      + θ * N * cv g g 0 + 4 * N * N * S * (rg + rκ) := by
  have := H.prob; have mg := G.m; have mk := K.m; have mb := Kb.m
  --> this : IsProbabilityMeasure μ;  mg : Measurable g;  mk : Measurable (cv b b);  mb : Measurable b
  have mf := cv_m mk mσ
  --> mf : Measurable (cv (cv b b) σ)
  have pt : ∀ F : Space → ℝ≥0∞, Measurable F → 2 * N * ∫⁻ z, F z * cv (cv b b) σ z ≤
      N ^ 2 * (∫⁻ z, σ z ^ 2) + (∫⁻ z, F z * cv (cv b b) (fun z => min (F z) M) z) + θ * ∫⁻ z, F z ^ 2 := by
    intro F mF
    --> F : Space → ℝ≥0∞;  mF : Measurable F
    have mM : Measurable fun z => min (F z) M := by fun_prop
    have a : 2 * N * ∫⁻ z, F z * cv (cv b b) σ z ≤ 2 * N * (∫⁻ z, cv (cv b b) σ z * min (F z) M) + θ * ∫⁻ z, F z ^ 2 := by
      simp (disch := fun_prop) only [← lintegral_const_mul, ← lintegral_add_right]
      --> ⊢ ∫⁻ (a : Space), 2 * ↑N * (F a * cv (cv b b) σ a) ≤ ∫⁻ (a : Space), 2 * ↑N * (cv (cv b b) σ a * min (F a) M) + θ * F a ^ 2
      refine lintegral_mono fun z => ?_
      --> z : Space
      --> ⊢ 2 * ↑N * (F z * cv (cv b b) σ z) ≤ 2 * ↑N * (cv (cv b b) σ z * min (F z) M) + θ * F z ^ 2
      rcases le_total (F z) M with h | h
      --> h : F z ≤ M
      · rw [min_eq_left h, mul_comm (F z)]; /-> ⊢ 2 * ↑N * (cv (cv b b) σ z * F z) ≤ 2 * ↑N * (cv (cv b b) σ z * F z) + θ * F z ^ 2 -/ exact le_self_add
      --> h : M ≤ F z
      · refine le_add_left ?_
        --> ⊢ 2 * ↑N * (F z * cv (cv b b) σ z) ≤ θ * F z ^ 2
        grw [K.le hS z]
        --> ⊢ 2 * ↑N * (F z * S) ≤ θ * F z ^ 2
        calc _ = 2 * N * S * F z := by ring
          _ ≤ θ * F z * F z := by grw [hM, h]
          _ = _ := by ring
    refine a.trans (add_le_add ?_ le_rfl)
    --> ⊢ 2 * ↑N * ∫⁻ (z : Space), cv (cv b b) σ z * min (F z) M ≤ (↑N ^ 2 * ∫⁻ (z : Space), σ z ^ 2) + …
    rw [Kb.twice mσ, ← Kb.symm (cv_m mb mσ) mM]
    --> ⊢ 2 * ↑N * ∫⁻ (x : Space), cv b σ x * cv b (fun z => min (F z) M) x ≤ …
    refine (lint_amgm (cv_m mb mσ) (cv_m mb mM) N).trans (add_le_add (by grw [Kb.jensenN mσ 2 (by norm_num)]) ?_)
    --> ⊢ ∫⁻ (x : Space), cv b (fun z => min (F z) M) x ^ 2 ≤ ∫⁻ (z : Space), F z * cv (cv b b) (fun z => min (F z) M) z
    simp only [sq]
    --> ⊢ ∫⁻ (x : Space), cv b (fun z => min (F z) M) x * cv b (fun z => min (F z) M) x ≤ …
    rw [← Kb.symm mM (cv_m mb mM), Kb.twice mM]
    --> ⊢ ∫⁻ (x : Space), min (F x) M * cv b (cv b fun z => min (F z) M) x ≤ ∫⁻ (z : Space), F z * cv b (cv b fun z => min (F z) M) z
    gcongr; /-> x : Space  ⊢ min (F x) M ≤ F x -/ exact min_le_left _ _
  have h := lintegral_mono (μ := μ) fun x => pt (fun z => ∑ j, g (z - x j)) (by fun_prop)
  --> h : ∫⁻ (a : Fin N → Space), 2 * ↑N * ∫⁻ (z : Space), (∑ j, g (z - a j)) * cv (cv b b) σ z ∂μ ≤ ∫⁻ (a : Fin N → Space), ((↑N ^ 2 * ∫⁻ (z : Space), σ z ^ 2) + ∫⁻ (z : Space), (∑ j, g (z - a j)) * cv (cv b b) (fun z => min (∑ j, g (z - a j)) M) z) + θ * ∫⁻ (z : Space), (∑ j, g (z - a j)) ^ 2 ∂μ
  simp only [G.field_sq, G.field _ _ mf] at h
  --> h : ∫⁻ (a : Fin N → Space), 2 * ↑N * ∑ a_1, cv g (cv (cv b b) σ) (a a_1) ∂μ ≤ ∫⁻ (a : Fin N → Space), … + θ * (pr (cv g g) univ a + ↑N * cv g g 0) ∂μ
  have mp : Measurable fun x : Fin N → Space => pr (cv g g) univ x := by unfold pr; /-> ⊢ Measurable fun x => ∑ a, ∑ b ∈ univ.erase a, cv g g (x a - x b) -/ fun_prop
  rw [lintegral_const_mul _ (by fun_prop), H.marg _ (cv_m mg mf), lintegral_add_right _ (by fun_prop), lintegral_add_left measurable_const,
    lintegral_const_mul θ (by fun_prop), lintegral_add_right _ measurable_const] at h
  --> h : 2 * ↑N * (↑N * ∫⁻ (z : Space), ρ z * cv g (cv (cv b b) σ) z) ≤ ∫⁻ (a : Fin N → Space), ↑N ^ 2 * ∫⁻ (z : Space), σ z ^ 2 ∂μ + ∫⁻ (a : Fin N → Space), … ∂μ + θ * (∫⁻ (a : Fin N → Space), pr (cv g g) univ a ∂μ + ∫⁻ (a : Fin N → Space), ↑N * cv g g 0 ∂μ)
  simp only [lintegral_const, measure_univ, mul_one] at h
  --> h : … ≤ (↑N ^ 2 * ∫⁻ (z : Space), σ z ^ 2) + … + θ * (… + ↑N * cv g g 0)
  grw [H.ee_trunc G K hB M] at h
  --> h : … ≤ (↑N ^ 2 * ∫⁻ (z : Space), σ z ^ 2) + (∫⁻ (x : Fin N → Space), pr (cv g g) univ x ∂μ + ↑N * (2 * M) * rκ + ↑N * B) + …
  grw [(H.tv2 K mσ hS).2, (H.tv2 G mf (K.le hS)).2]
  --> ⊢ 2 * ↑N * ↑N * ((∫⁻ (z : Space), ρ z * cv g (cv (cv b b) σ) z) + 2 * S * rg + 2 * S * rκ) ≤ …
  refine le_trans (le_of_eq ?_) ((add_le_add h (le_refl (4 * N * N * S * (rg + rκ)))).trans (le_of_eq ?_)) <;> ring

end MB

/-- `σ` is a bounded Lipschitz function near `ρ`. -/
structure Moll (ρ σ : Space → ℝ≥0∞) (S ε : ℝ) : Prop where
  m : Measurable σ
  le : ∀ x, σ x ≤ ENNReal.ofReal S
  lip : ∀ x v, σ (x + v) ≤ σ x + 2 * ENNReal.ofReal S * ‖v‖ₑ
  err : ∃ e, Measurable e ∧ (∀ x, ρ x ≤ σ x + e x) ∧ ∫⁻ x, e x ^ 2 ≤ ENNReal.ofReal ε
  j43 : ∫⁻ x, σ x ^ (4 / 3 : ℝ) ≤ ∫⁻ x, ρ x ^ (4 / 3 : ℝ)
  sq : ∫⁻ x, σ x ^ 2 ≤ 262145
  dot : 2 * ∫⁻ x, σ x ^ 2 ≤ 2 * (∫⁻ x, ρ x * σ x) + ENNReal.ofReal ε

lemma lint_interp {f : Space → ℝ≥0∞} (hf : Measurable f) {a b : ℝ≥0∞} (h : 1 ≤ b * a) :
    ∫⁻ x, f x ^ 2 ≤ a * (∫⁻ x, f x) + b * ∫⁻ x, f x ^ 3 := by
  simp (disch := fun_prop) only [← lintegral_const_mul, ← lintegral_add_right]
  --> ⊢ ∫⁻ (x : Space), f x ^ 2 ≤ ∫⁻ (a_1 : Space), a * f a_1 + b * f a_1 ^ 3
  refine lintegral_mono fun z => ?_
  --> z : Space  ⊢ f z ^ 2 ≤ a * f z + b * f z ^ 3
  rcases le_total (f z) a with h' | h'
  --> h' : f z ≤ a
  · exact le_add_right (by rw [sq]; /-> ⊢ f z * f z ≤ a * f z -/ gcongr)
  --> h' : a ≤ f z
  · grw [h'] at h
    --> h : 1 ≤ b * f z
    exact le_add_left ((le_mul_of_one_le_left' h).trans (le_of_eq (by ring)))

lemma exists_moll {ε : ℝ} (hε : 0 < ε) : ∃ S > 0, ∀ N μ ρ, MB N μ ρ → ∫⁻ x, ρ x ^ 3 ≤ 262144 → ∃ σ, Moll ρ σ S ε := by
  obtain ⟨a, a0, ha⟩ : ∃ a > 0, a = 4 * 262144 / ε := ⟨_, by positivity, rfl⟩
  obtain ⟨t, t0, ht⟩ : ∃ t > 0, t = 64 * a / ε := ⟨_, by positivity, rfl⟩
  refine ⟨t ^ 3, by positivity, fun N μ ρ H h3 => ?_⟩
  --> N : ℕ;  μ : Measure (Fin N → Space);  ρ : Space → ℝ≥0∞;  H : MB N μ ρ
  --> h3 : ∫⁻ (x : Space), ρ x ^ 3 ≤ 262144  ⊢ ∃ σ, Moll ρ σ (t ^ 3) ε
  have K := gE_ker t0
  --> K : Ker (gE t) (ENNReal.ofReal (8 / t))
  have mρ := H.m
  --> mρ : Measurable ρ
  have mσ := cv_m K.m mρ
  --> mσ : Measurable (cv (gE t) ρ)
  have j2 := K.jensenN mρ 2 (by norm_num)
  --> j2 : ∫⁻ (x : Space), cv (gE t) ρ x ^ 2 ≤ ∫⁻ (x : Space), ρ x ^ 2
  have j3 := K.jensenN mρ 3 (by norm_num)
  --> j3 : ∫⁻ (x : Space), cv (gE t) ρ x ^ 3 ≤ ∫⁻ (x : Space), ρ x ^ 3
  have m1 := (K.mass mρ).trans H.one
  --> m1 : ∫⁻ (x : Space), cv (gE t) ρ x = 1
  have tv := fun f (hf : Measurable f) (h : ∀ x, f x ≤ 1) => K.symm mρ hf ▸ H.tv2 K hf h
  --> tv : ∀ (f : Space → ℝ≥0∞), Measurable f → (∀ (x : Space), f x ≤ 1) → ∫⁻ (x : Space), cv (gE t) ρ x * f x ≤ (∫⁻ (z : Space), ρ z * f z) + 2 * 1 * ENNReal.ofReal (8 / t) ∧ ∫⁻ (z : Space), ρ z * f z ≤ (∫⁻ (x : Space), cv (gE t) ρ x * f x) + 2 * 1 * ENNReal.ofReal (8 / t)
  set σ := cv (gE t) ρ with hσ
  have l1 : ∀ (u w : Space → ℝ≥0∞) (c), Measurable u → Measurable w → ∫⁻ x, w x = 1 →
      (∀ f, Measurable f → (∀ x, f x ≤ 1) → ∫⁻ x, u x * f x ≤ (∫⁻ x, w x * f x) + c) → ∫⁻ x, (u x - w x) ≤ c := by
    intro u w c mu mw w1 h
    --> u w : Space → ℝ≥0∞;  c : ℝ≥0∞;  mu : Measurable u;  mw : Measurable w;  w1 : ∫⁻ (x : Space), w x = 1
    --> h : ∀ (f : Space → ℝ≥0∞), Measurable f → (∀ (x : Space), f x ≤ 1) → ∫⁻ (x : Space), u x * f x ≤ (∫⁻ (x : Space), w x * f x) + c
    have mf : Measurable fun x => if w x ≤ u x then (1 : ℝ≥0∞) else 0 := Measurable.ite (measurableSet_le mw mu) measurable_const measurable_const
    refine (ENNReal.add_le_add_iff_left ?_).1 (le_trans ?_ (h _ mf fun x => by split_ifs <;> simp))
    --> ⊢ (∫⁻ (x : Space), w x * if w x ≤ u x then 1 else 0) ≠ ∞
    · exact ne_top_of_le_ne_top one_ne_top (le_trans (lintegral_mono fun x => by split_ifs <;> simp) w1.le)
    --> ⊢ (∫⁻ (x : Space), w x * if w x ≤ u x then 1 else 0) + ∫⁻ (x : Space), u x - w x ≤ ∫⁻ (x : Space), u x * if w x ≤ u x then 1 else 0
    · refine (le_lintegral_add _ _).trans (lintegral_mono fun x => ?_)
      --> x : Space  ⊢ (w x * if w x ≤ u x then 1 else 0) + (u x - w x) ≤ u x * if w x ≤ u x then 1 else 0
      split_ifs with h
      --> h : w x ≤ u x  ⊢ w x * 1 + (u x - w x) ≤ u x * 1
      · simp [h]
      --> h : ¬w x ≤ u x  ⊢ w x * 0 + (u x - w x) ≤ u x * 0
      · simp [tsub_eq_zero_of_le (le_of_not_ge h)]
  let e := fun x => (ρ x - σ x) + (σ x - ρ x)
  have me : Measurable e := by fun_prop
  have e2 : ∫⁻ x, e x ^ 2 ≤ ENNReal.ofReal ε := by
    have e3 : ∫⁻ x, e x ^ 3 ≤ (∫⁻ x, ρ x ^ 3) + ∫⁻ x, σ x ^ 3 := by
      rw [← lintegral_add_left (by fun_prop)]
      --> ⊢ ∫⁻ (x : Space), e x ^ 3 ≤ ∫⁻ (a : Space), ρ a ^ 3 + σ a ^ 3
      refine lintegral_mono fun x => ?_
      --> x : Space  ⊢ e x ^ 3 ≤ ρ x ^ 3 + σ x ^ 3
      rcases le_total (ρ x) (σ x) with h | h <;> simp only [e, tsub_eq_zero_of_le h, zero_add, add_zero]
      --> h : ρ x ≤ σ x  ⊢ (σ x - ρ x) ^ 3 ≤ ρ x ^ 3 + σ x ^ 3
      · exact le_add_left (by gcongr; /-> ⊢ σ x - ρ x ≤ σ x -/ exact tsub_le_self)
      --> h : σ x ≤ ρ x  ⊢ (ρ x - σ x) ^ 3 ≤ ρ x ^ 3 + σ x ^ 3
      · exact le_add_right (by gcongr; /-> ⊢ ρ x - σ x ≤ ρ x -/ exact tsub_le_self)
    refine (lint_interp me (a := ENNReal.ofReal a) (b := ENNReal.ofReal a⁻¹) (by rw [← ofReal_mul (by positivity), inv_mul_cancel₀ a0.ne', ofReal_one])).trans ?_
    --> ⊢ (ENNReal.ofReal a * ∫⁻ (x : Space), e x) + ENNReal.ofReal a⁻¹ * ∫⁻ (x : Space), e x ^ 3 ≤ ENNReal.ofReal ε
    grw [e3, j3, h3]
    --> ⊢ (ENNReal.ofReal a * ∫⁻ (x : Space), e x) + ENNReal.ofReal a⁻¹ * (262144 + 262144) ≤ ENNReal.ofReal ε
    rw [lintegral_add_left (by fun_prop)]
    --> ⊢ ENNReal.ofReal a * ((∫⁻ (a : Space), ρ a - σ a) + ∫⁻ (a : Space), σ a - ρ a) + … ≤ ENNReal.ofReal ε
    grw [l1 ρ σ _ mρ mσ m1 fun f hf h => (tv f hf h).2, l1 σ ρ _ mσ mρ H.one fun f hf h => (tv f hf h).1]
    --> ⊢ ENNReal.ofReal a * (2 * 1 * ENNReal.ofReal (8 / t) + 2 * 1 * ENNReal.ofReal (8 / t)) + … ≤ ENNReal.ofReal ε
    rw [← toReal_le_toReal (by finiteness) (by finiteness)]
    --> ⊢ (… + …).toReal ≤ (ENNReal.ofReal ε).toReal
    simp (disch := first | finiteness | positivity) only [toReal_add, toReal_mul, toReal_ofReal, toReal_ofNat, toReal_one]
    --> ⊢ a * (2 * 1 * (8 / t) + 2 * 1 * (8 / t)) + a⁻¹ * (262144 + 262144) ≤ ε
    rw [ht, ha]; apply le_of_eq; field_simp; /-> ⊢ (1 + 1) * (4 * 2 * 8 + 64) = 4 * 64 -/ norm_num
  refine ⟨σ, mσ, fun x => ?_, fun x v => ?_, ⟨e, me, fun x => le_add_tsub.trans (add_le_add le_rfl le_self_add), e2⟩, K.jensen mρ (by norm_num), ?_, ?_⟩
  --> x : Space  ⊢ σ x ≤ ENNReal.ofReal (t ^ 3)
  · rw [hσ, cv_eq]
    --> ⊢ ∫⁻ (y : Space), gE t (y - x) * ρ y ≤ ENNReal.ofReal (t ^ 3)
    refine (lintegral_mono fun y => mul_le_mul' (gE_le t0 _) le_rfl).trans ?_
    --> ⊢ ∫⁻ (a : Space), ENNReal.ofReal (t ^ 3) * ρ a ≤ ENNReal.ofReal (t ^ 3)
    rw [lintegral_const_mul _ mρ, H.one, mul_one]
  --> x v : Space  ⊢ σ (x + v) ≤ σ x + 2 * ENNReal.ofReal (t ^ 3) * ‖v‖ₑ
  · have := H.tv1 (f := fun y => gE t (y - x)) (by fun_prop) (fun _ => gE_le t0 _) (-v)
    --> this : ∫⁻ (z : Space), ρ z * gE t (z + -v - x) ≤ (∫⁻ (z : Space), ρ z * gE t (z - x)) + 2 * ENNReal.ofReal (t ^ 3) * ‖-v‖ₑ
    simp only [hσ, cv_eq, mul_comm _ (ρ _)]
    --> ⊢ ∫⁻ (y : Space), ρ y * gE t (y - (x + v)) ≤ (∫⁻ (y : Space), ρ y * gE t (y - x)) + 2 * ENNReal.ofReal (t ^ 3) * ‖v‖ₑ
    rw [enorm_neg] at this
    --> this : … ≤ … + 2 * ENNReal.ofReal (t ^ 3) * ‖v‖ₑ
    refine le_trans (lintegral_mono fun y => le_of_eq ?_) this
    --> y : Space  ⊢ ρ y * gE t (y - (x + v)) = ρ y * gE t (y + -v - x)
    congr 2; /-> ⊢ y - (x + v) = y + -v - x -/ abel
  --> ⊢ ∫⁻ (x : Space), σ x ^ 2 ≤ 262145
  · refine j2.trans ((lint_interp mρ (a := 1) (b := 1) (by simp)).trans ?_)
    --> ⊢ (1 * ∫⁻ (x : Space), ρ x) + 1 * ∫⁻ (x : Space), ρ x ^ 3 ≤ 262145
    grw [H.one, h3]; /-> ⊢ 1 * 1 + 1 * 262144 ≤ 262145 -/ norm_num
  --> ⊢ 2 * ∫⁻ (x : Space), σ x ^ 2 ≤ (2 * ∫⁻ (x : Space), ρ x * σ x) + ENNReal.ofReal ε
  · rw [two_mul]
    --> ⊢ (∫⁻ (x : Space), σ x ^ 2) + ∫⁻ (x : Space), σ x ^ 2 ≤ (2 * ∫⁻ (x : Space), ρ x * σ x) + ENNReal.ofReal ε
    refine (add_le_add j2 le_rfl).trans ?_
    --> ⊢ (∫⁻ (x : Space), ρ x ^ 2) + ∫⁻ (x : Space), σ x ^ 2 ≤ (2 * ∫⁻ (x : Space), ρ x * σ x) + ENNReal.ofReal ε
    grw [← e2]
    --> ⊢ … ≤ (2 * ∫⁻ (x : Space), ρ x * σ x) + ∫⁻ (x : Space), e x ^ 2
    simp (disch := fun_prop) only [← lintegral_const_mul, ← lintegral_add_right]
    --> ⊢ ∫⁻ (a : Space), ρ a ^ 2 + σ a ^ 2 ≤ ∫⁻ (a : Space), 2 * (ρ a * σ a) + e a ^ 2
    refine lintegral_mono fun x => le_of_eq ?_
    --> x : Space  ⊢ ρ x ^ 2 + σ x ^ 2 = 2 * (ρ x * σ x) + e x ^ 2
    have : ∀ a b : ℝ≥0∞, a ≤ b → a ^ 2 + b ^ 2 = 2 * (a * b) + (b - a) ^ 2 := fun a b h => by
      --> a0 : a✝ > 0;  ha : a✝ = 4 * 262144 / ε;  ht : t = 64 * a✝ / ε;  a b : ℝ≥0∞;  h : a ≤ b
      --> ⊢ a ^ 2 + b ^ 2 = 2 * (a * b) + (b - a) ^ 2
      have := add_tsub_cancel_of_le h
      --> this : a + (b - a) = b
      generalize b - a = c at this
      --> c : ℝ≥0∞;  this : a + c = b  ⊢ a ^ 2 + b ^ 2 = 2 * (a * b) + c ^ 2
      rw [← this]; /-> ⊢ a ^ 2 + (a + c) ^ 2 = 2 * (a * (a + c)) + c ^ 2 -/ ring
    rcases le_total (ρ x) (σ x) with h | h <;> simp only [e, tsub_eq_zero_of_le h, zero_add, add_zero]
    --> h : ρ x ≤ σ x  ⊢ ρ x ^ 2 + σ x ^ 2 = 2 * (ρ x * σ x) + (σ x - ρ x) ^ 2
    · exact this _ _ h
    --> h : σ x ≤ ρ x  ⊢ ρ x ^ 2 + σ x ^ 2 = 2 * (ρ x * σ x) + (ρ x - σ x) ^ 2
    · rw [add_comm, mul_comm (ρ x)]; /-> ⊢ σ x ^ 2 + ρ x ^ 2 = 2 * (σ x * ρ x) + (ρ x - σ x) ^ 2 -/ exact this _ _ h

lemma Moll.en {ρ σ S ε} (M : Moll ρ σ S ε) {n : ℕ} (R : Fin n → Space) {t : ℝ} (ht : 0 < t) (θ : ℝ≥0∞) :
    2 * θ * ∑ a, cv (gE t) ρ (R a) ≤ 2 * θ * (∑ a, σ (R a) + n * (2 * ENNReal.ofReal S * ENNReal.ofReal (8 / t))) +
      (θ ^ 2 * (pr (gE t) univ R + n * ENNReal.ofReal (t ^ 3)) + ENNReal.ofReal ε) := by
  obtain ⟨e, me, he, e2⟩ := M.err
  --> e : Space → ℝ≥0∞;  me : Measurable e;  he : ∀ (x : Space), ρ x ≤ σ x + e x
  --> e2 : ∫⁻ (x : Space), e x ^ 2 ≤ ENNReal.ofReal ε
  obtain ⟨g, G, hg⟩ := gE_root ht
  --> g : Space → ℝ≥0∞;  G : Ker g (ENNReal.ofReal (8 / t));  hg : cv g g = gE t
  have K := gE_ker ht
  --> K : Ker (gE t) (ENNReal.ofReal (8 / t))
  have mg := G.m
  --> mg : Measurable g
  grw [sum_le_sum fun a _ => (cv_mono he (R a)).trans (cv_add K.m M.m _ _).le]
  --> ⊢ 2 * θ * ∑ i, (cv (gE t) σ (R i) + cv (gE t) e (R i)) ≤ …
  rw [sum_add_distrib, mul_add]
  --> ⊢ 2 * θ * ∑ x, cv (gE t) σ (R x) + 2 * θ * ∑ x, cv (gE t) e (R x) ≤ …
  refine add_le_add (mul_le_mul' le_rfl ?_) ?_
  --> ⊢ ∑ x, cv (gE t) σ (R x) ≤ ∑ a, σ (R a) + ↑n * (2 * ENNReal.ofReal S * ENNReal.ofReal (8 / t))
  · refine (sum_le_sum fun a _ => K.avg (M.lip (R a))).trans ?_
    --> ⊢ ∑ i, ((∫⁻ (v : Space), gE t v * σ (R i)) + 2 * ENNReal.ofReal S * ENNReal.ofReal (8 / t)) ≤ …
    simp [K.avg_const, sum_add_distrib]
  --> ⊢ 2 * θ * ∑ x, cv (gE t) e (R x) ≤ θ ^ 2 * (pr (gE t) univ R + ↑n * ENNReal.ofReal (t ^ 3)) + ENNReal.ofReal ε
  · grw [← gE_le ht 0, ← e2, ← G.jensenN me 2 (by norm_num)]
    --> ⊢ 2 * θ * ∑ x, cv (gE t) e (R x) ≤ θ ^ 2 * (pr (gE t) univ R + ↑n * gE t 0) + ∫⁻ (x : Space), cv g e x ^ 2
    rw [← hg, G.twice me, ← G.field _ _ (cv_m mg me), ← G.field_sq]
    --> ⊢ 2 * θ * ∫⁻ (z : Space), (∑ a, g (z - R a)) * cv g e z ≤ (θ ^ 2 * ∫⁻ (z : Space), (∑ a, g (z - R a)) ^ 2) + ∫⁻ (x : Space), cv g e x ^ 2
    exact lint_amgm (by fun_prop) (cv_m mg me) θ

lemma MB.att {N μ ρ} (H : MB N μ ρ) {n : ℕ} (R : Fin n → Space) {k} (mk : Measurable k) :
    ∫⁻ x, ∑ a, ∑ i, k (x i - R a) ∂μ = N * ∑ a, cv k ρ (R a) := by
  rw [lintegral_finset_sum _ (fun _ _ => by fun_prop), mul_sum]
  --> ⊢ ∑ b, ∫⁻ (a : Fin N → Space), ∑ i, k (a i - R b) ∂μ = ∑ i, ↑N * cv k ρ (R i)
  refine sum_congr rfl fun a _ => ?_
  --> a : Fin n;  x✝ : a ∈ univ  ⊢ ∫⁻ (a_1 : Fin N → Space), ∑ i, k (a_1 i - R a) ∂μ = ↑N * cv k ρ (R a)
  rw [H.marg (fun z => k (z - R a)) (by fun_prop), cv_eq]; /-> ⊢ ↑N * ∫⁻ (z : Space), ρ z * k (z - R a) = ↑N * ∫⁻ (y : Space), k (y - R a) * ρ y -/ simp only [mul_comm]

lemma MB.long {N μ ρ} (H : MB N μ ρ) {n : ℕ} (R : Fin n → Space) {t : ℝ} (ht : 0 < t) (z : ℝ≥0∞) :
    2 * z * (N * ∑ a, cv (gE t) ρ (R a)) ≤ z ^ 2 * (pr (gE t) univ R + n * ENNReal.ofReal (t ^ 3)) +
      ((∫⁻ x, pr (gE t) univ x ∂μ) + N * ENNReal.ofReal (t ^ 3)) := by
  have := H.prob
  --> this : IsProbabilityMeasure μ
  obtain ⟨g, G, hg⟩ := gE_root ht
  --> g : Space → ℝ≥0∞;  G : Ker g (ENNReal.ofReal (8 / t));  hg : cv g g = gE t
  have mg := G.m
  --> mg : Measurable g
  have : ∀ x : Fin N → Space, 2 * z * ∑ a, ∑ i, gE t (x i - R a) ≤ z ^ 2 * (pr (gE t) univ R + n * gE t 0) + (pr (gE t) univ x + N * gE t 0) := fun x => by
    --> x : Fin N → Space
    --> ⊢ 2 * z * ∑ a, ∑ i, gE t (x i - R a) ≤ z ^ 2 * (pr (gE t) univ R + ↑n * gE t 0) + (pr (gE t) univ x + ↑N * gE t 0)
    have := lint_amgm (f := fun y => ∑ a, g (y - R a)) (g := fun y => ∑ a, g (y - x a)) (by fun_prop) (by fun_prop) z
    --> this : 2 * z * ∫⁻ (x_1 : Space), (∑ a, g (x_1 - R a)) * ∑ a, g (x_1 - x a) ≤ (z ^ 2 * ∫⁻ (x : Space), (∑ a, g (x - R a)) ^ 2) + ∫⁻ (x_1 : Space), (∑ a, g (x_1 - x a)) ^ 2
    rw [G.field_sq, G.field_sq, G.field _ _ (by fun_prop)] at this
    --> this : 2 * z * ∑ a, cv g (fun x_1 => ∑ a, g (x_1 - x a)) (R a) ≤ z ^ 2 * (pr (cv g g) univ R + ↑n * cv g g 0) + (pr (cv g g) univ x + ↑N * cv g g 0)
    simpa only [G.cv_field, hg, ← (gE_ker ht).ev (R _ - x _), neg_sub] using this
  have := lintegral_mono (μ := μ) this
  --> this : ∫⁻ (a : Fin N → Space), 2 * z * ∑ a_1, ∑ i, gE t (a i - R a_1) ∂μ ≤ ∫⁻ (a : Fin N → Space), … + (pr (gE t) univ a + ↑N * gE t 0) ∂μ
  rw [lintegral_const_mul _ (by fun_prop), H.att R (gE_ker ht).m, lintegral_add_left measurable_const, lintegral_add_right _ measurable_const] at this
  --> this : 2 * z * (↑N * ∑ a, cv (gE t) ρ (R a)) ≤ ∫⁻ (a : Fin N → Space), … ∂μ + (∫⁻ (a : Fin N → Space), pr (gE t) univ a ∂μ + ∫⁻ (a : Fin N → Space), ↑N * gE t 0 ∂μ)
  grw [← gE_le ht 0]
  --> ⊢ … ≤ z ^ 2 * (pr (gE t) univ R + ↑n * gE t 0) + (… + ↑N * gE t 0)
  simpa using this

macro "to_real" loc:(Lean.Parser.Tactic.location)? : tactic => `(tactic|
  (rw [← ENNReal.toReal_le_toReal (by finiteness) (by finiteness)] $[$loc]?
   simp (disch := first | positivity | finiteness) only [ENNReal.toReal_add, ENNReal.toReal_mul, ENNReal.toReal_ofReal, ENNReal.toReal_ofNat,
     ENNReal.toReal_one, ENNReal.toReal_pow, ENNReal.toReal_natCast] $[$loc]?))

lemma Moll.en' {ρ σ S ε} (M : Moll ρ σ S (ε ^ 2)) {n : ℕ} (R : Fin n → Space) {t u : ℝ} (ht : 0 < t) (hε : 0 < ε) (hS : 0 < S)
    (hn : 0 < n) (hu : 1 ≤ u) (tu : t ^ 3 ≤ u ^ 2 * n) (tS : 32 * S / t ≤ ε) :
    2 * n * ∑ a, cv (gE t) ρ (R a) ≤ 2 * n * ∑ a, σ (R a) + ENNReal.ofReal ε * pr (gE t) univ R + 3 * n ^ 2 * ENNReal.ofReal (ε * u) := by
  have u0 : 0 < u := by linarith
  have h := M.en R ht (ENNReal.ofReal (ε / (n * u)))
  --> h : 2 * ENNReal.ofReal (ε / (↑n * u)) * ∑ a, cv (gE t) ρ (R a) ≤ 2 * ENNReal.ofReal (ε / (↑n * u)) * (∑ a, σ (R a) + ↑n * (2 * ENNReal.ofReal S * ENNReal.ofReal (8 / t))) + (ENNReal.ofReal (ε / (↑n * u)) ^ 2 * (pr (gE t) univ R + ↑n * ENNReal.ofReal (t ^ 3)) + ENNReal.ofReal (ε ^ 2))
  have f1 : ∑ a, σ (R a) ≠ ∞ := sum_ne_top.2 fun a _ => ne_top_of_le_ne_top ofReal_ne_top (M.le _)
  have f2 : pr (gE t) univ R ≠ ∞ := by simp [pr, gE]
  generalize ∑ a, σ (R a) = a at *; generalize pr (gE t) univ R = b at *; generalize ∑ a, cv (gE t) ρ (R a) = c at *
  --> a : ℝ≥0∞;  f1 : a ≠ ∞;  b : ℝ≥0∞;  f2 : b ≠ ∞;  c : ℝ≥0∞
  --> h : 2 * ENNReal.ofReal (ε / (↑n * u)) * c ≤ 2 * ENNReal.ofReal (ε / (↑n * u)) * (a + …) + (ENNReal.ofReal (ε / (↑n * u)) ^ 2 * (b + ↑n * ENNReal.ofReal (t ^ 3)) + ENNReal.ofReal (ε ^ 2))
  --> ⊢ 2 * ↑n * c ≤ 2 * ↑n * a + ENNReal.ofReal ε * b + 3 * ↑n ^ 2 * ENNReal.ofReal (ε * u)
  have f3 : c ≠ ∞ := by
    rintro rfl
    --> h : 2 * ENNReal.ofReal (ε / (↑n * u)) * ∞ ≤ …  ⊢ False
    rw [mul_top (by positivity), top_le_iff] at h
    --> h : 2 * ENNReal.ofReal (ε / (↑n * u)) * (a + ↑n * (2 * ENNReal.ofReal S * ENNReal.ofReal (8 / t))) + (ENNReal.ofReal (ε / (↑n * u)) ^ 2 * (b + ↑n * ENNReal.ofReal (t ^ 3)) + ENNReal.ofReal (ε ^ 2)) = ∞
    exact absurd h (by finiteness)
  to_real at h
  --> h : 2 * (ε / (↑n * u)) * c.toReal ≤ 2 * (ε / (↑n * u)) * (a.toReal + ↑n * (2 * S * (8 / t))) + ((ε / (↑n * u)) ^ 2 * (b.toReal + ↑n * t ^ 3) + ε ^ 2)
  to_real
  --> ⊢ 2 * ↑n * c.toReal ≤ 2 * ↑n * a.toReal + ε * b.toReal + 3 * ↑n ^ 2 * (ε * u)
  have : 2 * n * c.toReal ≤ 2 * n * a.toReal + n ^ 2 * (32 * S / t) + ε / u * b.toReal + ε / u * n * t ^ 3 + n ^ 2 * (ε * u) := by
    refine le_trans (le_of_eq ?_) ((mul_le_mul_of_nonneg_left h (show 0 ≤ n ^ 2 * u / ε by positivity)).trans (le_of_eq ?_)) <;> field_simp
    --> ⊢ ↑n * u * 2 * (a.toReal * t + ↑n * 2 * S * 8) + ε * t * (b.toReal + ↑n * t ^ 3 + ↑n ^ 2 * u ^ 2) = ↑n * u * (2 * a.toReal * t + ↑n * S * 32) + ε * t * b.toReal + ↑n * ε * t ^ 4 + ↑n ^ 2 * u ^ 2 * ε * t
    ring
  grw [tS, tu] at this
  --> this : 2 * ↑n * c.toReal ≤ 2 * ↑n * a.toReal + ↑n ^ 2 * ε + ε / u * b.toReal + ε / u * ↑n * (u ^ 2 * ↑n) + ↑n ^ 2 * (ε * u)
  have e : ε / u * n * (u ^ 2 * n) = n ^ 2 * (ε * u) := by field_simp
  have : ε / u * b.toReal ≤ ε * b.toReal := by grw [div_le_self hε.le hu]
  have : n ^ 2 * (ε * 1) ≤ n ^ 2 * (ε * u) := by gcongr
  linarith

lemma ee_final {S ε : ℝ} (hε : 0 < ε) (hS : 0 < S) : ∃ t₀ : ℝ, ∀ N μ ρ σ (t u : ℝ), MB N μ ρ → Moll ρ σ S (ε ^ 2) →
    t₀ ≤ t → t₀ ≤ N → 1 ≤ u → t ^ 3 ≤ u ^ 2 * N → ε ≤ 1 →
    N ^ 2 * ∫⁻ x, σ x ^ 2 ≤ (∫⁻ x, pr (gE t) univ x ∂μ) + 6 * N ^ 2 * ENNReal.ofReal (ε * u) := by
  obtain ⟨θ, θ0, hθ⟩ : ∃ θ > 0, θ * (262145 + (262145 / ε) ^ 2) = ε := ⟨ε / (262145 + (262145 / ε) ^ 2), by positivity, by field_simp⟩
  obtain ⟨s, s0, hs⟩ : ∃ s > 0, 32 * S * (1 / θ + 1) / s = ε := ⟨32 * S * (1 / θ + 1) / ε, by positivity, by field_simp⟩
  refine ⟨max (32 * S / ε) (s ^ 3 / ε), fun N μ ρ σ t u H M ht hN hu tu ε1 => ?_⟩
  --> N : ℕ;  μ : Measure (Fin N → Space);  ρ σ : Space → ℝ≥0∞;  t u : ℝ;  H : MB N μ ρ
  --> M : Moll ρ σ S (ε ^ 2);  ht : max (32 * S / ε) (s ^ 3 / ε) ≤ t
  --> hN : max (32 * S / ε) (s ^ 3 / ε) ≤ ↑N;  hu : 1 ≤ u;  tu : t ^ 3 ≤ u ^ 2 * ↑N;  ε1 : ε ≤ 1
  replace ht := le_of_max_le_left ht
  --> ht : 32 * S / ε ≤ t
  replace hN := le_of_max_le_right hN
  --> hN : s ^ 3 / ε ≤ ↑N
  have t0 : 0 < t := lt_of_lt_of_le (by positivity) ht
  have u0 : 0 < u := by linarith
  obtain ⟨g, G, hg⟩ := gE_root t0
  --> g : Space → ℝ≥0∞;  G : Ker g (ENNReal.ofReal (8 / t));  hg : cv g g = gE t
  obtain ⟨b, Kb, hb⟩ := gE_root s0
  --> b : Space → ℝ≥0∞;  Kb : Ker b (ENNReal.ofReal (8 / s));  hb : cv b b = gE s
  have h := H.ee (θ := ENNReal.ofReal θ) (M := ENNReal.ofReal (2 * N * S / θ)) G Kb (hb ▸ gE_ker s0) (hb ▸ gE_le s0) M.m M.le (by to_real; apply le_of_eq; /-> ⊢ 2 * ↑N * S = θ * (2 * ↑N * S / θ) -/ field_simp)
  --> h : 2 * ↑N * ↑N * ∫⁻ (z : Space), ρ z * σ z ≤ (↑N ^ 2 * ∫⁻ (z : Space), σ z ^ 2) + (1 + ENNReal.ofReal θ) * ∫⁻ (x : Fin N → Space), pr (cv g g) univ x ∂μ + ↑N * (2 * ENNReal.ofReal (2 * ↑N * S / θ)) * ENNReal.ofReal (8 / s) + ↑N * ENNReal.ofReal (s ^ 3) + ENNReal.ofReal θ * ↑N * cv g g 0 + 4 * ↑N * ↑N * ENNReal.ofReal S * (ENNReal.ofReal (8 / t) + ENNReal.ofReal (8 / s))
  rw [hg] at h
  --> h : … ≤ (↑N ^ 2 * ∫⁻ (z : Space), σ z ^ 2) + (1 + ENNReal.ofReal θ) * ∫⁻ (x : Fin N → Space), pr (gE t) univ x ∂μ + … + ↑N * ENNReal.ofReal (s ^ 3) + ENNReal.ofReal θ * ↑N * gE t 0 + …
  grw [gE_le t0 0] at h
  --> h : … ≤ … + ENNReal.ofReal θ * ↑N * ENNReal.ofReal (t ^ 3) + …
  have h2 := M.dot
  --> h2 : 2 * ∫⁻ (x : Space), σ x ^ 2 ≤ (2 * ∫⁻ (x : Space), ρ x * σ x) + ENNReal.ofReal (ε ^ 2)
  have h3 := M.sq
  --> h3 : ∫⁻ (x : Space), σ x ^ 2 ≤ 262145
  have f1 : ∫⁻ x, σ x ^ 2 ≠ ∞ := ne_top_of_le_ne_top (by simp) h3
  have f2 : ∫⁻ x, ρ x * σ x ≠ ∞ := ne_top_of_le_ne_top (by rw [lintegral_mul_const _ H.m, H.one]; simp) (lintegral_mono fun x => mul_le_mul' le_rfl (M.le x))
  generalize ∫⁻ x, σ x ^ 2 = a at *; generalize ∫⁻ x, ρ x * σ x = c at *; generalize ∫⁻ x, pr (gE t) univ x ∂μ = E at *
  --> a : ℝ≥0∞;  h3 : a ≤ 262145;  f1 : a ≠ ∞;  c : ℝ≥0∞;  f2 : c ≠ ∞
  --> h2 : 2 * a ≤ 2 * c + ENNReal.ofReal (ε ^ 2);  E : ℝ≥0∞
  --> h : 2 * ↑N * ↑N * c ≤ ↑N ^ 2 * a + (1 + ENNReal.ofReal θ) * E + … + ↑N * ENNReal.ofReal (s ^ 3) + … + …
  --> ⊢ ↑N ^ 2 * a ≤ E + 6 * ↑N ^ 2 * ENNReal.ofReal (ε * u)
  by_cases f3 : E = ∞
  --> f3 : E = ∞
  · simp [f3]
  --> f3 : ¬E = ∞
  to_real at h
  --> h : 2 * ↑N * ↑N * c.toReal ≤ ↑N ^ 2 * a.toReal + (1 + θ) * E.toReal + ↑N * (2 * (2 * ↑N * S / θ)) * (8 / s) + ↑N * s ^ 3 + θ * ↑N * t ^ 3 + 4 * ↑N * ↑N * S * (8 / t + 8 / s)
  to_real at h2
  --> h2 : 2 * a.toReal ≤ 2 * c.toReal + ε ^ 2
  to_real at h3
  --> h3 : a.toReal ≤ 262145
  to_real
  --> ⊢ ↑N ^ 2 * a.toReal ≤ E.toReal + 6 * ↑N ^ 2 * (ε * u)
  have E0 : 0 ≤ E.toReal := toReal_nonneg
  have N2 : (0:ℝ) ≤ N ^ 2 := by positivity
  by_contra! c
  --> f2 : c✝ ≠ ∞;  h : 2 * ↑N * ↑N * c✝.toReal ≤ …;  h2 : 2 * a.toReal ≤ 2 * c✝.toReal + ε ^ 2
  --> c : E.toReal + 6 * ↑N ^ 2 * (ε * u) < ↑N ^ 2 * a.toReal  ⊢ False
  have p : 0 ≤ N ^ 2 * (ε * u) := by positivity
  have u1 : u ≤ 262145 / ε := by
    rw [le_div_iff₀ hε]
    --> ⊢ u * ε ≤ 262145
    by_contra! c'
    --> c' : 262145 < u * ε  ⊢ False
    linarith [mul_le_mul_of_nonneg_left (h3.trans c'.le) N2]
  grw [u1] at tu
  --> tu : t ^ 3 ≤ (262145 / ε) ^ 2 * ↑N
  have E1 : E.toReal ≤ N ^ 2 * 262145 := by linarith [mul_le_mul_of_nonneg_left h3 N2]
  rw [div_le_iff₀ hε] at hN
  --> hN : s ^ 3 ≤ ↑N * ε
  rw [div_le_comm₀ hε t0] at ht
  --> ht : 32 * S / t ≤ ε
  have k1 := mul_le_mul_of_nonneg_left tu (show 0 ≤ θ * N by positivity)
  --> k1 : θ * ↑N * t ^ 3 ≤ θ * ↑N * ((262145 / ε) ^ 2 * ↑N)
  have k2 := mul_le_mul_of_nonneg_left E1 θ0.le
  --> k2 : θ * E.toReal ≤ θ * (↑N ^ 2 * 262145)
  have k3 := mul_le_mul_of_nonneg_left hN (Nat.cast_nonneg (α := ℝ) N)
  --> k3 : ↑N * s ^ 3 ≤ ↑N * (↑N * ε)
  have k4 := mul_le_mul_of_nonneg_left ht N2
  --> k4 : ↑N ^ 2 * (32 * S / t) ≤ ↑N ^ 2 * ε
  have k5 := mul_le_mul_of_nonneg_left h2 N2
  --> k5 : ↑N ^ 2 * (2 * a.toReal) ≤ ↑N ^ 2 * (2 * c✝.toReal + ε ^ 2)
  have k6 := mul_le_mul_of_nonneg_left (show ε ^ 2 + 4 * ε ≤ 6 * ε * u by nlinarith) N2
  --> k6 : ↑N ^ 2 * (ε ^ 2 + 4 * ε) ≤ ↑N ^ 2 * (6 * ε * u)
  refine absurd c (not_lt.2 ?_)
  --> ⊢ ↑N ^ 2 * a.toReal ≤ E.toReal + 6 * ↑N ^ 2 * (ε * u)
  linear_combination h + k1 + k2 + k3 + k4 + k5 + k6 + N ^ 2 * hθ + N ^ 2 * hs

end BH
end
open MeasureTheory
noncomputable section
namespace BH
open Finset ENNReal Filter Topology Metric

/-! ## From homogeneous jellium to a slowly varying background -/

/-- In a large ball, the pair sum of `f` is at least its mean-field value for the integral `A`. -/
def Low (f : Space → ℝ) (A : ℝ) : Prop :=
  ∀ A' < A, ∀ᶠ s : ℝ in atTop, ∀ (n : ℕ) (X : Finset (Fin n)) (R : Fin n → Space), (∀ a ∈ X, ‖R a‖ < s) →
    A' * X.card ^ 2 / (vB * s ^ 3) ≤ ∑ a ∈ X, ∑ b ∈ X, f (R a - R b)

lemma low_auto {G f : Space → ℝ} (iG : Integrable G) (iG2 : ∀ x y, Integrable fun z => G (z - x) * G (z - y))
    (hf : ∀ x y, ∫ z, G (z - x) * G (z - y) = f (x - y)) : Low f ((∫ z, G z) ^ 2) := by
  intro A hA
  --> A : ℝ;  hA : A < (∫ (z : Space), G z) ^ 2
  --> ⊢ ∀ᶠ (s : ℝ) in atTop, ∀ (n : ℕ) (X : Finset (Fin n)) (R : Fin n → Space), (∀ a ∈ X, ‖R a‖ < s) → A * ↑(#X) ^ 2 / (vB * s ^ 3) ≤ ∑ a ∈ X, ∑ b ∈ X, f (R a - R b)
  have vp := vB_pos
  --> vp : 0 < vB
  set I := ∫ z, G z with hI
  have T : Tendsto (fun l : ℝ => ∫ z in (ball (0:Space) l)ᶜ, |I * G z|) atTop (𝓝 0) := by
    have := tendsto_setIntegral_of_antitone (μ := volume) (f := fun z => |I * G z|) (s := fun l : ℝ => (ball (0:Space) l)ᶜ) (fun _ => measurableSet_ball.compl)
      (fun a b h => Set.compl_subset_compl.2 (ball_subset_ball h)) ⟨0, (iG.const_mul I).abs.integrableOn⟩
    --> this : Tendsto (fun i => ∫ (x : Space) in (ball 0 i)ᶜ, |I * G x|) atTop (𝓝 (∫ (x : Space) in ⋂ n, (ball 0 n)ᶜ, |I * G x|))
    rwa [show ⋂ l : ℝ, (ball (0:Space) l)ᶜ = ∅ from Set.eq_empty_of_forall_notMem fun x hx => Set.mem_iInter.1 hx (‖x‖ + 1) (by simp), setIntegral_empty] at this
  obtain ⟨l, l0, hl⟩ := ((eventually_gt_atTop 0).and (T.eventually_le_const (show 0 < (I ^ 2 - A) / 3 by linarith))).exists
  --> l : ℝ;  l0 : 0 < l;  hl : ∫ (z : Space) in (ball 0 l)ᶜ, |I * G z| ≤ (I ^ 2 - A) / 3
  have T2 : Tendsto (fun s : ℝ => I ^ 2 * (1 + l * s⁻¹) ^ 3) atTop (𝓝 (I ^ 2)) := by
    simpa using ((((tendsto_inv_atTop_zero (𝕜 := ℝ)).const_mul l).const_add 1).pow 3).const_mul (I ^ 2)
  filter_upwards [eventually_gt_atTop 0, T2.eventually_le_const (show I ^ 2 < I ^ 2 + (I ^ 2 - A) / 3 by linarith)] with s s0 hs n X R hR
  --> s : ℝ;  s0 : 0 < s;  hs : I ^ 2 * (1 + l * s⁻¹) ^ 3 ≤ I ^ 2 + (I ^ 2 - A) / 3;  n : ℕ
  --> X : Finset (Fin n);  R : Fin n → Space;  hR : ∀ a ∈ X, ‖R a‖ < s
  let F := fun z => ∑ a ∈ X, G (z - R a)
  have iF : Integrable F := integrable_finset_sum _ fun a _ => iG.comp_sub_right _
  have iF2 : Integrable fun z => F z ^ 2 := by
    simp only [F, sq, sum_mul_sum]; /-> ⊢ Integrable (fun z => ∑ i ∈ X, ∑ j ∈ X, G (z - R i) * G (z - R j)) volume -/ exact integrable_finset_sum _ fun a _ => integrable_finset_sum _ fun b _ => iG2 _ _
  have e : ∑ a ∈ X, ∑ b ∈ X, f (R a - R b) = ∫ z, F z ^ 2 := by
    simp only [F, sq, sum_mul_sum, ← hf]
    --> ⊢ ∑ x ∈ X, ∑ x_1 ∈ X, ∫ (z : Space), G (z - R x) * G (z - R x_1) = ∫ (z : Space), ∑ i ∈ X, ∑ j ∈ X, G (z - R i) * G (z - R j)
    rw [integral_finset_sum _ fun a _ => integrable_finset_sum _ fun b _ => iG2 _ _]
    --> ⊢ … = ∑ i ∈ X, ∫ (a : Space), ∑ i_1 ∈ X, G (a - R i) * G (a - R i_1) ∂volume
    exact sum_congr rfl fun a _ => (integral_finset_sum _ fun b _ => iG2 _ _).symm
  set c := X.card / (vB * s ^ 3) with hc
  have c0 : 0 ≤ c := by positivity
  have i1 : IntegrableOn (fun z => 2 * c * (I * F z)) (ball 0 (s + l)) := ((iF.const_mul _).const_mul _).integrableOn
  have i2 : IntegrableOn (fun _ : Space => (c * I) ^ 2) (ball 0 (s + l)) := integrableOn_const measure_ball_lt_top.ne
  --> i2 : IntegrableOn (fun x => (c * I) ^ 2) (ball 0 (s + l)) volume
  have h1 : ∫ z in ball 0 (s + l), (2 * c * (I * F z) - (c * I) ^ 2) ≤ ∫ z, F z ^ 2 :=
    (integral_mono (i1.sub i2) iF2.integrableOn fun z => by simp only [Pi.sub_apply]; linarith [sq_nonneg (F z - c * I)]).trans (setIntegral_le_integral iF2 (ae_of_all _ fun z => sq_nonneg _))
  have h2 : X.card * (I ^ 2 - (I ^ 2 - A) / 3) ≤ ∫ z in ball 0 (s + l), I * F z := by
    simp only [F, mul_sum]
    --> ⊢ ↑(#X) * (I ^ 2 - (I ^ 2 - A) / 3) ≤ ∫ (z : Space) in ball 0 (s + l), ∑ i ∈ X, I * G (z - R i)
    rw [integral_finset_sum _ fun a _ => ((iG.comp_sub_right _).const_mul _).integrableOn, ← nsmul_eq_mul]
    --> ⊢ #X • (I ^ 2 - (I ^ 2 - A) / 3) ≤ ∑ i ∈ X, ∫ (a : Space) in ball 0 (s + l), I * G (a - R i)
    refine card_nsmul_le_sum _ _ _ fun a ha => ?_
    --> a : Fin n;  ha : a ∈ X
    --> ⊢ I ^ 2 - (I ^ 2 - A) / 3 ≤ ∫ (a_1 : Space) in ball 0 (s + l), I * G (a_1 - R a)
    have ia := (iG.comp_sub_right (R a)).const_mul I
    --> ia : Integrable (fun x => I * G (x - R a)) volume
    have e1 := integral_add_compl (measurableSet_ball (x := (0:Space)) (ε := s + l)) ia
    --> e1 : ∫ (x : Space) in ball 0 (s + l), I * G (x - R a) ∂volume + ∫ (x : Space) in (ball 0 (s + l))ᶜ, I * G (x - R a) ∂volume = ∫ (x : Space), I * G (x - R a) ∂volume
    rw [integral_const_mul (μ := volume), integral_sub_right_eq_self] at e1
    --> e1 : … = I * ∫ (x : Space), G x
    have : ∫ z in (ball 0 (s + l))ᶜ, I * G (z - R a) ≤ ∫ z in (ball (0:Space) l)ᶜ, |I * G z| := by
      rw [← integral_indicator measurableSet_ball.compl, ← integral_indicator measurableSet_ball.compl]
      --> ⊢ ∫ (x : Space), (ball 0 (s + l))ᶜ.indicator (fun z => I * G (z - R a)) x ≤ ∫ (x : Space), (ball 0 l)ᶜ.indicator (fun z => |I * G z|) x
      conv_rhs => rw [← integral_sub_right_eq_self _ (R a)]
      --> ⊢ … ≤ ∫ (x : Space), (ball 0 l)ᶜ.indicator (fun z => |I * G z|) (x - R a) ∂volume
      refine integral_mono (ia.indicator measurableSet_ball.compl) (((iG.const_mul I).abs.indicator measurableSet_ball.compl).comp_sub_right _) fun z => ?_
      --> z : Space
      --> ⊢ (ball 0 (s + l))ᶜ.indicator (fun z => I * G (z - R a)) z ≤ (ball 0 l)ᶜ.indicator (fun z => |I * G z|) (z - R a)
      refine Set.indicator_apply_le' (fun hz => ?_) (fun _ => Set.indicator_nonneg (fun _ _ => abs_nonneg _) _)
      --> hz : z ∈ (ball 0 (s + l))ᶜ  ⊢ I * G (z - R a) ≤ (ball 0 l)ᶜ.indicator (fun z => |I * G z|) (z - R a)
      dsimp only
      rw [Set.indicator_of_mem]
      --> ⊢ I * G (z - R a) ≤ |I * G (z - R a)|
      · exact le_abs_self _
      --> ⊢ z - R a ∈ (ball 0 l)ᶜ
      · simp at hz ⊢; /-> hz : s + l ≤ ‖z‖  ⊢ l ≤ ‖z - R a‖ -/ linarith [hR a ha, norm_sub_norm_le z (R a)]
    linarith
  rw [integral_sub i1 i2, integral_const_mul, setIntegral_const, Measure.real, vol_ball _ (by positivity), toReal_ofReal (by positivity), smul_eq_mul] at h1
  --> h1 : (2 * c * ∫ (a : Space) in ball 0 (s + l), I * F a) - vB * (s + l) ^ 3 * (c * I) ^ 2 ≤ ∫ (z : Space), F z ^ 2
  grw [e, ← h1, ← h2]
  --> ⊢ A * ↑(#X) ^ 2 / (vB * s ^ 3) ≤ 2 * c * (↑(#X) * (I ^ 2 - (I ^ 2 - A) / 3)) - vB * (s + l) ^ 3 * (c * I) ^ 2
  calc _ ≤ (2 * (I ^ 2 - (I ^ 2 - A) / 3) - I ^ 2 * (1 + l * s⁻¹) ^ 3) * X.card ^ 2 / (vB * s ^ 3) := by gcongr; /-> ⊢ A ≤ 2 * (I ^ 2 - (I ^ 2 - A) / 3) - I ^ 2 * (1 + l * s⁻¹) ^ 3 -/ linarith
    _ = _ := by rw [hc]; /-> ⊢ … = 2 * (↑(#X) / (vB * s ^ 3)) * (↑(#X) * (I ^ 2 - (I ^ 2 - A) / 3)) - vB * (s + l) ^ 3 * (↑(#X) / (vB * s ^ 3) * I) ^ 2 -/ field_simp

lemma low_ga : Low (ga 1) 1 := by
  have s4 : √(2 + 2) = 2 := by rw [show (2 + 2 : ℝ) = 2 ^ 2 by norm_num, Real.sqrt_sq (by norm_num)]
  have s2 : √2 ^ 3 * √2 ^ 3 = 8 := by rw [← mul_pow]; /-> ⊢ (√2 * √2) ^ 3 = 8 -/ norm_num
  have := low_auto (G := fun x => √2 ^ 3 * ga 2 x) (f := ga 1) ((ga_int two_pos).const_mul _)
    (fun x y => by simp only [mul_mul_mul_comm (√2 ^ 3) (ga _ _)]; /-> x y : Space  ⊢ Integrable (fun z => √2 ^ 3 * √2 ^ 3 * (ga 2 (z - x) * ga 2 (z - y))) volume -/ exact (ga_conv_int two_pos two_pos _ _).const_mul _)
    (fun x y => by
      --> x y : Space  ⊢ ∫ (z : Space), √2 ^ 3 * ga 2 (z - x) * (√2 ^ 3 * ga 2 (z - y)) = ga 1 (x - y)
      simp only [mul_mul_mul_comm (√2 ^ 3) (ga _ _)]
      --> ⊢ ∫ (z : Space), √2 ^ 3 * √2 ^ 3 * (ga 2 (z - x) * ga 2 (z - y)) = ga 1 (x - y)
      rw [integral_const_mul, ga_conv two_pos two_pos, s4, s2, ← mul_assoc]; /-> ⊢ 8 * (1 / 2 ^ 3) * ga (2 * 2 / (2 + 2)) (x - y) = ga 1 (x - y) -/ norm_num)
  --> this : Low (ga 1) ((∫ (z : Space), √2 ^ 3 * ga 2 z) ^ 2)
  rwa [integral_const_mul, ga_integral two_pos, mul_one_div_cancel (by positivity), one_pow] at this

/-- Jellium of density `ν` has energy at least `-C ν^(1/3)` for each particle: the Ewald form of that statement, at one density. -/
def JB (C : ℝ) : Prop := ∃ δ > 0, ∃ x > 0, ∀ᶠ s : ℝ in atTop, ∀ (n : ℕ) (X : Finset (Fin n)) (R : Fin n → Space), Function.Injective R →
  (∀ a ∈ X, ‖R a‖ < s) → X.card = x ^ 3 * (vB * s ^ 3) → X.card * (x ^ 3 / δ ^ 2 + 2 * δ - 2 * C * x) ≤ pr (Yf δ) X R

lemma ga_smul (b c : ℝ) (x : Space) : ga b (c • x) = ga (c ^ 2 * b) x := by
  simp only [ga, norm_smul, mul_pow, Real.norm_eq_abs, sq_abs]; congr 1; /-> ⊢ -(Real.pi * b) * (c ^ 2 * ‖x‖ ^ 2) = -(Real.pi * (c ^ 2 * b)) * ‖x‖ ^ 2 -/ ring

lemma Yf_smul {c : ℝ} (hc : 0 < c) (δ x) : Yf (c * δ) x = c * Yf δ (c • x) := by
  simp only [Yf, ga_smul, ← mul_pow]
  --> ⊢ ∫ (t : ℝ) in Set.Ioi (c * δ), 2 * ga (t ^ 2) x = c * ∫ (t : ℝ) in Set.Ioi δ, 2 * ga ((c * t) ^ 2) x
  rw [integral_comp_mul_left_Ioi (fun t => 2 * ga (t ^ 2) x) _ hc, smul_eq_mul, mul_inv_cancel_left₀ hc.ne']

lemma int_inv3 {δ : ℝ} (hδ : 0 < δ) : IntegrableOn (fun t : ℝ => 2 / t ^ 3) (Set.Ioi δ) ∧ ∫ t in Set.Ioi δ, 2 / t ^ 3 = 1 / δ ^ 2 := by
  have e : (fun t : ℝ => 2 / t ^ 3) = fun t => 2 * t ^ (-3 : ℝ) := by ext t; /-> t : ℝ  ⊢ 2 / t ^ 3 = 2 * t ^ (-3) -/ simp [div_eq_mul_inv]
  rw [e]
  --> ⊢ IntegrableOn (fun t => 2 * t ^ (-3)) (Set.Ioi δ) volume ∧ ∫ (t : ℝ) in Set.Ioi δ, 2 * t ^ (-3) = 1 / δ ^ 2
  refine ⟨(integrableOn_Ioi_rpow_of_lt (by norm_num) hδ).const_mul _, ?_⟩
  --> ⊢ ∫ (t : ℝ) in Set.Ioi δ, 2 * t ^ (-3) = 1 / δ ^ 2
  rw [integral_const_mul, integral_Ioi_rpow_of_lt (by norm_num) hδ]; norm_num; /-> ⊢ 2 * ((δ ^ 2)⁻¹ / 2) = (δ ^ 2)⁻¹ -/ field_simp

lemma JB.box {C} (J : JB C) (C0 : 0 < C) : ∃ c ≥ 0, ∀ k, 0 < k → k < 1 → ∃ K > 0, ∀ δ > 0, ∀ x ≥ 0, ∀ (n : ℕ) (X : Finset (Fin n)) (R : Fin n → Space), Function.Injective R →
    (∀ a ∈ X, ‖R a‖ < K / δ) → X.card = x ^ 3 * (vB * (K / δ) ^ 3) → X.card * (k * x ^ 3 / δ ^ 2 - 2 * C * x - c * δ) ≤ pr (Yf δ) X R := by
  obtain ⟨δ₀, d0, x₀, x00, J⟩ := J
  --> δ₀ : ℝ;  d0 : δ₀ > 0;  x₀ : ℝ;  x00 : x₀ > 0
  --> J : ∀ᶠ (s : ℝ) in atTop, ∀ (n : ℕ) (X : Finset (Fin n)) (R : Fin n → Space), Function.Injective R → (∀ a ∈ X, ‖R a‖ < s) → ↑(#X) = x₀ ^ 3 * (vB * s ^ 3) → ↑(#X) * (x₀ ^ 3 / δ₀ ^ 2 + 2 * δ₀ - 2 * C * x₀) ≤ pr (Yf δ₀) X R
  have vp := vB_pos
  --> vp : 0 < vB
  refine ⟨(x₀ / δ₀) ^ 3, by positivity, fun k k0 k1 => ?_⟩
  --> k : ℝ;  k0 : 0 < k;  k1 : k < 1
  --> ⊢ ∃ K > 0, ∀ δ > 0, ∀ x ≥ 0, ∀ (n : ℕ) (X : Finset (Fin n)) (R : Fin n → Space), Function.Injective R → (∀ a ∈ X, ‖R a‖ < K / δ) → ↑(#X) = x ^ 3 * (vB * (K / δ) ^ 3) → ↑(#X) * (k * x ^ 3 / δ ^ 2 - 2 * C * x - (x₀ / δ₀) ^ 3 * δ) ≤ pr (Yf δ) X R
  obtain ⟨s₁, J⟩ := eventually_atTop.1 J
  --> s₁ : ℝ
  --> J : ∀ (b : ℝ), s₁ ≤ b → ∀ (n : ℕ) (X : Finset (Fin n)) (R : Fin n → Space), Function.Injective R → (∀ a ∈ X, ‖R a‖ < b) → ↑(#X) = x₀ ^ 3 * (vB * b ^ 3) → …
  obtain ⟨s₂, L⟩ := eventually_atTop.1 (low_ga k k1)
  --> s₂ : ℝ
  --> L : ∀ (b : ℝ), s₂ ≤ b → ∀ (n : ℕ) (X : Finset (Fin n)) (R : Fin n → Space), (∀ a ∈ X, ‖R a‖ < b) → k * ↑(#X) ^ 2 / (vB * b ^ 3) ≤ ∑ a ∈ X, ∑ b ∈ X, ga 1 (R a - R b)
  obtain ⟨K, K0, K1, K2⟩ := ((eventually_gt_atTop (0:ℝ)).and ((eventually_ge_atTop (s₁ * δ₀)).and (eventually_ge_atTop s₂))).exists
  --> K : ℝ;  K0 : 0 < K;  K1 : s₁ * δ₀ ≤ K;  K2 : s₂ ≤ K
  refine ⟨K, K0, fun δ hδ x x0 n X R inj hR hX => ?_⟩
  --> δ : ℝ;  hδ : δ > 0;  x : ℝ;  x0 : x ≥ 0;  n : ℕ;  X : Finset (Fin n);  R : Fin n → Space
  --> inj : Function.Injective R;  hR : ∀ a ∈ X, ‖R a‖ < K / δ;  hX : ↑(#X) = x ^ 3 * (vB * (K / δ) ^ 3)
  obtain ⟨c, c0, rfl⟩ : ∃ c ≥ 0, x = c * x₀ := ⟨x / x₀, by positivity, by field_simp⟩
  --> ⊢ ↑(#X) * (k * (c * x₀) ^ 3 / δ ^ 2 - 2 * C * (c * x₀) - (x₀ / δ₀) ^ 3 * δ) ≤ pr (Yf δ) X R
  rcases le_or_gt (c * δ₀) δ with h | h
  --> h : c * δ₀ ≤ δ
  · refine le_trans (mul_nonpos_of_nonneg_of_nonpos (by positivity) ?_) (sum_nonneg fun _ _ => sum_nonneg fun _ _ => Yf_nn _ _)
    --> ⊢ k * (c * x₀) ^ 3 / δ ^ 2 - 2 * C * (c * x₀) - (x₀ / δ₀) ^ 3 * δ ≤ 0
    have : k * (c * x₀) ^ 3 / δ ^ 2 ≤ (x₀ / δ₀) ^ 3 * δ := by
      grw [k1.le, (le_div_iff₀ d0).2 h]; apply le_of_eq; /-> ⊢ 1 * (δ / δ₀ * x₀) ^ 3 / δ ^ 2 = (x₀ / δ₀) ^ 3 * δ -/ field_simp
    linarith [show 0 ≤ 2 * C * (c * x₀) by positivity]
  --> h : δ < c * δ₀
  have c0 : 0 < c := by nlinarith
  have sm : ∀ t : ℝ, 0 < t → ∀ a ∈ X, ‖t • R a‖ < t * (K / δ) := fun t t0 a ha => by
    --> t : ℝ;  t0 : 0 < t;  a : Fin n;  ha : a ∈ X  ⊢ ‖t • R a‖ < t * (K / δ)
    rw [norm_smul, Real.norm_of_nonneg t0.le]; gcongr; /-> ⊢ ‖R a‖ < K / δ -/ exact hR a ha
  have h1 := J (c * (K / δ)) (by rw [mul_div_assoc', le_div_iff₀ hδ]; nlinarith) n X (fun a => c • R a)
    ((smul_right_injective _ c0.ne').comp inj) (sm c c0) (by rw [hX]; /-> ⊢ (c * x₀) ^ 3 * (vB * (K / δ) ^ 3) = x₀ ^ 3 * (vB * (c * (K / δ)) ^ 3) -/ ring)
  --> h1 : ↑(#X) * (x₀ ^ 3 / δ₀ ^ 2 + 2 * δ₀ - 2 * C * x₀) ≤ pr (Yf δ₀) X fun a => c • R a
  have h2 : ∀ t ∈ Set.Icc δ (c * δ₀), X.card * (k * (c * x₀) ^ 3 * (2 / t ^ 3) - 2) ≤ pr (fun y => 2 * ga (t ^ 2) y) X R := by
    intro t ht
    --> t : ℝ;  ht : t ∈ Set.Icc δ (c * δ₀)
    have t0 := hδ.trans_le ht.1
    --> t0 : 0 < t
    have := L (t * (K / δ)) (by rw [mul_div_assoc', le_div_iff₀ hδ]; nlinarith [ht.1]) n X (fun a => t • R a) (sm t t0)
    --> this : k * ↑(#X) ^ 2 / (vB * (t * (K / δ)) ^ 3) ≤ ∑ a ∈ X, ∑ b ∈ X, ga 1 (t • R a - t • R b)
    simp only [← smul_sub, ga_smul, mul_one, pr_full, ga_zero] at this
    --> this : k * ↑(#X) ^ 2 / (vB * (t * (K / δ)) ^ 3) ≤ pr (ga (t ^ 2)) X R + ↑(#X)
    have e : k * X.card ^ 2 / (vB * (t * (K / δ)) ^ 3) = X.card * (k * (c * x₀) ^ 3 / t ^ 3) := by rw [hX]; /-> ⊢ k * ((c * x₀) ^ 3 * (vB * (K / δ) ^ 3)) ^ 2 / (vB * (t * (K / δ)) ^ 3) = (c * x₀) ^ 3 * (vB * (K / δ) ^ 3) * (k * (c * x₀) ^ 3 / t ^ 3) -/ field_simp
    rw [e] at this
    --> this : ↑(#X) * (k * (c * x₀) ^ 3 / t ^ 3) ≤ pr (ga (t ^ 2)) X R + ↑(#X)
    simp only [pr, ← mul_sum] at this ⊢
    --> this : ↑(#X) * (k * (c * x₀) ^ 3 / t ^ 3) ≤ ∑ a ∈ X, ∑ b ∈ X.erase a, ga (t ^ 2) (R a - R b) + ↑(#X)
    --> ⊢ ↑(#X) * (k * (c * x₀) ^ 3 * (2 / t ^ 3) - 2) ≤ 2 * ∑ i ∈ X, ∑ i_1 ∈ X.erase i, ga (t ^ 2) (R i - R i_1)
    linear_combination 2 * this
  have ii : ∀ a, ∀ b ∈ X.erase a, Integrable fun t : ℝ => 2 * ga (t ^ 2) (R a - R b) := fun a b hb =>
    ga_t_int (sub_ne_zero.2 (inj.ne (ne_of_mem_erase hb).symm))
  have i3 : IntervalIntegrable (fun t : ℝ => 2 / t ^ 3) volume δ (c * δ₀) :=
    (intervalIntegrable_iff_integrableOn_Ioc_of_le h.le).2 ((int_inv3 hδ).1.mono_set Set.Ioc_subset_Ioi_self)
  have h3 := intervalIntegral.integral_mono_on (μ := volume) h.le (((i3.const_mul _).sub intervalIntegrable_const).const_mul _)
    (integrable_finset_sum _ fun a _ => integrable_finset_sum _ (ii a)).intervalIntegrable h2
  --> h3 : ∫ (u : ℝ) in δ..c * δ₀, ↑(#X) * (k * (c * x₀) ^ 3 * (2 / u ^ 3) - 2) ≤ ∫ (u : ℝ) in δ..c * δ₀, ∑ i ∈ X, ∑ i_1 ∈ X.erase i, 2 * ga (u ^ 2) (R i - R i_1)
  have e : ∫ t in δ..(c * δ₀), ∑ a ∈ X, ∑ b ∈ X.erase a, 2 * ga (t ^ 2) (R a - R b) = pr (Yf δ) X R - c * pr (Yf δ₀) X (fun a => c • R a) := by
    rw [intervalIntegral.integral_finset_sum fun a _ => (integrable_finset_sum _ (ii a)).intervalIntegrable]
    --> ⊢ ∑ i ∈ X, ∫ (x : ℝ) in δ..c * δ₀, ∑ i_1 ∈ X.erase i, 2 * ga (x ^ 2) (R i - R i_1) = …
    simp only [pr, mul_sum, ← sum_sub_distrib, ← smul_sub, ← Yf_smul c0]
    --> ⊢ … = ∑ x ∈ X, ∑ x_1 ∈ X.erase x, (Yf δ (R x - R x_1) - Yf (c * δ₀) (R x - R x_1))
    refine sum_congr rfl fun a _ => ?_
    --> a : Fin n;  x✝ : a ∈ X
    --> ⊢ ∫ (x : ℝ) in δ..c * δ₀, ∑ i ∈ X.erase a, 2 * ga (x ^ 2) (R a - R i) = ∑ x ∈ X.erase a, (Yf δ (R a - R x) - Yf (c * δ₀) (R a - R x))
    rw [intervalIntegral.integral_finset_sum fun b hb => (ii a b hb).intervalIntegrable]
    --> ⊢ ∑ i ∈ X.erase a, ∫ (x : ℝ) in δ..c * δ₀, 2 * ga (x ^ 2) (R a - R i) = …
    exact sum_congr rfl fun b hb => (intervalIntegral.integral_Ioi_sub_Ioi (ii a b hb).integrableOn h.le).symm
  rw [e, intervalIntegral.integral_const_mul, intervalIntegral.integral_sub (i3.const_mul _) intervalIntegrable_const, intervalIntegral.integral_const_mul,
    ← intervalIntegral.integral_Ioi_sub_Ioi (int_inv3 hδ).1 h.le, (int_inv3 hδ).2, (int_inv3 (hδ.trans h)).2, intervalIntegral.integral_const, smul_eq_mul] at h3
  --> h3 : ↑(#X) * (k * (c * x₀) ^ 3 * (1 / δ ^ 2 - 1 / (c * δ₀) ^ 2) - (c * δ₀ - δ) * 2) ≤ pr (Yf δ) X R - c * pr (Yf δ₀) X fun a => c • R a
  have h4 := mul_le_mul_of_nonneg_left h1 c0.le
  --> h4 : c * (↑(#X) * (x₀ ^ 3 / δ₀ ^ 2 + 2 * δ₀ - 2 * C * x₀)) ≤ c * pr (Yf δ₀) X fun a => c • R a
  have h5 : 0 ≤ (1 - k) * (X.card * ((c * x₀) ^ 3 / (c * δ₀) ^ 2)) := mul_nonneg (by linarith) (by positivity)
  have h6 : (c * x₀) ^ 3 / (c * δ₀) ^ 2 = c * (x₀ ^ 3 / δ₀ ^ 2) := by field_simp
  have h7 : 0 ≤ X.card * δ * ((x₀ / δ₀) ^ 3 + 2) := by positivity
  linear_combination h3 + h4 + h5 + X.card * h6 + h7

lemma quartic {C C' : ℝ} (C0 : 0 < C) (hC : C < C') : ∃ c ≥ 0, ∀ᶠ k : ℝ in 𝓝[<] 1, ∀ δ > 0, ∀ x ≥ 0, ∀ y ≥ 0,
    2 * C * x ^ 4 ≤ ((k ^ 2 * x ^ 3 - y ^ 3) / (k * δ)) ^ 2 + 2 * C' * y ^ 4 + c * δ * x ^ 3 := by
  have C0' := C0.trans hC
  --> C0' : 0 < C'
  have ev : ∀ (f : ℝ → ℝ) (a), Continuous f → a < f 1 → ∀ᶠ k in 𝓝[<] 1, a < f k := fun f a hf h =>
    ((hf.tendsto 1).eventually_const_lt h).filter_mono nhdsWithin_le_nhds
  obtain ⟨θ, hθ, θ0, θ1⟩ := ((ev (fun θ => C' * θ ^ 4) C (by fun_prop) (by simpa)).and (Ioo_mem_nhdsLT zero_lt_one)).exists
  --> θ : ℝ;  hθ : C < C' * θ ^ 4;  θ0 : 0 < θ;  θ1 : θ < 1
  obtain ⟨κ, κ0, hκ⟩ : ∃ κ > 0, θ ^ 3 + κ < 1 := ⟨(1 - θ ^ 3) / 2, by have := pow_lt_one₀ θ0.le θ1 three_ne_zero; /-> this : θ ^ 3 < 1  ⊢ (1 - θ ^ 3) / 2 > 0 ∧ θ ^ 3 + (1 - θ ^ 3) / 2 < 1 -/ constructor <;> linarith⟩
  refine ⟨2 * C * (√(2 * C) / κ), by positivity, ?_⟩
  --> ⊢ ∀ᶠ (k : ℝ) in 𝓝[<] 1, ∀ δ > 0, ∀ x ≥ 0, ∀ y ≥ 0, 2 * C * x ^ 4 ≤ … + 2 * C * (√(2 * C) / κ) * δ * x ^ 3
  filter_upwards [ev (fun k => k ^ 2) (θ ^ 3 + κ) (by fun_prop) (by simpa), Ioo_mem_nhdsLT zero_lt_one] with k hk ⟨k0, k1⟩ δ hδ x x0 y y0
  --> k : ℝ;  hk : θ ^ 3 + κ < k ^ 2;  k0 : 0 < k;  k1 : k < 1;  δ : ℝ;  hδ : δ > 0;  x : ℝ;  x0 : x ≥ 0
  --> y : ℝ;  y0 : y ≥ 0
  have p1 : 0 ≤ ((k ^ 2 * x ^ 3 - y ^ 3) / (k * δ)) ^ 2 := sq_nonneg _
  have p2 : 0 ≤ 2 * C' * y ^ 4 := by positivity
  have p3 : 0 ≤ 2 * C * (√(2 * C) / κ) * δ * x ^ 3 := by positivity
  rcases le_total (θ * x) y with h | h
  --> h : θ * x ≤ y
  · linarith [show 2 * C' * (θ * x) ^ 4 ≤ 2 * C' * y ^ 4 by gcongr, mul_le_mul_of_nonneg_right hθ.le (pow_nonneg x0 4)]
  --> h : y ≤ θ * x
  rcases le_total x (√(2 * C) / κ * δ) with h' | h'
  --> h' : x ≤ √(2 * C) / κ * δ
  · linarith [mul_le_mul_of_nonneg_right h' (show 0 ≤ 2 * C * x ^ 3 by positivity)]
  --> h' : √(2 * C) / κ * δ ≤ x
  have : √(2 * C) * x ^ 2 ≤ (k ^ 2 * x ^ 3 - y ^ 3) / (k * δ) := by
    rw [le_div_iff₀ (by positivity)]
    --> ⊢ √(2 * C) * x ^ 2 * (k * δ) ≤ k ^ 2 * x ^ 3 - y ^ 3
    rw [div_mul_eq_mul_div, div_le_iff₀ κ0] at h'
    --> h' : √(2 * C) * δ ≤ x * κ
    linarith [pow_le_pow_left₀ y0 h 3, mul_le_mul_of_nonneg_right hk.le (pow_nonneg x0 3), mul_le_mul_of_nonneg_right h' (pow_nonneg x0 2),
      mul_le_mul_of_nonneg_right k1.le (show 0 ≤ √(2 * C) * x ^ 2 * δ by positivity)]
  have := pow_le_pow_left₀ (by positivity) this 2
  --> this : (√(2 * C) * x ^ 2) ^ 2 ≤ ((k ^ 2 * x ^ 3 - y ^ 3) / (k * δ)) ^ 2
  rw [mul_pow, Real.sq_sqrt (by positivity)] at this
  --> this : 2 * C * (x ^ 2) ^ 2 ≤ ((k ^ 2 * x ^ 3 - y ^ 3) / (k * δ)) ^ 2
  linarith

lemma JB.loc {C C'} (J : JB C) (C0 : 0 < C) (hC : C < C') : ∃ c ≥ 0, ∀ᶠ k : ℝ in 𝓝[<] 1, ∃ K > 0, ∀ δ > 0, ∀ y ≥ 0,
    ∀ (n : ℕ) (X : Finset (Fin n)) (R : Fin n → Space), Function.Injective R → (∀ a ∈ X, ‖R a‖ < K / δ) →
    X.card * (2 * y ^ 3 / δ ^ 2) ≤ k * pr (Yf δ) X R + vB * (K / δ) ^ 3 * (y ^ 6 / (k * δ) ^ 2 + 2 * C' * y ^ 4) + X.card * (c * δ) := by
  obtain ⟨c₁, c10, H1⟩ := J.box C0
  --> c₁ : ℝ;  c10 : c₁ ≥ 0
  --> H1 : ∀ (k : ℝ), 0 < k → k < 1 → ∃ K > 0, ∀ δ > 0, ∀ x ≥ 0, ∀ (n : ℕ) (X : Finset (Fin n)) (R : Fin n → Space), Function.Injective R → (∀ a ∈ X, ‖R a‖ < K / δ) → ↑(#X) = x ^ 3 * (vB * (K / δ) ^ 3) → ↑(#X) * (k * x ^ 3 / δ ^ 2 - 2 * C * x - c₁ * δ) ≤ pr (Yf δ) X R
  obtain ⟨c₂, c20, H2⟩ := quartic C0 hC
  --> c₂ : ℝ;  c20 : c₂ ≥ 0
  --> H2 : ∀ᶠ (k : ℝ) in 𝓝[<] 1, ∀ δ > 0, ∀ x ≥ 0, ∀ y ≥ 0, 2 * C * x ^ 4 ≤ ((k ^ 2 * x ^ 3 - y ^ 3) / (k * δ)) ^ 2 + 2 * C' * y ^ 4 + c₂ * δ * x ^ 3
  have vp := vB_pos
  --> vp : 0 < vB
  refine ⟨c₁ + c₂, by positivity, ?_⟩
  --> ⊢ ∀ᶠ (k : ℝ) in 𝓝[<] 1, ∃ K > 0, ∀ δ > 0, ∀ y ≥ 0, ∀ (n : ℕ) (X : Finset (Fin n)) (R : Fin n → Space), Function.Injective R → (∀ a ∈ X, ‖R a‖ < K / δ) → ↑(#X) * (2 * y ^ 3 / δ ^ 2) ≤ … + ↑(#X) * ((c₁ + c₂) * δ)
  filter_upwards [H2, Ioo_mem_nhdsLT zero_lt_one] with k hk ⟨k0, k1⟩
  --> k : ℝ
  --> hk : ∀ δ > 0, ∀ x ≥ 0, ∀ y ≥ 0, 2 * C * x ^ 4 ≤ ((k ^ 2 * x ^ 3 - y ^ 3) / (k * δ)) ^ 2 + 2 * C' * y ^ 4 + c₂ * δ * x ^ 3
  --> k0 : 0 < k;  k1 : k < 1
  obtain ⟨K, K0, H⟩ := H1 k k0 k1
  --> K : ℝ;  K0 : K > 0
  --> H : ∀ δ > 0, ∀ x ≥ 0, ∀ (n : ℕ) (X : Finset (Fin n)) (R : Fin n → Space), Function.Injective R → (∀ a ∈ X, ‖R a‖ < K / δ) → ↑(#X) = x ^ 3 * (vB * (K / δ) ^ 3) → ↑(#X) * (k * x ^ 3 / δ ^ 2 - 2 * C * x - c₁ * δ) ≤ pr (Yf δ) X R
  refine ⟨K, K0, fun δ hδ y y0 n X R inj hR => ?_⟩
  --> δ : ℝ;  hδ : δ > 0;  y : ℝ;  y0 : y ≥ 0;  n : ℕ;  X : Finset (Fin n);  R : Fin n → Space
  --> inj : Function.Injective R;  hR : ∀ a ∈ X, ‖R a‖ < K / δ
  have V0 : 0 < vB * (K / δ) ^ 3 := by positivity
  obtain ⟨x, x0, hx⟩ := exists_cube (v := X.card / (vB * (K / δ) ^ 3)) (by positivity)
  --> x : ℝ;  x0 : 0 ≤ x;  hx : x ^ 3 = ↑(#X) / (vB * (K / δ) ^ 3)
  rw [eq_div_iff V0.ne'] at hx
  --> hx : x ^ 3 * (vB * (K / δ) ^ 3) = ↑(#X)
  have h := H δ hδ x x0 n X R inj hR hx.symm
  --> h : ↑(#X) * (k * x ^ 3 / δ ^ 2 - 2 * C * x - c₁ * δ) ≤ pr (Yf δ) X R
  rw [← hx] at h ⊢
  --> h : x ^ 3 * (vB * (K / δ) ^ 3) * (k * x ^ 3 / δ ^ 2 - 2 * C * x - c₁ * δ) ≤ pr (Yf δ) X R
  --> ⊢ x ^ 3 * (vB * (K / δ) ^ 3) * (2 * y ^ 3 / δ ^ 2) ≤ … + x ^ 3 * (vB * (K / δ) ^ 3) * ((c₁ + c₂) * δ)
  generalize vB * (K / δ) ^ 3 = V at *
  --> V : ℝ;  V0 : 0 < V;  hx : x ^ 3 * V = ↑(#X)
  --> h : x ^ 3 * V * (k * x ^ 3 / δ ^ 2 - 2 * C * x - c₁ * δ) ≤ pr (Yf δ) X R
  --> ⊢ x ^ 3 * V * (2 * y ^ 3 / δ ^ 2) ≤ k * pr (Yf δ) X R + V * … + x ^ 3 * V * ((c₁ + c₂) * δ)
  have e : ((k ^ 2 * x ^ 3 - y ^ 3) / (k * δ)) ^ 2 = k ^ 2 * x ^ 6 / δ ^ 2 - 2 * x ^ 3 * y ^ 3 / δ ^ 2 + y ^ 6 / (k * δ) ^ 2 := by field_simp; /-> ⊢ (k ^ 2 * x ^ 3 - y ^ 3) ^ 2 = k ^ 2 * x ^ 3 * (k ^ 2 * x ^ 3 - y ^ 3 * 2) + y ^ 6 -/ ring
  have h2 := hk δ hδ x x0 y y0
  --> h2 : 2 * C * x ^ 4 ≤ ((k ^ 2 * x ^ 3 - y ^ 3) / (k * δ)) ^ 2 + 2 * C' * y ^ 4 + c₂ * δ * x ^ 3
  rw [e] at h2
  --> h2 : 2 * C * x ^ 4 ≤ k ^ 2 * x ^ 6 / δ ^ 2 - 2 * x ^ 3 * y ^ 3 / δ ^ 2 + y ^ 6 / (k * δ) ^ 2 + 2 * C' * y ^ 4 + c₂ * δ * x ^ 3
  linear_combination k * h + V * h2 + mul_le_mul_of_nonneg_right k1.le (show 0 ≤ x ^ 3 * V * (2 * C * x + c₁ * δ) by positivity)

lemma pr_ofReal {ι : Type} [DecidableEq ι] {f : Space → ℝ} (h : ∀ x, 0 ≤ f x) (s : Finset ι) (R) :
    pr (fun x => ENNReal.ofReal (f x)) s R = ENNReal.ofReal (pr f s R) := by
  unfold pr
  --> ⊢ ∑ a ∈ s, ∑ b ∈ s.erase a, (fun x => ENNReal.ofReal (f x)) (R a - R b) = ENNReal.ofReal (∑ a ∈ s, ∑ b ∈ s.erase a, f (R a - R b))
  rw [ofReal_sum_of_nonneg fun _ _ => sum_nonneg fun _ _ => h _]
  --> ⊢ … = ∑ i ∈ s, ENNReal.ofReal (∑ i_1 ∈ s.erase i, f (R i - R i_1))
  exact sum_congr rfl fun a _ => (ofReal_sum_of_nonneg fun _ _ => h _).symm

lemma pr_Yf_nn {ι : Type} [DecidableEq ι] (δ) (s : Finset ι) (R) : 0 ≤ pr (Yf δ) s R := sum_nonneg fun _ _ => sum_nonneg fun _ _ => Yf_nn _ _

lemma JB.glob {C C'} (J : JB C) (C0 : 0 < C) (hC : C < C') : ∃ c ≥ 0, ∀ᶠ k : ℝ in 𝓝[<] 1, ∃ K > 0, ∀ δ > 0, ∀ q > 0,
    ∀ (n : ℕ) (R : Fin n → Space) (ρ σ S ε), Function.Injective R → Moll ρ σ S ε →
    ENNReal.ofReal (2 * q ^ 3 / δ ^ 2) * ∑ a, σ (R a) ≤ ENNReal.ofReal k * ENNReal.ofReal (pr (Yf δ) univ R) +
      (ENNReal.ofReal (q ^ 6 / (k * δ) ^ 2) * (∫⁻ z, σ z ^ 2) + ENNReal.ofReal (2 * C' * q ^ 4) * ∫⁻ z, σ z ^ (4 / 3 : ℝ)) +
      n * (ENNReal.ofReal (c * δ) + ENNReal.ofReal (2 * q ^ 3 / δ ^ 2) * (2 * ENNReal.ofReal S * ENNReal.ofReal (K / δ))) := by
  classical
  obtain ⟨c, c0, H⟩ := J.loc C0 hC
  --> c : ℝ;  c0 : c ≥ 0
  --> H : ∀ᶠ (k : ℝ) in 𝓝[<] 1, ∃ K > 0, ∀ δ > 0, ∀ y ≥ 0, ∀ (n : ℕ) (X : Finset (Fin n)) (R : Fin n → Space), Function.Injective R → (∀ a ∈ X, ‖R a‖ < K / δ) → ↑(#X) * (2 * y ^ 3 / δ ^ 2) ≤ k * pr (Yf δ) X R + vB * (K / δ) ^ 3 * (y ^ 6 / (k * δ) ^ 2 + 2 * C' * y ^ 4) + ↑(#X) * (c * δ)
  have vp := vB_pos
  --> vp : 0 < vB
  have C0' := C0.trans hC
  --> C0' : 0 < C'
  refine ⟨c, c0, ?_⟩
  filter_upwards [H, Ioo_mem_nhdsLT zero_lt_one] with k ⟨K, K0, H⟩ ⟨k0, k1⟩
  --> k K : ℝ;  K0 : K > 0
  --> H : ∀ δ > 0, ∀ y ≥ 0, ∀ (n : ℕ) (X : Finset (Fin n)) (R : Fin n → Space), Function.Injective R → (∀ a ∈ X, ‖R a‖ < K / δ) → ↑(#X) * (2 * y ^ 3 / δ ^ 2) ≤ k * pr (Yf δ) X R + vB * (K / δ) ^ 3 * (y ^ 6 / (k * δ) ^ 2 + 2 * C' * y ^ 4) + ↑(#X) * (c * δ)
  --> k0 : 0 < k;  k1 : k < 1
  refine ⟨K, K0, fun δ hδ q q0 n R ρ σ S ε inj M => ?_⟩
  --> δ : ℝ;  hδ : δ > 0;  q : ℝ;  q0 : q > 0;  n : ℕ;  R : Fin n → Space;  ρ σ : Space → ℝ≥0∞;  S ε : ℝ
  --> inj : Function.Injective R;  M : Moll ρ σ S ε
  have mσ := M.m
  --> mσ : Measurable σ
  let X := fun z => univ.filter fun a => z ∈ ball (R a) (K / δ)
  have mX : ∀ (f : Fin n → ℝ≥0∞) a, Measurable fun z => if z ∈ ball (R a) (K / δ) then f a else 0 := fun f a =>
    Measurable.ite measurableSet_ball measurable_const measurable_const
  have iX : ∀ f : Fin n → ℝ≥0∞, ∫⁻ z, ∑ a ∈ X z, f a = ENNReal.ofReal (vB * (K / δ) ^ 3) * ∑ a, f a := fun f => by
    --> f : Fin n → ℝ≥0∞  ⊢ ∫⁻ (z : Space), ∑ a ∈ X z, f a = ENNReal.ofReal (vB * (K / δ) ^ 3) * ∑ a, f a
    simp only [X, sum_filter]
    --> ⊢ (∫⁻ (z : Space), ∑ a, if z ∈ ball (R a) (K / δ) then f a else 0) = …
    rw [lintegral_finset_sum _ fun a _ => mX f a, mul_sum]
    --> ⊢ ∑ b, ∫⁻ (a : Space), if a ∈ ball (R b) (K / δ) then f b else 0 ∂volume = ∑ i, ENNReal.ofReal (vB * (K / δ) ^ 3) * f i
    refine sum_congr rfl fun a _ => ?_
    --> a : Fin n;  x✝ : a ∈ univ
    --> ⊢ ∫⁻ (a_1 : Space), if a_1 ∈ ball (R a) (K / δ) then f a else 0 ∂volume = ENNReal.ofReal (vB * (K / δ) ^ 3) * f a
    rw [← vol_ball (R a) (by positivity), mul_comm, ← lintegral_indicator_const measurableSet_ball]
    --> ⊢ … = ∫⁻ (a_1 : Space), (ball (R a) (K / δ)).indicator (fun x => f a) a_1
    simp only [Set.indicator_apply]
  set e := ENNReal.ofReal (c * δ) + ENNReal.ofReal (2 * q ^ 3 / δ ^ 2) * (2 * ENNReal.ofReal S * ENNReal.ofReal (K / δ)) with he
  --> ⊢ … ≤ … + ↑n * e
  have pt : ∀ z, ∑ a ∈ X z, ENNReal.ofReal (2 * q ^ 3 / δ ^ 2) * σ (R a) ≤ ∑ a ∈ X z, (ENNReal.ofReal k * ∑ b ∈ univ.erase a, ENNReal.ofReal (Yf δ (R a - R b)) + e) +
      ENNReal.ofReal (vB * (K / δ) ^ 3) * (ENNReal.ofReal (q ^ 6 / (k * δ) ^ 2) * σ z ^ 2 + ENNReal.ofReal (2 * C' * q ^ 4) * σ z ^ (4 / 3 : ℝ)) := by
    intro z
    --> z : Space
    have nr : ∀ a ∈ X z, ‖R a - z‖ < K / δ := fun a ha => mem_ball_iff_norm'.1 (mem_filter.1 ha).2
    obtain ⟨y, y0, hy⟩ := exists_cube (toReal_nonneg (a := σ z))
    --> y : ℝ;  y0 : 0 ≤ y;  hy : y ^ 3 = (σ z).toReal
    replace hy : σ z = ENNReal.ofReal (y ^ 3) := by rw [hy, ofReal_toReal (ne_top_of_le_ne_top ofReal_ne_top (M.le z))]
    have h := H δ hδ (q * y) (by positivity) n (X z) (fun a => R a - z) (sub_left_injective.comp inj) nr
    --> h : ↑(#(X z)) * (2 * (q * y) ^ 3 / δ ^ 2) ≤ (k * pr (Yf δ) (X z) fun a => R a - z) + vB * (K / δ) ^ 3 * ((q * y) ^ 6 / (k * δ) ^ 2 + 2 * C' * (q * y) ^ 4) + ↑(#(X z)) * (c * δ)
    rw [show pr (Yf δ) (X z) (fun a => R a - z) = pr (Yf δ) (X z) R by simp only [pr, sub_sub_sub_cancel_right]] at h
    --> h : … ≤ k * pr (Yf δ) (X z) R + … + ↑(#(X z)) * (c * δ)
    have h' : (X z).card * (ENNReal.ofReal (2 * q ^ 3 / δ ^ 2) * σ z) ≤ ENNReal.ofReal k * ENNReal.ofReal (pr (Yf δ) (X z) R) + (X z).card * ENNReal.ofReal (c * δ) +
        ENNReal.ofReal (vB * (K / δ) ^ 3) * (ENNReal.ofReal (q ^ 6 / (k * δ) ^ 2) * σ z ^ 2 + ENNReal.ofReal (2 * C' * q ^ 4) * σ z ^ (4 / 3 : ℝ)) := by
      have := pr_Yf_nn δ (X z) R
      --> this : 0 ≤ pr (Yf δ) (X z) R
      rw [hy, ofReal_rpow_of_nonneg (by positivity) (by norm_num), cube_43 y0]
      --> ⊢ ↑(#(X z)) * (ENNReal.ofReal (2 * q ^ 3 / δ ^ 2) * ENNReal.ofReal (y ^ 3)) ≤ … + ENNReal.ofReal (vB * (K / δ) ^ 3) * (… * ENNReal.ofReal (y ^ 3) ^ 2 + ENNReal.ofReal (2 * C' * q ^ 4) * ENNReal.ofReal (y ^ 4))
      to_real
      --> ⊢ ↑(#(X z)) * (2 * q ^ 3 / δ ^ 2 * y ^ 3) ≤ k * pr (Yf δ) (X z) R + ↑(#(X z)) * (c * δ) + vB * (K / δ) ^ 3 * (q ^ 6 / (k * δ) ^ 2 * (y ^ 3) ^ 2 + 2 * C' * q ^ 4 * y ^ 4)
      linear_combination h
    have h2 : ENNReal.ofReal (pr (Yf δ) (X z) R) ≤ ∑ a ∈ X z, ∑ b ∈ univ.erase a, ENNReal.ofReal (Yf δ (R a - R b)) := by
      rw [← pr_ofReal (Yf_nn δ)]
      --> ⊢ pr (fun x => ENNReal.ofReal (Yf δ x)) (X z) R ≤ …
      exact sum_le_sum fun a _ => sum_le_sum_of_subset (erase_subset_erase _ (subset_univ _))
    have h3 : ∑ a ∈ X z, σ (R a) ≤ (X z).card • (σ z + 2 * ENNReal.ofReal S * ENNReal.ofReal (K / δ)) := sum_le_card_nsmul _ _ _ fun a ha => by
      --> a : Fin n;  ha : a ∈ X z  ⊢ σ (R a) ≤ σ z + 2 * ENNReal.ofReal S * ENNReal.ofReal (K / δ)
      grw [← (nr a ha).le]; /-> ⊢ σ (R a) ≤ σ z + 2 * ENNReal.ofReal S * ENNReal.ofReal ‖R a - z‖ -/ simpa using M.lip z (R a - z)
    rw [sum_add_distrib, ← mul_sum, ← mul_sum, sum_const]
    --> ⊢ ENNReal.ofReal (2 * q ^ 3 / δ ^ 2) * ∑ i ∈ X z, σ (R i) ≤ ENNReal.ofReal k * ∑ i ∈ X z, ∑ b ∈ univ.erase i, ENNReal.ofReal (Yf δ (R i - R b)) + #(X z) • e + …
    grw [h3, ← h2]
    --> ⊢ ENNReal.ofReal (2 * q ^ 3 / δ ^ 2) * #(X z) • (σ z + 2 * ENNReal.ofReal S * ENNReal.ofReal (K / δ)) ≤ ENNReal.ofReal k * ENNReal.ofReal (pr (Yf δ) (X z) R) + #(X z) • e + …
    rw [nsmul_eq_mul, nsmul_eq_mul, mul_left_comm, mul_add, mul_add]
    --> ⊢ ↑(#(X z)) * (ENNReal.ofReal (2 * q ^ 3 / δ ^ 2) * σ z) + ↑(#(X z)) * (ENNReal.ofReal (2 * q ^ 3 / δ ^ 2) * (2 * ENNReal.ofReal S * ENNReal.ofReal (K / δ))) ≤ … + ↑(#(X z)) * e + …
    grw [h']
    --> ⊢ … + ↑(#(X z)) * ENNReal.ofReal (c * δ) + … + ↑(#(X z)) * (ENNReal.ofReal (2 * q ^ 3 / δ ^ 2) * (2 * ENNReal.ofReal S * ENNReal.ofReal (K / δ))) ≤ ENNReal.ofReal k * ENNReal.ofReal (pr (Yf δ) (X z) R) + ↑(#(X z)) * e + ENNReal.ofReal (vB * (K / δ) ^ 3) * (ENNReal.ofReal (q ^ 6 / (k * δ) ^ 2) * σ z ^ 2 + ENNReal.ofReal (2 * C' * q ^ 4) * σ z ^ (4 / 3))
    rw [he]; apply le_of_eq; /-> ⊢ … = … + ↑(#(X z)) * (ENNReal.ofReal (c * δ) + ENNReal.ofReal (2 * q ^ 3 / δ ^ 2) * (2 * ENNReal.ofReal S * ENNReal.ofReal (K / δ))) + … -/ ring
  have := lintegral_mono (μ := volume) pt
  --> this : ∫⁻ (a : Space), ∑ a ∈ X a, ENNReal.ofReal (2 * q ^ 3 / δ ^ 2) * σ (R a) ≤ ∫⁻ (a : Space), ∑ a ∈ X a, (ENNReal.ofReal k * ∑ b ∈ univ.erase a, ENNReal.ofReal (Yf δ (R a - R b)) + e) + ENNReal.ofReal (vB * (K / δ) ^ 3) * (ENNReal.ofReal (q ^ 6 / (k * δ) ^ 2) * σ a ^ 2 + ENNReal.ofReal (2 * C' * q ^ 4) * σ a ^ (4 / 3))
  rw [lintegral_add_right _ (by fun_prop), iX, iX, lintegral_const_mul _ (by fun_prop), ← mul_add, ENNReal.mul_le_mul_iff_right (by positivity) ofReal_ne_top,
    lintegral_add_right _ (by fun_prop), lintegral_const_mul _ (by fun_prop), lintegral_const_mul _ (by fun_prop), sum_add_distrib, ← mul_sum, ← mul_sum] at this
  --> this : ENNReal.ofReal (2 * q ^ 3 / δ ^ 2) * ∑ i, σ (R i) ≤ ENNReal.ofReal k * ∑ i, ∑ b ∈ univ.erase i, ENNReal.ofReal (Yf δ (R i - R b)) + ∑ x, e + ((… * ∫⁻ (a : Space), σ a ^ 2) + ENNReal.ofReal (2 * C' * q ^ 4) * ∫⁻ (a : Space), σ a ^ (4 / 3))
  rw [← pr_ofReal (Yf_nn δ), add_right_comm]
  --> ⊢ … ≤ ENNReal.ofReal k * pr (fun x => ENNReal.ofReal (Yf δ x)) univ R + ↑n * e + …
  simpa [pr] using this

end BH
end
open MeasureTheory
noncomputable section
namespace BH
open Finset ENNReal Filter Topology Metric

/-! ## Summing over the Gaussian scales -/

lemma sum_rep {ι κ : Type} (s : Finset ι) (s' : ι → Finset κ) (y : ι → κ → Space) (A : Set ℝ) :
    ∑ a ∈ s, ∑ b ∈ s' a, ∫⁻ t in A, ENNReal.ofReal (2 / t ^ 3) * gE t (y a b) = ∫⁻ t in A, ENNReal.ofReal (2 / t ^ 3) * ∑ a ∈ s, ∑ b ∈ s' a, gE t (y a b) := by
  simp only [mul_sum]
  --> ⊢ … = ∫⁻ (t : ℝ) in A, ∑ x ∈ s, ∑ i ∈ s' x, ENNReal.ofReal (2 / t ^ 3) * gE t (y x i)
  rw [lintegral_finset_sum _ fun _ _ => by fun_prop]
  --> ⊢ … = ∑ b ∈ s, ∫⁻ (a : ℝ) in A, ∑ i ∈ s' b, ENNReal.ofReal (2 / a ^ 3) * gE a (y b i)
  exact sum_congr rfl fun a _ => (lintegral_finset_sum _ fun _ _ => by fun_prop).symm

lemma int_rep {X : Type} [MeasurableSpace X] (μ : Measure X) [SFinite μ] {ι κ : Type} (s : Finset ι) (s' : ι → Finset κ) (y : X → ι → κ → Space) (hy : ∀ a b, Measurable fun x => y x a b) :
    ∫⁻ x, ∑ a ∈ s, ∑ b ∈ s' a, cE (y x a b) ∂μ = ∫⁻ t in Set.Ioi (0:ℝ), ENNReal.ofReal (2 / t ^ 3) * ∫⁻ x, ∑ a ∈ s, ∑ b ∈ s' a, gE t (y x a b) ∂μ := by
  simp only [cE_rep', sum_rep]
  --> ⊢ ∫⁻ (x : X), ∫⁻ (t : ℝ) in Set.Ioi 0, ENNReal.ofReal (2 / t ^ 3) * ∑ a ∈ s, ∑ b ∈ s' a, gE t (y x a b) ∂μ = …
  rw [lintegral_lintegral_swap (by apply Measurable.aemeasurable; unfold Function.uncurry; /-> ⊢ Measurable fun a => (fun x t => ENNReal.ofReal (2 / t ^ 3) * ∑ a ∈ s, ∑ b ∈ s' a, gE t (y x a b)) a.1 a.2 -/ fun_prop)]
  --> ⊢ ∫⁻ (y_1 : ℝ) in Set.Ioi 0, ∫⁻ (x : X), ENNReal.ofReal (2 / y_1 ^ 3) * ∑ a ∈ s, ∑ b ∈ s' a, gE y_1 (y x a b) ∂μ = …
  simp only [lintegral_const_mul' _ _ ofReal_ne_top]

lemma scales {A B D : ℝ → ℝ≥0∞} (mB : Measurable B) (mD : Measurable D) {δ : ℝ} (hδ : 0 < δ) {a b c e f p r : ℝ≥0∞} (hr : r ≠ ∞)
    (h1 : ∀ t > 0, r * A t ≤ B t + p * D t + a * ENNReal.ofReal (t ^ 3))
    (h2 : ∀ t > δ, r * A t + b ≤ B t + e * D t + c + f * ENNReal.ofReal ((t / δ) ^ (3 / 2 : ℝ))) :
    r * (∫⁻ t in Set.Ioi (0:ℝ), ENNReal.ofReal (2 / t ^ 3) * A t) + b * ENNReal.ofReal (1 / δ ^ 2) + p * (∫⁻ t in Set.Ioi δ, ENNReal.ofReal (2 / t ^ 3) * D t) ≤
      (∫⁻ t in Set.Ioi (0:ℝ), ENNReal.ofReal (2 / t ^ 3) * B t) + p * (∫⁻ t in Set.Ioi (0:ℝ), ENNReal.ofReal (2 / t ^ 3) * D t) +
      (e * (∫⁻ t in Set.Ioi δ, ENNReal.ofReal (2 / t ^ 3) * D t) + a * ENNReal.ofReal (2 * δ) + c * ENNReal.ofReal (1 / δ ^ 2) + f * ENNReal.ofReal (4 / δ ^ 2)) := by
  have k1 := setLIntegral_mono' (μ := volume) (measurableSet_Ioc (a := 0) (b := δ)) fun t ht => mul_le_mul' (le_refl (ENNReal.ofReal (2 / t ^ 3))) (h1 t ht.1)
  --> k1 : ∫⁻ (x : ℝ) in Set.Ioc 0 δ, ENNReal.ofReal (2 / x ^ 3) * (r * A x) ≤ ∫⁻ (x : ℝ) in Set.Ioc 0 δ, ENNReal.ofReal (2 / x ^ 3) * (B x + p * D x + a * ENNReal.ofReal (x ^ 3))
  have k2 := setLIntegral_mono' (μ := volume) (measurableSet_Ioi (a := δ)) fun t ht => mul_le_mul' (le_refl (ENNReal.ofReal (2 / t ^ 3))) (h2 t ht)
  --> k2 : ∫⁻ (x : ℝ) in Set.Ioi δ, ENNReal.ofReal (2 / x ^ 3) * (r * A x + b) ≤ ∫⁻ (x : ℝ) in Set.Ioi δ, ENNReal.ofReal (2 / x ^ 3) * (B x + e * D x + c + f * ENNReal.ofReal ((x / δ) ^ (3 / 2)))
  have i1 : ∫⁻ t in Set.Ioc 0 δ, ENNReal.ofReal (2 / t ^ 3) * ENNReal.ofReal (t ^ 3) = ENNReal.ofReal (2 * δ) := by
    rw [setLIntegral_congr_fun (g := fun _ => ENNReal.ofReal 2) measurableSet_Ioc fun t ht => by
      --> t : ℝ;  ht : t ∈ Set.Ioc 0 δ
      --> ⊢ ENNReal.ofReal (2 / t ^ 3) * ENNReal.ofReal (t ^ 3) = (fun x => ENNReal.ofReal 2) t
      have := ht.1; /-> this : 0 < t -/ rw [← ofReal_mul (by positivity), div_mul_cancel₀ _ (by positivity)]]
    --> ⊢ ∫⁻ (x : ℝ) in Set.Ioc 0 δ, ENNReal.ofReal 2 = ENNReal.ofReal (2 * δ)
    simp
  have i2 : ∫⁻ t in Set.Ioi δ, ENNReal.ofReal (2 / t ^ 3) = ENNReal.ofReal (1 / δ ^ 2) := by
    rw [← ofReal_integral_eq_lintegral_ofReal (int_inv3 hδ).1 (ae_restrict_of_forall_mem measurableSet_Ioi fun t ht => by have := hδ.trans ht; positivity), (int_inv3 hδ).2]
  have i3 : ∫⁻ t in Set.Ioi δ, ENNReal.ofReal (2 / t ^ 3) * ENNReal.ofReal ((t / δ) ^ (3 / 2 : ℝ)) = ENNReal.ofReal (4 / δ ^ 2) := by
    rw [setLIntegral_congr_fun (g := fun t => ENNReal.ofReal (2 / δ ^ (3 / 2 : ℝ) * t ^ (3 / 2 - 3 : ℝ))) measurableSet_Ioi fun t ht => by
      --> t : ℝ;  ht : t ∈ Set.Ioi δ  ⊢ … = (fun t => ENNReal.ofReal (2 / δ ^ (3 / 2) * t ^ (3 / 2 - 3))) t
      have := hδ.trans ht
      --> this : 0 < t
      rw [← ofReal_mul (by positivity), Real.div_rpow this.le hδ.le]; congr 1
      --> ⊢ 2 / t ^ 3 * (t ^ (3 / 2) / δ ^ (3 / 2)) = 2 / δ ^ (3 / 2) * t ^ (3 / 2 - 3)
      rw [Real.rpow_sub this, Real.rpow_ofNat]; /-> ⊢ 2 / t ^ 3 * (t ^ (3 / 2) / δ ^ (3 / 2)) = 2 / δ ^ (3 / 2) * (t ^ (3 / 2) / t ^ 3) -/ ring]
    --> ⊢ ∫⁻ (x : ℝ) in Set.Ioi δ, ENNReal.ofReal (2 / δ ^ (3 / 2) * x ^ (3 / 2 - 3)) ∂volume = ENNReal.ofReal (4 / δ ^ 2)
    rw [← ofReal_integral_eq_lintegral_ofReal ((integrableOn_Ioi_rpow_of_lt (by norm_num) hδ).const_mul _) (ae_restrict_of_forall_mem measurableSet_Ioi fun t ht => by have := hδ.trans ht; /-> t : ℝ;  ht : t ∈ Set.Ioi δ;  this : 0 < t  ⊢ 0 t ≤ (fun x => 2 / δ ^ (3 / 2) * x ^ (3 / 2 - 3)) t -/ positivity),
      integral_const_mul, integral_Ioi_rpow_of_lt (by norm_num) hδ, show (3 / 2 - 3 + 1 : ℝ) = 3 / 2 - 2 by norm_num, Real.rpow_sub hδ, Real.rpow_ofNat]
    --> ⊢ ENNReal.ofReal (2 / δ ^ (3 / 2) * (-(δ ^ (3 / 2) / δ ^ 2) / (3 / 2 - 2))) = ENNReal.ofReal (4 / δ ^ 2)
    congr 1; field_simp; /-> ⊢ -2 ^ 2 = (3 - 2 ^ 2) * 4 -/ norm_num
  simp only [mul_add, mul_left_comm (ENNReal.ofReal (2 / _))] at k1 k2
  --> k1 : ∫⁻ (x : ℝ) in Set.Ioc 0 δ, r * (ENNReal.ofReal (2 / x ^ 3) * A x) ≤ ∫⁻ (x : ℝ) in Set.Ioc 0 δ, ENNReal.ofReal (2 / x ^ 3) * B x + p * (ENNReal.ofReal (2 / x ^ 3) * D x) + a * (ENNReal.ofReal (2 / x ^ 3) * ENNReal.ofReal (x ^ 3))
  --> k2 : ∫⁻ (x : ℝ) in Set.Ioi δ, r * (ENNReal.ofReal (2 / x ^ 3) * A x) + ENNReal.ofReal (2 / x ^ 3) * b ≤ ∫⁻ (x : ℝ) in Set.Ioi δ, ENNReal.ofReal (2 / x ^ 3) * B x + e * (ENNReal.ofReal (2 / x ^ 3) * D x) + ENNReal.ofReal (2 / x ^ 3) * c + f * (ENNReal.ofReal (2 / x ^ 3) * ENNReal.ofReal ((x / δ) ^ (3 / 2)))
  simp (disch := first | exact hr | fun_prop) only [lintegral_add_right, lintegral_const_mul, lintegral_const_mul' r, lintegral_mul_const, i1, i2, i3] at k1 k2
  --> k1 : r * ∫⁻ (a : ℝ) in Set.Ioc 0 δ, ENNReal.ofReal (2 / a ^ 3) * A a ≤ ((∫⁻ (a : ℝ) in Set.Ioc 0 δ, ENNReal.ofReal (2 / a ^ 3) * B a) + p * ∫⁻ (a : ℝ) in Set.Ioc 0 δ, ENNReal.ofReal (2 / a ^ 3) * D a) + a * ENNReal.ofReal (2 * δ)
  --> k2 : (r * ∫⁻ (a : ℝ) in Set.Ioi δ, ENNReal.ofReal (2 / a ^ 3) * A a) + ENNReal.ofReal (1 / δ ^ 2) * b ≤ ((∫⁻ (a : ℝ) in Set.Ioi δ, ENNReal.ofReal (2 / a ^ 3) * B a) + e * ∫⁻ (a : ℝ) in Set.Ioi δ, ENNReal.ofReal (2 / a ^ 3) * D a) + ENNReal.ofReal (1 / δ ^ 2) * c + f * ENNReal.ofReal (4 / δ ^ 2)
  rw [← Set.Ioc_union_Ioi_eq_Ioi hδ.le]
  --> ⊢ (r * ∫⁻ (t : ℝ) in Set.Ioc 0 δ ∪ Set.Ioi δ, ENNReal.ofReal (2 / t ^ 3) * A t) + b * ENNReal.ofReal (1 / δ ^ 2) + … ≤ ((∫⁻ (t : ℝ) in Set.Ioc 0 δ ∪ Set.Ioi δ, ENNReal.ofReal (2 / t ^ 3) * B t) + p * ∫⁻ (t : ℝ) in Set.Ioc 0 δ ∪ Set.Ioi δ, ENNReal.ofReal (2 / t ^ 3) * D t) + …
  simp only [lintegral_union measurableSet_Ioi (Set.Ioc_disjoint_Ioi le_rfl)]
  refine le_trans (le_of_eq ?_) ((add_le_add (add_le_add k1 k2) (le_refl (p * (∫⁻ t in Set.Ioi δ, ENNReal.ofReal (2 / t ^ 3) * D t)))).trans (le_of_eq ?_)) <;> ring

lemma small {f : ℝ → ℝ} {a : ℝ} (hf : ContinuousAt f 0) (h : f 0 < a) : ∀ᶠ x in 𝓝[>] 0, f x < a :=
  (hf.tendsto.eventually_lt_const h).filter_mono nhdsWithin_le_nhds

set_option maxHeartbeats 1000000 in
theorem core {C G E : ℝ} (J : JB C) (hG : GNI G) (C0 : 0 < C) (G0 : 0 < G) (hE : 2 * C * G < E) {z : ℕ} (hz : 1 ≤ z) :
    ∀ᶠ q : ℝ in atTop, ∀ n : ℕ, (n : ℝ) = q ^ 3 → ∀ (R : Fin n → Space) (μ ρ), Function.Injective R → Dens ρ → MB (z * n) μ (fun x => ENNReal.ofReal (ρ x)) →
      2 * z * ∫⁻ x, ∑ a, ∑ i, cE (x i - R a) ∂μ ≤ (∫⁻ x, pr cE univ x ∂μ) + z ^ 2 * pr cE univ R + z ^ 2 * ENNReal.ofReal (E * q ^ 4) := by
  have E0 : 0 < E := lt_trans (by positivity) hE
  obtain ⟨C', hC, hC'⟩ := exists_between (show C < E / (2 * G) by rw [lt_div_iff₀ (by positivity)]; /-> ⊢ C * (2 * G) < E -/ linarith)
  --> C' : ℝ;  hC : C < C';  hC' : C' < E / (2 * G)
  rw [lt_div_iff₀ (by positivity)] at hC'
  --> hC' : C' * (2 * G) < E
  have C0' := C0.trans hC
  --> C0' : 0 < C'
  obtain ⟨η, η0, hη⟩ : ∃ η > 0, E = 2 * C' * G + 3 * η := ⟨(E - 2 * C' * G) / 3, by linarith, by ring⟩
  obtain ⟨c, c0, H⟩ := J.glob C0 hC
  --> c : ℝ;  c0 : c ≥ 0
  obtain ⟨d, hd, d0, d1⟩ := ((small (f := fun d => (c + 4) * d) (a := η) (by fun_prop) (by simpa)).and (Ioo_mem_nhdsGT zero_lt_one)).exists
  --> d : ℝ;  hd : (c + 4) * d < η;  d0 : 0 < d;  d1 : d < 1
  have ck : ContinuousAt (fun k : ℝ => ((1 / k ^ 2 - 1) * 262145 + 36 * (1 - k)) / d ^ 2) 1 := by fun_prop (disch := simp)
  obtain ⟨k, ⟨K, K0, H⟩, hk, k0, k1⟩ := (H.and (((ck.tendsto.eventually_lt_const (u := η) (by simpa)).filter_mono nhdsWithin_le_nhds).and (Ioo_mem_nhdsLT zero_lt_one))).exists
  --> k K : ℝ;  K0 : K > 0;  hk : ((1 / k ^ 2 - 1) * 262145 + 36 * (1 - k)) / d ^ 2 < η;  k0 : 0 < k
  --> k1 : k < 1
  obtain ⟨ε, ε0, hε⟩ : ∃ ε > 0, ε = 1 - k := ⟨1 - k, by linarith, rfl⟩
  obtain ⟨S, S0, HM⟩ := exists_moll (ε := ε ^ 2) (by positivity)
  --> S : ℝ;  S0 : S > 0
  --> HM : ∀ (N : ℕ) (μ : Measure (Fin N → Space)) (ρ : Space → ℝ≥0∞), MB N μ ρ → ∫⁻ (x : Space), ρ x ^ 3 ≤ 262144 → ∃ σ, Moll ρ σ S (ε ^ 2)
  obtain ⟨t₀, HE⟩ := ee_final ε0 S0
  --> t₀ : ℝ
  --> HE : ∀ (N : ℕ) (μ : Measure (Fin N → Space)) (ρ σ : Space → ℝ≥0∞) (t u : ℝ), MB N μ ρ → Moll ρ σ S (ε ^ 2) → t₀ ≤ t → t₀ ≤ ↑N → 1 ≤ u → t ^ 3 ≤ u ^ 2 * ↑N → ε ≤ 1 → ↑N ^ 2 * ∫⁻ (x : Space), σ x ^ 2 ≤ ∫⁻ (x : Fin N → Space), pr (gE t) univ x ∂μ + 6 * ↑N ^ 2 * ENNReal.ofReal (ε * u)
  filter_upwards [eventually_gt_atTop 0, eventually_ge_atTop (t₀ / d), (tendsto_pow_atTop (α := ℝ) three_ne_zero).eventually_ge_atTop t₀,
    eventually_ge_atTop (32 * S / ε / d), eventually_ge_atTop (4 * S * K / d ^ 3 / η)] with q q0 q1 q2 q3 q4 n hn R μ ρ inj D B
  --> q : ℝ;  q0 : 0 < q;  q1 : t₀ / d ≤ q;  q2 : t₀ ≤ q ^ 3;  q3 : 32 * S / ε / d ≤ q
  --> q4 : 4 * S * K / d ^ 3 / η ≤ q;  n : ℕ;  hn : ↑n = q ^ 3;  R : Fin n → Space
  --> μ : Measure (Fin (z * n) → Space);  ρ : Space → ℝ;  inj : Function.Injective R;  D : Dens ρ
  --> B : MB (z * n) μ fun x => ENNReal.ofReal (ρ x)
  rw [div_le_iff₀ d0] at q1 q3
  --> q1 : t₀ ≤ q * d;  q3 : 32 * S / ε ≤ q * d
  rw [div_le_iff₀ η0] at q4
  --> q4 : 4 * S * K / d ^ 3 ≤ q * η
  have := B.prob
  --> this : IsProbabilityMeasure μ
  have z1 : (1:ℝ) ≤ z := by exact_mod_cast hz
  have nN : (n : ℝ) ≤ (z * n : ℕ) := by exact_mod_cast Nat.le_mul_of_pos_left n hz
  have n0 : 0 < n := by rify; rw [hn]; /-> ⊢ 0 < q ^ 3 -/ positivity
  obtain ⟨σ, M⟩ := HM _ _ _ B (by
    --> ⊢ ∫⁻ (x : Space), ENNReal.ofReal (ρ x) ^ 3 ≤ 262144
    simp only [← ofReal_pow (D.nn _)]
    --> ⊢ ∫⁻ (x : Space), ENNReal.ofReal (ρ x ^ 3) ≤ 262144
    rw [← ofReal_integral_eq_lintegral_ofReal (D.int (· ^ 3) (by fun_prop) (by simp)) (ae_of_all _ fun x => pow_nonneg (D.nn x) 3)]
    --> ⊢ ENNReal.ofReal (∫ (x : Space), ρ x ^ 3) ≤ 262144
    grw [D.sobolev]; /-> ⊢ ENNReal.ofReal 262144 ≤ 262144 -/ simp)
  --> σ : Space → ℝ≥0∞;  M : Moll (fun x => ENNReal.ofReal (ρ x)) σ S (ε ^ 2)
  have g : ∫⁻ x, σ x ^ (4 / 3 : ℝ) ≤ ENNReal.ofReal G := M.j43.trans (by
    --> ⊢ ∫⁻ (x : Space), ENNReal.ofReal (ρ x) ^ (4 / 3) ≤ ENNReal.ofReal G
    simp only [ofReal_rpow_of_nonneg (D.nn _) (show (0:ℝ) ≤ 4 / 3 by norm_num)]
    --> ⊢ ∫⁻ (x : Space), ENNReal.ofReal (ρ x ^ (4 / 3)) ≤ ENNReal.ofReal G
    rw [← ofReal_integral_eq_lintegral_ofReal (D.int (· ^ (4 / 3 : ℝ)) (Real.continuous_rpow_const (by norm_num)) (by simp)) (ae_of_all _ fun x => Real.rpow_nonneg (D.nn x) _)]
    --> ⊢ ENNReal.ofReal (∫ (x : Space), ρ x ^ (4 / 3)) ≤ ENNReal.ofReal G
    grw [hG ρ D])
  have δ0 : 0 < q * d := by positivity
  have h1 := H (q * d) δ0 q q0 n R _ σ S _ inj M
  --> h1 : ENNReal.ofReal (2 * q ^ 3 / (q * d) ^ 2) * ∑ a, σ (R a) ≤ ENNReal.ofReal k * ENNReal.ofReal (pr (Yf (q * d)) univ R) + ((ENNReal.ofReal (q ^ 6 / (k * (q * d)) ^ 2) * ∫⁻ (z : Space), σ z ^ 2) + ENNReal.ofReal (2 * C' * q ^ 4) * ∫⁻ (z : Space), σ z ^ (4 / 3)) + ↑n * (ENNReal.ofReal (c * (q * d)) + ENNReal.ofReal (2 * q ^ 3 / (q * d) ^ 2) * (2 * ENNReal.ofReal S * ENNReal.ofReal (K / (q * d))))
  grw [g] at h1
  --> h1 : … ≤ … + (… + ENNReal.ofReal (2 * C' * q ^ 4) * ENNReal.ofReal G) + …
  have h2 := scales (A := fun t => ∫⁻ x, ∑ a, ∑ i, gE t (x i - R a) ∂μ) (B := fun t => ∫⁻ x, pr (gE t) univ x ∂μ) (D := fun t => pr (gE t) univ R)
    (by unfold pr; fun_prop) (by unfold pr; fun_prop) δ0 (r := 2 * z) (p := z ^ 2) (a := z ^ 2 * (2 * n)) (b := z ^ 2 * (n ^ 2 * ∫⁻ x, σ x ^ 2))
    (c := z ^ 2 * (2 * n * ∑ a, σ (R a))) (e := z ^ 2 * ENNReal.ofReal ε) (f := z ^ 2 * (9 * n ^ 2 * ENNReal.ofReal ε)) (by finiteness)
    (fun t ht => by
      --> t : ℝ;  ht : t > 0
      --> ⊢ 2 * ↑z * ∫⁻ (x : Fin (z * n) → Space), ∑ a, ∑ i, gE t (x i - R a) ∂μ ≤ ∫⁻ (x : Fin (z * n) → Space), pr (gE t) univ x ∂μ + ↑z ^ 2 * pr (gE t) univ R + ↑z ^ 2 * (2 * ↑n) * ENNReal.ofReal (t ^ 3)
      rw [B.att R (gE_ker ht).m]
      --> ⊢ 2 * ↑z * (↑(z * n) * ∑ a, cv (gE t) (fun x => ENNReal.ofReal (ρ x)) (R a)) ≤ …
      grw [B.long R ht z]
      --> ⊢ ↑z ^ 2 * (pr (gE t) univ R + ↑n * ENNReal.ofReal (t ^ 3)) + (… + ↑(z * n) * ENNReal.ofReal (t ^ 3)) ≤ ∫⁻ (x : Fin (z * n) → Space), pr (gE t) univ x ∂μ + ↑z ^ 2 * pr (gE t) univ R + …
      have : ((z * n : ℕ) : ℝ≥0∞) ≤ z ^ 2 * n := by norm_cast; gcongr; /-> ⊢ z ≤ z ^ 2 -/ nlinarith
      grw [this]; apply le_of_eq; /-> ⊢ … + (… + ↑z ^ 2 * ↑n * ENNReal.ofReal (t ^ 3)) = … -/ ring)
    (fun t ht => by
      --> t : ℝ;  ht : t > q * d
      --> ⊢ 2 * ↑z * ∫⁻ (x : Fin (z * n) → Space), ∑ a, ∑ i, gE t (x i - R a) ∂μ + ↑z ^ 2 * (↑n ^ 2 * ∫⁻ (x : Space), σ x ^ 2) ≤ ∫⁻ (x : Fin (z * n) → Space), pr (gE t) univ x ∂μ + ↑z ^ 2 * ENNReal.ofReal ε * pr (gE t) univ R + ↑z ^ 2 * (2 * ↑n * ∑ a, σ (R a)) + ↑z ^ 2 * (9 * ↑n ^ 2 * ENNReal.ofReal ε) * ENNReal.ofReal ((t / (q * d)) ^ (3 / 2))
      have t0 := δ0.trans ht
      --> t0 : 0 < t
      have u1 : 1 ≤ (t / (q * d)) ^ (3 / 2 : ℝ) := Real.one_le_rpow ((one_le_div δ0).2 ht.le) (by norm_num)
      have tu : t ^ 3 ≤ ((t / (q * d)) ^ (3 / 2 : ℝ)) ^ 2 * n := by
        rw [← Real.rpow_mul_natCast (by positivity), hn]; norm_num
        --> ⊢ t ^ 3 ≤ (t / (q * d)) ^ 3 * q ^ 3
        field_simp; /-> ⊢ d ^ 3 ≤ 1 -/ exact pow_le_one₀ d0.le d1.le
      have a := M.en' R t0 ε0 S0 n0 u1 tu (by rw [div_le_comm₀ t0 ε0]; /-> ⊢ 32 * S / ε ≤ t -/ linarith)
      --> a : 2 * ↑n * ∑ a, cv (gE t) (fun x => ENNReal.ofReal (ρ x)) (R a) ≤ 2 * ↑n * ∑ a, σ (R a) + ENNReal.ofReal ε * pr (gE t) univ R + 3 * ↑n ^ 2 * ENNReal.ofReal (ε * (t / (q * d)) ^ (3 / 2))
      have b := HE _ _ _ _ t _ B M (by linarith) (by linarith) u1 (tu.trans (by gcongr _ * ?_)) (by linarith)
      --> b : ↑(z * n) ^ 2 * ∫⁻ (x : Space), σ x ^ 2 ≤ ∫⁻ (x : Fin (z * n) → Space), pr (gE t) univ x ∂μ + 6 * ↑(z * n) ^ 2 * ENNReal.ofReal (ε * (t / (q * d)) ^ (3 / 2))
      rw [ofReal_mul ε0.le] at a b
      --> a : … ≤ … + 3 * ↑n ^ 2 * (ENNReal.ofReal ε * ENNReal.ofReal ((t / (q * d)) ^ (3 / 2)))
      --> b : … ≤ … + 6 * ↑(z * n) ^ 2 * (ENNReal.ofReal ε * ENNReal.ofReal ((t / (q * d)) ^ (3 / 2)))
      rw [B.att R (gE_ker t0).m]
      --> ⊢ 2 * ↑z * (↑(z * n) * ∑ a, cv (gE t) (fun x => ENNReal.ofReal (ρ x)) (R a)) + … ≤ …
      refine le_trans (le_of_eq ?_) ((add_le_add (mul_le_mul' (le_refl ((z : ℝ≥0∞) ^ 2)) a) b).trans (le_of_eq ?_)) <;> push_cast <;> ring)
  have e1 : ∫⁻ t in Set.Ioi (q * d), ENNReal.ofReal (2 / t ^ 3) * pr (gE t) univ R = ENNReal.ofReal (pr (Yf (q * d)) univ R) := by
    rw [← pr_ofReal (Yf_nn _)]; unfold pr
    --> ⊢ ∫⁻ (t : ℝ) in Set.Ioi (q * d), ENNReal.ofReal (2 / t ^ 3) * ∑ a, ∑ b ∈ univ.erase a, gE t (R a - R b) = ∑ a, ∑ b ∈ univ.erase a, (fun x => ENNReal.ofReal (Yf (q * d) x)) (R a - R b)
    rw [← sum_rep]
    --> ⊢ ∑ a, ∑ b ∈ univ.erase a, ∫⁻ (t : ℝ) in Set.Ioi (q * d), ENNReal.ofReal (2 / t ^ 3) * gE t (R a - R b) = …
    refine sum_congr rfl fun a _ => sum_congr rfl fun b hb => ?_
    --> a : Fin n;  x✝ : a ∈ univ;  b : Fin n;  hb : b ∈ univ.erase a
    --> ⊢ ∫⁻ (t : ℝ) in Set.Ioi (q * d), ENNReal.ofReal (2 / t ^ 3) * gE t (R a - R b) = (fun x => ENNReal.ofReal (Yf (q * d) x)) (R a - R b)
    dsimp only [Yf]
    --> ⊢ … = ENNReal.ofReal (∫ (t : ℝ) in Set.Ioi (q * d), 2 * ga (t ^ 2) (R a - R b))
    rw [ofReal_integral_eq_lintegral_ofReal (ga_t_int (sub_ne_zero.2 (inj.ne (ne_of_mem_erase hb).symm))).integrableOn (ae_of_all _ fun t => by unfold ga; /-> t : ℝ  ⊢ 0 t ≤ (fun t => 2 * Real.exp (-(Real.pi * t ^ 2) * ‖R a - R b‖ ^ 2)) t -/ positivity)]
    --> ⊢ … = ∫⁻ (x : ℝ) in Set.Ioi (q * d), ENNReal.ofReal (2 * ga (x ^ 2) (R a - R b))
    refine setLIntegral_congr_fun measurableSet_Ioi fun t ht => ?_
    --> t : ℝ;  ht : t ∈ Set.Ioi (q * d)
    --> ⊢ ENNReal.ofReal (2 / t ^ 3) * gE t (R a - R b) = ENNReal.ofReal (2 * ga (t ^ 2) (R a - R b))
    have := δ0.trans ht
    --> this : 0 < t
    rw [gE, ← ofReal_mul (by positivity)]; congr 1; /-> ⊢ 2 / t ^ 3 * (t ^ 3 * ga (t ^ 2) (R a - R b)) = 2 * ga (t ^ 2) (R a - R b) -/ field_simp
  have e2 : pr cE univ R = ∫⁻ t in Set.Ioi (0:ℝ), ENNReal.ofReal (2 / t ^ 3) * pr (gE t) univ R := by simp only [pr, cE_rep', sum_rep]
  have e3 : ∫⁻ x, pr cE univ x ∂μ = ∫⁻ t in Set.Ioi (0:ℝ), ENNReal.ofReal (2 / t ^ 3) * ∫⁻ x, pr (gE t) univ x ∂μ := int_rep μ _ _ _ fun _ _ => by fun_prop
  rw [e1, ← e2, ← e3, ← int_rep μ _ _ _ fun _ _ => by fun_prop, add_assoc] at h2
  have s2 := M.sq
  --> s2 : ∫⁻ (x : Space), σ x ^ 2 ≤ 262145
  have f1 : ∫⁻ x, σ x ^ 2 ≠ ∞ := ne_top_of_le_ne_top (by simp) s2
  have f2 : ∑ a, σ (R a) ≠ ∞ := sum_ne_top.2 fun a _ => ne_top_of_le_ne_top ofReal_ne_top (M.le _)
  have Y0 := pr_Yf_nn (q * d) univ R
  --> Y0 : 0 ≤ pr (Yf (q * d)) univ R
  clear e1 e2 e3 HE HM H
  generalize ∫⁻ x, σ x ^ 2 = a at *; generalize ∑ a, σ (R a) = b at *; generalize pr (Yf (q * d)) univ R = Y at *
  --> a : ℝ≥0∞;  s2 : a ≤ 262145;  f1 : a ≠ ∞;  b : ℝ≥0∞;  f2 : b ≠ ∞;  Y : ℝ;  Y0 : 0 ≤ Y
  --> h1 : … * b ≤ ENNReal.ofReal k * ENNReal.ofReal Y + (… * a + …) + …
  refine (ENNReal.add_le_add_iff_right (by finiteness)).1 (h2.trans ?_)
  rw [add_assoc (_ + _) (_ * ENNReal.ofReal (E * _))]
  refine add_le_add le_rfl ?_
  --> ⊢ ↑z ^ 2 * ENNReal.ofReal ε * ENNReal.ofReal Y + ↑z ^ 2 * (2 * ↑n) * ENNReal.ofReal (2 * (q * d)) + ↑z ^ 2 * (2 * ↑n * b) * ENNReal.ofReal (1 / (q * d) ^ 2) + ↑z ^ 2 * (9 * ↑n ^ 2 * ENNReal.ofReal ε) * ENNReal.ofReal (4 / (q * d) ^ 2) ≤ ↑z ^ 2 * ENNReal.ofReal (E * q ^ 4) + (↑z ^ 2 * (↑n ^ 2 * a) * ENNReal.ofReal (1 / (q * d) ^ 2) + ↑z ^ 2 * ENNReal.ofReal Y)
  to_real at h1
  --> h1 : 2 * q ^ 3 / (q * d) ^ 2 * b.toReal ≤ k * Y + (q ^ 6 / (k * (q * d)) ^ 2 * a.toReal + 2 * C' * q ^ 4 * G) + ↑n * (c * (q * d) + 2 * q ^ 3 / (q * d) ^ 2 * (2 * S * (K / (q * d))))
  to_real at s2
  --> s2 : a.toReal ≤ 262145
  to_real
  --> ⊢ ↑z ^ 2 * ε * Y + ↑z ^ 2 * (2 * ↑n) * (2 * (q * d)) + ↑z ^ 2 * (2 * ↑n * b.toReal) * (1 / (q * d) ^ 2) + ↑z ^ 2 * (9 * ↑n ^ 2 * ε) * (4 / (q * d) ^ 2) ≤ ↑z ^ 2 * (E * q ^ 4) + (↑z ^ 2 * (↑n ^ 2 * a.toReal) * (1 / (q * d) ^ 2) + ↑z ^ 2 * Y)
  rw [hn] at h1 ⊢
  --> h1 : 2 * q ^ 3 / (q * d) ^ 2 * b.toReal ≤ … + q ^ 3 * …
  --> ⊢ ↑z ^ 2 * ε * Y + ↑z ^ 2 * (2 * q ^ 3) * (2 * (q * d)) + ↑z ^ 2 * (2 * q ^ 3 * b.toReal) * (1 / (q * d) ^ 2) + ↑z ^ 2 * (9 * (q ^ 3) ^ 2 * ε) * (4 / (q * d) ^ 2) ≤ ↑z ^ 2 * (E * q ^ 4) + (↑z ^ 2 * ((q ^ 3) ^ 2 * a.toReal) * (1 / (q * d) ^ 2) + ↑z ^ 2 * Y)
  have k2 : 0 ≤ 1 / k ^ 2 - 1 := sub_nonneg.2 ((one_le_div (by positivity)).2 (pow_le_one₀ k0.le k1.le))
  replace hk := hk.le
  --> hk : ((1 / k ^ 2 - 1) * 262145 + 36 * (1 - k)) / d ^ 2 ≤ η
  grw [← s2] at hk
  --> hk : ((1 / k ^ 2 - 1) * a.toReal + 36 * (1 - k)) / d ^ 2 ≤ η
  have := mul_le_mul_of_nonneg_left (add_le_add (add_le_add h1 (mul_le_mul_of_nonneg_left (add_le_add hk hd.le) (pow_pos q0 4).le)) (mul_le_mul_of_nonneg_left q4 (pow_pos q0 3).le)) (sq_nonneg (z:ℝ))
  --> this : ↑z ^ 2 * (2 * q ^ 3 / (q * d) ^ 2 * b.toReal + q ^ 4 * (((1 / k ^ 2 - 1) * a.toReal + 36 * (1 - k)) / d ^ 2 + (c + 4) * d) + q ^ 3 * (4 * S * K / d ^ 3)) ≤ ↑z ^ 2 * (k * Y + (q ^ 6 / (k * (q * d)) ^ 2 * a.toReal + 2 * C' * q ^ 4 * G) + q ^ 3 * (c * (q * d) + 2 * q ^ 3 / (q * d) ^ 2 * (2 * S * (K / (q * d)))) + q ^ 4 * (η + η) + q ^ 3 * (q * η))
  rw [← sub_nonneg] at this ⊢
  --> this : 0 ≤ … - ↑z ^ 2 * (2 * q ^ 3 / (q * d) ^ 2 * b.toReal + q ^ 4 * (((1 / k ^ 2 - 1) * a.toReal + 36 * (1 - k)) / d ^ 2 + (c + 4) * d) + q ^ 3 * (4 * S * K / d ^ 3))
  --> ⊢ 0 ≤ … - (↑z ^ 2 * ε * Y + ↑z ^ 2 * (2 * q ^ 3) * (2 * (q * d)) + ↑z ^ 2 * (2 * q ^ 3 * b.toReal) * (1 / (q * d) ^ 2) + ↑z ^ 2 * (9 * (q ^ 3) ^ 2 * ε) * (4 / (q * d) ^ 2))
  refine this.trans (le_of_eq ?_)
  --> ⊢ ↑z ^ 2 * (k * Y + (q ^ 6 / (k * (q * d)) ^ 2 * a.toReal + 2 * C' * q ^ 4 * G) + q ^ 3 * (c * (q * d) + 2 * q ^ 3 / (q * d) ^ 2 * (2 * S * (K / (q * d)))) + q ^ 4 * (η + η) + q ^ 3 * (q * η)) - ↑z ^ 2 * (2 * q ^ 3 / (q * d) ^ 2 * b.toReal + q ^ 4 * (((1 / k ^ 2 - 1) * a.toReal + 36 * (1 - k)) / d ^ 2 + (c + 4) * d) + q ^ 3 * (4 * S * K / d ^ 3)) = …
  rw [hη, hε]; field_simp; ring

end BH
end
open MeasureTheory
noncomputable section
namespace BH
open Finset ENNReal Filter Topology Metric

/-! ## From a wave function to the distribution of its electrons -/

section
variable {E : Type} [NormedAddCommGroup E] [NormedSpace ℝ E] [FiniteDimensional ℝ E] [MeasurableSpace E] [BorelSpace E] (ν : Measure E) [ν.IsAddHaarMeasure]

lemma shift_le {P : E → ℝ} (hP : ContDiff ℝ 1 P) {U : E → ℝ≥0∞} (mU : Measurable U) {M} (hM : ∀ x, U x ≤ M) (w : E) :
    ∫⁻ x, ENNReal.ofReal (P x) * U (x + w) ∂ν ≤ (∫⁻ x, ENNReal.ofReal (P x) * U x ∂ν) + M * ∫⁻ x, ‖fderiv ℝ P x w‖ₑ ∂ν := by
  have cP := hP.continuous
  --> cP : Continuous[PseudoMetricSpace.toUniformSpace.toTopologicalSpace, _] P
  have cd := hP.continuous_fderiv one_ne_zero
  --> cd : Continuous[PseudoMetricSpace.toUniformSpace.toTopologicalSpace, _] (fderiv ℝ P)
  have cc : Continuous fun p : E × ℝ => ‖fderiv ℝ P (p.1 + p.2 • w) w‖ₑ := by fun_prop
  have pt : ∀ x, ENNReal.ofReal (P x) ≤ ENNReal.ofReal (P (x + w)) + ∫⁻ s in Set.Ioc (0:ℝ) 1, ‖fderiv ℝ P (x + s • w) w‖ₑ := fun x => by
    --> x : E
    --> ⊢ ENNReal.ofReal (P x) ≤ ENNReal.ofReal (P (x + w)) + ∫⁻ (s : ℝ) in Set.Ioc 0 1, ‖(fderiv ℝ P (x + s • w)) w‖ₑ
    have := intervalIntegral.integral_eq_sub_of_hasDerivAt (a := 0) (b := 1) (f := fun s : ℝ => P (x + s • w)) (f' := fun s => fderiv ℝ P (x + s • w) w)
      (fun s _ => (hP.differentiable one_ne_zero _).hasFDerivAt.comp_hasDerivAt s (by simpa using ((hasDerivAt_id s).smul_const w).const_add x))
      (Continuous.intervalIntegrable (by fun_prop) _ _)
    --> this : ∫ (y : ℝ) in 0..1, (fderiv ℝ P (x + y • w)) w = P (x + 1 • w) - P (x + 0 • w)
    rw [intervalIntegral.integral_of_le zero_le_one] at this
    --> this : ∫ (x_1 : ℝ) in Set.Ioc 0 1, (fderiv ℝ P (x + x_1 • w)) w ∂volume = P (x + 1 • w) - P (x + 0 • w)
    grw [← enorm_integral_le_lintegral_enorm]
    --> ⊢ ENNReal.ofReal (P x) ≤ ENNReal.ofReal (P (x + w)) + ‖∫ (a : ℝ) in Set.Ioc 0 1, (fderiv ℝ P (x + a • w)) w‖ₑ
    rw [this, ← ofReal_norm]
    --> ⊢ ENNReal.ofReal (P x) ≤ ENNReal.ofReal (P (x + w)) + ENNReal.ofReal ‖P (x + 1 • w) - P (x + 0 • w)‖
    refine le_trans (ofReal_le_ofReal ?_) ofReal_add_le
    --> ⊢ P x ≤ P (x + w) + ‖P (x + 1 • w) - P (x + 0 • w)‖
    simp; /-> ⊢ P x ≤ P (x + w) + |P (x + w) - P x| -/ linarith [neg_abs_le (P (x + w) - P x)]
  have e : ∫⁻ x, ‖fderiv ℝ P x w‖ₑ ∂ν = ∫⁻ x, (∫⁻ s in Set.Ioc (0:ℝ) 1, ‖fderiv ℝ P (x + s • w) w‖ₑ) ∂ν := by
    rw [lintegral_lintegral_swap cc.aemeasurable]
    --> ⊢ ∫⁻ (x : E), ‖(fderiv ℝ P x) w‖ₑ ∂ν = ∫⁻ (y : ℝ) in Set.Ioc 0 1, ∫⁻ (x : E), ‖(fderiv ℝ P (x + y • w)) w‖ₑ ∂ν
    simp [lintegral_add_right_eq_self (μ := ν) fun x => ‖fderiv ℝ P x w‖ₑ]
  rw [e, ← lintegral_add_right_eq_self (fun x => ENNReal.ofReal (P x) * U x) w, ← lintegral_const_mul _ cc.measurable.lintegral_prod_right', ← lintegral_add_left (by fun_prop)]
  --> ⊢ … ≤ ∫⁻ (a : E), ENNReal.ofReal (P (a + w)) * U (a + w) + M * ∫⁻ (y : ℝ) in Set.Ioc 0 1, ‖(fderiv ℝ P ((a, y).1 + (a, y).2 • w)) w‖ₑ ∂volume ∂ν
  refine lintegral_mono fun x => ?_
  --> x : E
  --> ⊢ ENNReal.ofReal (P x) * U (x + w) ≤ ENNReal.ofReal (P (x + w)) * U (x + w) + M * ∫⁻ (y : ℝ) in Set.Ioc 0 1, ‖(fderiv ℝ P ((x, y).1 + (x, y).2 • w)) w‖ₑ ∂volume
  grw [pt x, ← hM (x + w)]
  --> ⊢ (ENNReal.ofReal (P (x + w)) + ∫⁻ (s : ℝ) in Set.Ioc 0 1, ‖(fderiv ℝ P (x + s • w)) w‖ₑ) * U (x + w) ≤ … + U (x + w) * …
  apply le_of_eq; /-> ⊢ (ENNReal.ofReal (P (x + w)) + ∫⁻ (s : ℝ) in Set.Ioc 0 1, ‖(fderiv ℝ P (x + s • w)) w‖ₑ) * U (x + w) = ENNReal.ofReal (P (x + w)) * U (x + w) + U (x + w) * ∫⁻ (y : ℝ) in Set.Ioc 0 1, ‖(fderiv ℝ P ((x, y).1 + (x, y).2 • w)) w‖ₑ ∂volume -/ ring

lemma slice_cs {F : Type} [NormedAddCommGroup F] {Q : Space × E → F} (hc : HasCompactSupport Q) (z) : HasCompactSupport fun y => Q (z, y) :=
  HasCompactSupport.intro (hc.image continuous_snd) fun y hy => image_eq_zero_of_notMem_tsupport fun h => hy ⟨_, h, rfl⟩

lemma slice_int {F : Type} [NormedAddCommGroup F] {Q : Space × E → F} (hQ : Continuous Q) (hc : HasCompactSupport Q) (z) : Integrable (fun y => Q (z, y)) ν :=
  Continuous.integrable_of_hasCompactSupport (by fun_prop) (slice_cs hc z)

lemma marginal {Q T : Space × E → ℝ} (hQ : ContDiff ℝ 1 Q) (hc : HasCompactSupport Q) (cT : Continuous T) (sT : HasCompactSupport T)
    (h : ∀ p v, fderiv ℝ Q p (v, 0) ≤ Q p * ‖v‖ ^ 2 + T p) :
    ContDiff ℝ 1 (fun z => ∫ y, Q (z, y) ∂ν) ∧ HasCompactSupport (fun z => ∫ y, Q (z, y) ∂ν) ∧
      ∀ z v, fderiv ℝ (fun z => ∫ y, Q (z, y) ∂ν) z v ≤ (∫ y, Q (z, y) ∂ν) * ‖v‖ ^ 2 + ∫ y, T (z, y) ∂ν := by
  let D : Space × E → Space →L[ℝ] ℝ := fun p => (fderiv ℝ Q p).comp (ContinuousLinearMap.inl ℝ Space E)
  have cD : Continuous D := (hQ.continuous_fderiv one_ne_zero).clm_comp continuous_const
  have sD : HasCompactSupport D := (hc.fderiv ℝ).comp_left (g := fun L : Space × E →L[ℝ] ℝ => L.comp (ContinuousLinearMap.inl ℝ Space E)) (by simp)
  obtain ⟨M, hM⟩ := cD.bounded_above_of_compact_support sD
  --> M : ℝ;  hM : ∀ (x : Space × E), ‖D x‖ ≤ M
  have kc := sD.image continuous_snd
  --> kc : IsCompact (Prod.snd '' tsupport D)
  have bd : ∀ z y, ‖D (z, y)‖ ≤ (Prod.snd '' tsupport D).indicator (fun _ => M) y := fun z y => by
    --> z : Space;  y : E  ⊢ ‖D (z, y)‖ ≤ (Prod.snd '' tsupport D).indicator (fun x => M) y
    by_cases hy : y ∈ Prod.snd '' tsupport D
    --> hy : y ∈ Prod.snd '' tsupport D
    · rw [Set.indicator_of_mem hy]; /-> ⊢ ‖D (z, y)‖ ≤ M -/ exact hM _
    --> hy : y ∉ Prod.snd '' tsupport D
    · rw [Set.indicator_of_notMem hy, image_eq_zero_of_notMem_tsupport (f := D) fun h => hy ⟨_, h, rfl⟩, norm_zero]
  --> bd : ∀ (z : Space) (y : E), ‖D (z, y)‖ ≤ (Prod.snd '' tsupport D).indicator (fun x => M) y
  have ib : Integrable ((Prod.snd '' tsupport D).indicator fun _ => M) ν := (integrable_indicator_iff kc.measurableSet).2 (integrableOn_const kc.measure_lt_top.ne)
  --> ib : Integrable ((Prod.snd '' tsupport D).indicator fun x => M) ν
  have d : ∀ z, HasFDerivAt (fun z => ∫ y, Q (z, y) ∂ν) (∫ y, D (z, y) ∂ν) z := fun z =>
    hasFDerivAt_integral_of_dominated_of_fderiv_le (F' := fun z y => D (z, y)) (s := Set.univ) univ_mem (Eventually.of_forall fun z => (slice_int ν hQ.continuous hc z).1)
      (slice_int ν hQ.continuous hc z) (slice_int ν cD sD z).1 (ae_of_all _ fun y z _ => bd z y) ib
      (ae_of_all _ fun y z _ => (hQ.differentiable one_ne_zero _).hasFDerivAt.comp z (hasFDerivAt_prodMk_left z y))
  refine ⟨contDiff_one_iff_hasFDerivAt.2 ⟨_, ?_, d⟩, HasCompactSupport.intro (hc.image continuous_fst) fun z hz => ?_, fun z v => ?_⟩
  --> ⊢ Continuous fun x => ∫ (y : E), D (x, y) ∂ν
  · exact continuous_of_dominated (fun z => (slice_int ν cD sD z).1) (fun z => ae_of_all _ (bd z)) ib (ae_of_all _ fun y => by fun_prop)
  --> z : Space;  hz : z ∉ Prod.fst '' tsupport Q  ⊢ ∫ (y : E), Q (z, y) ∂ν = 0
  · simp [show ∀ y, Q (z, y) = 0 from fun y => image_eq_zero_of_notMem_tsupport fun h => hz ⟨_, h, rfl⟩]
  --> z v : Space
  · have i1 := (slice_int ν hQ.continuous hc z).mul_const (‖v‖ ^ 2)
    --> i1 : Integrable (fun x => Q (z, x) * ‖v‖ ^ 2) ν
    rw [(d z).fderiv, ContinuousLinearMap.integral_apply (slice_int ν cD sD z), ← integral_mul_const, ← integral_add i1 (slice_int ν cT sT z)]
    --> ⊢ ∫ (x : E), (D (z, x)) v ∂ν ≤ ∫ (a : E), Q (z, a) * ‖v‖ ^ 2 + T (z, a) ∂ν
    exact integral_mono ((slice_int ν cD sD z).apply_continuousLinearMap v) (i1.add (slice_int ν cT sT z)) fun y => h _ _
end

/-- The square of the gradient of `ψ` with respect to particle `i`. -/
def kin {N : ℕ} (ψ : (Fin N → Space) → ℝ) (i : Fin N) (x : Fin N → Space) : ℝ := ∑ k, fderiv ℝ ψ x (Pi.single i (EuclideanSpace.single k 1)) ^ 2

structure St {N : ℕ} (ψ : (Fin N → Space) → ℝ) : Prop where
  sm : ContDiff ℝ 1 ψ
  cs : HasCompactSupport ψ
  one : ∫ x, ψ x ^ 2 = 1

namespace St
variable {N : ℕ} {ψ : (Fin N → Space) → ℝ} (S : St ψ)
include S

lemma kin_cont (i) : Continuous (kin ψ i) := by
  have := S.sm.continuous_fderiv one_ne_zero
  --> this : Continuous (fderiv ℝ ψ)
  unfold kin; /-> ⊢ Continuous fun x => ∑ k, (fderiv ℝ ψ x) (Pi.single i (EuclideanSpace.single k 1)) ^ 2 -/ fun_prop
lemma kin_cs (i) : HasCompactSupport (kin ψ i) := (S.cs.fderiv ℝ).mono fun x hx h => hx (by simp [kin, h])
lemma kin_int (i) : Integrable (kin ψ i) := (S.kin_cont i).integrable_of_hasCompactSupport (S.kin_cs i)
lemma sq_cs : HasCompactSupport fun x => ψ x ^ 2 := S.cs.comp_left (g := (· ^ 2)) (by simp)
lemma sq_int : Integrable fun x => ψ x ^ 2 := (S.sm.pow 2).continuous.integrable_of_hasCompactSupport S.sq_cs
lemma kinetic_eq : 2 * kinetic ψ = ∑ i, ∫ x, kin ψ i x := by
  rw [← integral_finset_sum _ fun i _ => S.kin_int i]; /-> ⊢ 2 * kinetic ψ = ∫ (a : Fin N → Space), ∑ i, kin ψ i a -/ simp [kinetic, kin]

lemma grad (i x) (v : Space) : fderiv ℝ (fun x => ψ x ^ 2) x (Pi.single i v) ≤ ψ x ^ 2 * ‖v‖ ^ 2 + kin ψ i x := by
  have e : (Pi.single i v : Fin N → Space) = ∑ k, v k • Pi.single i (EuclideanSpace.single k 1) := by
    ext j k; by_cases h : j = i
    --> j : Fin N;  k : Fin 3;  h : j = i
    --> ⊢ (Pi.single i v j).ofLp k = ((∑ k, v.ofLp k • Pi.single i (EuclideanSpace.single k 1)) j).ofLp k
    · subst h; /-> ⊢ (Pi.single j v j).ofLp k = ((∑ k, v.ofLp k • Pi.single j (EuclideanSpace.single k 1)) j).ofLp k -/ simp [Pi.single_apply]
    --> j : Fin N;  k : Fin 3;  h : ¬j = i
    --> ⊢ (Pi.single i v j).ofLp k = ((∑ k, v.ofLp k • Pi.single i (EuclideanSpace.single k 1)) j).ofLp k
    · simp [h]
  rw [((S.sm.differentiable one_ne_zero x).hasFDerivAt.pow 2).fderiv, e, EuclideanSpace.norm_sq_eq, kin, map_sum, mul_sum, ← sum_add_distrib]
  --> ⊢ ∑ x_1, ((2 • ψ x ^ (2 - 1)) • fderiv ℝ ψ x) (v.ofLp x_1 • Pi.single i (EuclideanSpace.single x_1 1)) ≤ ∑ x_1, (ψ x ^ 2 * ‖v.ofLp x_1‖ ^ 2 + (fderiv ℝ ψ x) (Pi.single i (EuclideanSpace.single x_1 1)) ^ 2)
  refine sum_le_sum fun k _ => ?_
  --> k : Fin 3;  x✝ : k ∈ univ
  --> ⊢ … (v.ofLp k • Pi.single i (EuclideanSpace.single k 1)) ≤ ψ x ^ 2 * ‖v.ofLp k‖ ^ 2 + (fderiv ℝ ψ x) (Pi.single i (EuclideanSpace.single k 1)) ^ 2
  simp
  --> ⊢ v.ofLp k * (2 * ψ x * …) ≤ ψ x ^ 2 * v.ofLp k ^ 2 + (fderiv ℝ ψ x) (Pi.single i (EuclideanSpace.single k 1)) ^ 2
  nlinarith [sq_nonneg (ψ x * v k - fderiv ℝ ψ x (Pi.single i (EuclideanSpace.single k 1)))]

lemma marg (i : Fin N) : ∃ ρ τ : Space → ℝ, ContDiff ℝ 1 ρ ∧ HasCompactSupport ρ ∧ (∀ z, 0 ≤ ρ z) ∧ Integrable τ ∧ ∫ z, τ z = ∫ x, kin ψ i x ∧
    (∀ z v, fderiv ℝ ρ z v ≤ ρ z * ‖v‖ ^ 2 + τ z) ∧
    ∀ f : Space → ℝ≥0∞, Measurable f → ∫⁻ x, ENNReal.ofReal (ψ x ^ 2) * f (x i) = ∫⁻ z, ENNReal.ofReal (ρ z) * f z := by
  obtain _ | M := N
  --> ψ : (Fin 0 → Space) → ℝ;  i : Fin 0
  --> ⊢ ∃ ρ τ, ContDiff ℝ 1 ρ ∧ HasCompactSupport ρ ∧ (∀ (z : Space), 0 ≤ ρ z) ∧ Integrable τ volume ∧ ∫ (z : Space), τ z = ∫ (x : Fin 0 → Space), kin ψ i x ∧ … ∧ ∀ (f : Space → ℝ≥0∞), Measurable f → ∫⁻ (x : Fin 0 → Space), ENNReal.ofReal (ψ x ^ 2) * f (x i) = …
  · exact i.elim0
  --> M : ℕ;  ψ : (Fin (M + 1) → Space) → ℝ;  i : Fin (M + 1)
  --> ⊢ ∃ ρ τ, ContDiff ℝ 1 ρ ∧ HasCompactSupport ρ ∧ (∀ (z : Space), 0 ≤ ρ z) ∧ Integrable τ volume ∧ ∫ (z : Space), τ z = ∫ (x : Fin (M + 1) → Space), kin ψ i x ∧ … ∧ ∀ (f : Space → ℝ≥0∞), Measurable f → ∫⁻ (x : Fin (M + 1) → Space), ENNReal.ofReal (ψ x ^ 2) * f (x i) = …
  let e : (Space × (Fin M → Space)) ≃L[ℝ] (Fin (M + 1) → Space) :=
    (LinearEquiv.toContinuousLinearEquiv { (Fin.insertNthEquiv (fun _ => Space) i).symm with map_add' := fun _ _ => rfl, map_smul' := fun _ _ => rfl }).symm
  have mp : MeasurePreserving e (volume.prod volume) volume := (volume_preserving_piFinSuccAbove (fun _ : Fin (M + 1) => Space) i).symm
  have me : MeasurableEmbedding e := e.toHomeomorph.measurableEmbedding
  have e1 : ∀ v, e (v, 0) = Pi.single i v := fun v => Fin.insertNth_zero_right (α := fun _ => Space) i v
  have e2 : ∀ p, e p i = p.1 := fun p => Fin.insertNth_apply_same (α := fun _ => Space) i p.1 p.2
  have cQ : ContDiff ℝ 1 fun p => ψ (e p) ^ 2 := (S.sm.pow 2).comp e.contDiff
  have sQ : HasCompactSupport fun p => ψ (e p) ^ 2 := S.sq_cs.comp_homeomorph e.toHomeomorph
  obtain ⟨h1, h2, h3⟩ := marginal volume (T := fun p => kin ψ i (e p)) cQ sQ ((S.kin_cont i).comp e.continuous) ((S.kin_cs i).comp_homeomorph e.toHomeomorph) fun p v => by
    --> p : Space × (Fin M → Space);  v : Space
    --> ⊢ (fderiv ℝ (fun p => ψ (e p) ^ 2) p) (v, 0) ≤ ψ (e p) ^ 2 * ‖v‖ ^ 2 + kin ψ i (e p)
    have := S.grad i (e p) v
    --> this : (fderiv ℝ (fun x => ψ x ^ 2) (e p)) (Pi.single i v) ≤ ψ (e p) ^ 2 * ‖v‖ ^ 2 + kin ψ i (e p)
    rw [← e1] at this
    --> this : (fderiv ℝ (fun x => ψ x ^ 2) (e p)) (e (v, 0)) ≤ ψ (e p) ^ 2 * ‖v‖ ^ 2 + kin ψ i (e p)
    exact le_trans (le_of_eq (congrArg (· (v, 0)) (e.comp_right_fderiv (f := fun x => ψ x ^ 2) (x := p)))) this
  --> h1 : ContDiff ℝ 1 fun z => ∫ (y : Fin M → Space), ψ (e (z, y)) ^ 2
  --> h2 : HasCompactSupport fun z => ∫ (y : Fin M → Space), ψ (e (z, y)) ^ 2
  --> h3 : ∀ (z v : Space), (fderiv ℝ (fun z => ∫ (y : Fin M → Space), ψ (e (z, y)) ^ 2) z) v ≤ (∫ (y : Fin M → Space), ψ (e (z, y)) ^ 2) * ‖v‖ ^ 2 + ∫ (y : Fin M → Space), kin ψ i (e (z, y))
  have iT : Integrable (fun p => kin ψ i (e p)) (volume.prod volume) := (mp.integrable_comp_emb me).2 (S.kin_int i)
  refine ⟨_, _, h1, h2, fun z => by positivity, iT.integral_prod_left, ?_, h3, fun f mf => ?_⟩
  --> ⊢ ∫ (z : Space) (y : Fin M → Space), kin ψ i (e (z, y)) = ∫ (x : Fin (M + 1) → Space), kin ψ i x
  · rw [← mp.integral_comp me, integral_prod _ iT]
  --> f : Space → ℝ≥0∞;  mf : Measurable f
  --> ⊢ … = ∫⁻ (z : Space), ENNReal.ofReal (∫ (y : Fin M → Space), ψ (e (z, y)) ^ 2) * f z
  · have := cQ.continuous.measurable
    --> this : Measurable fun p => ψ (e p) ^ 2
    rw [← mp.lintegral_comp_emb me]
    --> ⊢ ∫⁻ (a : Space × (Fin M → Space)), ENNReal.ofReal (ψ (e a) ^ 2) * f (e a i) ∂volume.prod volume = …
    simp only [e2]
    --> ⊢ ∫⁻ (a : Space × (Fin M → Space)), ENNReal.ofReal (ψ (e a) ^ 2) * f a.1 ∂volume.prod volume = …
    rw [lintegral_prod _ (this.ennreal_ofReal.fun_mul (by fun_prop)).aemeasurable]
    --> ⊢ ∫⁻ (x : Space), ∫⁻ (y : Fin M → Space), ENNReal.ofReal (ψ (e (x, y)) ^ 2) * f (x, y).1 ∂volume ∂volume = …
    refine lintegral_congr fun z => ?_
    --> z : Space  ⊢ ∫⁻ (y : Fin M → Space), ENNReal.ofReal (ψ (e (z, y)) ^ 2) * f (z, y).1 ∂volume = …
    rw [ofReal_integral_eq_lintegral_ofReal (slice_int volume cQ.continuous sQ z) (ae_of_all _ fun _ => sq_nonneg _)]
    --> ⊢ … = (∫⁻ (x : Fin M → Space), ENNReal.ofReal (ψ (e (z, x)) ^ 2)) * f z
    exact lintegral_mul_const (f z) (this.comp measurable_prodMk_left).ennreal_ofReal

lemma prob : IsProbabilityMeasure (volume.withDensity fun x => ENNReal.ofReal (ψ x ^ 2)) := ⟨by
  --> ⊢ (volume.withDensity fun x => ENNReal.ofReal (ψ x ^ 2)) Set.univ = 1
  rw [withDensity_apply _ MeasurableSet.univ, Measure.restrict_univ, ← ofReal_integral_eq_lintegral_ofReal S.sq_int (ae_of_all _ fun _ => sq_nonneg _), S.one, ofReal_one]⟩

theorem dist (N0 : N ≠ 0) (hT : 2 * kinetic ψ ≤ N) : ∃ ρ, Dens ρ ∧ MB N (volume.withDensity fun x => ENNReal.ofReal (ψ x ^ 2)) fun z => ENNReal.ofReal (ρ z) := by
  choose ρ τ sm cs nn iτ eτ gr mg using S.marg
  --> ρ τ : Fin N → Space → ℝ;  sm : ∀ (i : Fin N), ContDiff ℝ 1 (ρ i)
  --> cs : ∀ (i : Fin N), HasCompactSupport (ρ i);  nn : ∀ (i : Fin N) (z : Space), 0 ≤ ρ i z
  --> iτ : ∀ (i : Fin N), Integrable (τ i) volume
  --> eτ : ∀ (i : Fin N), ∫ (z : Space), τ i z = ∫ (x : Fin N → Space), kin ψ i x
  --> gr : ∀ (i : Fin N) (z v : Space), (fderiv ℝ (ρ i) z) v ≤ ρ i z * ‖v‖ ^ 2 + τ i z
  --> mg : ∀ (i : Fin N) (f : Space → ℝ≥0∞), Measurable f → ∫⁻ (x : Fin N → Space), ENNReal.ofReal (ψ x ^ 2) * f (x i) = ∫⁻ (z : Space), ENNReal.ofReal (ρ i z) * f z
  have cψ := S.sm.continuous
  --> cψ : Continuous ψ
  have mP : Measurable fun x => ENNReal.ofReal (ψ x ^ 2) := by fun_prop
  have Np : (0:ℝ) < N := by positivity
  rw [S.kinetic_eq] at hT
  --> hT : ∑ i, ∫ (x : Fin N → Space), kin ψ i x ≤ ↑N
  have sm' : ContDiff ℝ 1 fun z => (N:ℝ)⁻¹ * ∑ i, ρ i z := contDiff_const.mul (ContDiff.sum fun i _ => sm i)
  have cs' : HasCompactSupport fun z => (N:ℝ)⁻¹ * ∑ i, ρ i z := HasCompactSupport.intro (isCompact_iUnion cs) fun z hz => by
    --> z : Space;  hz : z ∉ ⋃ i, tsupport (ρ i)  ⊢ (↑N)⁻¹ * ∑ i, ρ i z = 0
    rw [sum_eq_zero fun i _ => image_eq_zero_of_notMem_tsupport fun h => hz (Set.mem_iUnion.2 ⟨i, h⟩), mul_zero]
  have nn' : ∀ z, 0 ≤ (N:ℝ)⁻¹ * ∑ i, ρ i z := fun z => mul_nonneg (by positivity) (sum_nonneg fun i _ => nn i z)
  have B : MB N (volume.withDensity fun x => ENNReal.ofReal (ψ x ^ 2)) fun z => ENNReal.ofReal ((N:ℝ)⁻¹ * ∑ i, ρ i z) := by
    refine ⟨N0, S.prob, sm'.continuous.measurable.ennreal_ofReal, fun f mf => ?_, fun U M v mU hM => ?_⟩
    --> f : Space → ℝ≥0∞;  mf : Measurable f
    --> ⊢ (∫⁻ (x : Fin N → Space), ∑ i, f (x i) ∂volume.withDensity fun x => ENNReal.ofReal (ψ x ^ 2)) = ↑N * ∫⁻ (z : Space), … * f z
    · rw [lintegral_finset_sum _ fun _ _ => by fun_prop]
      --> ⊢ (∑ b, ∫⁻ (a : Fin N → Space), f (a b) ∂…) = …
      simp (disch := fun_prop) only [lintegral_withDensity_eq_lintegral_mul _ mP, Pi.mul_apply, mg _ f mf]
      --> ⊢ ∑ x, ∫⁻ (z : Space), ENNReal.ofReal (ρ x z) * f z = …
      rw [← lintegral_finset_sum _ fun i _ => by have := (sm i).continuous; fun_prop, ← lintegral_const_mul' _ _ (by simp)]
      --> ⊢ ∫⁻ (a : Space), ∑ b, ENNReal.ofReal (ρ b a) * f a = ∫⁻ (a : Space), ↑N * (ENNReal.ofReal ((↑N)⁻¹ * ∑ i, ρ i a) * f a)
      refine lintegral_congr fun z => ?_
      --> z : Space  ⊢ ∑ b, ENNReal.ofReal (ρ b z) * f z = ↑N * (ENNReal.ofReal ((↑N)⁻¹ * ∑ i, ρ i z) * f z)
      rw [← sum_mul, ← mul_assoc, ← ofReal_natCast, ← ofReal_mul Np.le, mul_inv_cancel_left₀ Np.ne', ofReal_sum_of_nonneg fun i _ => nn i z]
    --> U : Fin N → (Fin N → Space) → ℝ≥0∞;  M : ℝ≥0∞;  v : Space;  mU : ∀ (i : Fin N), Measurable (U i)
    --> hM : ∀ (i : Fin N) (x : Fin N → Space), U i x ≤ M
    --> ⊢ (∫⁻ (x : Fin N → Space), ∑ i, U i (x + Pi.single i v) ∂volume.withDensity fun x => ENNReal.ofReal (ψ x ^ 2)) ≤ (∫⁻ (x : Fin N → Space), ∑ i, U i x ∂volume.withDensity fun x => ENNReal.ofReal (ψ x ^ 2)) + ↑N * (2 * M) * ‖v‖ₑ
    · have k0 : ∀ i x, 0 ≤ kin ψ i x := fun i x => by unfold kin; /-> i : Fin N;  x : Fin N → Space  ⊢ 0 ≤ ∑ k, (fderiv ℝ ψ x) (Pi.single i (EuclideanSpace.single k 1)) ^ 2 -/ positivity
      have : ∀ i, ∫⁻ x, ‖fderiv ℝ (fun x => ψ x ^ 2) x (Pi.single i v)‖ₑ ≤ ‖v‖ₑ * ENNReal.ofReal (1 + ∫ x, kin ψ i x) := fun i => by
        --> i : Fin N
        --> ⊢ ∫⁻ (x : Fin N → Space), ‖(fderiv ℝ (fun x => ψ x ^ 2) x) (Pi.single i v)‖ₑ ≤ ‖v‖ₑ * ENNReal.ofReal (1 + ∫ (x : Fin N → Space), kin ψ i x)
        by_cases hv : v = 0
        --> hv : v = 0
        · simp [hv]
        --> hv : ¬v = 0
        rw [← S.one, ← integral_add S.sq_int (S.kin_int i), ofReal_integral_eq_lintegral_ofReal (S.sq_int.fun_add (S.kin_int i)) (ae_of_all _ fun x => add_nonneg (sq_nonneg _) (k0 i x)),
          ← lintegral_const_mul' _ _ (by simp)]
        --> ⊢ … ≤ ∫⁻ (a : Fin N → Space), ‖v‖ₑ * ENNReal.ofReal (ψ a ^ 2 + kin ψ i a)
        refine lintegral_mono fun x => ?_
        --> x : Fin N → Space
        --> ⊢ ‖(fderiv ℝ (fun x => ψ x ^ 2) x) (Pi.single i v)‖ₑ ≤ ‖v‖ₑ * ENNReal.ofReal (ψ x ^ 2 + kin ψ i x)
        have v0 : 0 < ‖v‖ := by positivity
        rw [← ofReal_norm, ← ofReal_norm, ← ofReal_mul v0.le]
        --> ⊢ ENNReal.ofReal ‖…‖ ≤ ENNReal.ofReal (‖v‖ * (ψ x ^ 2 + kin ψ i x))
        refine ofReal_le_ofReal (abs_le'.2 ?_)
        --> ⊢ … ≤ ‖v‖ * (ψ x ^ 2 + kin ψ i x) ∧ -(fderiv ℝ (fun x => ψ x ^ 2) x) (Pi.single i v) ≤ ‖v‖ * (ψ x ^ 2 + kin ψ i x)
        have a := S.grad i x (‖v‖⁻¹ • v)
        --> a : (fderiv ℝ (fun x => ψ x ^ 2) x) (Pi.single i (‖v‖⁻¹ • v)) ≤ ψ x ^ 2 * ‖‖v‖⁻¹ • v‖ ^ 2 + kin ψ i x
        have b := S.grad i x ((-‖v‖⁻¹) • v)
        --> b : (fderiv ℝ (fun x => ψ x ^ 2) x) (Pi.single i (-‖v‖⁻¹ • v)) ≤ ψ x ^ 2 * ‖-‖v‖⁻¹ • v‖ ^ 2 + kin ψ i x
        simp only [Pi.single_smul', map_smul, norm_smul, norm_neg, norm_inv, norm_norm, inv_mul_cancel₀ v0.ne', smul_eq_mul] at a b
        --> a : ‖v‖⁻¹ * (fderiv ℝ (fun x => ψ x ^ 2) x) (Pi.single i v) ≤ ψ x ^ 2 * 1 ^ 2 + kin ψ i x
        --> b : -‖v‖⁻¹ * (fderiv ℝ (fun x => ψ x ^ 2) x) (Pi.single i v) ≤ ψ x ^ 2 * 1 ^ 2 + kin ψ i x
        constructor <;> rw [← inv_mul_le_iff₀ v0] <;> linarith
      rw [lintegral_finset_sum _ fun i _ => by have := mU i; fun_prop, lintegral_finset_sum _ fun i _ => mU i]
      --> ⊢ (∑ b, ∫⁻ (a : Fin N → Space), U b (a + Pi.single b v) ∂…) ≤ (∑ b, ∫⁻ (a : Fin N → Space), U b a ∂…) + ↑N * (2 * M) * ‖v‖ₑ
      simp (disch := fun_prop) only [lintegral_withDensity_eq_lintegral_mul _ mP, Pi.mul_apply]
      --> ⊢ ∑ x, ∫⁻ (a : Fin N → Space), ENNReal.ofReal (ψ a ^ 2) * U x (a + Pi.single x v) ∂volume ≤ ∑ x, ∫⁻ (a : Fin N → Space), ENNReal.ofReal (ψ a ^ 2) * U x a ∂volume + ↑N * (2 * M) * ‖v‖ₑ
      grw [sum_le_sum fun i _ => (shift_le volume (S.sm.pow 2) (mU i) (hM i) (Pi.single i v)).trans (add_le_add le_rfl (mul_le_mul' le_rfl (this i)))]
      --> ⊢ ∑ i, ((∫⁻ (x : Fin N → Space), ENNReal.ofReal (ψ x ^ 2) * U i x) + M * (‖v‖ₑ * ENNReal.ofReal (1 + ∫ (x : Fin N → Space), kin ψ i x))) ≤ …
      rw [sum_add_distrib, ← mul_sum, ← mul_sum, ← ofReal_sum_of_nonneg fun i _ => add_nonneg zero_le_one (integral_nonneg (k0 i)), sum_add_distrib]
      --> ⊢ (∑ x, ∫⁻ (x_1 : Fin N → Space), ENNReal.ofReal (ψ x_1 ^ 2) * U x x_1) + M * (‖v‖ₑ * ENNReal.ofReal (∑ x, 1 + ∑ x, ∫ (x_1 : Fin N → Space), kin ψ x x_1 ∂volume)) ≤ …
      grw [hT, ofReal_add_le]
      --> ⊢ … + M * (‖v‖ₑ * (ENNReal.ofReal (∑ x, 1) + ENNReal.ofReal ↑N)) ≤ …
      apply le_of_eq; simp; /-> ⊢ … + M * (‖v‖ₑ * (↑N + ↑N)) = … -/ ring
  refine ⟨_, ⟨sm', cs', nn', ?_, fun z => (N:ℝ)⁻¹ * ∑ i, τ i z, (integrable_finset_sum _ fun i _ => iτ i).const_mul _, ?_, fun z s hs => ?_⟩, B⟩
  --> ⊢ ∫ (x : Space), (↑N)⁻¹ * ∑ i, ρ i x = 1
  · rw [integral_eq_lintegral_of_nonneg_ae (ae_of_all _ nn') sm'.continuous.aestronglyMeasurable, B.one, toReal_one]
  --> ⊢ ∫ (x : Space), (fun z => (↑N)⁻¹ * ∑ i, τ i z) x ≤ 1
  · rw [integral_const_mul, integral_finset_sum _ fun i _ => iτ i, inv_mul_le_iff₀ Np]; /-> ⊢ ∑ i, ∫ (a : Space), τ i a ∂volume ≤ ↑N * 1 -/ simpa [eτ]
  --> z : Space;  s : ℝ;  hs : s ≥ 0
  --> ⊢ s * ‖fderiv ℝ (fun z => (↑N)⁻¹ * ∑ i, ρ i z) z‖ ≤ ((↑N)⁻¹ * ∑ i, ρ i z) * s ^ 2 + (fun z => (↑N)⁻¹ * ∑ i, τ i z) z
  · have g : ∀ v, fderiv ℝ (fun z => (N:ℝ)⁻¹ * ∑ i, ρ i z) z v ≤ ((N:ℝ)⁻¹ * ∑ i, ρ i z) * ‖v‖ ^ 2 + (N:ℝ)⁻¹ * ∑ i, τ i z := fun v => by
      --> v : Space
      --> ⊢ (fderiv ℝ (fun z => (↑N)⁻¹ * ∑ i, ρ i z) z) v ≤ ((↑N)⁻¹ * ∑ i, ρ i z) * ‖v‖ ^ 2 + (↑N)⁻¹ * ∑ i, τ i z
      rw [((HasFDerivAt.fun_sum fun i _ => ((sm i).differentiable one_ne_zero z).hasFDerivAt).const_mul _).fderiv, mul_assoc, ← mul_add, sum_mul, ← sum_add_distrib]
      --> ⊢ ((↑N)⁻¹ • ∑ i, fderiv ℝ (ρ i) z) v ≤ (↑N)⁻¹ * ∑ x, (ρ x z * ‖v‖ ^ 2 + τ x z)
      simp only [ContinuousLinearMap.smul_apply, ContinuousLinearMap.sum_apply, smul_eq_mul]
      --> ⊢ (↑N)⁻¹ * ∑ i, (fderiv ℝ (ρ i) z) v ≤ (↑N)⁻¹ * ∑ x, (ρ x z * ‖v‖ ^ 2 + τ x z)
      gcongr; /-> i : Fin N;  a✝ : i ∈ univ  ⊢ (fderiv ℝ (ρ i) z) v ≤ ρ i z * ‖v‖ ^ 2 + τ i z -/ exact gr _ _ _
    obtain ⟨w, hw⟩ := (InnerProductSpace.toDual ℝ Space).surjective (fderiv ℝ (fun z => (N:ℝ)⁻¹ * ∑ i, ρ i z) z)
    --> w : Space;  hw : (InnerProductSpace.toDual ℝ Space) w = fderiv ℝ (fun z => (↑N)⁻¹ * ∑ i, ρ i z) z
    rw [← hw] at g ⊢
    --> g : ∀ (v : Space), ((InnerProductSpace.toDual ℝ Space) w) v ≤ …
    --> ⊢ s * ‖(InnerProductSpace.toDual ℝ Space) w‖ ≤ ((↑N)⁻¹ * ∑ i, ρ i z) * s ^ 2 + (fun z => (↑N)⁻¹ * ∑ i, τ i z) z
    have g := g ((s / ‖w‖) • w)
    --> g : … ((s / ‖w‖) • w) ≤ ((↑N)⁻¹ * ∑ i, ρ i z) * ‖(s / ‖w‖) • w‖ ^ 2 + (↑N)⁻¹ * ∑ i, τ i z
    rw [LinearIsometryEquiv.norm_map]
    --> ⊢ s * ‖w‖ ≤ ((↑N)⁻¹ * ∑ i, ρ i z) * s ^ 2 + (fun z => (↑N)⁻¹ * ∑ i, τ i z) z
    by_cases w0 : w = 0
    --> w0 : w = 0
    · simp only [w0, smul_zero, map_zero, norm_zero] at g ⊢
      --> g : 0 ≤ ((↑N)⁻¹ * ∑ i, ρ i z) * 0 ^ 2 + (↑N)⁻¹ * ∑ i, τ i z
      --> ⊢ s * 0 ≤ ((↑N)⁻¹ * ∑ i, ρ i z) * s ^ 2 + (↑N)⁻¹ * ∑ i, τ i z
      linarith [mul_nonneg (nn' z) (sq_nonneg s)]
    --> w0 : ¬w = 0
    have w0 : 0 < ‖w‖ := by positivity
    rw [InnerProductSpace.toDual_apply_apply, inner_smul_right, real_inner_self_eq_norm_mul_norm, norm_smul, Real.norm_of_nonneg (by positivity), ← mul_assoc, div_mul_cancel₀ _ w0.ne'] at g
    --> g : s * ‖w‖ ≤ ((↑N)⁻¹ * ∑ i, ρ i z) * s ^ 2 + (↑N)⁻¹ * ∑ i, τ i z
    exact g

end St

lemma ae_inj (N : ℕ) : ∀ᵐ x : Fin N → Space, Function.Injective x := …  -- left out, as it's proved elsewhere

lemma pr_cE {N : ℕ} {x : Fin N → Space} (h : Function.Injective x) : pr cE univ x = ENNReal.ofReal (pr (fun y => 1 / ‖y‖) univ x) := by
  unfold pr
  --> ⊢ ∑ a, ∑ b ∈ univ.erase a, cE (x a - x b) = ENNReal.ofReal (∑ a, ∑ b ∈ univ.erase a, (fun y => 1 / ‖y‖) (x a - x b))
  rw [ofReal_sum_of_nonneg fun _ _ => by positivity]
  --> ⊢ … = ∑ i, ENNReal.ofReal (∑ b ∈ univ.erase i, (fun y => 1 / ‖y‖) (x i - x b))
  refine sum_congr rfl fun a _ => ?_
  --> a : Fin N;  x✝ : a ∈ univ
  --> ⊢ ∑ b ∈ univ.erase a, cE (x a - x b) = ENNReal.ofReal (∑ b ∈ univ.erase a, (fun y => 1 / ‖y‖) (x a - x b))
  rw [ofReal_sum_of_nonneg fun _ _ => by positivity]
  --> ⊢ ∑ b ∈ univ.erase a, cE (x a - x b) = ∑ i ∈ univ.erase a, ENNReal.ofReal ((fun y => 1 / ‖y‖) (x a - x i))
  exact sum_congr rfl fun b hb => cE_eq (sub_ne_zero.2 (h.ne (ne_of_mem_erase hb).symm))

lemma coulomb_eq {N n : ℕ} (z : ℝ) (R : Fin n → Space) (x : Fin N → Space) : coulomb (fun a => (z, R a)) x =
    (pr (fun y => 1 / ‖y‖) univ x - 2 * z * ∑ a, ∑ i, 1 / ‖x i - R a‖ + z ^ 2 * pr (fun y => 1 / ‖y‖) univ R) / 2 := by
  have e1 : pr (fun y => 1 / ‖y‖) univ x = 2 * ∑ i, ∑ j ∈ Iio i, 1 / ‖x i - x j‖ := by
    have : ∑ i, ∑ j ∈ Iio i, 1 / ‖x i - x j‖ = ∑ i, ∑ j ∈ Ioi i, 1 / ‖x i - x j‖ := by
      rw [sum_comm' (t' := univ) (s' := fun j => Ioi j) (by simp)]; /-> ⊢ ∑ y, ∑ x_1 > y, 1 / ‖x x_1 - x y‖ = ∑ i, ∑ j > i, 1 / ‖x i - x j‖ -/ simp only [norm_sub_rev]
    rw [two_mul]; nth_rw 2 [this]
    --> ⊢ pr (fun y => 1 / ‖y‖) univ x = ∑ i, ∑ j < i, 1 / ‖x i - x j‖ + ∑ i, ∑ j > i, 1 / ‖x i - x j‖
    rw [← sum_add_distrib]
    --> ⊢ pr (fun y => 1 / ‖y‖) univ x = ∑ x_1, (∑ j < x_1, 1 / ‖x x_1 - x j‖ + ∑ j > x_1, 1 / ‖x x_1 - x j‖)
    refine sum_congr rfl fun i _ => ?_
    --> i : Fin N;  x✝ : i ∈ univ
    --> ⊢ ∑ b ∈ univ.erase i, (fun y => 1 / ‖y‖) (x i - x b) = ∑ j < i, 1 / ‖x i - x j‖ + ∑ j > i, 1 / ‖x i - x j‖
    rw [← sum_union (disjoint_Ioi_Iio i).symm]
    --> ⊢ ∑ b ∈ univ.erase i, (fun y => 1 / ‖y‖) (x i - x b) = ∑ x_1 ∈ Iio i ∪ Ioi i, 1 / ‖x i - x x_1‖
    congr 1; ext j; /-> j : Fin N  ⊢ j ∈ univ.erase i ↔ j ∈ Iio i ∪ Ioi i -/ simp
  have e2 : ∑ i, ∑ a, z / ‖x i - R a‖ = z * ∑ a, ∑ i, 1 / ‖x i - R a‖ := by rw [sum_comm]; /-> ⊢ ∑ y, ∑ x_1, z / ‖x x_1 - R y‖ = z * ∑ a, ∑ i, 1 / ‖x i - R a‖ -/ simp only [mul_sum, mul_one_div]
  have e3 : ∑ a, ∑ b ∈ {a}ᶜ, z * z / ‖R a - R b‖ = z ^ 2 * pr (fun y => 1 / ‖y‖) univ R := by simp only [pr, mul_sum, mul_one_div, compl_singleton, sq]
  simp only [coulomb, e1, e2, e3]; /-> ⊢ ∑ i, ∑ j < i, 1 / ‖x i - x j‖ - z * ∑ a, ∑ i, 1 / ‖x i - R a‖ + … / 2 = (2 * ∑ i, ∑ j < i, 1 / ‖x i - x j‖ - 2 * z * ∑ a, ∑ i, 1 / ‖x i - R a‖ + z ^ 2 * pr (fun y => 1 / ‖y‖) univ R) / 2 -/ ring

/-- The potential energy in terms of the distribution of the electrons. -/
lemma St.potential {N n : ℕ} {ψ : (Fin N → Space) → ℝ} (S : St ψ) (z : ℝ) (R : Fin n → Space) {μ} (hμ : μ = volume.withDensity fun x => ENNReal.ofReal (ψ x ^ 2)) :
    (∫⁻ x, pr cE univ x ∂μ) ≠ ∞ → (∫⁻ x, ∑ a, ∑ i, cE (x i - R a) ∂μ) ≠ ∞ →
    ∫ x, coulomb (fun a => (z, R a)) x * ψ x ^ 2 =
      ((∫⁻ x, pr cE univ x ∂μ).toReal - 2 * z * (∫⁻ x, ∑ a, ∑ i, cE (x i - R a) ∂μ).toReal + z ^ 2 * pr (fun y => 1 / ‖y‖) univ R) / 2 := by
  intro f1 f2
  --> f1 : ∫⁻ (x : Fin N → Space), pr cE univ x ∂μ ≠ ∞
  --> f2 : ∫⁻ (x : Fin N → Space), ∑ a, ∑ i, cE (x i - R a) ∂μ ≠ ∞
  have : IsProbabilityMeasure μ := hμ ▸ S.prob
  have cψ := S.sm.continuous
  --> cψ : Continuous ψ
  have m1 : AEMeasurable (fun x => pr cE univ x) μ := by unfold pr; /-> ⊢ AEMeasurable (fun x => ∑ a, ∑ b ∈ univ.erase a, cE (x a - x b)) μ -/ fun_prop
  have m2 : AEMeasurable (fun x => ∑ a, ∑ i, cE (x i - R a)) μ := Measurable.aemeasurable (by fun_prop)
  have i1 := integrable_toReal_of_lintegral_ne_top m1 f1
  --> i1 : Integrable (fun x => (pr cE univ x).toReal) μ
  have i2 := (integrable_toReal_of_lintegral_ne_top m2 f2).const_mul (2 * z)
  --> i2 : Integrable (fun x => 2 * z * (∑ a, ∑ i, cE (x i - R a)).toReal) μ
  rw [← integral_toReal m1 (ae_lt_top' m1 f1), ← integral_toReal m2 (ae_lt_top' m2 f2), ← integral_const_mul, ← integral_sub i1 i2,
    show z ^ 2 * pr (fun y => 1 / ‖y‖) univ R = ∫ _, z ^ 2 * pr (fun y => 1 / ‖y‖) univ R ∂μ by simp, ← integral_add (i1.sub' i2) (integrable_const _), ← integral_div, hμ,
    integral_withDensity_eq_integral_toReal_smul (by fun_prop) (ae_of_all _ fun _ => ofReal_lt_top)]
  --> ⊢ … = ∫ (x : Fin N → Space), (ENNReal.ofReal (ψ x ^ 2)).toReal • (((pr cE univ x).toReal - 2 * z * (∑ a, ∑ i, cE (x i - R a)).toReal + …) / 2)
  refine integral_congr_ae ?_
  --> ⊢ (fun x => …) =ᵐ[volume] fun x => …
  have : ∀ᵐ x : Fin N → Space, ∀ a i, x i ≠ R a := ae_all_iff.2 fun a => ae_all_iff.2 fun i => Measure.ae_eval_ne (fun _ => (volume : Measure Space)) i (R a)
  filter_upwards [ae_inj N, this] with x h1 h2
  --> x : Fin N → Space;  h1 : Function.Injective x;  h2 : ∀ (a : Fin n) (i : Fin N), x i ≠ R a
  --> ⊢ coulomb (fun a => (z, R a)) x * ψ x ^ 2 = (ENNReal.ofReal (ψ x ^ 2)).toReal • (((pr cE univ x).toReal - 2 * z * (∑ a, ∑ i, cE (x i - R a)).toReal + z ^ 2 * pr (fun y => 1 / ‖y‖) univ R) / 2)
  simp only [cE_eq (sub_ne_zero.2 (h2 _ _))]
  --> ⊢ … = (ENNReal.ofReal (ψ x ^ 2)).toReal • (((pr cE univ x).toReal - 2 * z * (∑ x_1, ∑ x_2, ENNReal.ofReal (1 / ‖x x_2 - R x_1‖)).toReal + …) / 2)
  rw [coulomb_eq, pr_cE h1, toReal_ofReal (sq_nonneg _), toReal_ofReal (by unfold pr; positivity), smul_eq_mul, mul_comm]
  --> ⊢ ψ x ^ 2 * ((pr (fun y => 1 / ‖y‖) univ x - 2 * z * ∑ a, ∑ i, 1 / ‖x i - R a‖ + …) / 2) = ψ x ^ 2 * ((pr (fun y => 1 / ‖y‖) univ x - 2 * z * (∑ x_1, ∑ x_2, ENNReal.ofReal (1 / ‖x x_2 - R x_1‖)).toReal + z ^ 2 * pr (fun y => 1 / ‖y‖) univ R) / 2)
  simp [toReal_sum]

end BH
end
open MeasureTheory
noncomputable section
namespace BH
open Finset ENNReal Filter Topology Metric

/-! ## Product states -/

lemma cE_le (x : Space) : cE x ≤ 2 + ∫⁻ t in Set.Ioi (1:ℝ), ENNReal.ofReal (2 * ga (t ^ 2) x) := by
  rw [cE_rep, ← Set.Ioc_union_Ioi_eq_Ioi zero_le_one]
  --> ⊢ ∫⁻ (t : ℝ) in Set.Ioc 0 1 ∪ Set.Ioi 1, ENNReal.ofReal (2 * ga (t ^ 2) x) ≤ …
  refine (lintegral_union_le _ _ _).trans (add_le_add ?_ le_rfl)
  --> ⊢ ∫⁻ (a : ℝ) in Set.Ioc 0 1, ENNReal.ofReal (2 * ga (a ^ 2) x) ≤ 2
  refine (lintegral_mono (g := fun _ => ENNReal.ofReal (2 * 1)) fun t => by dsimp only; grw [ga_le (sq_nonneg t)]).trans (by simp)

/-- A bounded integrable density. -/
structure Nice (f : Space → ℝ) : Prop where
  c : Continuous f
  i : Integrable f
  b : ∃ M, ∀ x, |f x| ≤ M

def IE (w f g : Space → ℝ≥0∞) : ℝ≥0∞ := ∫⁻ x, f x * cv w g x
def oR (f : Space → ℝ) (x : Space) : ℝ≥0∞ := ENNReal.ofReal (f x)

lemma Nice.m {f} (h : Nice f) : Measurable (oR f) := h.c.measurable.ennreal_ofReal
lemma Nice.fin {f} (h : Nice f) : ∫⁻ x, oR f x ≠ ∞ := h.i.lintegral_lt_top.ne

lemma Nice.pot {f} (h : Nice f) : ∃ P ≠ ∞, ∀ x, cv cE (oR f) x ≤ P := by
  obtain ⟨M, hM⟩ := h.b
  --> M : ℝ;  hM : ∀ (x : Space), |f x| ≤ M
  have mf := h.m
  --> mf : Measurable (oR f)
  have f1 : ∫⁻ v, ∫⁻ t in Set.Ioi (1:ℝ), ENNReal.ofReal (2 * ga (t ^ 2) v) ≠ ∞ := by
    rw [lintegral_lintegral_swap (by apply Measurable.aemeasurable; unfold Function.uncurry; /-> ⊢ Measurable fun a => (fun v t => ENNReal.ofReal (2 * ga (t ^ 2) v)) a.1 a.2 -/ fun_prop),
      setLIntegral_congr_fun measurableSet_Ioi fun t ht => ga_lint (one_pos.trans ht) zero_le_two]
    --> ⊢ ∫⁻ (x : ℝ) in Set.Ioi 1, ENNReal.ofReal (2 / x ^ 3) ≠ ∞
    simpa [div_eq_mul_inv] using ((integrableOn_Ioi_rpow_of_lt (a := -3) (by norm_num) one_pos).const_mul 2).lintegral_lt_top.ne
  have f2 := h.fin
  --> f2 : ∫⁻ (x : Space), oR f x ≠ ∞
  refine ⟨2 * (∫⁻ x, oR f x) + (∫⁻ v, ∫⁻ t in Set.Ioi (1:ℝ), ENNReal.ofReal (2 * ga (t ^ 2) v)) * ENNReal.ofReal M, by finiteness, fun x => ?_⟩
  --> x : Space
  --> ⊢ cv cE (oR f) x ≤ (2 * ∫⁻ (x : Space), oR f x) + (∫⁻ (v : Space), ∫⁻ (t : ℝ) in Set.Ioi 1, ENNReal.ofReal (2 * ga (t ^ 2) v)) * ENNReal.ofReal M
  rw [← lintegral_add_left_eq_self (oR f) x, ← lintegral_const_mul _ (by fun_prop), ← lintegral_mul_const' _ _ ofReal_ne_top, ← lintegral_add_left (by fun_prop)]
  --> ⊢ cv cE (oR f) x ≤ ∫⁻ (a : Space), 2 * oR f (x + a) + (∫⁻ (t : ℝ) in Set.Ioi 1, ENNReal.ofReal (2 * ga (t ^ 2) a)) * ENNReal.ofReal M ∂volume
  refine lintegral_mono fun v => ?_
  --> v : Space
  --> ⊢ cE v * oR f (x + v) ≤ 2 * oR f (x + v) + (∫⁻ (t : ℝ) in Set.Ioi 1, ENNReal.ofReal (2 * ga (t ^ 2) v)) * ENNReal.ofReal M
  grw [cE_le v, ← hM (x + v), ← le_abs_self, add_mul]; /-> ⊢ 2 * oR f (x + v) + … * oR f (x + v) ≤ 2 * oR f (x + v) + (∫⁻ (t : ℝ) in Set.Ioi 1, ENNReal.ofReal (2 * ga (t ^ 2) v)) * ENNReal.ofReal (f (x + v)) -/ rfl

lemma Nice.self {f} (h : Nice f) : IE cE (oR f) (oR f) ≠ ∞ := by
  obtain ⟨P, hP, H⟩ := h.pot
  --> P : ℝ≥0∞;  hP : P ≠ ∞;  H : ∀ (x : Space), cv cE (oR f) x ≤ P
  refine ne_top_of_le_ne_top ?_ (lintegral_mono fun x => mul_le_mul' le_rfl (H x))
  --> ⊢ ∫⁻ (a : Space), oR f a * P ≠ ∞
  rw [lintegral_mul_const _ h.m]; /-> ⊢ (∫⁻ (a : Space), oR f a ∂volume) * P ≠ ∞ -/ exact mul_ne_top h.fin hP

lemma Nice.potfin {f} (h : Nice f) (x) : cv cE (oR f) x ≠ ∞ := let ⟨_, hP, H⟩ := h.pot; ne_top_of_le_ne_top hP (H x)

lemma Nice.prod {f} (h : Nice f) (nn : ∀ x, 0 ≤ f x) (one : ∫ x, f x = 1) {N n : ℕ} (R : Fin n → Space) {μ : Measure (Fin N → Space)}
    (hμ : μ = volume.withDensity fun x => ENNReal.ofReal (∏ i, f (x i))) :
    ∫⁻ x, pr cE univ x ∂μ ≤ N ^ 2 * IE cE (oR f) (oR f) ∧ ∫⁻ x, ∑ a, ∑ i, cE (x i - R a) ∂μ = N * ∑ a, cv cE (oR f) (R a) := by
  have mf := h.m
  --> mf : Measurable (oR f)
  let ν := volume.withDensity (oR f)
  have : IsProbabilityMeasure ν := ⟨by
    --> ⊢ ν Set.univ = 1
    rw [withDensity_apply _ MeasurableSet.univ, Measure.restrict_univ]; unfold oR
    --> ⊢ ∫⁻ (a : Space), ENNReal.ofReal (f a) = 1
    rw [← ofReal_integral_eq_lintegral_ofReal h.i (ae_of_all _ nn), one, ofReal_one]⟩
  have e : Measure.pi (fun _ => ν) = μ := Measure.pi_eq fun s hs => by
    --> s : Fin N → Set Space;  hs : ∀ (i : Fin N), MeasurableSet (s i)  ⊢ μ (Set.univ.pi s) = ∏ i, ν (s i)
    rw [hμ, withDensity_apply _ (MeasurableSet.univ_pi hs), volume_pi, Measure.restrict_pi_pi,
      ← ofReal_integral_eq_lintegral_ofReal (Integrable.fintype_prod fun _ => h.i.integrableOn) (ae_of_all _ fun x => prod_nonneg fun _ _ => nn _),
      integral_fintype_prod_eq_prod (fun _ => f), ofReal_prod_of_nonneg fun _ _ => integral_nonneg nn]
    --> ⊢ ∏ i, ENNReal.ofReal (∫ (x : Space) in s i, f x ∂volume) = ∏ i, ν (s i)
    refine prod_congr rfl fun i _ => ?_
    --> i : Fin N;  x✝ : i ∈ univ  ⊢ ENNReal.ofReal (∫ (x : Space) in s i, f x ∂volume) = ν (s i)
    rw [withDensity_apply _ (hs i), ofReal_integral_eq_lintegral_ofReal h.i.integrableOn (ae_of_all _ nn)]; /-> ⊢ ∫⁻ (x : Space) in s i, ENNReal.ofReal (f x) = ∫⁻ (a : Space) in s i, oR f a ∂volume -/ rfl
  --> e : (Measure.pi fun x => ν) = μ
  have p : ∀ y, ∫⁻ x, cE (x - y) ∂ν = cv cE (oR f) y := fun y => by
    --> y : Space  ⊢ ∫⁻ (x : Space), cE (x - y) ∂ν = cv cE (oR f) y
    rw [lintegral_withDensity_eq_lintegral_mul _ mf (by fun_prop), cv_eq, mul_comm]; /-> ⊢ ∫⁻ (a : Space), ((fun x => cE (x - y)) * oR f) a ∂volume = ∫⁻ (y_1 : Space), cE (y_1 - y) * oR f y_1 -/ rfl
  have mp := measurePreserving_eval (fun _ : Fin N => ν)
  --> mp : ∀ (i : Fin N), MeasurePreserving (Function.eval i) (Measure.pi fun x => ν) ν
  rw [← e]
  --> ⊢ (∫⁻ (x : Fin N → Space), pr cE univ x ∂Measure.pi fun x => ν) ≤ ↑N ^ 2 * IE cE (oR f) (oR f) ∧ (∫⁻ (x : Fin N → Space), ∑ a, ∑ i, cE (x i - R a) ∂Measure.pi fun x => ν) = ↑N * ∑ a, cv cE (oR f) (R a)
  constructor
  --> ⊢ (∫⁻ (x : Fin N → Space), pr cE univ x ∂Measure.pi fun x => ν) ≤ ↑N ^ 2 * IE cE (oR f) (oR f)
  · have k : ∀ i j : Fin N, i ≠ j → ∫⁻ x, cE (x i - x j) ∂Measure.pi (fun _ => ν) = IE cE (oR f) (oR f) := fun i j hij => by
      --> i j : Fin N;  hij : i ≠ j
      --> ⊢ (∫⁻ (x : Fin N → Space), cE (x i - x j) ∂Measure.pi fun x => ν) = IE cE (oR f) (oR f)
      have I := (ProbabilityTheory.iIndepFun_pi (μ := fun _ : Fin N => ν) (X := fun _ x => x) fun _ => aemeasurable_id').indepFun hij
      --> I : ProbabilityTheory.IndepFun (fun ω => ω i) (fun ω => ω j) (Measure.pi fun x => ν)
      rw [ProbabilityTheory.indepFun_iff_map_prod_eq_prod_map_map (mp i).aemeasurable (mp j).aemeasurable, (mp i).map_eq, (mp j).map_eq] at I
      --> I : Measure.map (fun ω => (Function.eval i ω, Function.eval j ω)) (Measure.pi fun x => ν) = ν.prod ν
      refine (MeasurePreserving.lintegral_comp ⟨by fun_prop, I⟩ (f := fun p => cE (p.1 - p.2)) (by fun_prop)).trans ?_
      --> ⊢ ∫⁻ (b : Space × Space), cE (b.1 - b.2) ∂ν.prod ν = IE cE (oR f) (oR f)
      rw [lintegral_prod_symm _ (Measurable.aemeasurable (by fun_prop))]
      --> ⊢ ∫⁻ (y : Space), ∫⁻ (x : Space), cE ((x, y).1 - (x, y).2) ∂ν ∂ν = IE cE (oR f) (oR f)
      simp only [p]
      --> ⊢ ∫⁻ (y : Space), cv cE (oR f) y ∂ν = IE cE (oR f) (oR f)
      exact lintegral_withDensity_eq_lintegral_mul _ mf (cv_m cE_meas mf)
    --> k : ∀ (i j : Fin N), i ≠ j → (∫⁻ (x : Fin N → Space), cE (x i - x j) ∂Measure.pi fun x => ν) = IE cE (oR f) (oR f)
    unfold pr
    --> ⊢ (∫⁻ (x : Fin N → Space), ∑ a, ∑ b ∈ univ.erase a, cE (x a - x b) ∂Measure.pi fun x => ν) ≤ ↑N ^ 2 * IE cE (oR f) (oR f)
    rw [lintegral_finset_sum _ fun _ _ => by fun_prop]
    --> ⊢ (∑ b, ∫⁻ (a : Fin N → Space), ∑ b_1 ∈ univ.erase b, cE (a b - a b_1) ∂Measure.pi fun x => ν) ≤ ↑N ^ 2 * IE cE (oR f) (oR f)
    refine (sum_le_sum (g := fun _ => ∑ _ : Fin N, IE cE (oR f) (oR f)) fun i _ => ?_).trans (by simp [sq, mul_assoc])
    --> i : Fin N;  x✝ : i ∈ univ
    --> ⊢ (∫⁻ (a : Fin N → Space), ∑ b ∈ univ.erase i, cE (a i - a b) ∂Measure.pi fun x => ν) ≤ ∑ x, IE cE (oR f) (oR f)
    rw [lintegral_finset_sum _ fun _ _ => by fun_prop, sum_congr rfl fun j hj => k i j (ne_of_mem_erase hj).symm]
    --> ⊢ ∑ j ∈ univ.erase i, IE cE (oR f) (oR f) ≤ ∑ x, IE cE (oR f) (oR f)
    exact sum_le_sum_of_subset (subset_univ _)
  --> ⊢ (∫⁻ (x : Fin N → Space), ∑ a, ∑ i, cE (x i - R a) ∂Measure.pi fun x => ν) = ↑N * ∑ a, cv cE (oR f) (R a)
  · rw [lintegral_finset_sum _ fun _ _ => by fun_prop, mul_sum]
    --> ⊢ (∑ b, ∫⁻ (a : Fin N → Space), ∑ i, cE (a i - R b) ∂Measure.pi fun x => ν) = ∑ i, ↑N * cv cE (oR f) (R i)
    refine sum_congr rfl fun a _ => ?_
    --> a : Fin n;  x✝ : a ∈ univ
    --> ⊢ (∫⁻ (a_1 : Fin N → Space), ∑ i, cE (a_1 i - R a) ∂Measure.pi fun x => ν) = ↑N * cv cE (oR f) (R a)
    rw [lintegral_finset_sum _ fun _ _ => by fun_prop, sum_congr rfl fun i _ => (mp i).lintegral_comp (f := fun x => cE (x - R a)) (by fun_prop)]
    --> ⊢ ∑ i, ∫⁻ (b : Space), cE (b - R a) ∂ν = ↑N * cv cE (oR f) (R a)
    simp [p]

lemma nice_ga {b} (hb : 0 < b) : Nice (ga b) := ⟨by fun_prop, ga_int hb, 1, fun x => by rw [abs_of_pos (ga_pos _ _)]; /-> ⊢ ga b x ≤ 1 -/ exact ga_le hb.le x⟩

lemma St.finite {N n : ℕ} {ψ : (Fin N → Space) → ℝ} (S : St ψ) (R : Fin n → Space) {μ} (hμ : μ = volume.withDensity fun x => ENNReal.ofReal (ψ x ^ 2)) :
    (∫⁻ x, pr cE univ x ∂μ) ≠ ∞ ∧ (∫⁻ x, ∑ a, ∑ i, cE (x i - R a) ∂μ) ≠ ∞ := by
  have g := nice_ga one_pos
  --> g : Nice (ga 1)
  obtain ⟨h1, h2⟩ := g.prod (fun x => (ga_pos _ x).le) (by simp [ga_integral]) (N := N) R rfl
  --> h1 : (∫⁻ (x : Fin N → Space), pr cE univ x ∂volume.withDensity fun x => ENNReal.ofReal (∏ i, ga 1 (x i))) ≤ ↑N ^ 2 * IE cE (oR (ga 1)) (oR (ga 1))
  --> h2 : (∫⁻ (x : Fin N → Space), ∑ a, ∑ i, cE (x i - R a) ∂volume.withDensity fun x => ENNReal.ofReal (∏ i, ga 1 (x i))) = ↑N * ∑ a, cv cE (oR (ga 1)) (R a)
  have p : ∀ x : Fin N → Space, 0 < ∏ i, ga 1 (x i) := fun x => prod_pos fun _ _ => ga_pos _ _
  have cψ := S.sm.continuous
  --> cψ : Continuous ψ
  obtain ⟨C, hC⟩ := Continuous.bounded_above_of_compact_support (f := fun x => ψ x ^ 2 / ∏ i, ga 1 (x i))
    (Continuous.div (by fun_prop) (by fun_prop) fun x => (p x).ne') (S.cs.mono fun x hx h => hx (by simp [h]))
  --> C : ℝ;  hC : ∀ (x : Fin N → Space), ‖ψ x ^ 2 / ∏ i, ga 1 (x i)‖ ≤ C
  have : μ ≤ ENNReal.ofReal C • volume.withDensity fun x : Fin N → Space => ENNReal.ofReal (∏ i, ga 1 (x i)) := by
    rw [hμ, ← withDensity_smul' _ _ ofReal_ne_top]
    --> ⊢ (volume.withDensity fun x => ENNReal.ofReal (ψ x ^ 2)) ≤ volume.withDensity (ENNReal.ofReal C • …)
    refine withDensity_mono (ae_of_all _ fun x => ?_)
    --> x : Fin N → Space
    --> ⊢ (fun x => ENNReal.ofReal (ψ x ^ 2)) x ≤ (ENNReal.ofReal C • fun x => ENNReal.ofReal (∏ i, ga 1 (x i))) x
    simp only [Pi.smul_apply, smul_eq_mul]
    --> ⊢ ENNReal.ofReal (ψ x ^ 2) ≤ ENNReal.ofReal C * ENNReal.ofReal (∏ i, ga 1 (x i))
    rw [← ofReal_mul' (p x).le]
    --> ⊢ ENNReal.ofReal (ψ x ^ 2) ≤ ENNReal.ofReal (C * ∏ i, ga 1 (x i))
    exact ofReal_le_ofReal ((div_le_iff₀ (p x)).1 ((le_abs_self _).trans (hC x)))
  constructor <;> refine ne_top_of_le_ne_top ?_ (lintegral_mono' this le_rfl) <;> rw [lintegral_smul_measure] <;> refine mul_ne_top ofReal_ne_top ?_
  --> ⊢ (∫⁻ (a : Fin N → Space), pr cE univ a ∂volume.withDensity fun x => ENNReal.ofReal (∏ i, ga 1 (x i))) ≠ ∞
  · exact ne_top_of_le_ne_top (mul_ne_top (by simp) g.self) h1
  --> ⊢ (∫⁻ (a : Fin N → Space), ∑ a_1, ∑ i, cE (a i - R a_1) ∂volume.withDensity fun x => ENNReal.ofReal (∏ i, ga 1 (x i))) ≠ ∞
  · rw [h2]; /-> ⊢ ↑N * ∑ a, cv cE (oR (ga 1)) (R a) ≠ ∞ -/ exact mul_ne_top (by simp) (sum_ne_top.2 fun _ _ => g.potfin _)

/-- The square of the gradient. -/
def gsq (u : Space → ℝ) (x : Space) : ℝ := ∑ k, fderiv ℝ u x (EuclideanSpace.single k 1) ^ 2

lemma nice_cs {f : Space → ℝ} (c : Continuous f) (s : HasCompactSupport f) : Nice f :=
  ⟨c, c.integrable_of_hasCompactSupport s, c.bounded_above_of_compact_support s⟩

lemma hartree {φ : Space → ℝ} (sm : ContDiff ℝ (⊤ : ℕ∞) φ) (cs : HasCompactSupport φ) (one : ∫ x, φ x ^ 2 = 1) (N : ℕ) {n : ℕ} (α z : ℝ) (R : Fin n → Space) :
    ∃ ψ, IsState N ψ ∧ α * (2 * kinetic ψ) + 2 * ∫ x, coulomb (fun a => (z, R a)) x * ψ x ^ 2 ≤ α * N * (∫ x, gsq φ x) + N ^ 2 * (IE cE (oR (φ · ^ 2)) (oR (φ · ^ 2))).toReal
      - 2 * z * N * ∑ a, (cv cE (oR (φ · ^ 2)) (R a)).toReal + z ^ 2 * pr (fun y => 1 / ‖y‖) univ R := by
  have nf : Nice (φ · ^ 2) := nice_cs (sm.pow 2).continuous (cs.comp_left (g := (· ^ 2)) (by simp))
  have st : IsState N fun x => ∏ i, φ (x i) := by
    refine ⟨by fun_prop, HasCompactSupport.intro (isCompact_univ_pi fun _ => cs) fun x hx => ?_, fun i j x => Equiv.prod_comp (Equiv.swap i j) fun i => φ (x i), ?_⟩
    --> x : Fin N → Space;  hx : x ∉ Set.univ.pi fun x => tsupport φ  ⊢ ∏ i, φ (x i) = 0
    · obtain ⟨i, hi⟩ := not_forall.1 (mt Set.mem_univ_pi.2 hx)
      --> i : Fin N;  hi : x i ∉ tsupport φ
      exact prod_eq_zero (mem_univ i) (image_eq_zero_of_notMem_tsupport hi)
    --> ⊢ ∫ (x : Fin N → Space), (fun x => ∏ i, φ (x i)) x ^ 2 = 1
    · simp only [← Finset.prod_pow]
      --> ⊢ ∫ (x : Fin N → Space), ∏ x_1, φ (x x_1) ^ 2 = 1
      rw [integral_fintype_prod_volume_eq_prod (fun _ x => φ x ^ 2)]; /-> ⊢ ∏ i, ∫ (x : Space), φ x ^ 2 = 1 -/ simp [one]
  have S : St _ := ⟨st.1.of_le (by simp), st.2.1, st.2.2.2⟩
  --> S : St fun x => ∏ i, φ (x i)
  refine ⟨_, st, ?_⟩
  --> ⊢ α * (2 * kinetic fun x => ∏ i, φ (x i)) + 2 * ∫ (x : Fin N → Space), coulomb (fun a => (z, R a)) x * (∏ i, φ (x i)) ^ 2 ≤ …
  obtain ⟨h1, h2⟩ := nf.prod (fun _ => sq_nonneg _) one R (μ := volume.withDensity fun x : Fin N → Space => ENNReal.ofReal ((∏ i, φ (x i)) ^ 2)) (by simp only [Finset.prod_pow])
  --> h1 : (∫⁻ (x : Fin N → Space), pr cE univ x ∂volume.withDensity fun x => ENNReal.ofReal ((∏ i, φ (x i)) ^ 2)) ≤ ↑N ^ 2 * IE cE (oR fun x => φ x ^ 2) (oR fun x => φ x ^ 2)
  --> h2 : (∫⁻ (x : Fin N → Space), ∑ a, ∑ i, cE (x i - R a) ∂volume.withDensity fun x => ENNReal.ofReal ((∏ i, φ (x i)) ^ 2)) = ↑N * ∑ a, cv cE (oR fun x => φ x ^ 2) (R a)
  have k : ∀ i : Fin N, ∫ x, kin (fun x => ∏ i, φ (x i)) i x = ∫ x, gsq φ x := fun i => by
    --> i : Fin N  ⊢ ∫ (x : Fin N → Space), kin (fun x => ∏ i, φ (x i)) i x = ∫ (x : Space), gsq φ x
    have : ∀ x, kin (fun x => ∏ i, φ (x i)) i x = ∏ j, (if j = i then gsq φ else (φ · ^ 2)) (x j) := fun x => by
      --> x : Fin N → Space
      --> ⊢ kin (fun x => ∏ i, φ (x i)) i x = ∏ j, (if j = i then gsq φ else fun x => φ x ^ 2) (x j)
      have d := HasFDerivAt.finset_prod (u := univ) (g := fun j (x : Fin N → Space) => φ (x j)) fun j _ =>
        (sm.differentiable (by simp) (x j)).hasFDerivAt.comp x (hasFDerivAt_apply (𝕜 := ℝ) j x)
      --> d : HasFDerivAt (fun x => ∏ i, φ (x i)) (∑ i, (∏ j ∈ univ.erase i, φ (x j)) • fderiv ℝ φ (x i) ∘SL ContinuousLinearMap.proj i) x
      rw [kin, d.fderiv, ← prod_erase_mul _ _ (mem_univ i), if_pos rfl, gsq, mul_sum, prod_congr rfl fun j hj => by rw [if_neg (ne_of_mem_erase hj)]]
      --> ⊢ ∑ k, (∑ i, (∏ j ∈ univ.erase i, φ (x j)) • fderiv ℝ φ (x i) ∘SL ContinuousLinearMap.proj i) (Pi.single i (EuclideanSpace.single k 1)) ^ 2 = ∑ i_1, (∏ j ∈ univ.erase i, φ (x j) ^ 2) * (fderiv ℝ φ (x i)) (EuclideanSpace.single i_1 1) ^ 2
      refine sum_congr rfl fun k _ => ?_
      --> k : Fin 3;  x✝ : k ∈ univ
      --> ⊢ … = (∏ j ∈ univ.erase i, φ (x j) ^ 2) * (fderiv ℝ φ (x i)) (EuclideanSpace.single k 1) ^ 2
      rw [ContinuousLinearMap.sum_apply, sum_eq_single i (fun j _ hj => by simp [hj]) (by simp)]
      --> ⊢ ((∏ j ∈ univ.erase i, φ (x j)) • …) … ^ 2 = …
      simp [mul_pow, Finset.prod_pow]
    simp only [this]
    --> ⊢ ∫ (x : Fin N → Space), ∏ j, (if j = i then gsq φ else fun x => φ x ^ 2) (x j) = ∫ (x : Space), gsq φ x
    rw [integral_fintype_prod_volume_eq_prod, prod_eq_single i (fun j _ hj => by simp [hj, one]) (by simp), if_pos rfl]
  rw [S.kinetic_eq, S.potential z R rfl (S.finite R rfl).1 (S.finite R rfl).2, h2, toReal_mul, toReal_sum fun _ _ => nf.potfin _]
  have := toReal_mono (mul_ne_top (by simp) nf.self) h1
  --> this : (∫⁻ (x : Fin N → Space), pr cE univ x ∂volume.withDensity fun x => ENNReal.ofReal ((∏ i, φ (x i)) ^ 2)).toReal ≤ (↑N ^ 2 * IE cE (oR fun x => φ x ^ 2) (oR fun x => φ x ^ 2)).toReal
  --> ⊢ (long)
  simp only [k, sum_const, card_univ, Fintype.card_fin, nsmul_eq_mul, toReal_mul, toReal_pow, toReal_natCast] at this ⊢
  --> this : … ≤ ↑N ^ 2 * (IE cE (oR fun x => φ x ^ 2) (oR fun x => φ x ^ 2)).toReal
  --> ⊢ α * (↑N * ∫ (x : Space), gsq φ x) + 2 * (((∫⁻ (x : Fin N → Space), pr cE univ x ∂volume.withDensity fun x => ENNReal.ofReal ((∏ i, φ (x i)) ^ 2)).toReal - 2 * z * (↑N * …) + …) / 2) ≤ (α * ↑N * ∫ (x : Space), gsq φ x) + ↑N ^ 2 * (IE cE (oR fun x => φ x ^ 2) (oR fun x => φ x ^ 2)).toReal - 2 * z * ↑N * ∑ a, (cv cE (oR fun x => φ x ^ 2) (R a)).toReal + z ^ 2 * pr (fun y => 1 / ‖y‖) univ R
  linarith

/-- The same without compact support. -/
lemma hartree' {u : Space → ℝ} (sm : ContDiff ℝ (⊤ : ℕ∞) u) (nf : Nice (u · ^ 2)) (iK : Integrable (gsq u)) (one : ∫ x, u x ^ 2 = 1) (N : ℕ) {n : ℕ} (α z e : ℝ) (R : Fin n → Space)
    (H : ∀ ψ, IsState N ψ → e ≤ α * (2 * kinetic ψ) + 2 * ∫ x, coulomb (fun a => (z, R a)) x * ψ x ^ 2) :
    e ≤ α * N * (∫ x, gsq u x) + N ^ 2 * (IE cE (oR (u · ^ 2)) (oR (u · ^ 2))).toReal
      - 2 * z * N * ∑ a, (cv cE (oR (u · ^ 2)) (R a)).toReal + z ^ 2 * pr (fun y => 1 / ‖y‖) univ R := by
  obtain ⟨b, sb, cb, b0, b1⟩ : ∃ b : Space → ℝ, ContDiff ℝ (⊤ : ℕ∞) b ∧ HasCompactSupport b ∧ b 0 = 1 ∧ ∀ x, b x ^ 2 ≤ 1 :=
    let b : ContDiffBump (0 : Space) := ⟨1, 2, one_pos, one_lt_two⟩
    ⟨b, b.contDiff, b.hasCompactSupport, b.one_of_mem_closedBall (by simp [b]), fun x => pow_le_one₀ b.nonneg b.le_one⟩
  have cu := sm.continuous; have cb' := sb.continuous
  --> cu : Continuous u;  cb' : Continuous b
  have du := sm.continuous_fderiv (by simp); have db := sb.continuous_fderiv (by simp)
  --> du : Continuous (fderiv ℝ u);  db : Continuous (fderiv ℝ b)
  obtain ⟨M, hM⟩ := Continuous.bounded_above_of_compact_support (f := gsq b) (by unfold gsq; fun_prop) ((cb.fderiv ℝ).mono fun x hx h => hx (by simp [gsq, h]))
  --> M : ℝ;  hM : ∀ (x : Space), ‖gsq b x‖ ≤ M
  have tm : Tendsto (fun s : ℝ => ∫ x, (u x * b (s • x)) ^ 2) (𝓝 0) (𝓝 1) :=
    (continuous_of_dominated (fun s => by fun_prop) (fun s => ae_of_all _ fun x => by
      --> s : ℝ;  x : Space  ⊢ ‖(u x * b (s • x)) ^ 2‖ ≤ u x ^ 2
      rw [Real.norm_of_nonneg (sq_nonneg _), mul_pow]; exact mul_le_of_le_one_right (sq_nonneg _) (b1 _)) nf.i (ae_of_all _ fun x => by fun_prop)).tendsto' _ _ (by simp [b0, one])
  obtain ⟨c, tc, hc⟩ : ∃ c : ℝ → ℝ, Tendsto c (𝓝 0) (𝓝 1) ∧ ∀ᶠ s in 𝓝 0, ∫ x, (c s * (u x * b (s • x))) ^ 2 = 1 := by
    refine ⟨_, by simpa using tm.inv₀ one_ne_zero |>.sqrt, ?_⟩
    --> ⊢ ∀ᶠ (s : ℝ) in 𝓝 0, ∫ (x : Space), ((√(∫ (x : Space), (u x * b (s • x)) ^ 2))⁻¹ * (u x * b (s • x))) ^ 2 = 1
    filter_upwards [tm.eventually_const_lt one_pos] with s hs
    --> s : ℝ;  hs : 0 < ∫ (x : Space), (u x * b (s • x)) ^ 2
    simp only [mul_pow _ (_ * _)]
    --> ⊢ ∫ (x : Space), (√(∫ (x : Space), (u x * b (s • x)) ^ 2))⁻¹ ^ 2 * (u x * b (s • x)) ^ 2 = 1
    rw [integral_const_mul, inv_pow, Real.sq_sqrt hs.le, inv_mul_cancel₀ hs.ne']
  let φ := fun s x => c s * (u x * b (s • x))
  have c2 : ∀ᶠ s in 𝓝 0, c s ^ 2 ≤ 2 := (tc.pow 2).eventually_le_const (by norm_num)
  have le : ∀ᶠ s in 𝓝 0, ∀ x, oR (φ s · ^ 2) x ≤ 2 * oR (u · ^ 2) x := c2.mono fun s hs x => by
    --> s : ℝ;  hs : c s ^ 2 ≤ 2;  x : Space  ⊢ oR (fun x => φ s x ^ 2) x ≤ 2 * oR (fun x => u x ^ 2) x
    simp only [oR, φ, mul_pow]; grw [hs, b1]; /-> ⊢ ENNReal.ofReal (2 * (u x ^ 2 * 1)) ≤ 2 * ENNReal.ofReal (u x ^ 2) -/ simp
  have tφ : ∀ x, Tendsto (fun s => oR (φ s · ^ 2) x) (𝓝 0) (𝓝 (oR (u · ^ 2) x)) := fun x => tendsto_ofReal (by
    --> x : Space  ⊢ Tendsto (fun s => (fun x => φ s x ^ 2) x) (𝓝 0) (𝓝 ((fun x => u x ^ 2) x))
    simpa [b0] using (tc.mul ((by fun_prop : Continuous fun s : ℝ => u x * b (s • x)).tendsto 0)).pow 2)
  have mφ : ∀ s, Measurable (oR (φ s · ^ 2)) := fun s => by unfold oR; /-> s : ℝ  ⊢ Measurable fun x => ENNReal.ofReal ((fun x => φ s x ^ 2) x) -/ fun_prop
  have e2 : ∀ y, cv cE (fun x => 2 * oR (u · ^ 2) x) y = 2 * cv cE (oR (u · ^ 2)) y := fun y => by
    --> y : Space  ⊢ cv cE (fun x => 2 * oR (fun x => u x ^ 2) x) y = 2 * cv cE (oR fun x => u x ^ 2) y
    simp only [cv, mul_left_comm _ (2:ℝ≥0∞)]; /-> ⊢ ∫⁻ (v : Space), 2 * (cE v * oR (fun x => u x ^ 2) (y + v)) = 2 * ∫⁻ (v : Space), cE v * oR (fun x => u x ^ 2) (y + v) -/ exact lintegral_const_mul' _ _ (by simp)
  have tP : ∀ y, Tendsto (fun s => cv cE (oR (φ s · ^ 2)) y) (𝓝 0) (𝓝 (cv cE (oR (u · ^ 2)) y)) := fun y =>
    tendsto_lintegral_filter_of_dominated_convergence (fun v => cE v * (2 * oR (u · ^ 2) (y + v))) (Eventually.of_forall fun s => cE_meas.mul ((mφ s).comp (by fun_prop)))
      (le.mono fun s hs => ae_of_all _ fun v => mul_le_mul' le_rfl (hs _)) ((e2 y).trans_ne (mul_ne_top (by simp) (nf.potfin y)))
      ((Measure.ae_ne volume (0 : Space)).mono fun v hv => ENNReal.Tendsto.const_mul (tφ _) (Or.inr (by simp [cE, hv])))
  have tI : Tendsto (fun s => IE cE (oR (φ s · ^ 2)) (oR (φ s · ^ 2))) (𝓝 0) (𝓝 (IE cE (oR (u · ^ 2)) (oR (u · ^ 2)))) :=
    tendsto_lintegral_filter_of_dominated_convergence (fun x => 2 * 2 * (oR (u · ^ 2) x * cv cE (oR (u · ^ 2)) x)) (Eventually.of_forall fun s => (mφ s).mul (cv_m cE_meas (mφ s)))
      (le.mono fun s hs => ae_of_all _ fun x => (mul_le_mul' (hs x) (cv_mono hs x)).trans (le_of_eq (by rw [e2]; /-> s : ℝ;  hs : ∀ (x : Space), oR (fun x => φ s x ^ 2) x ≤ 2 * oR (fun x => u x ^ 2) x;  x : Space  ⊢ 2 * oR (fun x => u x ^ 2) x * (2 * cv cE (oR fun x => u x ^ 2) x) = 2 * 2 * (oR (fun x => u x ^ 2) x * cv cE (oR fun x => u x ^ 2) x) -/ ring)))
      (by rw [lintegral_const_mul' _ _ (by finiteness)]; /-> ⊢ 2 * 2 * ∫⁻ (a : Space), oR (fun x => u x ^ 2) a * cv cE (oR fun x => u x ^ 2) a ≠ ∞ -/ exact mul_ne_top (by finiteness) nf.self)
      (ae_of_all _ fun x => ENNReal.Tendsto.mul (tφ x) (Or.inr (nf.potfin x)) (tP x) (Or.inr ofReal_ne_top))
  have eg : ∀ s x, gsq (φ s) x = c s ^ 2 * ∑ k, (s * u x * fderiv ℝ b (s • x) (EuclideanSpace.single k 1) + b (s • x) * fderiv ℝ u x (EuclideanSpace.single k 1)) ^ 2 := fun s x => by
    --> s : ℝ;  x : Space
    --> ⊢ gsq (φ s) x = c s ^ 2 * ∑ k, (s * u x * (fderiv ℝ b (s • x)) (EuclideanSpace.single k 1) + b (s • x) * (fderiv ℝ u x) (EuclideanSpace.single k 1)) ^ 2
    have d : HasFDerivAt (φ s) _ x := ((sm.differentiable (by simp) x).hasFDerivAt.mul ((sb.differentiable (by simp) _).hasFDerivAt.comp x ((hasFDerivAt_id x).const_smul s))).const_mul (c s)
    --> d : HasFDerivAt (φ s) (c s • (u x • fderiv ℝ b ((s • id) x) ∘SL (s • ContinuousLinearMap.id ℝ Space) + (b ∘ (s • id)) x • fderiv ℝ u x)) x
    rw [gsq, d.fderiv, mul_sum]
    --> ⊢ ∑ k, (c s • (u x • fderiv ℝ b ((s • id) x) ∘SL (s • ContinuousLinearMap.id ℝ Space) + (b ∘ (s • id)) x • fderiv ℝ u x)) (EuclideanSpace.single k 1) ^ 2 = ∑ i, c s ^ 2 * (s * u x * (fderiv ℝ b (s • x)) (EuclideanSpace.single i 1) + b (s • x) * (fderiv ℝ u x) (EuclideanSpace.single i 1)) ^ 2
    exact sum_congr rfl fun k _ => by simp; /-> k : Fin 3;  x✝ : k ∈ univ  ⊢ (c s * (u x * (s * (fderiv ℝ b (s • x)) (EuclideanSpace.single k 1))) + c s * (b (s • x) * (fderiv ℝ u x) (EuclideanSpace.single k 1))) ^ 2 = c s ^ 2 * (s * u x * (fderiv ℝ b (s • x)) (EuclideanSpace.single k 1) + b (s • x) * (fderiv ℝ u x) (EuclideanSpace.single k 1)) ^ 2 -/ ring
  have tK : Tendsto (fun s => ∫ x, gsq (φ s) x) (𝓝 0) (𝓝 (1 ^ 2 * ∫ x, gsq u x)) := by
    simp only [eg, integral_const_mul]
    --> ⊢ Tendsto (fun s => c s ^ 2 * ∫ (a : Space), ∑ k, (s * u a * (fderiv ℝ b (s • a)) (EuclideanSpace.single k 1) + b (s • a) * (fderiv ℝ u a) (EuclideanSpace.single k 1)) ^ 2) (𝓝 0) …
    refine (tc.pow 2).mul (tendsto_integral_filter_of_dominated_convergence (fun x => 2 * M * u x ^ 2 + 2 * gsq u x) (Eventually.of_forall fun s => Continuous.aestronglyMeasurable (by fun_prop)) ?_
      ((nf.i.const_mul _).add (iK.const_mul _)) (ae_of_all _ fun x => Continuous.tendsto' (by fun_prop) _ _ (by simp [b0, gsq])))
    --> ⊢ ∀ᶠ (n : ℝ) in 𝓝 0, ∀ᵐ (a : Space), ‖∑ k, (n * u a * (fderiv ℝ b (n • a)) (EuclideanSpace.single k 1) + b (n • a) * …) ^ 2‖ ≤ 2 * M * u a ^ 2 + 2 * gsq u a
    filter_upwards [((continuous_pow 2).tendsto (0:ℝ)).eventually_le_const (u := 1) (by simp)] with s hs
    --> s : ℝ;  hs : s ^ 2 ≤ 1
    --> ⊢ ∀ᵐ (a : Space), ‖∑ k, (s * u a * (fderiv ℝ b (s • a)) (EuclideanSpace.single k 1) + b (s • a) * …) ^ 2‖ ≤ 2 * M * u a ^ 2 + 2 * gsq u a
    refine ae_of_all _ fun x => ?_
    --> x : Space
    --> ⊢ ‖∑ k, (s * u x * (fderiv ℝ b (s • x)) (EuclideanSpace.single k 1) + b (s • x) * (fderiv ℝ u x) (EuclideanSpace.single k 1)) ^ 2‖ ≤ 2 * M * u x ^ 2 + 2 * gsq u x
    rw [Real.norm_of_nonneg (by positivity)]
    --> ⊢ … ≤ 2 * M * u x ^ 2 + 2 * gsq u x
    calc _ ≤ 2 * s ^ 2 * u x ^ 2 * gsq b (s • x) + 2 * b (s • x) ^ 2 * gsq u x := by
          simp only [gsq, mul_sum, ← sum_add_distrib]
          --> ⊢ … ≤ ∑ x_1, (2 * s ^ 2 * u x ^ 2 * (fderiv ℝ b (s • x)) (EuclideanSpace.single x_1 1) ^ 2 + 2 * b (s • x) ^ 2 * (fderiv ℝ u x) (EuclideanSpace.single x_1 1) ^ 2)
          exact sum_le_sum fun k _ => add_sq_le.trans (le_of_eq (by ring))
      _ ≤ 2 * 1 * u x ^ 2 * M + 2 * 1 * gsq u x := by
          gcongr
          --> ⊢ 0 ≤ gsq b (s • x)
          · unfold gsq; /-> ⊢ 0 ≤ ∑ k, (fderiv ℝ b (s • x)) (EuclideanSpace.single k 1) ^ 2 -/ positivity
          --> ⊢ gsq b (s • x) ≤ M
          · exact (le_abs_self _).trans (hM _)
          --> ⊢ 0 ≤ gsq u x
          · unfold gsq; /-> ⊢ 0 ≤ ∑ k, (fderiv ℝ u x) (EuclideanSpace.single k 1) ^ 2 -/ positivity
          --> ⊢ b (s • x) ^ 2 ≤ 1
          · exact b1 _
      _ = _ := by ring
  rw [one_pow, one_mul] at tK
  --> tK : Tendsto (fun s => ∫ (x : Space), gsq (φ s) x) (𝓝 0) (𝓝 (∫ (x : Space), gsq u x))
  refine ge_of_tendsto (x := 𝓝[≠] (0:ℝ)) (((((tK.const_mul _).add (((tendsto_toReal nf.self).comp tI).const_mul _)).sub
    ((tendsto_finset_sum univ fun a _ => (tendsto_toReal (nf.potfin _)).comp (tP (R a))).const_mul _)).add_const _).mono_left nhdsWithin_le_nhds) ?_
  --> ⊢ ∀ᶠ (c : ℝ) in 𝓝[≠] 0, e ≤ (α * ↑N * ∫ (x : Space), gsq (φ c) x) + ↑N ^ 2 * (ENNReal.toReal ∘ fun s => IE cE (oR fun x => φ s x ^ 2) (oR fun x => φ s x ^ 2)) c - 2 * z * ↑N * ∑ c_1, (ENNReal.toReal ∘ fun s => cv cE (oR fun x => φ s x ^ 2) (R c_1)) c + …
  filter_upwards [hc.filter_mono nhdsWithin_le_nhds, self_mem_nhdsWithin] with s hs s0
  --> s : ℝ;  hs : ∫ (x : Space), (c s * (u x * b (s • x))) ^ 2 = 1;  s0 : s ∈ {0}ᶜ
  --> ⊢ e ≤ (α * ↑N * ∫ (x : Space), gsq (φ s) x) + ↑N ^ 2 * … s - 2 * z * ↑N * ∑ c, (ENNReal.toReal ∘ fun s => cv cE (oR fun x => φ s x ^ 2) (R c)) s + …
  obtain ⟨ψ, h1, h2⟩ := hartree (φ := φ s) (by fun_prop) ((cb.comp_smul s0).mono fun x hx h => hx (by simp only at h; simp [φ, h])) hs N α z R
  --> ψ : (Fin N → Space) → ℝ;  h1 : IsState N ψ
  --> h2 : α * (2 * kinetic ψ) + 2 * ∫ (x : Fin N → Space), coulomb (fun a => (z, R a)) x * ψ x ^ 2 ≤ (α * ↑N * ∫ (x : Space), gsq (φ s) x) + ↑N ^ 2 * (IE cE (oR fun x => φ s x ^ 2) (oR fun x => φ s x ^ 2)).toReal - 2 * z * ↑N * ∑ a, (cv cE (oR fun x => φ s x ^ 2) (R a)).toReal + z ^ 2 * pr (fun y => 1 / ‖y‖) univ R
  exact le_trans (by linarith [H ψ h1]) h2

end BH
end
open MeasureTheory
noncomputable section
namespace BH
open Finset ENNReal Filter Topology Metric

/-! ## The lower bound -/

lemma St.scale {N n : ℕ} {ψ : (Fin N → Space) → ℝ} (S : St ψ) (z : ℝ) (R : Fin n → Space) {l : ℝ} (hl : 0 < l) :
    ∃ φ : (Fin N → Space) → ℝ, St φ ∧ (IsState N ψ → IsState N φ) ∧ kinetic ψ = l ^ 2 * kinetic φ ∧
      ∫ x, coulomb (fun a => (z, R a)) x * ψ x ^ 2 = l * ∫ x, coulomb (fun a => (z, l • R a)) x * φ x ^ 2 := by
  obtain ⟨c, hc⟩ : ∃ c : ℝ, ∀ f : (Fin N → Space) → ℝ, ∫ x, f x = ∫ x, c ^ 2 * f (l⁻¹ • x) :=
    ⟨√(l ^ Module.finrank ℝ (Fin N → Space))⁻¹, fun f => by
      --> f : (Fin N → Space) → ℝ
      --> ⊢ ∫ (x : Fin N → Space), f x = ∫ (x : Fin N → Space), √(l ^ Module.finrank ℝ (Fin N → Space))⁻¹ ^ 2 * f (l⁻¹ • x)
      rw [integral_const_mul, Measure.integral_comp_inv_smul_of_nonneg _ f hl.le, Real.sq_sqrt (by positivity), smul_eq_mul, inv_mul_cancel_left₀ (by positivity)]⟩
  have sm := S.sm
  --> sm : ContDiff ℝ 1 ψ
  have S' : St fun x => c * ψ (l⁻¹ • x) := ⟨by fun_prop, (S.cs.comp_smul (inv_ne_zero hl.ne')).mul_left, by rw [← S.one, hc (ψ · ^ 2)]; /-> ⊢ ∫ (x : Fin N → Space), (c * ψ (l⁻¹ • x)) ^ 2 = ∫ (x : Fin N → Space), c ^ 2 * ψ (l⁻¹ • x) ^ 2 -/ simp only [mul_pow]⟩
  refine ⟨_, S', fun h => ⟨by have := h.1; fun_prop, S'.cs, fun i j x => congrArg (c * ·) (h.2.2.1 i j (l⁻¹ • x)), S'.one⟩, ?_, ?_⟩
  --> ⊢ kinetic ψ = l ^ 2 * kinetic fun x => c * ψ (l⁻¹ • x)
  · rw [kinetic, kinetic, hc, mul_left_comm, ← integral_const_mul (l ^ 2)]
    --> ⊢ 1 / 2 * ∫ (x : Fin N → Space), c ^ 2 * ∑ i, ∑ k, (fderiv ℝ ψ (l⁻¹ • x)) (Pi.single i (EuclideanSpace.single k 1)) ^ 2 = 1 / 2 * ∫ (a : Fin N → Space), l ^ 2 * ∑ i, ∑ k, (fderiv ℝ (fun x => c * ψ (l⁻¹ • x)) a) (Pi.single i (EuclideanSpace.single k 1)) ^ 2
    congr 2; ext x
    --> x : Fin N → Space  ⊢ … = l ^ 2 * ∑ i, ∑ k, (fderiv ℝ (fun x => c * ψ (l⁻¹ • x)) x) … ^ 2
    have d : HasFDerivAt (fun x => c * ψ (l⁻¹ • x)) _ x := ((sm.differentiable one_ne_zero _).hasFDerivAt.comp x ((hasFDerivAt_id x).const_smul l⁻¹)).const_mul c
    --> d : HasFDerivAt (fun x => c * ψ (l⁻¹ • x)) (c • fderiv ℝ ψ ((l⁻¹ • id) x) ∘SL (l⁻¹ • ContinuousLinearMap.id ℝ (Fin N → Space))) x
    simp only [d.fderiv, mul_sum]
    --> ⊢ ∑ x_1, ∑ i, c ^ 2 * (fderiv ℝ ψ (l⁻¹ • x)) (Pi.single x_1 (EuclideanSpace.single i 1)) ^ 2 = ∑ x_1, ∑ i, l ^ 2 * (c • fderiv ℝ ψ ((l⁻¹ • id) x) ∘SL (l⁻¹ • ContinuousLinearMap.id ℝ (Fin N → Space))) (Pi.single x_1 (EuclideanSpace.single i 1)) ^ 2
    refine sum_congr rfl fun i _ => sum_congr rfl fun k _ => ?_
    --> i : Fin N;  x✝¹ : i ∈ univ;  k : Fin 3;  x✝ : k ∈ univ
    --> ⊢ c ^ 2 * (fderiv ℝ ψ (l⁻¹ • x)) (Pi.single i (EuclideanSpace.single k 1)) ^ 2 = l ^ 2 * … (Pi.single i (EuclideanSpace.single k 1)) ^ 2
    simp; /-> ⊢ … = l ^ 2 * (c * (l⁻¹ * (fderiv ℝ ψ (l⁻¹ • x)) …)) ^ 2 -/ field_simp
  --> ⊢ … = l * ∫ (x : Fin N → Space), coulomb (fun a => (z, l • R a)) x * (c * ψ (l⁻¹ • x)) ^ 2
  · rw [hc, ← integral_const_mul l]
    --> ⊢ ∫ (x : Fin N → Space), c ^ 2 * (coulomb (fun a => (z, R a)) (l⁻¹ • x) * ψ (l⁻¹ • x) ^ 2) = ∫ (a : Fin N → Space), l * (coulomb (fun a => (z, l • R a)) a * (c * ψ (l⁻¹ • a)) ^ 2)
    congr 1; ext x
    --> x : Fin N → Space  ⊢ … = l * (coulomb (fun a => (z, l • R a)) x * (c * ψ (l⁻¹ • x)) ^ 2)
    obtain ⟨y, rfl⟩ : ∃ y, x = l • y := ⟨l⁻¹ • x, by simp [hl.ne']⟩
    --> ⊢ c ^ 2 * (coulomb (fun a => (z, R a)) (l⁻¹ • l • y) * ψ (l⁻¹ • l • y) ^ 2) = l * (coulomb (fun a => (z, l • R a)) (l • y) * (c * ψ (l⁻¹ • l • y)) ^ 2)
    simp only [inv_smul_smul₀ hl.ne', coulomb_eq, pr, Pi.smul_apply, ← smul_sub, norm_smul, one_div, mul_inv, ← mul_sum, Real.norm_of_nonneg hl.le]
    --> ⊢ c ^ 2 * ((∑ x, ∑ x_1 ∈ univ.erase x, ‖y x - y x_1‖⁻¹ - 2 * z * ∑ x, ∑ x_1, ‖y x_1 - R x‖⁻¹ + z ^ 2 * ∑ x, ∑ x_1 ∈ univ.erase x, ‖R x - R x_1‖⁻¹) / 2 * ψ y ^ 2) = l * ((l⁻¹ * ∑ i, ∑ i_1 ∈ univ.erase i, ‖y i - y i_1‖⁻¹ - 2 * z * (l⁻¹ * ∑ i, ∑ i_1, ‖y i_1 - R i‖⁻¹) + z ^ 2 * (l⁻¹ * ∑ i, ∑ i_1 ∈ univ.erase i, ‖R i - R i_1‖⁻¹)) / 2 * (c * ψ y) ^ 2)
    linear_combination (-c ^ 2 * ψ y ^ 2 * ((∑ a, ∑ b ∈ univ.erase a, ‖y a - y b‖⁻¹) - 2 * z * ∑ a, ∑ i, ‖y i - R a‖⁻¹ + z ^ 2 * ∑ a, ∑ b ∈ univ.erase a, ‖R a - R b‖⁻¹) / 2) * mul_inv_cancel₀ hl.ne'

theorem lower {C G b : ℝ} (J : JB C) (hG : GNI G) (C0 : 0 < C) (G0 : 0 < G) (hb : b < -(Z : ℝ) ^ 3 * (C * G) ^ 2 / 2) : Claim b := by
  have hz : 1 ≤ Z := by decide
  unfold Claim
  --> ⊢ ∀ᶠ (n : ℕ) in atTop, ∀ (R : Fin n → Space), Function.Injective R → ∀ (ψ : (Fin (Z * n) → Space) → ℝ), IsState (Z * n) ψ → ↑n ^ (5 / 3) * b ≤ energy (coulomb fun a => (↑Z, R a)) ψ
  generalize Z = z at *
  --> z : ℕ;  hb : b < -↑z ^ 3 * (C * G) ^ 2 / 2;  hz : 1 ≤ z
  --> ⊢ ∀ᶠ (n : ℕ) in atTop, ∀ (R : Fin n → Space), Function.Injective R → ∀ (ψ : (Fin (z * n) → Space) → ℝ), IsState (z * n) ψ → ↑n ^ (5 / 3) * b ≤ energy (coulomb fun a => (↑z, R a)) ψ
  obtain ⟨ε, hε, ε0 : 0 < ε⟩ := ((small (f := fun ε => z ^ 3 * (2 * C * G + ε) ^ 2 / 8) (a := -b) (by fun_prop) (by linarith)).and self_mem_nhdsWithin).exists
  --> ε : ℝ;  hε : ↑z ^ 3 * (2 * C * G + ε) ^ 2 / 8 < -b;  ε0 : 0 < ε
  have E0 : 0 < 2 * C * G + ε := by positivity
  have H := core J hG C0 G0 (lt_add_of_pos_right _ ε0) hz
  --> H : ∀ᶠ (q : ℝ) in atTop, ∀ (n : ℕ), ↑n = q ^ 3 → ∀ (R : Fin n → Space) (μ : Measure (Fin (z * n) → Space)) (ρ : Space → ℝ), Function.Injective R → Dens ρ → (MB (z * n) μ fun x => ENNReal.ofReal (ρ x)) → 2 * ↑z * ∫⁻ (x : Fin (z * n) → Space), ∑ a, ∑ i, cE (x i - R a) ∂μ ≤ ∫⁻ (x : Fin (z * n) → Space), pr cE univ x ∂μ + ↑z ^ 2 * pr cE univ R + ↑z ^ 2 * ENNReal.ofReal ((2 * C * G + ε) * q ^ 4)
  generalize 2 * C * G + ε = E at *
  --> E : ℝ;  hε : ↑z ^ 3 * E ^ 2 / 8 < -b;  E0 : 0 < E
  --> H : ∀ᶠ (q : ℝ) in atTop, ∀ (n : ℕ), ↑n = q ^ 3 → ∀ (R : Fin n → Space) (μ : Measure (Fin (z * n) → Space)) (ρ : Space → ℝ), Function.Injective R → Dens ρ → … → … ≤ … + ↑z ^ 2 * ENNReal.ofReal (E * q ^ 4)
  filter_upwards [((tendsto_rpow_atTop (y := 1 / 3) (by norm_num)).comp tendsto_natCast_atTop_atTop).eventually H, eventually_gt_atTop 0] with n H n0 R inj ψ st
  --> n : ℕ;  n0 : 0 < n;  R : Fin n → Space;  inj : Function.Injective R;  ψ : (Fin (z * n) → Space) → ℝ
  --> st : IsState (z * n) ψ
  have e3 : (n : ℝ) = ((n : ℝ) ^ (1 / 3 : ℝ)) ^ 3 := by rw [← Real.rpow_mul_natCast (by positivity)]; /-> ⊢ ↑n = ↑n ^ (1 / 3 * ↑3) -/ norm_num
  have e5 : (n : ℝ) ^ (5 / 3 : ℝ) = ((n : ℝ) ^ (1 / 3 : ℝ)) ^ 5 := by rw [← Real.rpow_mul_natCast (by positivity)]; /-> ⊢ ↑n ^ (5 / 3) = ↑n ^ (1 / 3 * ↑5) -/ norm_num
  have q0 : 0 < (n : ℝ) ^ (1 / 3 : ℝ) := by positivity
  simp only [Function.comp] at H
  --> H : ∀ (n_1 : ℕ), ↑n_1 = (↑n ^ (1 / 3)) ^ 3 → ∀ (R : Fin n_1 → Space) (μ : Measure (Fin (z * n_1) → Space)) (ρ : Space → ℝ), Function.Injective R → Dens ρ → (MB (z * n_1) μ fun x => ENNReal.ofReal (ρ x)) → 2 * ↑z * ∫⁻ (x : Fin (z * n_1) → Space), ∑ a, ∑ i, cE (x i - R a) ∂μ ≤ ∫⁻ (x : Fin (z * n_1) → Space), pr cE univ x ∂μ + ↑z ^ 2 * pr cE univ R + ↑z ^ 2 * ENNReal.ofReal (E * (↑n ^ (1 / 3)) ^ 4)
  rw [e5]
  --> ⊢ (↑n ^ (1 / 3)) ^ 5 * b ≤ energy (coulomb fun a => (↑z, R a)) ψ
  generalize (n : ℝ) ^ (1 / 3 : ℝ) = q at *
  --> q : ℝ
  --> H : ∀ (n : ℕ), ↑n = q ^ 3 → ∀ (R : Fin n → Space) (μ : Measure (Fin (z * n) → Space)) (ρ : Space → ℝ), Function.Injective R → Dens ρ → (MB (z * n) μ fun x => ENNReal.ofReal (ρ x)) → 2 * ↑z * ∫⁻ (x : Fin (z * n) → Space), ∑ a, ∑ i, cE (x i - R a) ∂μ ≤ ∫⁻ (x : Fin (z * n) → Space), pr cE univ x ∂μ + ↑z ^ 2 * pr cE univ R + ↑z ^ 2 * ENNReal.ofReal (E * q ^ 4)
  --> e3 : ↑n = q ^ 3;  e5 : ↑n ^ (5 / 3) = q ^ 5;  q0 : 0 < q
  --> ⊢ q ^ 5 * b ≤ energy (coulomb fun a => (↑z, R a)) ψ
  have S : St ψ := ⟨st.1.of_le (by simp), st.2.1, st.2.2.2⟩
  have N0 : (0:ℝ) < (z * n : ℕ) := by positivity
  obtain ⟨l, l0, hl⟩ : ∃ l ≥ 0, 2 * kinetic ψ = l ^ 2 * (z * n : ℕ) :=
    ⟨√(2 * kinetic ψ / (z * n : ℕ)), by positivity, by rw [Real.sq_sqrt (by unfold kinetic; positivity), div_mul_cancel₀ _ N0.ne']⟩
  have key : ∀ m > l, -(m * z ^ 2 * E * q ^ 4 / 2) ≤ ∫ x, coulomb (fun a => ((z:ℝ), R a)) x * ψ x ^ 2 := by
    intro m hm
    --> m : ℝ;  hm : m > l
    have m0 : 0 < m := by linarith
    obtain ⟨φ, Sφ, -, k, v⟩ := S.scale z R m0
    --> φ : (Fin (z * n) → Space) → ℝ;  Sφ : St φ;  k : kinetic ψ = m ^ 2 * kinetic φ
    --> v : ∫ (x : Fin (z * n) → Space), coulomb (fun a => (↑z, R a)) x * ψ x ^ 2 = m * ∫ (x : Fin (z * n) → Space), coulomb (fun a => (↑z, m • R a)) x * φ x ^ 2
    obtain ⟨ρ, D, B⟩ := Sφ.dist (by positivity) (le_of_mul_le_mul_left (by linarith [show l ^ 2 * (z * n : ℕ) ≤ m ^ 2 * (z * n : ℕ) by gcongr]) (pow_pos m0 2))
    --> ρ : Space → ℝ;  D : Dens ρ
    --> B : MB (z * n) (volume.withDensity fun x => ENNReal.ofReal (φ x ^ 2)) fun z => ENNReal.ofReal (ρ z)
    have inj' : Function.Injective fun a => m • R a := (smul_right_injective _ m0.ne').comp inj
    have h := H n e3 _ _ ρ inj' D B
    --> h : (2 * ↑z * ∫⁻ (x : Fin (z * n) → Space), ∑ a, ∑ i, cE (x i - m • R a) ∂volume.withDensity fun x => ENNReal.ofReal (φ x ^ 2)) ≤ ((∫⁻ (x : Fin (z * n) → Space), pr cE univ x ∂volume.withDensity fun x => ENNReal.ofReal (φ x ^ 2)) + ↑z ^ 2 * pr cE univ fun a => m • R a) + ↑z ^ 2 * ENNReal.ofReal (E * q ^ 4)
    obtain ⟨f1, f2⟩ := Sφ.finite (fun a => m • R a) rfl
    --> f1 : (∫⁻ (x : Fin (z * n) → Space), pr cE univ x ∂volume.withDensity fun x => ENNReal.ofReal (φ x ^ 2)) ≠ ∞
    --> f2 : (∫⁻ (x : Fin (z * n) → Space), ∑ a, ∑ i, cE (x i - m • R a) ∂volume.withDensity fun x => ENNReal.ofReal (φ x ^ 2)) ≠ ∞
    rw [v, Sφ.potential z _ rfl f1 f2]
    --> ⊢ -(m * ↑z ^ 2 * E * q ^ 4 / 2) ≤ m * (((∫⁻ (x : Fin (z * n) → Space), pr cE univ x ∂volume.withDensity fun x => ENNReal.ofReal (φ x ^ 2)).toReal - 2 * ↑z * (∫⁻ (x : Fin (z * n) → Space), ∑ a, ∑ i, cE (x i - m • R a) ∂volume.withDensity fun x => ENNReal.ofReal (φ x ^ 2)).toReal + ↑z ^ 2 * pr (fun y => 1 / ‖y‖) univ fun a => m • R a) / 2)
    rw [pr_cE inj'] at h
    --> h : … ≤ … + ↑z ^ 2 * ENNReal.ofReal (pr (fun y => 1 / ‖y‖) univ fun a => m • R a) + ↑z ^ 2 * ENNReal.ofReal (E * q ^ 4)
    have : 0 ≤ pr (fun y => 1 / ‖y‖) univ (fun a => m • R a) := by unfold pr; /-> ⊢ 0 ≤ ∑ a, ∑ b ∈ univ.erase a, (fun y => 1 / ‖y‖) ((fun a => m • R a) a - (fun a => m • R a) b) -/ positivity
    to_real at h
    --> h : 2 * ↑z * (∫⁻ (x : Fin (z * n) → Space), ∑ a, ∑ i, cE (x i - m • R a) ∂…).toReal ≤ (….toReal + ↑z ^ 2 * pr (fun y => 1 / ‖y‖) univ fun a => m • R a) + ↑z ^ 2 * (E * q ^ 4)
    linear_combination m / 2 * h
  have := le_of_tendsto (x := 𝓝[>] l) (((by fun_prop : Continuous fun m : ℝ => -(m * z ^ 2 * E * q ^ 4 / 2)).tendsto l).mono_left nhdsWithin_le_nhds) (eventually_nhdsWithin_of_forall key)
  --> this : -(l * ↑z ^ 2 * E * q ^ 4 / 2) ≤ ∫ (x : Fin (z * n) → Space), coulomb (fun a => (↑z, R a)) x * ψ x ^ 2
  rw [Nat.cast_mul, e3] at hl
  --> hl : 2 * kinetic ψ = l ^ 2 * (↑z * q ^ 3)
  rw [energy]
  --> ⊢ q ^ 5 * b ≤ kinetic ψ + ∫ (x : Fin (z * n) → Space), coulomb (fun a => (↑z, R a)) x * ψ x ^ 2
  linarith [mul_le_mul_of_nonneg_left hε.le (pow_pos q0 5).le, show 0 ≤ z * q ^ 3 * (l - z * E * q / 2) ^ 2 by positivity]

end BH
end
open MeasureTheory
noncomputable section
namespace BH
open Finset Filter Topology HurwitzZeta Real

/-! ## The Madelung constant of the body-centred cubic lattice -/

def erf' (x : ℝ) : ℝ := … (left out)

/-- The integral of `2 exp(-π k t²)` from 1 to infinity. -/
def tail (k : ℝ) : ℝ := (1 - erf' √(π * k)) / √k

lemma tail_eq {k : ℝ} (hk : 0 < k) : ∫ t in Set.Ioi (1:ℝ), 2 * exp (-(π * k) * t ^ 2) = tail k := by
  have p : 0 < π * k := by positivity
  have h := intervalIntegral.integral_Ioi_sub_Ioi (a := 0) (integrable_exp_neg_mul_sq p).integrableOn zero_le_one
  --> h : ∫ (x : ℝ) in Set.Ioi 0, rexp (-(π * k) * x ^ 2) ∂volume - ∫ (x : ℝ) in Set.Ioi 1, rexp (-(π * k) * x ^ 2) ∂volume = ∫ (x : ℝ) in 0..1, rexp (-(π * k) * x ^ 2)
  have h2 := intervalIntegral.smul_integral_comp_mul_left (a := 0) (b := 1) (fun t => exp (-t ^ 2)) √(π * k)
  --> h2 : √(π * k) • ∫ (x : ℝ) in 0..1, rexp (-(√(π * k) * x) ^ 2) = ∫ (x : ℝ) in √(π * k) * 0..√(π * k) * 1, rexp (-x ^ 2)
  simp only [mul_pow, sq_sqrt p.le, mul_zero, mul_one, smul_eq_mul, ← neg_mul (π * k)] at h2
  --> h2 : √(π * k) * ∫ (x : ℝ) in 0..1, rexp (-(π * k) * x ^ 2) = ∫ (x : ℝ) in 0..√(π * k), rexp (-x ^ 2)
  rw [tail, erf', ← h2, ← h, integral_gaussian_Ioi, integral_const_mul, sqrt_div pi_pos.le, sqrt_mul pi_pos.le]
  --> ⊢ 2 * ∫ (a : ℝ) in Set.Ioi 1, rexp (-(π * k) * a ^ 2) = (1 - 2 / √π * (√π * √k * (√π / (√π * √k) / 2 - ∫ (x : ℝ) in Set.Ioi 1, rexp (-(π * k) * x ^ 2) ∂volume))) / √k
  generalize ∫ t in Set.Ioi (1:ℝ), exp (-(π * k) * t ^ 2) = I
  --> I : ℝ  ⊢ 2 * I = (1 - 2 / √π * (√π * √k * (√π / (√π * √k) / 2 - I))) / √k
  field_simp; /-> ⊢ 2 * I * √k = 1 - (1 - 2 * I * √k) -/ ring

def Dth (s : ℝ) : ℝ := evenKernel (0:ℝ) s ^ 3 + evenKernel (1 / 2 : ℝ) s ^ 3 - 1 - 2 / √s ^ 3

lemma geo_tail {f : ℕ → ℝ} {S c x : ℝ} (h : HasSum f S) (c0 : 0 ≤ c) (x0 : 0 ≤ x) (x1 : x ≤ 1 / 20) (hf : ∀ n, |f (n + 2)| ≤ 2 * c * x ^ n) : |S - f 0 - f 1| ≤ 3 * c := by
  have := ((hasSum_nat_add_iff' 2).2 h).norm_le_of_bounded ((hasSum_geometric_of_lt_one (r := 1 / 3) (by norm_num) (by norm_num)).mul_left (2 * c))
    fun n => (hf n).trans (by gcongr; /-> n : ℕ  ⊢ x ≤ 1 / 3 -/ linarith)
  --> this : ‖S - ∑ i ∈ range 2, f i‖ ≤ 2 * c * (1 - 1 / 3)⁻¹
  norm_num [sum_range_succ, ← sub_sub] at this; /-> this : |S - f 0 - f 1| ≤ 2 * c * (3 / 2) -/ linarith

lemma x_small {s : ℝ} (hs : 1 ≤ s) : exp (-π * s) ≤ 1 / 20 := by
  have : exp (-π * s) ≤ exp (-1) ^ 3 := by rw [← exp_nat_mul]; gcongr exp ?_; push_cast; /-> ⊢ -π * s ≤ 3 * -1 -/ nlinarith [pi_gt_three]
  grw [this, exp_neg_one_lt_d9.le]; /-> ⊢ 0.3678794412 ^ 3 ≤ 1 / 20 -/ norm_num

lemma cos_near (a : ℝ) {s : ℝ} (hs : 1 ≤ s) : |cosKernel a s - 1 - 2 * cos (2 * π * a) * exp (-π * s) - 2 * cos (2 * π * a * 2) * exp (-π * s) ^ 4| ≤ 3 * exp (-π * s) ^ 9 := by
  have x1 := x_small hs
  --> x1 : rexp (-π * s) ≤ 1 / 20
  have e : ∀ n : ℕ, exp (-π * (n + 1) ^ 2 * s) = exp (-π * s) ^ ((n + 1) ^ 2) := fun n => by rw [← exp_nat_mul]; push_cast; /-> n : ℕ  ⊢ rexp (-π * (↑n + 1) ^ 2 * s) = rexp ((↑n + 1) ^ 2 * (-π * s)) -/ ring_nf
  have h := hasSum_nat_cosKernel₀ a (one_pos.trans_le hs)
  --> h : HasSum (fun n => 2 * cos (2 * π * a * (↑n + 1)) * rexp (-π * (↑n + 1) ^ 2 * s)) (cosKernel (↑a) s - 1)
  simp only [e] at h
  --> h : HasSum (fun n => 2 * cos (2 * π * a * (↑n + 1)) * rexp (-π * s) ^ (n + 1) ^ 2) (cosKernel (↑a) s - 1)
  have := geo_tail h (c := exp (-π * s) ^ 9) (by positivity) (exp_pos _).le x1 fun n => by
    --> n : ℕ
    --> ⊢ |2 * cos (2 * π * a * (↑(n + 2) + 1)) * rexp (-π * s) ^ (n + 2 + 1) ^ 2| ≤ 2 * rexp (-π * s) ^ 9 * rexp (-π * s) ^ n
    rw [abs_mul, abs_mul, abs_two, abs_of_pos (a := _ ^ _) (by positivity), mul_assoc _ (_ ^ 9), ← pow_add]
    --> ⊢ 2 * |cos (2 * π * a * (↑(n + 2) + 1))| * rexp (-π * s) ^ (n + 2 + 1) ^ 2 ≤ 2 * rexp (-π * s) ^ (9 + n)
    grw [abs_cos_le_one, mul_one]
    --> ⊢ 2 * rexp (-π * s) ^ (n + 2 + 1) ^ 2 ≤ 2 * rexp (-π * s) ^ (9 + n)
    exact mul_le_mul_of_nonneg_left (pow_le_pow_of_le_one (exp_pos _).le (by linarith) (by nlinarith)) zero_le_two
  --> this : |cosKernel (↑a) s - 1 - 2 * cos (2 * π * a * (↑0 + 1)) * rexp (-π * s) ^ (0 + 1) ^ 2 - 2 * cos (2 * π * a * (↑1 + 1)) * rexp (-π * s) ^ (1 + 1) ^ 2| ≤ 3 * rexp (-π * s) ^ 9
  norm_num at this ⊢; /-> this : |cosKernel (↑a) s - 1 - 2 * cos (2 * π * a) * rexp (-(π * s)) - 2 * cos (2 * π * a * 2) * rexp (-(π * s)) ^ 4| ≤ 3 * rexp (-(π * s)) ^ 9  ⊢ |cosKernel (↑a) s - 1 - 2 * cos (2 * π * a) * rexp (-(π * s)) - 2 * cos (2 * π * a * 2) * rexp (-(π * s)) ^ 4| ≤ 3 * rexp (-(π * s)) ^ 9 -/ exact this

lemma D_big {s : ℝ} (hs : 1 ≤ s) {x y : ℝ} (hx : x = exp (-π * s)) (hy : y = exp (-π * s / 4)) :
    -(2 / √s ^ 3) ≤ Dth s ∧ Dth s ≤ 6 * x + 12 * x ^ 2 + 8 * x ^ 3 + 8 * x ^ 4 + 8 * y ^ 3 * (1 + 3 * x ^ 2 + 4 * x ^ 4) - 2 / √s ^ 3 := by
  have x1 := x_small hs
  --> x1 : rexp (-π * s) ≤ 1 / 20
  have a := cos_near 0 hs
  --> a : |cosKernel (↑0) s - 1 - 2 * cos (2 * π * 0) * rexp (-π * s) - 2 * cos (2 * π * 0 * 2) * rexp (-π * s) ^ 4| ≤ 3 * rexp (-π * s) ^ 9
  rw [← hx] at x1 a
  --> x1 : x ≤ 1 / 20
  --> a : |cosKernel (↑0) s - 1 - 2 * cos (2 * π * 0) * x - 2 * cos (2 * π * 0 * 2) * x ^ 4| ≤ 3 * x ^ 9
  have x0 : 0 < x := hx ▸ exp_pos _
  have y0 : 0 < y := hy ▸ exp_pos _
  have h : HasSum (fun n : ℕ => 2 * y * x ^ (n * (n + 1))) (evenKernel (1 / 2 : ℝ) s) := by
    refine (hasSum_int_evenKernel (1 / 2) (one_pos.trans_le hs)).nat_add_neg_add_one.congr_fun fun n => ?_
    --> n : ℕ
    --> ⊢ 2 * y * x ^ (n * (n + 1)) = rexp (-π * (↑↑n + 1 / 2) ^ 2 * s) + rexp (-π * (↑(-(↑n + 1)) + 1 / 2) ^ 2 * s)
    rw [hx, hy, ← exp_nat_mul, mul_assoc, ← exp_add, two_mul]; push_cast; /-> ⊢ rexp (-π * s / 4 + ↑n * (↑n + 1) * (-π * s)) + rexp (-π * s / 4 + ↑n * (↑n + 1) * (-π * s)) = rexp (-π * (↑n + 1 / 2) ^ 2 * s) + rexp (-π * (-(↑n + 1) + 1 / 2) ^ 2 * s) -/ congr 2 <;> ring
  have b0 := h.nonneg fun n => by positivity
  --> b0 : 0 ≤ evenKernel (↑(1 / 2)) s
  have b := geo_tail h (c := y * x ^ 6) (by positivity) x0.le x1 fun n => by
    --> n : ℕ  ⊢ |2 * y * x ^ ((n + 2) * (n + 2 + 1))| ≤ 2 * (y * x ^ 6) * x ^ n
    rw [abs_of_pos (by positivity), ← mul_assoc 2, mul_assoc _ (_ ^ 6), ← pow_add]
    --> ⊢ 2 * y * x ^ ((n + 2) * (n + 2 + 1)) ≤ 2 * y * x ^ (6 + n)
    exact mul_le_mul_of_nonneg_left (pow_le_pow_of_le_one x0.le (by linarith) (by nlinarith)) (by positivity)
  --> b : |evenKernel (↑(1 / 2)) s - 2 * y * x ^ (0 * (0 + 1)) - 2 * y * x ^ (1 * (1 + 1))| ≤ 3 * (y * x ^ 6)
  have p : ∀ k, x ^ (k + 1) ≤ x ^ k / 20 := fun k => by rw [pow_succ]; /-> k : ℕ  ⊢ x ^ k * x ≤ x ^ k / 20 -/ nlinarith [pow_pos x0 k]
  have e : evenKernel (0:ℝ) s = cosKernel (0:ℝ) s := by simp [evenKernel_eq_cosKernel_of_zero]
  simp only [mul_zero, zero_mul, cos_zero, abs_le] at a b
  --> a : -(3 * x ^ 9) ≤ cosKernel (↑0) s - 1 - 2 * 1 * x - 2 * 1 * x ^ 4 ∧ cosKernel (↑0) s - 1 - 2 * 1 * x - 2 * 1 * x ^ 4 ≤ 3 * x ^ 9
  --> b : -(3 * (y * x ^ 6)) ≤ evenKernel (↑(1 / 2)) s - 2 * y * x ^ 0 - 2 * y * x ^ (1 * (1 + 1)) ∧ evenKernel (↑(1 / 2)) s - 2 * y * x ^ 0 - 2 * y * x ^ (1 * (1 + 1)) ≤ 3 * (y * x ^ 6)
  have P := And.intro (p 1) ⟨p 2, p 3, p 4, p 5, p 6, p 7, p 8, p 9, p 10, And.intro (p 11) (pow_pos x0 12)⟩ (b := _ ∧ _ ∧ _ ∧ _ ∧ _ ∧ _ ∧ _ ∧ _ ∧ _ ∧ _)
  --> P : x ^ (1 + 1) ≤ x ^ 1 / 20 ∧ x ^ (2 + 1) ≤ x ^ 2 / 20 ∧ x ^ (3 + 1) ≤ x ^ 3 / 20 ∧ x ^ (4 + 1) ≤ x ^ 4 / 20 ∧ x ^ (5 + 1) ≤ x ^ 5 / 20 ∧ x ^ (6 + 1) ≤ x ^ 6 / 20 ∧ x ^ (7 + 1) ≤ x ^ 7 / 20 ∧ x ^ (8 + 1) ≤ x ^ 8 / 20 ∧ x ^ (9 + 1) ≤ x ^ 9 / 20 ∧ x ^ (10 + 1) ≤ x ^ 10 / 20 ∧ x ^ (11 + 1) ≤ x ^ 11 / 20 ∧ 0 < x ^ 12
  norm_num only at P b
  --> P : x ^ 2 ≤ x ^ 1 / 20 ∧ x ^ 3 ≤ x ^ 2 / 20 ∧ x ^ 4 ≤ x ^ 3 / 20 ∧ x ^ 5 ≤ x ^ 4 / 20 ∧ x ^ 6 ≤ x ^ 5 / 20 ∧ x ^ 7 ≤ x ^ 6 / 20 ∧ x ^ 8 ≤ x ^ 7 / 20 ∧ x ^ 9 ≤ x ^ 8 / 20 ∧ x ^ 10 ≤ x ^ 9 / 20 ∧ x ^ 11 ≤ x ^ 10 / 20 ∧ x ^ 12 ≤ x ^ 11 / 20 ∧ 0 < x ^ 12
  --> b : -(3 * (y * x ^ 6)) ≤ … - 2 * y * x ^ 2 ∧ … - 2 * y * x ^ 2 ≤ 3 * (y * x ^ 6)
  have a1 : 1 ≤ cosKernel (0:ℝ) s := by linarith
  have a2 := pow_le_pow_left₀ (by linarith) (show cosKernel (0:ℝ) s ≤ 1 + 2 * x + 21 / 10 * x ^ 4 by linarith) 3
  --> a2 : cosKernel (↑0) s ^ 3 ≤ (1 + 2 * x + 21 / 10 * x ^ 4) ^ 3
  have b2 := pow_le_pow_left₀ b0 (show evenKernel (1 / 2 : ℝ) s ≤ 2 * y * (1 + x ^ 2 + x ^ 4 / 10) by linarith [mul_le_mul_of_nonneg_left (show 15 * x ^ 6 ≤ x ^ 4 by linarith) y0.le]) 3
  --> b2 : evenKernel (↑(1 / 2)) s ^ 3 ≤ (2 * y * (1 + x ^ 2 + x ^ 4 / 10)) ^ 3
  have b3 := mul_le_mul_of_nonneg_left (show (1 + x ^ 2 + x ^ 4 / 10) ^ 3 ≤ 1 + 3 * x ^ 2 + 4 * x ^ 4 by linarith) (pow_pos y0 3).le
  --> b3 : y ^ 3 * (1 + x ^ 2 + x ^ 4 / 10) ^ 3 ≤ y ^ 3 * (1 + 3 * x ^ 2 + 4 * x ^ 4)
  rw [Dth, e]
  --> ⊢ -(2 / √s ^ 3) ≤ cosKernel (↑0) s ^ 3 + evenKernel (↑(1 / 2)) s ^ 3 - 1 - 2 / √s ^ 3 ∧ cosKernel (↑0) s ^ 3 + evenKernel (↑(1 / 2)) s ^ 3 - 1 - 2 / √s ^ 3 ≤ …
  constructor <;> linarith [one_le_pow₀ (n := 3) a1, pow_nonneg b0 3]

lemma D_small {s : ℝ} (s0 : 0 < s) (hs : s ≤ 1) {x : ℝ} (hx : x = exp (-π * (1 / s))) : |Dth s + 1| ≤ (24 * x ^ 2 + 13 * x ^ 4) / √s ^ 3 := by
  have hs := (one_le_div s0).2 hs
  --> hs : 1 ≤ 1 / s
  have x1 := x_small hs
  --> x1 : rexp (-π * (1 / s)) ≤ 1 / 20
  have a := cos_near 0 hs
  --> a : |cosKernel (↑0) (1 / s) - 1 - 2 * cos (2 * π * 0) * rexp (-π * (1 / s)) - 2 * cos (2 * π * 0 * 2) * rexp (-π * (1 / s)) ^ 4| ≤ 3 * rexp (-π * (1 / s)) ^ 9
  have b := cos_near (1 / 2) hs
  --> b : |cosKernel (↑(1 / 2)) (1 / s) - 1 - 2 * cos (2 * π * (1 / 2)) * rexp (-π * (1 / s)) - 2 * cos (2 * π * (1 / 2) * 2) * rexp (-π * (1 / s)) ^ 4| ≤ 3 * rexp (-π * (1 / s)) ^ 9
  rw [← hx] at x1 a b
  --> x1 : x ≤ 1 / 20
  --> a : |cosKernel (↑0) (1 / s) - 1 - 2 * cos (2 * π * 0) * x - 2 * cos (2 * π * 0 * 2) * x ^ 4| ≤ 3 * x ^ 9
  --> b : |cosKernel (↑(1 / 2)) (1 / s) - 1 - 2 * cos (2 * π * (1 / 2)) * x - 2 * cos (2 * π * (1 / 2) * 2) * x ^ 4| ≤ 3 * x ^ 9
  have x0 : 0 < x := hx ▸ exp_pos _
  rw [show 2 * π * (1 / 2) = π by ring, mul_comm π, cos_two_pi, cos_pi] at b
  --> b : |cosKernel (↑(1 / 2)) (1 / s) - 1 - 2 * -1 * x - 2 * 1 * x ^ 4| ≤ 3 * x ^ 9
  simp only [mul_zero, zero_mul, cos_zero, abs_le] at a b
  --> a : -(3 * x ^ 9) ≤ cosKernel (↑0) (1 / s) - 1 - 2 * 1 * x - 2 * 1 * x ^ 4 ∧ cosKernel (↑0) (1 / s) - 1 - 2 * 1 * x - 2 * 1 * x ^ 4 ≤ 3 * x ^ 9
  --> b : -(3 * x ^ 9) ≤ … ∧ cosKernel (↑(1 / 2)) (1 / s) - 1 - 2 * -1 * x - 2 * 1 * x ^ 4 ≤ 3 * x ^ 9
  have p : ∀ k, x ^ (k + 1) ≤ x ^ k / 20 := fun k => by rw [pow_succ]; nlinarith [pow_pos x0 k]
  have P := And.intro (p 1) ⟨p 2, p 3, p 4, p 5, p 6, p 7, p 8, p 9, p 10, And.intro (p 11) (pow_pos x0 12)⟩ (b := _ ∧ _ ∧ _ ∧ _ ∧ _ ∧ _ ∧ _ ∧ _ ∧ _ ∧ _)
  --> P : x ^ (1 + 1) ≤ x ^ 1 / 20 ∧ x ^ (2 + 1) ≤ x ^ 2 / 20 ∧ x ^ (3 + 1) ≤ x ^ 3 / 20 ∧ x ^ (4 + 1) ≤ x ^ 4 / 20 ∧ x ^ (5 + 1) ≤ x ^ 5 / 20 ∧ x ^ (6 + 1) ≤ x ^ 6 / 20 ∧ x ^ (7 + 1) ≤ x ^ 7 / 20 ∧ x ^ (8 + 1) ≤ x ^ 8 / 20 ∧ x ^ (9 + 1) ≤ x ^ 9 / 20 ∧ x ^ (10 + 1) ≤ x ^ 10 / 20 ∧ x ^ (11 + 1) ≤ x ^ 11 / 20 ∧ 0 < x ^ 12
  norm_num only at P
  --> P : x ^ 2 ≤ x ^ 1 / 20 ∧ x ^ 3 ≤ x ^ 2 / 20 ∧ x ^ 4 ≤ x ^ 3 / 20 ∧ x ^ 5 ≤ x ^ 4 / 20 ∧ x ^ 6 ≤ x ^ 5 / 20 ∧ x ^ 7 ≤ x ^ 6 / 20 ∧ x ^ 8 ≤ x ^ 7 / 20 ∧ x ^ 9 ≤ x ^ 8 / 20 ∧ x ^ 10 ≤ x ^ 9 / 20 ∧ x ^ 11 ≤ x ^ 10 / 20 ∧ x ^ 12 ≤ x ^ 11 / 20 ∧ 0 < x ^ 12
  have e : Dth s + 1 = (cosKernel (0:ℝ) (1 / s) ^ 3 + cosKernel (1 / 2 : ℝ) (1 / s) ^ 3 - 2) / √s ^ 3 := by
    rw [Dth, evenKernel_functional_equation, evenKernel_functional_equation, ← sqrt_eq_rpow]; /-> ⊢ (1 / √s * cosKernel (↑0) (1 / s)) ^ 3 + (1 / √s * cosKernel (↑(1 / 2)) (1 / s)) ^ 3 - 1 - 2 / √s ^ 3 + 1 = … -/ ring
  rw [e, abs_div, abs_of_pos (a := _ ^ 3) (by positivity)]
  --> ⊢ |cosKernel (↑0) (1 / s) ^ 3 + cosKernel (↑(1 / 2)) (1 / s) ^ 3 - 2| / √s ^ 3 ≤ (24 * x ^ 2 + 13 * x ^ 4) / √s ^ 3
  gcongr
  --> ⊢ |cosKernel (↑0) (1 / s) ^ 3 + cosKernel (↑(1 / 2)) (1 / s) ^ 3 - 2| ≤ 24 * x ^ 2 + 13 * x ^ 4
  generalize cosKernel (0:ℝ) (1 / s) = A at *; generalize cosKernel (1 / 2 : ℝ) (1 / s) = B at *
  --> A : ℝ
  --> a : -(3 * x ^ 9) ≤ A - 1 - 2 * 1 * x - 2 * 1 * x ^ 4 ∧ A - 1 - 2 * 1 * x - 2 * 1 * x ^ 4 ≤ 3 * x ^ 9
  --> B : ℝ
  --> b : -(3 * x ^ 9) ≤ B - 1 - 2 * -1 * x - 2 * 1 * x ^ 4 ∧ B - 1 - 2 * -1 * x - 2 * 1 * x ^ 4 ≤ 3 * x ^ 9
  --> e : Dth s + 1 = (A ^ 3 + B ^ 3 - 2) / √s ^ 3  ⊢ |A ^ 3 + B ^ 3 - 2| ≤ 24 * x ^ 2 + 13 * x ^ 4
  have m : ∀ a b : ℝ, a ≤ b → a ^ 3 ≤ b ^ 3 := fun a b h => (Odd.strictMono_pow (by decide)).monotone h
  have a1 := m A (1 + 2 * x + 21 / 10 * x ^ 4) (by linarith)
  --> a1 : A ^ 3 ≤ (1 + 2 * x + 21 / 10 * x ^ 4) ^ 3
  have a2 := m (1 + 2 * x) A (by linarith)
  --> a2 : (1 + 2 * x) ^ 3 ≤ A ^ 3
  have b1 := m B (1 - 2 * x + 21 / 10 * x ^ 4) (by linarith)
  --> b1 : B ^ 3 ≤ (1 - 2 * x + 21 / 10 * x ^ 4) ^ 3
  have b2 := m (1 - 2 * x) B (by linarith)
  --> b2 : (1 - 2 * x) ^ 3 ≤ B ^ 3
  rw [abs_le]; /-> ⊢ -(24 * x ^ 2 + 13 * x ^ 4) ≤ A ^ 3 + B ^ 3 - 2 ∧ A ^ 3 + B ^ 3 - 2 ≤ 24 * x ^ 2 + 13 * x ^ 4 -/ constructor <;> linarith

lemma exp_inv_le {a : ℝ} (ha : 0 < a) : exp (-a) ≤ 1 / a := by
  rw [exp_neg, one_div]; gcongr; /-> ⊢ a ≤ rexp a -/ linarith [add_one_le_exp a]

lemma D_zero {s : ℝ} (s0 : 0 < s) (hs : s ≤ 1) : |Dth s + 1| ≤ 37 * √s := by
  have : exp (-π * (1 / s)) ≤ s := by
    grw [neg_mul, exp_inv_le (by positivity)]
    --> ⊢ 1 / (π * (1 / s)) ≤ s
    field_simp; /-> ⊢ 1 ≤ π -/ linarith [pi_gt_three]
  grw [D_small s0 hs rfl, this, pow_le_pow_of_le_one s0.le hs (show 2 ≤ 4 by norm_num)]
  --> ⊢ (24 * s ^ 2 + 13 * s ^ 2) / √s ^ 3 ≤ 37 * √s
  rw [div_le_iff₀ (by positivity)]; /-> ⊢ 24 * s ^ 2 + 13 * s ^ 2 ≤ 37 * √s * √s ^ 3 -/ nlinarith [sq_sqrt s0.le]

lemma D_bound {s : ℝ} (s0 : 0 < s) : |Dth s| ≤ 400 * (1 + s)⁻¹ := by
  rcases le_total s 1 with h | h
  --> h : s ≤ 1
  · have a := abs_le.1 (D_zero s0 h)
    --> a : -(37 * √s) ≤ Dth s + 1 ∧ Dth s + 1 ≤ 37 * √s
    have : 200 ≤ 400 * (1 + s)⁻¹ := by field_simp; /-> ⊢ 200 * (1 + s) ≤ 400 -/ linarith
    rw [abs_le]; /-> ⊢ -(400 * (1 + s)⁻¹) ≤ Dth s ∧ Dth s ≤ 400 * (1 + s)⁻¹ -/ constructor <;> linarith [sqrt_le_one.2 h]
  --> h : 1 ≤ s
  obtain ⟨a, b⟩ := D_big h rfl rfl
  --> a : -(2 / √s ^ 3) ≤ Dth s
  --> b : Dth s ≤ 6 * rexp (-π * s) + 12 * rexp (-π * s) ^ 2 + 8 * rexp (-π * s) ^ 3 + 8 * rexp (-π * s) ^ 4 + 8 * rexp (-π * s / 4) ^ 3 * (1 + 3 * rexp (-π * s) ^ 2 + 4 * rexp (-π * s) ^ 4) - 2 / √s ^ 3
  have x1 : exp (-π * s) ≤ 1 := (x_small h).trans (by norm_num)
  have e : ∀ a ≥ s, exp (-a) ≤ 1 / s := fun a ha => by grw [← exp_inv_le s0, ha]
  have x2 : exp (-π * s) ≤ 1 / s := by rw [neg_mul]; /-> ⊢ rexp (-(π * s)) ≤ 1 / s -/ exact e _ (by nlinarith [pi_gt_three])
  have y2 : exp (-π * s / 4) ^ 3 ≤ 1 / s := by rw [← exp_nat_mul, ← neg_neg (_ * (_ / _))]; /-> ⊢ rexp (- -(↑3 * (-π * s / 4))) ≤ 1 / s -/ exact e _ (by push_cast; /-> ⊢ -(3 * (-π * s / 4)) ≥ s -/ nlinarith [pi_gt_three])
  have p : ∀ k, k ≠ 0 → exp (-π * s) ^ k ≤ 1 / s := fun k hk => (pow_le_of_le_one (exp_pos _).le x1 hk).trans x2
  have c : 8 * exp (-π * s / 4) ^ 3 * (1 + 3 * exp (-π * s) ^ 2 + 4 * exp (-π * s) ^ 4) ≤ 8 * (1 / s) * (1 + 3 * 1 ^ 2 + 4 * 1 ^ 4) := by gcongr
  have d : 2 / √s ^ 3 ≤ 2 * (1 / s) := by rw [mul_one_div]; gcongr; /-> ⊢ s ≤ √s ^ 3 -/ nlinarith [sq_sqrt s0.le, one_le_sqrt.2 h]
  have f : 1 / s ≤ 2 * (1 + s)⁻¹ := by field_simp; /-> ⊢ 1 + s ≤ s * 2 -/ linarith
  rw [abs_le]; constructor <;> linarith [p 2 (by simp), p 3 (by simp), p 4 (by simp), show 0 ≤ 2 / √s ^ 3 by positivity]

lemma D_cont : ContinuousOn Dth (Set.Ioi 0) :=
  ((((continuousOn_evenKernel _).pow 3).add ((continuousOn_evenKernel _).pow 3)).sub continuousOn_const).sub
    (continuousOn_const.div (by fun_prop) fun s (hs : 0 < s) => by positivity)

def Mad (e : ℝ) : ℝ := ∫ t in Set.Ioi (0:ℝ), 2 * Dth (t ^ 2 + e)

lemma Mad_dom {e : ℝ} (he : 0 ≤ e) : ∀ᵐ t ∂volume.restrict (Set.Ioi (0:ℝ)), ‖2 * Dth (t ^ 2 + e)‖ ≤ 2 * (400 * (1 + t ^ 2)⁻¹) :=
  ae_restrict_of_forall_mem measurableSet_Ioi fun t (ht : 0 < t) => by
    --> ⊢ ‖2 * Dth (t ^ 2 + e)‖ ≤ 2 * (400 * (1 + t ^ 2)⁻¹)
    rw [norm_eq_abs, abs_mul, abs_two]
    --> ⊢ 2 * |Dth (t ^ 2 + e)| ≤ 2 * (400 * (1 + t ^ 2)⁻¹)
    grw [D_bound (by positivity)]
    --> ⊢ 2 * (400 * (1 + (t ^ 2 + e))⁻¹) ≤ 2 * (400 * (1 + t ^ 2)⁻¹)
    gcongr; /-> ⊢ t ^ 2 ≤ t ^ 2 + e -/ linarith

lemma Mad_int {e : ℝ} (he : 0 ≤ e) : IntegrableOn (fun t => 2 * Dth (t ^ 2 + e)) (Set.Ioi 0) :=
  ((integrable_inv_one_add_sq.const_mul 400).const_mul 2).integrableOn.mono'
    ((continuousOn_const.mul (D_cont.comp (f := fun t => t ^ 2 + e) (by fun_prop) fun t (ht : 0 < t) => show 0 < t ^ 2 + e by positivity)).aestronglyMeasurable measurableSet_Ioi) (Mad_dom he)

lemma Mad_lim : Tendsto Mad (𝓝[>] 0) (𝓝 (Mad 0)) :=
  tendsto_integral_filter_of_dominated_convergence _ (eventually_nhdsWithin_of_forall fun e he => (Mad_int (le_of_lt he)).1)
    (eventually_nhdsWithin_of_forall fun e he => Mad_dom (le_of_lt he)) ((integrable_inv_one_add_sq.const_mul 400).const_mul 2).integrableOn
    (ae_restrict_of_forall_mem measurableSet_Ioi fun t (ht : 0 < t) =>
      (((D_cont.continuousAt (Ioi_mem_nhds (show 0 < t ^ 2 + 0 by positivity))).tendsto.comp (tendsto_id.const_add (t ^ 2))).const_mul 2).mono_left nhdsWithin_le_nhds)

lemma D_lim : Tendsto Dth (𝓝[>] 0) (𝓝 (-1)) := by
  rw [tendsto_iff_norm_sub_tendsto_zero]
  --> ⊢ Tendsto (fun e => ‖Dth e - -1‖) (𝓝[>] 0) (𝓝 0)
  refine squeeze_zero' (g := fun s => 37 * √s) (Eventually.of_forall fun _ => norm_nonneg _) ?_ ((Continuous.tendsto' (by fun_prop) _ _ (by simp)).mono_left nhdsWithin_le_nhds)
  --> ⊢ ∀ᶠ (t : ℝ) in 𝓝[>] 0, ‖Dth t - -1‖ ≤ 37 * √t
  filter_upwards [Ioo_mem_nhdsGT zero_lt_one] with s hs
  --> s : ℝ;  hs : s ∈ Set.Ioo 0 1  ⊢ ‖Dth s - -1‖ ≤ 37 * √s
  simpa using D_zero hs.1 hs.2.le

/-- An upper bound on twice the Madelung energy at density 2. -/
def madUp : ℝ := 12 * exp (-2 * π) / π + 13 * exp (-4 * π) / (4 * π) - 4 +
  (6 * tail 1 + 12 * tail 2 + 8 * tail 3 + 8 * tail 4 + 8 * tail (3 / 4) + 24 * tail (11 / 4) + 32 * tail (19 / 4))

lemma Mad_le : Mad 0 ≤ madUp := by
  have I := Mad_int le_rfl
  --> I : IntegrableOn (fun t => 2 * Dth (t ^ 2 + 0)) (Set.Ioi 0) volume
  simp only [Mad, add_zero] at I ⊢
  --> I : IntegrableOn (fun t => 2 * Dth (t ^ 2)) (Set.Ioi 0) volume
  --> ⊢ ∫ (t : ℝ) in Set.Ioi 0, 2 * Dth (t ^ 2) ≤ madUp
  have sp := intervalIntegral.integral_Ioi_sub_Ioi I zero_le_one
  --> sp : ∫ (x : ℝ) in Set.Ioi 0, 2 * Dth (x ^ 2) ∂volume - ∫ (x : ℝ) in Set.Ioi 1, 2 * Dth (x ^ 2) ∂volume = ∫ (x : ℝ) in 0..1, 2 * Dth (x ^ 2)
  have g : ∀ t > 0, expNegInvGlue (t ^ 2 / π) = exp (-π * (1 / t ^ 2)) := fun t ht => by
    --> t : ℝ;  ht : t > 0  ⊢ expNegInvGlue (t ^ 2 / π) = rexp (-π * (1 / t ^ 2))
    rw [expNegInvGlue, if_neg (not_le.2 (by positivity))]; congr 1; /-> ⊢ -(t ^ 2 / π)⁻¹ = -π * (1 / t ^ 2) -/ field_simp
  have cg : Continuous expNegInvGlue := (expNegInvGlue.contDiff (n := 0)).continuous
  have dg : ∀ t > 0, HasDerivAt (fun t => expNegInvGlue (t ^ 2 / π)) (exp (-π * (1 / t ^ 2)) * (2 * π / t ^ 3)) t := fun t ht => by
    --> t : ℝ;  ht : t > 0
    --> ⊢ HasDerivAt (fun t => expNegInvGlue (t ^ 2 / π)) (rexp (-π * (1 / t ^ 2)) * (2 * π / t ^ 3)) t
    refine ((((hasDerivAt_const t (1:ℝ)).fun_div (hasDerivAt_pow 2 t) (by positivity)).const_mul (-π)).exp.congr_of_eventuallyEq ((lt_mem_nhds ht).mono g)).congr_deriv ?_
    --> ⊢ rexp (-π * (1 / t ^ 2)) * (-π * ((0 * t ^ 2 - 1 * (↑2 * t ^ (2 - 1))) / (t ^ 2) ^ 2)) = rexp (-π * (1 / t ^ 2)) * (2 * π / t ^ 3)
    congr 1; norm_num; /-> ⊢ -(π * (-(2 * t) / (t ^ 2) ^ 2)) = 2 * π / t ^ 3 -/ field_simp
  have h1 := intervalIntegral.integral_le_sub_of_hasDeriv_right_of_le (a := 0) (b := 1) (φ := fun t => 2 * Dth (t ^ 2))
    (g := fun t => 12 / π * expNegInvGlue (t ^ 2 / π) ^ 2 + 13 / (4 * π) * expNegInvGlue (t ^ 2 / π) ^ 4 - 2 * t) zero_le_one (Continuous.continuousOn (by fun_prop))
    (fun t ht => (((((dg t ht.1).fun_pow 2).const_mul _).fun_add (((dg t ht.1).fun_pow 4).const_mul _)).fun_sub ((hasDerivAt_id' t).const_mul 2)).hasDerivWithinAt)
    ((integrableOn_Icc_iff_integrableOn_Ioc).2 (I.mono_set Set.Ioc_subset_Ioi_self)) fun t ⟨t0, t1⟩ => by
      --> t : ℝ;  x✝ : t ∈ Set.Ioo 0 1;  t0 : 0 < t;  t1 : t < 1
      --> ⊢ 2 * Dth (t ^ 2) ≤ 12 / π * (↑2 * expNegInvGlue (t ^ 2 / π) ^ (2 - 1) * (rexp (-π * (1 / t ^ 2)) * (2 * π / t ^ 3))) + 13 / (4 * π) * (↑4 * expNegInvGlue (t ^ 2 / π) ^ (4 - 1) * (rexp (-π * (1 / t ^ 2)) * (2 * π / t ^ 3))) - 2 * 1
      have := le_sub_iff_add_le.2 (abs_le.1 (D_small (pow_pos t0 2) (pow_le_one₀ t0.le t1.le) rfl)).2
      --> this : Dth (t ^ 2) ≤ (24 * rexp (-π * (1 / t ^ 2)) ^ 2 + 13 * rexp (-π * (1 / t ^ 2)) ^ 4) / √(t ^ 2) ^ 3 - 1
      rw [sqrt_sq t0.le] at this
      --> this : Dth (t ^ 2) ≤ (24 * rexp (-π * (1 / t ^ 2)) ^ 2 + 13 * rexp (-π * (1 / t ^ 2)) ^ 4) / t ^ 3 - 1
      grw [this, g t t0]
      --> ⊢ 2 * ((24 * rexp (-π * (1 / t ^ 2)) ^ 2 + 13 * rexp (-π * (1 / t ^ 2)) ^ 4) / t ^ 3 - 1) ≤ 12 / π * (↑2 * rexp (-π * (1 / t ^ 2)) ^ (2 - 1) * …) + 13 / (4 * π) * (↑4 * rexp (-π * (1 / t ^ 2)) ^ (4 - 1) * …) - 2 * 1
      generalize exp (-π * (1 / t ^ 2)) = x
      --> x : ℝ
      --> ⊢ 2 * ((24 * x ^ 2 + 13 * x ^ 4) / t ^ 3 - 1) ≤ 12 / π * (↑2 * x ^ (2 - 1) * (x * (2 * π / t ^ 3))) + 13 / (4 * π) * (↑4 * x ^ (4 - 1) * (x * (2 * π / t ^ 3))) - 2 * 1
      apply le_of_eq; norm_num; field_simp; /-> ⊢ x ^ 2 * (24 + x ^ 2 * 13) - t ^ 3 = x ^ 2 * (2 * 12 + x ^ 2 * 13) - t ^ 3 -/ ring
  --> h1 : ∫ (y : ℝ) in 0..1, 2 * Dth (y ^ 2) ≤ 12 / π * expNegInvGlue (1 ^ 2 / π) ^ 2 + 13 / (4 * π) * expNegInvGlue (1 ^ 2 / π) ^ 4 - 2 * 1 - (12 / π * expNegInvGlue (0 ^ 2 / π) ^ 2 + 13 / (4 * π) * expNegInvGlue (0 ^ 2 / π) ^ 4 - 2 * 0)
  rw [g 1 one_pos, ← exp_nat_mul, ← exp_nat_mul] at h1
  --> h1 : ∫ (y : ℝ) in 0..1, 2 * Dth (y ^ 2) ≤ 12 / π * rexp (↑2 * (-π * (1 / 1 ^ 2))) + 13 / (4 * π) * rexp (↑4 * (-π * (1 / 1 ^ 2))) - 2 * 1 - …
  let c : Fin 7 → ℝ := ![6, 12, 8, 8, 8, 24, 32]
  let k : Fin 7 → ℕ := ![4, 8, 12, 16, 3, 11, 19]
  have k0 : ∀ i, (0:ℝ) < k i / 4 := fun i => by fin_cases i <;> simp [k]
  have ik := fun i => (((integrable_exp_neg_mul_sq (mul_pos pi_pos (k0 i))).const_mul 2).const_mul (c i)).integrableOn (s := Set.Ioi 1)
  --> ik : ∀ (i : Fin 7), IntegrableOn (fun x => c i * (2 * rexp (-(π * (↑(k i) / 4)) * x ^ 2))) (Set.Ioi 1) volume
  have i3 := (integrableOn_Ioi_rpow_of_lt (a := -3) (by norm_num) one_pos).const_mul 4
  --> i3 : Integrable (fun x => 4 * x ^ (-3)) (volume.restrict (Set.Ioi 1))
  have h2 := setIntegral_mono_on (I.mono_set (Set.Ioi_subset_Ioi zero_le_one)) ((integrable_finset_sum univ fun i _ => ik i).sub' i3) measurableSet_Ioi fun t (ht : 1 < t) => by
    --> t : ℝ;  ht : 1 < t
    --> ⊢ 2 * Dth (t ^ 2) ≤ ∑ i, c i * (2 * rexp (-(π * (↑(k i) / 4)) * t ^ 2)) - 4 * t ^ (-3)
    have e : ∀ k : ℕ, exp (-(π * (k / 4)) * t ^ 2) = exp (-π * t ^ 2 / 4) ^ k := fun k => by rw [← exp_nat_mul]; congr 1; /-> k0 : ∀ (i : Fin 7), 0 < ↑(k✝ i) / 4;  ik : ∀ (i : Fin 7), IntegrableOn (fun x => c i * (2 * rexp (-(π * (↑(k✝ i) / 4)) * x ^ 2))) (Set.Ioi 1) volume;  k : ℕ  ⊢ -(π * (↑k / 4)) * t ^ 2 = ↑k * (-π * t ^ 2 / 4) -/ ring
    grw [(D_big (one_le_pow₀ (n := 2) ht.le) (x := exp (-π * t ^ 2 / 4) ^ 4) (by rw [← e]; norm_num) rfl).2]
    --> ⊢ 2 * (6 * rexp (-π * t ^ 2 / 4) ^ 4 + 12 * (rexp (-π * t ^ 2 / 4) ^ 4) ^ 2 + 8 * (rexp (-π * t ^ 2 / 4) ^ 4) ^ 3 + 8 * (rexp (-π * t ^ 2 / 4) ^ 4) ^ 4 + 8 * rexp (-π * t ^ 2 / 4) ^ 3 * (1 + 3 * (rexp (-π * t ^ 2 / 4) ^ 4) ^ 2 + 4 * (rexp (-π * t ^ 2 / 4) ^ 4) ^ 4) - 2 / √(t ^ 2) ^ 3) ≤ …
    simp only [e]
    --> ⊢ … ≤ ∑ x, c x * (2 * rexp (-π * t ^ 2 / 4) ^ k x) - 4 * t ^ (-3)
    generalize exp (-π * t ^ 2 / 4) = y
    --> y : ℝ
    --> ⊢ 2 * (6 * y ^ 4 + 12 * (y ^ 4) ^ 2 + 8 * (y ^ 4) ^ 3 + 8 * (y ^ 4) ^ 4 + 8 * y ^ 3 * (1 + 3 * (y ^ 4) ^ 2 + 4 * (y ^ 4) ^ 4) - 2 / √(t ^ 2) ^ 3) ≤ ∑ x, c x * (2 * y ^ k x) - 4 * t ^ (-3)
    rw [sqrt_sq (by linarith)]
    --> ⊢ 2 * (… - 2 / t ^ 3) ≤ …
    apply le_of_eq; simp [Fin.sum_univ_succ, c, k]; /-> ⊢ … = 6 * (2 * y ^ 4) + (12 * (2 * y ^ 8) + (8 * (2 * y ^ 12) + (8 * (2 * y ^ 16) + (8 * (2 * y ^ 3) + (24 * (2 * y ^ 11) + 32 * (2 * y ^ 19)))))) - 4 * (t ^ 3)⁻¹ -/ ring
  --> h2 : ∫ (x : ℝ) in Set.Ioi 1, 2 * Dth (x ^ 2) ≤ ∫ (x : ℝ) in Set.Ioi 1, ∑ i, c i * (2 * rexp (-(π * (↑(k i) / 4)) * x ^ 2)) - 4 * x ^ (-3)
  rw [integral_sub (integrable_finset_sum univ fun i _ => ik i) i3, integral_finset_sum _ fun i _ => ik i, integral_const_mul 4, integral_Ioi_rpow_of_lt (by norm_num) one_pos] at h2
  --> h2 : … ≤ (∑ i, ∫ (a : ℝ) in Set.Ioi 1, c i * (2 * rexp (-(π * (↑(k i) / 4)) * a ^ 2))) - 4 * (-1 ^ (-3 + 1) / (-3 + 1))
  simp only [integral_const_mul (c _), tail_eq (k0 _)] at h2
  --> h2 : ∫ (x : ℝ) in Set.Ioi 1, 2 * Dth (x ^ 2) ≤ ∑ x, c x * tail (↑(k x) / 4) - 4 * (-1 ^ (-3 + 1) / (-3 + 1))
  generalize ∫ t in Set.Ioi (1:ℝ), 2 * Dth (t ^ 2) = A at *
  --> A : ℝ;  sp : ∫ (x : ℝ) in Set.Ioi 0, 2 * Dth (x ^ 2) ∂volume - A = ∫ (x : ℝ) in 0..1, 2 * Dth (x ^ 2)
  --> h2 : A ≤ ∑ x, c x * tail (↑(k x) / 4) - 4 * (-1 ^ (-3 + 1) / (-3 + 1))
  generalize ∫ t in (0:ℝ)..1, 2 * Dth (t ^ 2) = B at *
  --> B : ℝ
  --> h1 : B ≤ 12 / π * rexp (↑2 * (-π * (1 / 1 ^ 2))) + 13 / (4 * π) * rexp (↑4 * (-π * (1 / 1 ^ 2))) - 2 * 1 - (12 / π * expNegInvGlue (0 ^ 2 / π) ^ 2 + 13 / (4 * π) * expNegInvGlue (0 ^ 2 / π) ^ 4 - 2 * 0)
  --> sp : ∫ (x : ℝ) in Set.Ioi 0, 2 * Dth (x ^ 2) ∂volume - A = B
  norm_num [Fin.sum_univ_succ, c, k] at h1 h2
  --> h1 : B ≤ 12 / π * rexp (-(2 * π)) + 13 / (4 * π) * rexp (-(4 * π)) - 2
  --> h2 : A ≤ 6 * tail 1 + (12 * tail 2 + (8 * tail 3 + (8 * tail 4 + (8 * tail (3 / 4) + (24 * tail (11 / 4) + 32 * tail (19 / 4)))))) - 2
  simp only [madUp, neg_mul]
  --> ⊢ … ≤ 12 * rexp (-(2 * π)) / π + 13 * rexp (-(4 * π)) / (4 * π) - 4 + (6 * tail 1 + 12 * tail 2 + 8 * tail 3 + 8 * tail 4 + 8 * tail (3 / 4) + 24 * tail (11 / 4) + 32 * tail (19 / 4))
  linear_combination sp + h1 + h2

end BH
end
open MeasureTheory
noncomputable section
namespace BH
open Finset ENNReal Filter Topology

/-! ## Random pieces of crystal -/

/-- Some random finite configuration has density `f` and mean pair energy at most `E`, in dual form. -/
def Ach (w f : Space → ℝ≥0∞) (E : ℝ≥0∞) : Prop := ∀ (U V : Space → ℝ≥0∞) (A B : ℝ≥0∞), Measurable U → Measurable V →
  E + (∫⁻ x, f x * U x) + A < (∫⁻ x, f x * V x) + B → ∃ S : Finset Space, pr w S id + ∑ x ∈ S, U x + A < ∑ x ∈ S, V x + B

lemma pr_union {M : Type} [CommSemiring M] {w : Space → M} (ev : ∀ x y, w (x - y) = w (y - x)) {S T : Finset Space} (h : Disjoint S T) :
    pr w (S ∪ T) id = pr w S id + pr w T id + 2 * ∑ x ∈ T, ∑ y ∈ S, w (x - y) := by
  have k : ∀ S T : Finset Space, Disjoint S T → ∑ x ∈ S, ∑ y ∈ (S ∪ T).erase x, w (x - y) = pr w S id + ∑ x ∈ S, ∑ y ∈ T, w (x - y) := fun S T h => by
    --> h✝ : Disjoint S✝ T✝
    --> ⊢ ∑ x ∈ S, ∑ y ∈ (S ∪ T).erase x, w (x - y) = pr w S id + ∑ x ∈ S, ∑ y ∈ T, w (x - y)
    rw [pr, ← sum_add_distrib]
    --> ⊢ ∑ x ∈ S, ∑ y ∈ (S ∪ T).erase x, w (x - y) = ∑ x ∈ S, (∑ b ∈ S.erase x, w (id x - id b) + ∑ y ∈ T, w (x - y))
    exact sum_congr rfl fun x hx => by rw [erase_union_distrib, erase_eq_of_notMem (disjoint_left.1 h hx), sum_union (h.mono_left (erase_subset _ _))]; /-> x : Space;  hx : x ∈ S  ⊢ ∑ x_1 ∈ S.erase x, w (x - x_1) + ∑ x_1 ∈ T, w (x - x_1) = ∑ b ∈ S.erase x, w (id x - id b) + ∑ y ∈ T, w (x - y) -/ rfl
  rw [pr, sum_union h]; simp only [id]
  --> ⊢ ∑ x ∈ S, ∑ x_1 ∈ (S ∪ T).erase x, w (x - x_1) + ∑ x ∈ T, ∑ x_1 ∈ (S ∪ T).erase x, w (x - x_1) = …
  rw [k S T h, union_comm, k T S h.symm, sum_comm, sum_congr rfl fun x _ => sum_congr rfl fun y _ => ev y x]; /-> ⊢ pr w S id + ∑ x ∈ T, ∑ y ∈ S, w (x - y) + (pr w T id + ∑ x ∈ T, ∑ y ∈ S, w (x - y)) = … -/ ring

lemma pr_insert {M : Type} [CommSemiring M] {w : Space → M} (ev : ∀ x y, w (x - y) = w (y - x)) {S : Finset Space} {a} (h : a ∉ S) :
    pr w (insert a S) id = pr w S id + 2 * ∑ x ∈ S, w (x - a) := by
  rw [insert_eq, pr_union ev (by simpa)]; /-> ⊢ pr w {a} id + pr w S id + 2 * ∑ x ∈ S, ∑ y ∈ {a}, w (x - y) = pr w S id + 2 * ∑ x ∈ S, w (x - a) -/ simp [pr]

lemma Ach.add {w f g E F} (mw : Measurable w) (ev : ∀ x y, w (x - y) = w (y - x)) (w0 : w 0 = ∞) (mf : Measurable f) (mg : Measurable g)
    (h1 : Ach w f E) (h2 : Ach w g F) : Ach w (fun x => f x + g x) (E + F + 2 * ∫⁻ x, f x * cv w g x) := by
  intro U V A B mU mV h
  --> U V : Space → ℝ≥0∞;  A B : ℝ≥0∞;  mU : Measurable U;  mV : Measurable V
  --> h : ((E + F + 2 * ∫⁻ (x : Space), f x * cv w g x) + ∫⁻ (x : Space), (fun x => f x + g x) x * U x) + A < (∫⁻ (x : Space), (fun x => f x + g x) x * V x) + B
  --> ⊢ ∃ S, pr w S id + ∑ x ∈ S, U x + A < ∑ x ∈ S, V x + B
  obtain ⟨S, hS⟩ := h1 (fun x => U x + 2 * cv w g x) V (F + (∫⁻ x, g x * U x) + A) ((∫⁻ x, g x * V x) + B) (by fun_prop) mV (by
    --> ⊢ (E + ∫⁻ (x : Space), f x * (U x + 2 * cv w g x)) + ((F + ∫⁻ (x : Space), g x * U x) + A) < (∫⁻ (x : Space), f x * V x) + ((∫⁻ (x : Space), g x * V x) + B)
    simp (disch := fun_prop) only [add_mul, mul_add, lintegral_add_left, mul_left_comm _ (2:ℝ≥0∞), lintegral_const_mul] at h ⊢
    --> h : … + ((∫⁻ (a : Space), f a * U a) + ∫⁻ (a : Space), g a * U a) + A < ((∫⁻ (a : Space), f a * V a) + ∫⁻ (a : Space), g a * V a) + B
    --> ⊢ E + ((∫⁻ (a : Space), f a * U a) + 2 * ∫⁻ (a : Space), f a * cv w g a) + … < …
    refine lt_of_eq_of_lt ?_ (h.trans_eq ?_) <;> ring)
  --> S : Finset Space
  --> hS : pr w S id + ∑ x ∈ S, (U x + 2 * cv w g x) + ((F + ∫⁻ (x : Space), g x * U x) + A) < ∑ x ∈ S, V x + ((∫⁻ (x : Space), g x * V x) + B)
  obtain ⟨T, hT⟩ := h2 (fun x => U x + 2 * ∑ y ∈ S, w (x - y)) V (pr w S id + ∑ x ∈ S, U x + A) (∑ x ∈ S, V x + B) (by fun_prop) mV (by
    --> ⊢ (F + ∫⁻ (x : Space), g x * (U x + 2 * ∑ y ∈ S, w (x - y))) + (pr w S id + ∑ x ∈ S, U x + A) < (∫⁻ (x : Space), g x * V x) + (∑ x ∈ S, V x + B)
    have e : ∫⁻ x, g x * ∑ y ∈ S, w (x - y) = ∑ y ∈ S, cv w g y := by
      simp only [mul_comm (g _), sum_mul, cv_eq]; /-> ⊢ ∫⁻ (x : Space), ∑ i ∈ S, w (x - i) * g x = ∑ x ∈ S, ∫⁻ (y : Space), w (y - x) * g y -/ exact lintegral_finset_sum _ fun _ _ => by fun_prop
    simp (disch := fun_prop) only [mul_add, lintegral_add_left, mul_left_comm _ (2:ℝ≥0∞), lintegral_const_mul, e]
    --> ⊢ F + ((∫⁻ (a : Space), g a * U a) + 2 * ∑ y ∈ S, cv w g y) + (pr w S id + ∑ x ∈ S, U x + A) < …
    rw [sum_add_distrib, ← mul_sum] at hS
    --> hS : pr w S id + (∑ x ∈ S, U x + 2 * ∑ i ∈ S, cv w g i) + … < …
    refine lt_of_eq_of_lt ?_ (hS.trans_eq ?_) <;> ring)
  --> T : Finset Space
  --> hT : pr w T id + ∑ x ∈ T, (U x + 2 * ∑ y ∈ S, w (x - y)) + (pr w S id + ∑ x ∈ S, U x + A) < ∑ x ∈ T, V x + (∑ x ∈ S, V x + B)
  rw [sum_add_distrib, ← mul_sum] at hT
  --> hT : pr w T id + (∑ x ∈ T, U x + 2 * ∑ i ∈ T, ∑ y ∈ S, w (i - y)) + (pr w S id + ∑ x ∈ S, U x + A) < ∑ x ∈ T, V x + (∑ x ∈ S, V x + B)
  have d : Disjoint S T := disjoint_left.2 fun x hx hx' => by
    --> x : Space;  hx : x ∈ S;  hx' : x ∈ T  ⊢ False
    rw [show ∑ x ∈ T, ∑ y ∈ S, w (x - y) = ∞ from sum_eq_top.2 ⟨x, hx', sum_eq_top.2 ⟨x, hx, by simpa⟩⟩] at hT
    --> hT : pr w T id + (∑ x ∈ T, U x + 2 * ∞) + (pr w S id + ∑ x ∈ S, U x + A) < ∑ x ∈ T, V x + (∑ x ∈ S, V x + B)
    simp at hT
  refine ⟨S ∪ T, ?_⟩
  --> ⊢ pr w (S ∪ T) id + ∑ x ∈ S ∪ T, U x + A < ∑ x ∈ S ∪ T, V x + B
  rw [pr_union ev d, sum_union d, sum_union d]
  --> ⊢ pr w S id + pr w T id + 2 * ∑ x ∈ T, ∑ y ∈ S, w (x - y) + (∑ x ∈ S, U x + ∑ x ∈ T, U x) + A < ∑ x ∈ S, V x + ∑ x ∈ T, V x + B
  refine lt_of_eq_of_lt ?_ (hT.trans_eq ?_) <;> ring

lemma rounding {w p : Space → ℝ≥0∞} (ev : ∀ x y, w (x - y) = w (y - x)) (p1 : ∀ x, p x ≤ 1) (V : Space → ℝ≥0∞) (T : Finset Space) : ∀ (U : Space → ℝ≥0∞) (A B),
    ∑ x ∈ T, ∑ y ∈ T.erase x, p x * p y * w (y - x) + ∑ x ∈ T, p x * U x + A < ∑ x ∈ T, p x * V x + B →
    ∃ S ⊆ T, pr w S id + ∑ x ∈ S, U x + A < ∑ x ∈ S, V x + B := by
  induction T using Finset.induction with
  --> ⊢ ∀ (U : Space → ℝ≥0∞) (A B : ℝ≥0∞), ∑ x ∈ ∅, ∑ y ∈ ∅.erase x, p x * p y * w (y - x) + ∑ x ∈ ∅, p x * U x + A < ∑ x ∈ ∅, p x * V x + B → ∃ S ⊆ ∅, …
  | empty => exact fun U A B h => ⟨∅, by simp, by simpa [pr] using h⟩
  | insert a T ha ih =>
    --> a : Space;  ha : a ∉ T
    --> ih : ∀ (U : Space → ℝ≥0∞) (A B : ℝ≥0∞), ∑ x ∈ T, ∑ y ∈ T.erase x, p x * p y * w (y - x) + ∑ x ∈ T, p x * U x + A < ∑ x ∈ T, p x * V x + B → ∃ S ⊆ T, pr w S id + ∑ x ∈ S, U x + A < ∑ x ∈ S, V x + B
    --> ⊢ ∀ (U : Space → ℝ≥0∞) (A B : ℝ≥0∞), ∑ x ∈ insert a T, ∑ y ∈ (insert a T).erase x, p x * p y * w (y - x) + ∑ x ∈ insert a T, p x * U x + A < ∑ x ∈ insert a T, p x * V x + B → ∃ S ⊆ insert a T, …
    intro U A B h
    --> U : Space → ℝ≥0∞;  A B : ℝ≥0∞
    --> h : ∑ x ∈ insert a T, ∑ y ∈ (insert a T).erase x, p x * p y * w (y - x) + ∑ x ∈ insert a T, p x * U x + A < ∑ x ∈ insert a T, p x * V x + B
    by_contra! c
    --> c : ∀ S ⊆ insert a T, ∑ x ∈ S, V x + B ≤ pr w S id + ∑ x ∈ S, U x + A  ⊢ False
    have c1 := not_lt.1 (mt (ih U A B) fun ⟨S, s, hS⟩ => (c S (s.trans (subset_insert _ _))).not_gt hS)
    --> c1 : ∑ x ∈ T, p x * V x + B ≤ ∑ x ∈ T, ∑ y ∈ T.erase x, p x * p y * w (y - x) + ∑ x ∈ T, p x * U x + A
    have c2 := not_lt.1 (mt (ih (fun x => U x + 2 * w (x - a)) (A + U a) (B + V a)) fun ⟨S, s, hS⟩ => (c (insert a S) (insert_subset_insert _ s)).not_gt (by
      --> x✝ : ∃ S ⊆ T, pr w S id + ∑ x ∈ S, (U x + 2 * w (x - a)) + (A + U a) < ∑ x ∈ S, V x + (B + V a)
      --> S : Finset Space;  s : S ⊆ T
      --> hS : pr w S id + ∑ x ∈ S, (U x + 2 * w (x - a)) + (A + U a) < ∑ x ∈ S, V x + (B + V a)
      --> ⊢ pr w (insert a S) id + ∑ x ∈ insert a S, U x + A < ∑ x ∈ insert a S, V x + B
      have : a ∉ S := fun h => ha (s h)
      rw [pr_insert ev this, sum_insert this, sum_insert this]
      --> ⊢ pr w S id + 2 * ∑ x ∈ S, w (x - a) + (U a + ∑ x ∈ S, U x) + A < V a + ∑ x ∈ S, V x + B
      rw [sum_add_distrib, ← mul_sum] at hS
      --> hS : pr w S id + (∑ x ∈ S, U x + 2 * ∑ i ∈ S, w (i - a)) + (A + U a) < ∑ x ∈ S, V x + (B + V a)
      refine lt_of_eq_of_lt ?_ (hS.trans_eq ?_) <;> ring))
    --> c2 : ∑ x ∈ T, p x * V x + (B + V a) ≤ ∑ x ∈ T, ∑ y ∈ T.erase x, p x * p y * w (y - x) + ∑ x ∈ T, p x * (U x + 2 * w (x - a)) + (A + U a)
    have e : ∑ x ∈ insert a T, ∑ y ∈ (insert a T).erase x, p x * p y * w (y - x) = ∑ x ∈ T, ∑ y ∈ T.erase x, p x * p y * w (y - x) + p a * ∑ x ∈ T, p x * (2 * w (x - a)) := by
      rw [sum_insert ha, erase_insert ha, mul_sum, ← sum_add_distrib, ← sum_add_distrib]
      --> ⊢ ∑ x ∈ T, (p a * p x * w (x - a) + …) = ∑ x ∈ T, (… + p a * (p x * (2 * w (x - a))))
      refine sum_congr rfl fun x hx => ?_
      --> x : Space;  hx : x ∈ T  ⊢ p a * p x * w (x - a) + … = … + p a * (p x * (2 * w (x - a)))
      rw [erase_insert_of_ne (fun h : a = x => ha (h ▸ hx)), sum_insert (by simp [ha]), ev a x]; /-> ⊢ p a * p x * w (x - a) + (p x * p a * w (x - a) + ∑ x_1 ∈ T.erase x, p x * p x_1 * w (x_1 - x)) = … -/ ring
    rw [e, sum_insert ha, sum_insert ha] at h
    --> h : ∑ x ∈ T, ∑ y ∈ T.erase x, p x * p y * w (y - x) + p a * ∑ x ∈ T, p x * (2 * w (x - a)) + (p a * U a + ∑ x ∈ T, p x * U x) + A < p a * V a + ∑ x ∈ T, p x * V x + B
    simp only [mul_add, sum_add_distrib] at c2
    --> c2 : ∑ x ∈ T, p x * V x + (B + V a) ≤ … + (∑ x ∈ T, p x * U x + ∑ x ∈ T, p x * (2 * w (x - a))) + (A + U a)
    have cx : ∀ L R l r : ℝ≥0∞, R ≤ L → R + r ≤ L + l → R + p a * r ≤ L + p a * l := fun L R l r h1 h2 => by
      --> L R l r : ℝ≥0∞;  h1 : R ≤ L;  h2 : R + r ≤ L + l  ⊢ R + p a * r ≤ L + p a * l
      have := add_le_add (mul_le_mul' (le_refl (1 - p a)) h1) (mul_le_mul' (le_refl (p a)) h2)
      --> this : (1 - p a) * R + p a * (R + r) ≤ (1 - p a) * L + p a * (L + l)
      simpa only [mul_add, ← add_assoc, ← add_mul, tsub_add_cancel_of_le (p1 a), one_mul] using this
    refine h.not_ge (le_trans (le_of_eq ?_) ((cx _ _ (∑ x ∈ T, p x * (2 * w (x - a)) + U a) (V a) c1 (le_trans (le_of_eq ?_) (c2.trans (le_of_eq ?_)))).trans (le_of_eq ?_))) <;> ring

def pos (p : Fin 2 × ℤ × ℤ × ℤ) : Space := !₂[p.2.1 + (p.1 : ℕ) / 2, p.2.2.1 + (p.1 : ℕ) / 2, p.2.2.2 + (p.1 : ℕ) / 2]

lemma pos_inj : Function.Injective pos := by
  rintro ⟨i, a, b, c⟩ ⟨j, a', b', c'⟩ h
  --> i : Fin 2;  a b c : ℤ;  j : Fin 2;  a' b' c' : ℤ;  h : pos (i, a, b, c) = pos (j, a', b', c')
  --> ⊢ (i, a, b, c) = (j, a', b', c')
  have k : ∀ a a' : ℤ, (a + (i : ℕ) / 2 : ℝ) = a' + (j : ℕ) / 2 → 2 * a + (i : ℕ) = 2 * a' + (j : ℕ) := fun a a' h => by rify; /-> h✝ : pos (i, a✝, b, c) = pos (j, a'✝, b', c');  h : ↑a + ↑↑i / 2 = ↑a' + ↑↑j / 2  ⊢ 2 * ↑a + ↑↑i = 2 * ↑a' + ↑↑j -/ linarith
  have := k a a' (congrArg (· 0) h); have := k b b' (congrArg (· 1) h); have := k c c' (congrArg (· 2) h)
  --> this✝¹ : 2 * a + ↑↑i = 2 * a' + ↑↑j;  this✝ : 2 * b + ↑↑i = 2 * b' + ↑↑j
  --> this : 2 * c + ↑↑i = 2 * c' + ↑↑j
  simp only [Prod.mk.injEq]; /-> ⊢ i = j ∧ a = a' ∧ b = b' ∧ c = c' -/ omega

def bcc : AddSubgroup Space := AddSubgroup.ofSub (Set.range pos) (Set.range_nonempty _) (by
  --> ⊢ ∀ x ∈ Set.range pos, ∀ y ∈ Set.range pos, x + -y ∈ Set.range pos
  rintro _ ⟨⟨i, a, b, c⟩, rfl⟩ _ ⟨⟨j, a', b', c'⟩, rfl⟩
  --> i : Fin 2;  a b c : ℤ;  j : Fin 2;  a' b' c' : ℤ
  --> ⊢ pos (i, a, b, c) + -pos (j, a', b', c') ∈ Set.range pos
  obtain ⟨k, m, h⟩ : ∃ (k : Fin 2) (m : ℤ), ((i : ℕ) : ℤ) = (j : ℕ) + (k : ℕ) + 2 * m := ⟨i - j, ((i : ℕ) - (j : ℕ) : ℤ) / 2, by revert i j; /-> ⊢ ∀ (i j : Fin 2), ↑↑i = ↑↑j + ↑↑(i - j) + 2 * ((↑↑i - ↑↑j) / 2) -/ decide⟩
  rify at h
  --> h : ↑↑i = ↑↑j + ↑↑k + 2 * ↑m
  refine ⟨(k, a - a' + m, b - b' + m, c - c' + m), ?_⟩
  --> ⊢ pos (k, a - a' + m, b - b' + m, c - c' + m) = pos (i, a, b, c) + -pos (j, a', b', c')
  ext l; /-> l : Fin 3  ⊢ (pos (k, a - a' + m, b - b' + m, c - c' + m)).ofLp l = (pos (i, a, b, c) + -pos (j, a', b', c')).ofLp l -/ fin_cases l <;> simp [pos] <;> linarith)

instance : Countable bcc := (Set.countable_range pos).to_subtype

lemma tsum_bcc (F : Space → ℝ≥0∞) : ∑' v : bcc, F v = ∑ i : Fin 2, ∑' p, F (pos (i, p)) := by
  rw [← tsum_fintype (L := .unconditional _), ← ENNReal.tsum_prod' (f := fun p => F (pos p))]
  --> ⊢ ∑' (v : ↥bcc), F ↑v = ∑' (p : Fin 2 × ℤ × ℤ × ℤ), F (pos p)
  exact tsum_range F pos_inj

lemma bcc_avg : ∃ μ : Measure Space, IsProbabilityMeasure μ ∧ ∀ F : Space → ℝ≥0∞, Measurable F → ∫⁻ τ, ∑' v : bcc, F (v + τ) ∂μ = 2 * ∫⁻ x, F x := by
  classical
  let Q : Set Space := WithLp.ofLp ⁻¹' Set.univ.pi fun _ => Set.Ico 0 1
  have mp := PiLp.volume_preserving_ofLp (Fin 3)
  --> mp : MeasurePreserving WithLp.ofLp volume volume
  have m : MeasurableSet (Set.univ.pi fun _ : Fin 3 => Set.Ico (0:ℝ) 1) := .univ_pi fun _ => measurableSet_Ico
  --> m : MeasurableSet (Set.univ.pi fun x => Set.Ico 0 1)
  have mQ : MeasurableSet Q := mp.measurable m
  refine ⟨volume.restrict Q, ⟨by rw [Measure.restrict_apply_univ, mp.measure_preimage m.nullMeasurableSet, Real.volume_pi_Ico]; simp⟩, fun F mF => ?_⟩
  --> F : Space → ℝ≥0∞;  mF : Measurable F
  --> ⊢ ∫⁻ (τ : Space) in Q, ∑' (v : ↥bcc), F (↑v + τ) ∂volume = 2 * ∫⁻ (x : Space), F x
  have e : ∀ v, ∫⁻ τ in Q, F (v + τ) = ∫⁻ x, if x - v ∈ Q then F x else 0 := fun v => by
    --> v : Space  ⊢ ∫⁻ (τ : Space) in Q, F (v + τ) = ∫⁻ (x : Space), if x - v ∈ Q then F x else 0
    rw [← lintegral_indicator mQ, ← lintegral_sub_right_eq_self _ v]; /-> ⊢ ∫⁻ (x : Space), Q.indicator (fun τ => F (v + τ)) (x - v) ∂volume = … -/ simp [Set.indicator_apply]
  rw [lintegral_tsum fun _ => by fun_prop, tsum_bcc (fun v => ∫⁻ τ in Q, F (v + τ)), sum_congr rfl (g := fun _ => ∫⁻ x, F x) fun i _ => ?_]
  --> ⊢ ∑ x, ∫⁻ (x : Space), F x = 2 * ∫⁻ (x : Space), F x
  · simp
  --> i : Fin 2;  x✝ : i ∈ univ
  --> ⊢ ∑' (p : ℤ × ℤ × ℤ), ∫⁻ (τ : Space) in Q, F (pos (i, p) + τ) = ∫⁻ (x : Space), F x
  simp only [e]
  --> ⊢ (∑' (p : ℤ × ℤ × ℤ), ∫⁻ (x : Space), if x - pos (i, p) ∈ Q then F x else 0) = ∫⁻ (x : Space), F x
  rw [← lintegral_tsum fun p => (Measurable.ite (mQ.preimage (measurable_sub_const _)) mF measurable_const).aemeasurable]
  --> ⊢ ∫⁻ (a : Space), ∑' (i_1 : ℤ × ℤ × ℤ), if a - pos (i, i_1) ∈ Q then F a else 0 ∂volume = ∫⁻ (x : Space), F x
  refine lintegral_congr fun x => ?_
  --> x : Space  ⊢ (∑' (i_1 : ℤ × ℤ × ℤ), if x - pos (i, i_1) ∈ Q then F x else 0) = F x
  have k : ∀ (y c : ℝ) (a : ℤ), y - (a + c) ∈ Set.Ico (0:ℝ) 1 ↔ a = ⌊y - c⌋ := fun y c a => by
    --> y c : ℝ;  a : ℤ  ⊢ y - (↑a + c) ∈ Set.Ico 0 1 ↔ a = ⌊y - c⌋
    rw [eq_comm, Int.floor_eq_iff]; /-> ⊢ y - (↑a + c) ∈ Set.Ico 0 1 ↔ ↑a ≤ y - c ∧ y - c < ↑a + 1 -/ constructor <;> rintro ⟨_, _⟩ <;> constructor <;> linarith
  have : ∀ p, x - pos (i, p) ∈ Q ↔ p = (⌊x 0 - (i : ℕ) / 2⌋, ⌊x 1 - (i : ℕ) / 2⌋, ⌊x 2 - (i : ℕ) / 2⌋) := fun ⟨a, b, c⟩ => by
    --> x✝ : ℤ × ℤ × ℤ;  a b c : ℤ
    --> ⊢ x - pos (i, a, b, c) ∈ Q ↔ (a, b, c) = (⌊x.ofLp 0 - ↑↑i / 2⌋, ⌊x.ofLp 1 - ↑↑i / 2⌋, ⌊x.ofLp 2 - ↑↑i / 2⌋)
    simp only [Prod.mk.injEq, ← k]
    --> ⊢ x - pos (i, a, b, c) ∈ Q ↔ x.ofLp 0 - (↑a + ↑↑i / 2) ∈ Set.Ico 0 1 ∧ x.ofLp 1 - (↑b + ↑↑i / 2) ∈ Set.Ico 0 1 ∧ x.ofLp 2 - (↑c + ↑↑i / 2) ∈ Set.Ico 0 1
    simp [Q, Fin.forall_fin_succ, pos, Matrix.vecHead, Matrix.vecTail]
  simp [this]

lemma tsum_pair (F : Space → Space → ℝ≥0∞) (v : bcc) : ∑' u : bcc, F u (u - v) = ∑' u : bcc, F (v + u) u := by
  rw [← (Equiv.addLeft v).tsum_eq]; /-> ⊢ ∑' (c : ↥bcc), F (↑((Equiv.addLeft v) c)) (↑((Equiv.addLeft v) c) - ↑v) = ∑' (u : ↥bcc), F (↑v + ↑u) ↑u -/ simp

lemma lint_smul (F : Space → ℝ≥0∞) {p : ℝ} (p0 : 0 < p) : ∫⁻ x, F (p⁻¹ • x) = ENNReal.ofReal (p ^ 3) * ∫⁻ x, F x := by
  refine (lintegral_map_equiv F (Homeomorph.smulOfNeZero p⁻¹ (by positivity)).toMeasurableEquiv).symm.trans ?_
  --> ⊢ ∫⁻ (a : Space), F a ∂Measure.map (⇑(Homeomorph.smulOfNeZero p⁻¹ ⋯).toMeasurableEquiv) volume = …
  change ∫⁻ x, F x ∂Measure.map (p⁻¹ • ·) volume = _
  --> ⊢ ∫⁻ (x : Space), F x ∂Measure.map (fun x => p⁻¹ • x) volume = ENNReal.ofReal (p ^ 3) * ∫⁻ (x : Space), F x
  rw [Measure.map_addHaar_smul _ (by positivity)]; /-> ⊢ ∫⁻ (x : Space), F x ∂ENNReal.ofReal |(p⁻¹ ^ Module.finrank ℝ Space)⁻¹| • volume = … -/ simp [abs_of_pos p0]

/-- Shift the lattice at random, and keep its point `x` with probability `χ x`. -/
lemma ach_bcc {w χ : Space → ℝ≥0∞} (ev : ∀ x y, w (x - y) = w (y - x)) (mχ : Measurable χ) (χ1 : ∀ x, χ x ≤ 1) {p : ℝ} (p0 : 0 < p) :
    Ach w (fun x => 2 * ENNReal.ofReal (p ^ 3) * χ x)
      (2 * ENNReal.ofReal (p ^ 3) * ∑' v : bcc, (if (v : Space) = 0 then 0 else w (p⁻¹ • (v : Space))) * cv χ χ (p⁻¹ • (v : Space))) := by
  intro U V A B mU mV h
  --> U V : Space → ℝ≥0∞;  A B : ℝ≥0∞;  mU : Measurable U;  mV : Measurable V
  --> h : (2 * ENNReal.ofReal (p ^ 3) * ∑' (v : ↥bcc), (if ↑v = 0 then 0 else w (p⁻¹ • ↑v)) * cv χ χ (p⁻¹ • ↑v) + ∫⁻ (x : Space), (fun x => 2 * ENNReal.ofReal (p ^ 3) * χ x) x * U x) + A < (∫⁻ (x : Space), (fun x => 2 * ENNReal.ofReal (p ^ 3) * χ x) x * V x) + B
  --> ⊢ ∃ S, pr w S id + ∑ x ∈ S, U x + A < ∑ x ∈ S, V x + B
  obtain ⟨μ, _, hμ⟩ := bcc_avg
  --> μ : Measure Space;  left✝ : IsProbabilityMeasure μ
  --> hμ : ∀ (F : Space → ℝ≥0∞), Measurable F → ∫⁻ (τ : Space), ∑' (v : ↥bcc), F (↑v + τ) ∂μ = 2 * ∫⁻ (x : Space), F x
  let W : Space → ℝ≥0∞ := fun x => ∑' v : bcc, (if (v : Space) = 0 then 0 else w (p⁻¹ • (v : Space))) * (χ x * χ (p⁻¹ • (v : Space) + x))
  have mW : Measurable W := Measurable.ennreal_tsum fun _ => by fun_prop
  have av : ∀ (F : Space → ℝ≥0∞) A, Measurable F → ∫⁻ τ, (∑' v : bcc, F (p⁻¹ • (v + τ))) + A ∂μ = 2 * ENNReal.ofReal (p ^ 3) * (∫⁻ x, F x) + A := fun F A mF => by
    --> h : (2 * ENNReal.ofReal (p ^ 3) * ∑' (v : ↥bcc), (if ↑v = 0 then 0 else w (p⁻¹ • ↑v)) * cv χ χ (p⁻¹ • ↑v) + ∫⁻ (x : Space), (fun x => 2 * ENNReal.ofReal (p ^ 3) * χ x) x * U x) + A✝ < (∫⁻ (x : Space), (fun x => 2 * ENNReal.ofReal (p ^ 3) * χ x) x * V x) + B
    --> F : Space → ℝ≥0∞;  mF : Measurable F
    --> ⊢ ∫⁻ (τ : Space), ∑' (v : ↥bcc), F (p⁻¹ • (↑v + τ)) + A ∂μ = (2 * ENNReal.ofReal (p ^ 3) * ∫⁻ (x : Space), F x) + A
    rw [lintegral_add_right _ measurable_const, hμ (fun x => F (p⁻¹ • x)) (by fun_prop), lint_smul F p0]; /-> ⊢ 2 * (ENNReal.ofReal (p ^ 3) * ∫⁻ (x : Space), F x) + ∫⁻ (a : Space), A ∂μ = … -/ simp [mul_assoc]
  by_contra! c
  --> c : ∀ (S : Finset Space), ∑ x ∈ S, V x + B ≤ pr w S id + ∑ x ∈ S, U x + A  ⊢ False
  have : ∀ τ : Space, (∑' v : bcc, (fun x => χ x * V x) (p⁻¹ • (v + τ))) + B ≤ (∑' v : bcc, (fun x => W x + χ x * U x) (p⁻¹ • (v + τ))) + A := fun τ => by
    --> τ : Space
    --> ⊢ ∑' (v : ↥bcc), (fun x => χ x * V x) (p⁻¹ • (↑v + τ)) + B ≤ ∑' (v : ↥bcc), (fun x => W x + χ x * U x) (p⁻¹ • (↑v + τ)) + A
    rw [ENNReal.tsum_eq_iSup_sum, ENNReal.iSup_add]
    --> ⊢ ⨆ i, ∑ a ∈ i, (fun x => χ x * V x) (p⁻¹ • (↑a + τ)) + B ≤ …
    refine iSup_le fun T => ?_
    --> T : Finset ↥bcc  ⊢ ∑ a ∈ T, … + B ≤ …
    let e : bcc ↪ Space := ⟨fun v => p⁻¹ • (v + τ), fun a b h => by simpa [p0.ne'] using h⟩
    have := not_lt.1 (mt (rounding ev χ1 V (T.map e) U A B) fun ⟨S, _, hS⟩ => (c S).not_gt hS)
    --> this : ∑ x ∈ Finset.map e T, χ x * V x + B ≤ ∑ x ∈ Finset.map e T, ∑ y ∈ (Finset.map e T).erase x, χ x * χ y * w (y - x) + ∑ x ∈ Finset.map e T, χ x * U x + A
    rw [← sum_add_distrib, sum_map, sum_map] at this
    --> this : ∑ x ∈ T, χ (e x) * V (e x) + B ≤ ∑ x ∈ T, (∑ y ∈ (Finset.map e T).erase (e x), χ (e x) * χ y * w (y - e x) + χ (e x) * U (e x)) + A
    refine this.trans (add_le_add (le_trans (sum_le_sum fun v _ => add_le_add ?_ le_rfl) (ENNReal.sum_le_tsum T)) le_rfl)
    --> v : ↥bcc;  x✝ : v ∈ T
    --> ⊢ ∑ y ∈ (Finset.map e T).erase (e v), χ (e v) * χ y * w (y - e v) ≤ W (p⁻¹ • (↑v + τ))
    rw [← map_erase, sum_map]
    --> ⊢ ∑ x ∈ T.erase v, χ (e v) * χ (e x) * w (e x - e v) ≤ W (p⁻¹ • (↑v + τ))
    dsimp only [W]
    --> ⊢ … ≤ ∑' (v_1 : ↥bcc), (if ↑v_1 = 0 then 0 else w (p⁻¹ • ↑v_1)) * (χ (p⁻¹ • (↑v + τ)) * χ (p⁻¹ • ↑v_1 + p⁻¹ • (↑v + τ)))
    rw [← (Equiv.subRight v).tsum_eq]
    --> ⊢ … ≤ ∑' (c : ↥bcc), (if ↑((Equiv.subRight v) c) = 0 then 0 else w (p⁻¹ • ↑((Equiv.subRight v) c))) * (χ (p⁻¹ • (↑v + τ)) * χ (p⁻¹ • ↑((Equiv.subRight v) c) + p⁻¹ • (↑v + τ)))
    refine le_trans (sum_le_sum fun u hu => le_of_eq ?_) (ENNReal.sum_le_tsum (T.erase v))
    --> u : ↥bcc;  hu : u ∈ T.erase v
    --> ⊢ χ (e v) * χ (e u) * w (e u - e v) = (if ↑((Equiv.subRight v) u) = 0 then 0 else w (p⁻¹ • ↑((Equiv.subRight v) u))) * (χ (p⁻¹ • (↑v + τ)) * χ (p⁻¹ • ↑((Equiv.subRight v) u) + p⁻¹ • (↑v + τ)))
    rw [if_neg (by simpa [sub_eq_zero] using ne_of_mem_erase hu), mul_comm]
    --> ⊢ w (e u - e v) * (χ (e v) * χ (e u)) = w (p⁻¹ • ↑((Equiv.subRight v) u)) * …
    simp only [show ∀ v, e v = p⁻¹ • (v + τ) from fun _ => rfl, Equiv.subRight_apply, AddSubgroup.coe_sub, ← smul_sub, ← smul_add, add_sub_add_right_eq_sub, ← add_assoc, sub_add_cancel]
  have := lintegral_mono (μ := μ) this
  --> this : ∫⁻ (a : Space), ∑' (v : ↥bcc), (fun x => χ x * V x) (p⁻¹ • (↑v + a)) + B ∂μ ≤ ∫⁻ (a : Space), ∑' (v : ↥bcc), (fun x => W x + χ x * U x) (p⁻¹ • (↑v + a)) + A ∂μ
  rw [av (fun x => χ x * V x) _ (by fun_prop), av (fun x => W x + χ x * U x) _ (by fun_prop), lintegral_add_left mW, mul_add, lintegral_tsum fun _ => by fun_prop] at this
  --> this : (2 * ENNReal.ofReal (p ^ 3) * ∫⁻ (x : Space), χ x * V x) + B ≤ 2 * ENNReal.ofReal (p ^ 3) * ∑' (i : ↥bcc), ∫⁻ (a : Space), (if ↑i = 0 then 0 else w (p⁻¹ • ↑i)) * (χ a * χ (p⁻¹ • ↑i + a)) ∂volume + 2 * ENNReal.ofReal (p ^ 3) * ∫⁻ (a : Space), χ a * U a ∂volume + A
  simp (disch := fun_prop) only [lintegral_const_mul] at this
  --> this : … ≤ 2 * ENNReal.ofReal (p ^ 3) * ∑' (i : ↥bcc), … * ∫⁻ (a : Space), χ a * χ (p⁻¹ • ↑i + a) ∂volume + … + A
  simp (disch := fun_prop) only [mul_assoc _ (χ _), lintegral_const_mul] at h
  --> h : (… + 2 * ENNReal.ofReal (p ^ 3) * ∫⁻ (a : Space), χ a * U a) + A < (2 * ENNReal.ofReal (p ^ 3) * ∫⁻ (a : Space), χ a * V a) + B
  exact h.not_ge this

/-! ## Sums of Gaussians -/

inductive GS : (Space → ℝ) → Prop
  | base (c : ℝ) {b : ℝ} : 0 < b → GS fun x => c * ga b x
  | add {f g} : GS f → GS g → GS fun x => f x + g x

namespace GS
variable {f g : Space → ℝ}
lemma of (h : GS f) (e : ∀ x, g x = f x) : GS g := funext e ▸ h
lemma zero : GS fun _ => 0 := (base 0 one_pos).of (by simp)
lemma smul (h : GS f) (a : ℝ) : GS fun x => a * f x := by
  induction h with
  --> c : ℝ;  hb : 0 < b✝  ⊢ GS fun x => a * (fun x => c * ga b✝ x) x
  | base c hb => exact (base (a * c) hb).of fun x => by ring
  --> a✝¹ : GS f✝;  a✝ : GS g✝;  h1 : GS fun x => a * f✝ x;  h2 : GS fun x => a * g✝ x
  --> ⊢ GS fun x => a * (fun x => f✝ x + g✝ x) x
  | add _ _ h1 h2 => exact (h1.add h2).of fun x => by ring
lemma mul (h : GS f) (k : GS g) : GS fun x => f x * g x := by
  induction h with
  --> c b✝ : ℝ;  hb : 0 < b✝  ⊢ GS fun x => (fun x => c * ga b✝ x) x * g x
  | base c hb => induction k with
    --> hb : 0 < b✝¹;  c' : ℝ;  hb' : 0 < b✝
    --> ⊢ GS fun x => (fun x => c * ga b✝¹ x) x * (fun x => c' * ga b✝ x) x
    | base c' hb' => exact (base (c * c') (add_pos hb hb')).of fun x => by rw [ga_add]; /-> x : Space  ⊢ (fun x => c * ga b✝¹ x) x * (fun x => c' * ga b✝ x) x = c * c' * (ga b✝¹ x * ga b✝ x) -/ ring
    --> a✝¹ : GS f✝;  a✝ : GS g✝;  h1 : GS fun x => (fun x => c * ga b✝ x) x * f✝ x
    --> h2 : GS fun x => (fun x => c * ga b✝ x) x * g✝ x
    --> ⊢ GS fun x => (fun x => c * ga b✝ x) x * (fun x => f✝ x + g✝ x) x
    | add _ _ h1 h2 => exact (h1.add h2).of fun x => by ring
  --> a✝¹ : GS f✝;  a✝ : GS g✝;  h1 : GS fun x => f✝ x * g x;  h2 : GS fun x => g✝ x * g x
  --> ⊢ GS fun x => (fun x => f✝ x + g✝ x) x * g x
  | add _ _ h1 h2 => exact (h1.add h2).of fun x => by ring
lemma poly (h : GS f) (k : GS g) (a : ℝ) (m : ℕ) : GS fun x => f x * (a + g x) ^ m := by
  induction m with
  --> ⊢ GS fun x => f x * (a + g x) ^ 0
  | zero => simpa
  --> ih : GS fun x => f x * (a + g x) ^ m  ⊢ GS fun x => f x * (a + g x) ^ (m + 1)
  | succ m ih => exact ((ih.smul a).add (ih.mul k)).of fun x => by ring
lemma pow (h : GS f) (m : ℕ) : GS fun x => f x ^ (m + 1) := (h.poly h 0 m).of fun x => by ring
lemma sum {ι : Type} (s : Finset ι) {f : ι → Space → ℝ} (h : ∀ i ∈ s, GS (f i)) : GS fun x => ∑ i ∈ s, f i x :=
  (Finset.sum_induction f GS (fun _ _ => add) zero h).of (by simp)
lemma corr (h : GS f) (k : GS g) : (∀ v, Integrable fun x => f x * g (v + x)) ∧ GS fun v => ∫ x, f x * g (v + x) := by
  induction h with
  --> c b : ℝ;  hb : 0 < b
  --> ⊢ (∀ (v : Space), Integrable (fun x => (fun x => c * ga b x) x * g (v + x)) volume) ∧ GS fun v => ∫ (x : Space), (fun x => c * ga b x) x * g (v + x)
  | @base c b hb => induction k with
    | @base c' b' hb' =>
      --> c' b' : ℝ;  hb' : 0 < b'
      --> ⊢ (∀ (v : Space), Integrable (fun x => (fun x => c * ga b x) x * (fun x => c' * ga b' x) (v + x)) volume) ∧ GS fun v => ∫ (x : Space), (fun x => c * ga b x) x * (fun x => c' * ga b' x) (v + x)
      have e : ∀ v x, c * ga b x * (c' * ga b' (v + x)) = c * c' * (ga b (x - 0) * ga b' (x - -v)) := fun v x => by rw [sub_zero, sub_neg_eq_add, add_comm]; /-> v x : Space  ⊢ c * ga b x * (c' * ga b' (x + v)) = c * c' * (ga b x * ga b' (x + v)) -/ ring
      simp only [e, integral_const_mul, ga_conv hb hb']
      --> ⊢ (∀ (v : Space), Integrable (fun x => c * c' * (ga b (x - 0) * ga b' (x - -v))) volume) ∧ GS fun v => c * c' * (1 / √(b + b') ^ 3 * ga (b * b' / (b + b')) (0 - -v))
      exact ⟨fun v => (ga_conv_int hb hb' _ _).const_mul _, ((base (1 / √(b + b') ^ 3) (b := b * b' / (b + b')) (by positivity)).smul (c * c')).of (by simp)⟩
    --> a✝¹ : GS f✝;  a✝ : GS g✝
    --> h1 : (∀ (v : Space), Integrable (fun x => (fun x => c * ga b x) x * f✝ (v + x)) volume) ∧ GS fun v => ∫ (x : Space), (fun x => c * ga b x) x * f✝ (v + x)
    --> h2 : (∀ (v : Space), Integrable (fun x => (fun x => c * ga b x) x * g✝ (v + x)) volume) ∧ GS fun v => ∫ (x : Space), (fun x => c * ga b x) x * g✝ (v + x)
    --> ⊢ (∀ (v : Space), Integrable (fun x => (fun x => c * ga b x) x * (fun x => f✝ x + g✝ x) (v + x)) volume) ∧ GS fun v => ∫ (x : Space), (fun x => c * ga b x) x * (fun x => f✝ x + g✝ x) (v + x)
    | add _ _ h1 h2 => simp only [mul_add]; /-> ⊢ (∀ (v : Space), Integrable (fun x => c * ga b x * f✝ (v + x) + c * ga b x * g✝ (v + x)) volume) ∧ GS fun v => ∫ (x : Space), c * ga b x * f✝ (v + x) + c * ga b x * g✝ (v + x) -/ exact ⟨fun v => (h1.1 v).add (h2.1 v), (h1.2.add h2.2).of fun v => integral_add (h1.1 v) (h2.1 v)⟩
  --> a✝¹ : GS f✝;  a✝ : GS g✝
  --> h1 : (∀ (v : Space), Integrable (fun x => f✝ x * g (v + x)) volume) ∧ GS fun v => ∫ (x : Space), f✝ x * g (v + x)
  --> h2 : (∀ (v : Space), Integrable (fun x => g✝ x * g (v + x)) volume) ∧ GS fun v => ∫ (x : Space), g✝ x * g (v + x)
  --> ⊢ (∀ (v : Space), Integrable (fun x => (fun x => f✝ x + g✝ x) x * g (v + x)) volume) ∧ GS fun v => ∫ (x : Space), (fun x => f✝ x + g✝ x) x * g (v + x)
  | add _ _ h1 h2 => simp only [add_mul]; /-> ⊢ (∀ (v : Space), Integrable (fun x => f✝ x * g (v + x) + g✝ x * g (v + x)) volume) ∧ GS fun v => ∫ (x : Space), f✝ x * g (v + x) + g✝ x * g (v + x) -/ exact ⟨fun v => (h1.1 v).add (h2.1 v), (h1.2.add h2.2).of fun v => integral_add (h1.1 v) (h2.1 v)⟩
end GS

/-! ## Correcting the number of nuclei -/

lemma fix_count {Φ : Space → ℝ} {P : ℝ} (h0 : ∀ x, 0 ≤ Φ x) (hP : ∀ x, Φ x ≤ P) (n : ℕ) (S : Finset Space) {X : ℝ}
    (h : pr (fun y => 1 / ‖y‖) S id - ∑ x ∈ S, Φ x + P * (S.card - n : ℕ) < X) :
    ∃ R : Fin n → Space, Function.Injective R ∧ pr (fun y => 1 / ‖y‖) univ R - ∑ a, Φ (R a) < X := by
  have up : ∀ k (S : Finset Space), pr (fun y => 1 / ‖y‖) S id - ∑ x ∈ S, Φ x < X → ∃ T : Finset Space, T.card = S.card + k ∧ pr (fun y => 1 / ‖y‖) T id - ∑ x ∈ T, Φ x < X := by
    intro k S h
    --> h✝ : pr (fun y => 1 / ‖y‖) S✝ id - ∑ x ∈ S✝, Φ x + P * ↑(#S✝ - n) < X;  k : ℕ
    --> h : pr (fun y => 1 / ‖y‖) S id - ∑ x ∈ S, Φ x < X
    induction k with
    --> ⊢ ∃ T, #T = #S + 0 ∧ pr (fun y => 1 / ‖y‖) T id - ∑ x ∈ T, Φ x < X
    | zero => exact ⟨S, rfl, h⟩
    | succ k ih =>
      --> ih : ∃ T, #T = #S + k ∧ pr (fun y => 1 / ‖y‖) T id - ∑ x ∈ T, Φ x < X
      --> ⊢ ∃ T, #T = #S + (k + 1) ∧ pr (fun y => 1 / ‖y‖) T id - ∑ x ∈ T, Φ x < X
      obtain ⟨T, c, h⟩ := ih
      --> T : Finset Space;  c : #T = #S + k;  h : pr (fun y => 1 / ‖y‖) T id - ∑ x ∈ T, Φ x < X
      have t : Tendsto (fun a => ∑ x ∈ T, 1 / ‖x - a‖) (cocompact Space) (𝓝 (∑ x ∈ T, 0)) := tendsto_finset_sum _ fun x _ => by
        --> x : Space;  x✝ : x ∈ T  ⊢ Tendsto (fun a => 1 / ‖x - a‖) (cocompact Space) (𝓝 0)
        simpa [dist_eq_norm] using (tendsto_dist_left_cocompact_atTop x).const_div_atTop 1
      rw [sum_const_zero] at t
      --> t : Tendsto (fun a => ∑ x ∈ T, 1 / ‖x - a‖) (cocompact Space) (𝓝 0)
      obtain ⟨a, h1, h2 : a ∉ T⟩ := ((t.eventually_lt_const (half_pos (sub_pos.2 h))).and T.finite_toSet.isCompact.compl_mem_cocompact).exists
      --> a : Space;  h1 : ∑ x ∈ T, 1 / ‖x - a‖ < (X - (pr (fun y => 1 / ‖y‖) T id - ∑ x ∈ T, Φ x)) / 2
      --> h2 : a ∉ T
      refine ⟨insert a T, by rw [card_insert_of_notMem h2]; omega, ?_⟩
      --> ⊢ pr (fun y => 1 / ‖y‖) (insert a T) id - ∑ x ∈ insert a T, Φ x < X
      rw [pr_insert (fun x y => by rw [norm_sub_rev]) h2, sum_insert h2]; /-> ⊢ pr (fun y => 1 / ‖y‖) T id + 2 * ∑ x ∈ T, 1 / ‖x - a‖ - (Φ a + ∑ x ∈ T, Φ x) < X -/ linarith [h0 a]
  obtain ⟨T, c, hT⟩ : ∃ T : Finset Space, T.card = n ∧ pr (fun y => 1 / ‖y‖) T id - ∑ x ∈ T, Φ x < X := by
    rcases le_total S.card n with c | c
    --> c : #S ≤ n
    · obtain ⟨T, c', h⟩ := up (n - S.card) S (by simpa [Nat.sub_eq_zero_of_le c] using h)
      --> T : Finset Space;  c' : #T = #S + (n - #S);  h : pr (fun y => 1 / ‖y‖) T id - ∑ x ∈ T, Φ x < X
      exact ⟨T, by omega, h⟩
    --> c : n ≤ #S
    obtain ⟨T, s, rfl⟩ := exists_subset_card_eq c
    --> T : Finset Space;  s : T ⊆ S;  h : pr (fun y => 1 / ‖y‖) S id - ∑ x ∈ S, Φ x + P * ↑(#S - #T) < X
    --> c : #T ≤ #S  ⊢ ∃ T_1, #T_1 = #T ∧ pr (fun y => 1 / ‖y‖) T_1 id - ∑ x ∈ T_1, Φ x < X
    have a : pr (fun y => 1 / ‖y‖) T id ≤ pr (fun y => 1 / ‖y‖) S id :=
      (sum_le_sum fun x _ => sum_le_sum_of_subset_of_nonneg (erase_subset_erase x s) fun _ _ _ => by positivity).trans (sum_le_sum_of_subset_of_nonneg s fun _ _ _ => by positivity)
    have b := sum_le_card_nsmul (S \ T) Φ P fun x _ => hP x
    --> b : (S \ T).sum Φ ≤ #(S \ T) • P
    rw [sum_sdiff_eq_sub s, card_sdiff_of_subset s, nsmul_eq_mul] at b
    --> b : ∑ x ∈ S, Φ x - ∑ x ∈ T, Φ x ≤ ↑(#S - #T) * P
    exact ⟨T, rfl, by linarith⟩
  obtain ⟨e, rfl⟩ : ∃ e : Fin n ↪ Space, T = univ.map e :=
    ⟨(T.equivFinOfCardEq c).symm.toEmbedding.trans (Function.Embedding.subtype _), by rw [← Finset.map_map, map_univ_equiv]; /-> ⊢ T = Finset.map (Function.Embedding.subtype fun x => x ∈ T) univ -/ exact attach_map_val.symm⟩
  exact ⟨e, e.injective, by simpa only [pr, sum_map, ← map_erase, id] using hT⟩

end BH
end
open MeasureTheory
noncomputable section
namespace BH
open Finset ENNReal Filter Topology

/-! ## The upper bound -/

lemma GS.nice {f} (h : GS f) : Nice f := by
  induction h with
  | base c hb =>
    --> c b✝ : ℝ;  hb : 0 < b✝  ⊢ Nice fun x => c * ga b✝ x
    obtain ⟨a, b, M, hM⟩ := nice_ga hb
    --> a : Continuous (ga b✝);  b : Integrable (ga b✝) volume;  M : ℝ;  hM : ∀ (x : Space), |ga b✝ x| ≤ M
    exact ⟨by fun_prop, b.const_mul c, |c| * M, fun x => by grw [abs_mul, hM]⟩
  | add _ _ h1 h2 =>
    --> a✝¹ : GS f✝;  a✝ : GS g✝;  h1 : Nice f✝;  h2 : Nice g✝  ⊢ Nice fun x => f✝ x + g✝ x
    obtain ⟨a, b, M, hM⟩ := h1
    --> a : Continuous f✝;  b : Integrable f✝ volume;  M : ℝ;  hM : ∀ (x : Space), |f✝ x| ≤ M
    obtain ⟨a', b', M', hM'⟩ := h2
    --> a' : Continuous g✝;  b' : Integrable g✝ volume;  M' : ℝ;  hM' : ∀ (x : Space), |g✝ x| ≤ M'
    exact ⟨a.add a', b.add b', M + M', fun x => by grw [abs_add_le, hM, hM']⟩

/-- The Coulomb kernel plus a constant, which keeps track of the variance of the number of nuclei. -/
def wK (κ : ℝ) (x : Space) : ℝ≥0∞ := cE x + ENNReal.ofReal κ
@[fun_prop] lemma wK_meas (κ) : Measurable (wK κ) := by unfold wK; /-> ⊢ Measurable fun x => cE x + ENNReal.ofReal κ -/ fun_prop
lemma wK_ev (κ x y) : wK κ (x - y) = wK κ (y - x) := by rw [wK, wK, cE_comm]

lemma ga_wK {b κ p : ℝ} (p0 : 0 < p) (x : Space) : wK κ (p⁻¹ • x) * ENNReal.ofReal (ga b x) =
    ENNReal.ofReal p * (∫⁻ t in Set.Ioi (0:ℝ), 2 * ENNReal.ofReal (ga (t ^ 2 + b) x)) + ENNReal.ofReal κ * ENNReal.ofReal (ga b x) := by
  have : cE (p⁻¹ • x) = ENNReal.ofReal p * cE x := by
    rw [cE, cE, enorm_smul, ENNReal.mul_inv (by simp) (by simp), Real.enorm_of_nonneg (by positivity), ofReal_inv_of_pos p0, inv_inv]
  rw [wK, add_mul, this, mul_assoc, cE_rep, ← lintegral_mul_const' _ _ ofReal_ne_top]
  --> ⊢ (ENNReal.ofReal p * ∫⁻ (a : ℝ) in Set.Ioi 0, ENNReal.ofReal (2 * ga (a ^ 2) x) * ENNReal.ofReal (ga b x)) + … = (ENNReal.ofReal p * ∫⁻ (t : ℝ) in Set.Ioi 0, 2 * ENNReal.ofReal (ga (t ^ 2 + b) x)) + ENNReal.ofReal κ * ENNReal.ofReal (ga b x)
  simp [ga_add, ofReal_mul (ga_pos _ _).le, mul_assoc]

def lat : Measure Space := Measure.sum fun v : bcc => (if (v : Space) = 0 then 0 else 1 : ℝ≥0∞) • Measure.dirac (v : Space)

lemma lat_lint (F : Space → ℝ≥0∞) : ∫⁻ x, F x ∂lat = ∑' v : bcc, if (v : Space) = 0 then 0 else F v := by
  simp only [lat, lintegral_sum_measure, lintegral_smul_measure, lintegral_dirac]; /-> ⊢ ∑' (i : ↥bcc), (if ↑i = 0 then 0 else 1) • F ↑i = ∑' (v : ↥bcc), if ↑v = 0 then 0 else F ↑v -/ simp

lemma ga_lint' {s} (hs : 0 < s) : ∫⁻ x, ENNReal.ofReal (ga s x) = ENNReal.ofReal (1 / √s ^ 3) := by
  rw [← ofReal_integral_eq_lintegral_ofReal (ga_int hs) (ae_of_all _ fun _ => (ga_pos _ _).le), ga_integral hs]

lemma lat_ga {s} (hs : 0 < s) : 0 ≤ Dth s + 2 * (1 / √s ^ 3) ∧ ∫⁻ x, ENNReal.ofReal (ga s x) ∂lat = ENNReal.ofReal (Dth s + 2 * (1 / √s ^ 3)) := by
  have H := fun a => HurwitzZeta.hasSum_int_evenKernel a hs
  --> H : ∀ (a : ℝ), HasSum (fun n => Real.exp (-Real.pi * (↑n + a) ^ 2 * s)) (HurwitzZeta.evenKernel (↑a) s)
  have nn := fun a => (H a).nonneg fun _ => (Real.exp_pos _).le
  --> nn : ∀ (a : ℝ), 0 ≤ HurwitzZeta.evenKernel (↑a) s
  have e : ∀ i : Fin 2, ∑' p, ENNReal.ofReal (ga s (pos (i, p))) = ENNReal.ofReal (HurwitzZeta.evenKernel ((i : ℕ) / 2 : ℝ) s ^ 3) := fun i => by
    --> i : Fin 2
    --> ⊢ ∑' (p : ℤ × ℤ × ℤ), ENNReal.ofReal (ga s (pos (i, p))) = ENNReal.ofReal (HurwitzZeta.evenKernel (↑(↑↑i / 2)) s ^ 3)
    rw [ofReal_pow (nn _), ← (H _).tsum_eq, ofReal_tsum_of_nonneg (fun _ => (Real.exp_pos _).le) (H _).summable, pow_three]
    --> ⊢ … = (∑' (n : ℤ), ENNReal.ofReal (Real.exp (-Real.pi * (↑n + ↑↑i / 2) ^ 2 * s))) * ((∑' (n : ℤ), ENNReal.ofReal (Real.exp (-Real.pi * (↑n + ↑↑i / 2) ^ 2 * s))) * ∑' (n : ℤ), ENNReal.ofReal (Real.exp (-Real.pi * (↑n + ↑↑i / 2) ^ 2 * s)))
    simp only [ENNReal.tsum_prod', ← ENNReal.tsum_mul_right]
    --> ⊢ ∑' (a : ℤ) (a_1 : ℤ) (b : ℤ), ENNReal.ofReal (ga s (pos (i, a, a_1, b))) = ∑' (i_1 : ℤ), ENNReal.ofReal (Real.exp (-Real.pi * (↑i_1 + ↑↑i / 2) ^ 2 * s)) * ∑' (i_2 : ℤ), ENNReal.ofReal (Real.exp (-Real.pi * (↑i_2 + ↑↑i / 2) ^ 2 * s)) * …
    simp only [← ENNReal.tsum_mul_left, ← ofReal_mul (Real.exp_pos _).le, ← Real.exp_add]
    --> ⊢ … = ∑' (i_1 : ℤ) (i_2 : ℤ) (i_3 : ℤ), ENNReal.ofReal (Real.exp (-Real.pi * (↑i_1 + ↑↑i / 2) ^ 2 * s + (-Real.pi * (↑i_2 + ↑↑i / 2) ^ 2 * s + -Real.pi * (↑i_3 + ↑↑i / 2) ^ 2 * s)))
    refine tsum_congr fun a => tsum_congr fun b => tsum_congr fun c => ?_
    --> a b c : ℤ
    --> ⊢ ENNReal.ofReal (ga s (pos (i, a, b, c))) = ENNReal.ofReal (Real.exp (-Real.pi * (↑a + ↑↑i / 2) ^ 2 * s + (-Real.pi * (↑b + ↑↑i / 2) ^ 2 * s + -Real.pi * (↑c + ↑↑i / 2) ^ 2 * s)))
    rw [ga, EuclideanSpace.norm_sq_eq]; congr 2; simp [pos, Fin.sum_univ_three]; /-> ⊢ -(Real.pi * s * ((↑a + ↑↑i / 2) ^ 2 + (↑b + ↑↑i / 2) ^ 2 + (↑c + ↑↑i / 2) ^ 2)) = -(Real.pi * (↑a + ↑↑i / 2) ^ 2 * s) + (-(Real.pi * (↑b + ↑↑i / 2) ^ 2 * s) + -(Real.pi * (↑c + ↑↑i / 2) ^ 2 * s)) -/ ring
  have k : 1 + ∫⁻ x, ENNReal.ofReal (ga s x) ∂lat = ENNReal.ofReal (1 + (Dth s + 2 * (1 / √s ^ 3))) := by
    have := ENNReal.tsum_eq_add_tsum_ite (f := fun v : bcc => ENNReal.ofReal (ga s v)) 0
    --> this : ∑' (x : ↥bcc), ENNReal.ofReal (ga s ↑x) = ENNReal.ofReal (ga s ↑0) + ∑' (x : ↥bcc), if x = 0 then 0 else ENNReal.ofReal (ga s ↑x)
    rw [tsum_bcc (fun v => ENNReal.ofReal (ga s v)), Fin.sum_univ_two, e, e, ← ofReal_add (pow_nonneg (nn _) _) (pow_nonneg (nn _) _)] at this
    --> this : ENNReal.ofReal (HurwitzZeta.evenKernel (↑(↑↑0 / 2)) s ^ 3 + HurwitzZeta.evenKernel (↑(↑↑1 / 2)) s ^ 3) = …
    rw [lat_lint]
    --> ⊢ (1 + ∑' (v : ↥bcc), if ↑v = 0 then 0 else ENNReal.ofReal (ga s ↑v)) = …
    refine Eq.trans (by simp; congr!) (this.symm.trans ?_)
    --> ⊢ ENNReal.ofReal (HurwitzZeta.evenKernel (↑(↑↑0 / 2)) s ^ 3 + HurwitzZeta.evenKernel (↑(↑↑1 / 2)) s ^ 3) = …
    congr 1; simp only [Dth, Fin.val_zero, Fin.val_one, Nat.cast_zero, Nat.cast_one, zero_div]; /-> ⊢ HurwitzZeta.evenKernel (↑0) s ^ 3 + HurwitzZeta.evenKernel (↑(1 / 2)) s ^ 3 = 1 + (HurwitzZeta.evenKernel (↑0) s ^ 3 + HurwitzZeta.evenKernel (↑(1 / 2)) s ^ 3 - 1 - 2 / √s ^ 3 + 2 * (1 / √s ^ 3)) -/ ring
  have p : 0 ≤ Dth s + 2 * (1 / √s ^ 3) := by linarith [one_le_ofReal.1 (k ▸ le_self_add)]
  rw [ofReal_add zero_le_one p, ofReal_one] at k
  --> k : 1 + ∫⁻ (x : Space), ENNReal.ofReal (ga s x) ∂lat = 1 + ENNReal.ofReal (Dth s + 2 * (1 / √s ^ 3))
  exact ⟨p, (ENNReal.add_right_inj one_ne_top).1 k⟩

/-- The pair energy of a Gaussian, for a measure with the theta function `θ`. -/
lemma gauss_pair {ν : Measure Space} [SFinite ν] {θ : ℝ → ℝ} (hθ : ∀ s > 0, 0 ≤ θ s ∧ ∫⁻ x, ENNReal.ofReal (ga s x) ∂ν = ENNReal.ofReal (θ s)) {b κ p : ℝ}
    (b0 : 0 < b) (κ0 : 0 ≤ κ) (p0 : 0 < p) (I : IntegrableOn (fun t => 2 * θ (t ^ 2 + b)) (Set.Ioi 0)) :
    Integrable (fun x => (wK κ (p⁻¹ • x)).toReal * ga b x) ν ∧ ∫ x, (wK κ (p⁻¹ • x)).toReal * ga b x ∂ν = p * (∫ t in Set.Ioi 0, 2 * θ (t ^ 2 + b)) + κ * θ b := by
  have nn : ∀ t : ℝ, 0 ≤ 2 * θ (t ^ 2 + b) := fun t => mul_nonneg zero_le_two (hθ _ (by positivity)).1
  have e : ∫⁻ x, wK κ (p⁻¹ • x) * ENNReal.ofReal (ga b x) ∂ν = ENNReal.ofReal p * ENNReal.ofReal (∫ t in Set.Ioi 0, 2 * θ (t ^ 2 + b)) + ENNReal.ofReal κ * ENNReal.ofReal (θ b) := by
    simp only [ga_wK p0]
    --> ⊢ ∫⁻ (x : Space), (ENNReal.ofReal p * ∫⁻ (t : ℝ) in Set.Ioi 0, 2 * ENNReal.ofReal (ga (t ^ 2 + b) x)) + ENNReal.ofReal κ * ENNReal.ofReal (ga b x) ∂ν = …
    rw [lintegral_add_right _ (by fun_prop), lintegral_const_mul' _ _ ofReal_ne_top, lintegral_const_mul' _ _ ofReal_ne_top, (hθ b b0).2,
      lintegral_lintegral_swap (by apply Measurable.aemeasurable; unfold Function.uncurry; fun_prop), ofReal_integral_eq_lintegral_ofReal I (ae_of_all _ nn)]
    --> ⊢ (ENNReal.ofReal p * ∫⁻ (y : ℝ) in Set.Ioi 0, ∫⁻ (x : Space), 2 * ENNReal.ofReal (ga (y ^ 2 + b) x) ∂ν) + … = (ENNReal.ofReal p * ∫⁻ (x : ℝ) in Set.Ioi 0, ENNReal.ofReal (2 * θ (x ^ 2 + b))) + ENNReal.ofReal κ * ENNReal.ofReal (θ b)
    congr 3; ext t
    --> t : ℝ
    --> ⊢ ∫⁻ (x : Space), 2 * ENNReal.ofReal (ga (t ^ 2 + b) x) ∂ν = ENNReal.ofReal (2 * θ (t ^ 2 + b))
    rw [lintegral_const_mul' _ _ (by simp), (hθ _ (by positivity)).2]; /-> ⊢ 2 * ENNReal.ofReal (θ (t ^ 2 + b)) = ENNReal.ofReal (2 * θ (t ^ 2 + b)) -/ simp
  have m : AEMeasurable (fun x => wK κ (p⁻¹ • x) * ENNReal.ofReal (ga b x)) ν := Measurable.aemeasurable (by fun_prop)
  have f := e.trans_ne (c := ∞) (by finiteness)
  --> f : ∫⁻ (x : Space), wK κ (p⁻¹ • x) * ENNReal.ofReal (ga b x) ∂ν ≠ ∞
  have h1 := integrable_toReal_of_lintegral_ne_top m f
  --> h1 : Integrable (fun x => (wK κ (p⁻¹ • x) * ENNReal.ofReal (ga b x)).toReal) ν
  have h2 := integral_toReal m (ae_lt_top' m f)
  --> h2 : ∫ (a : Space), (wK κ (p⁻¹ • a) * ENNReal.ofReal (ga b a)).toReal ∂ν = (∫⁻ (a : Space), wK κ (p⁻¹ • a) * ENNReal.ofReal (ga b a) ∂ν).toReal
  rw [e, toReal_add (by finiteness) (by finiteness)] at h2
  --> h2 : … = (ENNReal.ofReal p * ENNReal.ofReal (∫ (t : ℝ) in Set.Ioi 0, 2 * θ (t ^ 2 + b))).toReal + (ENNReal.ofReal κ * ENNReal.ofReal (θ b)).toReal
  simp only [toReal_mul, toReal_ofReal (ga_pos _ _).le, toReal_ofReal κ0, toReal_ofReal p0.le, toReal_ofReal (hθ b b0).1, toReal_ofReal (integral_nonneg nn)] at h1 h2
  --> h1 : Integrable (fun x => (wK κ (p⁻¹ • x)).toReal * ga b x) ν
  --> h2 : ∫ (a : Space), (wK κ (p⁻¹ • a)).toReal * ga b a ∂ν = (p * ∫ (t : ℝ) in Set.Ioi 0, 2 * θ (t ^ 2 + b)) + κ * θ b
  exact ⟨h1, h2⟩

lemma GS.madelung {h} (G : GS h) {k : ℝ} (k0 : 0 ≤ k) : (∀ p > 0, Integrable (fun x => (wK (k * p) (p⁻¹ • x)).toReal * h (p⁻¹ • x)) lat ∧ Integrable fun x => (wK (k * p) (p⁻¹ • x)).toReal * h (p⁻¹ • x)) ∧
    Tendsto (fun p : ℝ => ((∫ x, (wK (k * p) (p⁻¹ • x)).toReal * h (p⁻¹ • x) ∂lat) - 2 * ∫ x, (wK (k * p) (p⁻¹ • x)).toReal * h (p⁻¹ • x)) / p) atTop (𝓝 ((Mad 0 - k) * h 0)) := by
  induction G with
  | @base c b hb =>
    --> c b : ℝ;  hb : 0 < b  ⊢ (long)
    have : SFinite lat := by unfold lat; /-> ⊢ SFinite (Measure.sum fun v => (if ↑v = 0 then 0 else 1) • Measure.dirac ↑v) -/ infer_instance
    have I : ∀ e > 0, IntegrableOn (fun t : ℝ => 2 * (1 / √(t ^ 2 + e) ^ 3)) (Set.Ioi 0) := fun e he => by
      --> e : ℝ;  he : e > 0  ⊢ IntegrableOn (fun t => 2 * (1 / √(t ^ 2 + e) ^ 3)) (Set.Ioi 0) volume
      refine (Integrable.const_mul ?_ 2).integrableOn
      --> ⊢ Integrable (fun t => 1 / √(t ^ 2 + e) ^ 3) volume
      refine (integrable_inv_one_add_sq.const_mul ((1 + 1 / e) / √e)).mono' (Measurable.aestronglyMeasurable (by fun_prop)) (ae_of_all _ fun t => ?_)
      --> t : ℝ  ⊢ ‖1 / √(t ^ 2 + e) ^ 3‖ ≤ (1 + 1 / e) / √e * (1 + t ^ 2)⁻¹
      rw [Real.norm_of_nonneg (by positivity), pow_succ _ 2, Real.sq_sqrt (by positivity)]
      --> ⊢ 1 / ((t ^ 2 + e) * √(t ^ 2 + e)) ≤ (1 + 1 / e) / √e * (1 + t ^ 2)⁻¹
      calc _ ≤ 1 / ((t ^ 2 + e) * √e) := by gcongr; /-> ⊢ e ≤ t ^ 2 + e -/ nlinarith
        _ ≤ _ := by field_simp; /-> ⊢ e * (1 + t ^ 2) ≤ (t ^ 2 + e) * (e + 1) -/ nlinarith
    have a := fun p (p0 : 0 < p) => gauss_pair (ν := lat) (fun s hs => lat_ga hs) (b := p⁻¹ ^ 2 * b) (κ := k * p) (by positivity) (by positivity) p0
      (((Mad_int (e := p⁻¹ ^ 2 * b) (by positivity)).add ((I (p⁻¹ ^ 2 * b) (by positivity)).const_mul 2)).congr (ae_of_all _ fun t => by simp only [Pi.add_apply]; /-> p : ℝ;  p0 : 0 < p;  t : ℝ  ⊢ 2 * Dth (t ^ 2 + p⁻¹ ^ 2 * b) + 2 * (2 * (1 / √(t ^ 2 + p⁻¹ ^ 2 * b) ^ 3)) = 2 * (Dth (t ^ 2 + p⁻¹ ^ 2 * b) + 2 * (1 / √(t ^ 2 + p⁻¹ ^ 2 * b) ^ 3)) -/ ring))
    --> a : ∀ (p : ℝ), 0 < p → Integrable (fun x => (wK (k * p) (p⁻¹ • x)).toReal * ga (p⁻¹ ^ 2 * b) x) lat ∧ ∫ (x : Space), (wK (k * p) (p⁻¹ • x)).toReal * ga (p⁻¹ ^ 2 * b) x ∂lat = (p * ∫ (t : ℝ) in Set.Ioi 0, 2 * (Dth (t ^ 2 + p⁻¹ ^ 2 * b) + 2 * (1 / √(t ^ 2 + p⁻¹ ^ 2 * b) ^ 3))) + k * p * (Dth (p⁻¹ ^ 2 * b) + 2 * (1 / √(p⁻¹ ^ 2 * b) ^ 3))
    --> ⊢ (long)
    have a' := fun p (p0 : 0 < p) => gauss_pair (ν := volume) (θ := fun s => 1 / √s ^ 3) (fun s hs => ⟨by positivity, ga_lint' hs⟩) (b := p⁻¹ ^ 2 * b) (κ := k * p) (by positivity) (by positivity) p0 (I _ (by positivity))
    --> a' : ∀ (p : ℝ), 0 < p → Integrable (fun x => (wK (k * p) (p⁻¹ • x)).toReal * ga (p⁻¹ ^ 2 * b) x) volume ∧ ∫ (x : Space), (wK (k * p) (p⁻¹ • x)).toReal * ga (p⁻¹ ^ 2 * b) x ∂volume = (p * ∫ (t : ℝ) in Set.Ioi 0, 2 * (1 / √(t ^ 2 + p⁻¹ ^ 2 * b) ^ 3)) + k * p * (1 / √(p⁻¹ ^ 2 * b) ^ 3)
    --> ⊢ (long)
    simp only [ga_smul, mul_left_comm _ c, integral_const_mul, ga_zero, mul_one]
    --> ⊢ (∀ p > 0, Integrable (fun x => c * ((wK (k * p) (p⁻¹ • x)).toReal * ga (p⁻¹ ^ 2 * b) x)) lat ∧ Integrable (fun x => c * ((wK (k * p) (p⁻¹ • x)).toReal * ga (p⁻¹ ^ 2 * b) x)) volume) ∧ Tendsto (fun p => (c * ∫ (a : Space), (wK (k * p) (p⁻¹ • a)).toReal * ga (p⁻¹ ^ 2 * b) a ∂lat - c * (2 * ∫ (a : Space), (wK (k * p) (p⁻¹ • a)).toReal * ga (p⁻¹ ^ 2 * b) a)) / p) atTop (𝓝 ((Mad 0 - k) * c))
    refine ⟨fun p p0 => ⟨(a p p0).1.const_mul c, (a' p p0).1.const_mul c⟩, ?_⟩
    --> ⊢ Tendsto (fun p => (c * ∫ (a : Space), (wK (k * p) (p⁻¹ • a)).toReal * ga (p⁻¹ ^ 2 * b) a ∂lat - c * (2 * ∫ (a : Space), (wK (k * p) (p⁻¹ • a)).toReal * ga (p⁻¹ ^ 2 * b) a)) / p) atTop (𝓝 ((Mad 0 - k) * c))
    have t : Tendsto (fun p : ℝ => p⁻¹ ^ 2 * b) atTop (𝓝[>] 0) := tendsto_nhdsWithin_iff.2
      ⟨by simpa using ((tendsto_inv_atTop_zero (𝕜 := ℝ)).pow 2).mul_const b, (eventually_gt_atTop 0).mono fun p hp => show 0 < p⁻¹ ^ 2 * b by positivity⟩
    have := ((Mad_lim.add (D_lim.const_mul k)).mul_const c).comp t
    --> this : Tendsto ((fun x => (Mad x + k * Dth x) * c) ∘ fun p => p⁻¹ ^ 2 * b) atTop (𝓝 ((Mad 0 + k * -1) * c))
    rw [mul_neg_one, ← sub_eq_add_neg] at this
    --> this : Tendsto ((fun x => (Mad x + k * Dth x) * c) ∘ fun p => p⁻¹ ^ 2 * b) atTop (𝓝 ((Mad 0 - k) * c))
    refine this.congr' ((eventually_gt_atTop 0).mono fun p p0 => ?_)
    --> p : ℝ;  p0 : 0 < p  ⊢ ((fun x => (Mad x + k * Dth x) * c) ∘ fun p => p⁻¹ ^ 2 * b) p = … p
    simp only [Function.comp, (a p p0).2, (a' p p0).2, mul_add (2:ℝ) (Dth _)]
    --> ⊢ (Mad (p⁻¹ ^ 2 * b) + k * Dth (p⁻¹ ^ 2 * b)) * c = (c * ((p * ∫ (t : ℝ) in Set.Ioi 0, 2 * Dth (t ^ 2 + p⁻¹ ^ 2 * b) + 2 * (2 * (1 / √(t ^ 2 + p⁻¹ ^ 2 * b) ^ 3))) + k * p * (Dth (p⁻¹ ^ 2 * b) + 2 * (1 / √(p⁻¹ ^ 2 * b) ^ 3))) - c * (2 * ((p * ∫ (t : ℝ) in Set.Ioi 0, 2 * (1 / √(t ^ 2 + p⁻¹ ^ 2 * b) ^ 3)) + k * p * (1 / √(p⁻¹ ^ 2 * b) ^ 3)))) / p
    rw [integral_add (Mad_int (by positivity)) ((I _ (by positivity)).const_mul 2), integral_const_mul 2 (fun t => 2 * (1 / √(t ^ 2 + p⁻¹ ^ 2 * b) ^ 3)), Mad, eq_div_iff p0.ne']; /-> ⊢ ((∫ (t : ℝ) in Set.Ioi 0, 2 * Dth (t ^ 2 + p⁻¹ ^ 2 * b)) + k * Dth (p⁻¹ ^ 2 * b)) * c * p = c * (p * ((∫ (a : ℝ) in Set.Ioi 0, 2 * Dth (a ^ 2 + p⁻¹ ^ 2 * b)) + 2 * ∫ (a : ℝ) in Set.Ioi 0, 2 * (1 / √(a ^ 2 + p⁻¹ ^ 2 * b) ^ 3)) + …) - … -/ ring
  | add _ _ h1 h2 =>
    --> a✝¹ : GS f✝;  a✝ : GS g✝
    --> h1 : (∀ p > 0, Integrable (fun x => (wK (k * p) (p⁻¹ • x)).toReal * f✝ (p⁻¹ • x)) lat ∧ Integrable (fun x => (wK (k * p) (p⁻¹ • x)).toReal * f✝ (p⁻¹ • x)) volume) ∧ Tendsto (fun p => (∫ (x : Space), (wK (k * p) (p⁻¹ • x)).toReal * f✝ (p⁻¹ • x) ∂lat - 2 * ∫ (x : Space), (wK (k * p) (p⁻¹ • x)).toReal * f✝ (p⁻¹ • x)) / p) atTop (𝓝 ((Mad 0 - k) * f✝ 0))
    --> h2 : (∀ p > 0, Integrable (fun x => (wK (k * p) (p⁻¹ • x)).toReal * g✝ (p⁻¹ • x)) lat ∧ Integrable (fun x => (wK (k * p) (p⁻¹ • x)).toReal * g✝ (p⁻¹ • x)) volume) ∧ Tendsto (fun p => (∫ (x : Space), (wK (k * p) (p⁻¹ • x)).toReal * g✝ (p⁻¹ • x) ∂lat - 2 * ∫ (x : Space), (wK (k * p) (p⁻¹ • x)).toReal * g✝ (p⁻¹ • x)) / p) atTop (𝓝 ((Mad 0 - k) * g✝ 0))
    --> ⊢ (long)
    simp only [mul_add]
    refine ⟨fun p p0 => ⟨(h1.1 p p0).1.add (h2.1 p p0).1, (h1.1 p p0).2.add (h2.1 p p0).2⟩, (h1.2.add h2.2).congr' ((eventually_gt_atTop 0).mono fun p p0 => ?_)⟩
    --> p : ℝ;  p0 : 0 < p  ⊢ (long)
    dsimp only
    rw [integral_add (h1.1 p p0).1 (h2.1 p p0).1, integral_add (h1.1 p p0).2 (h2.1 p p0).2]; ring

lemma IE_wK {f} (mf : Measurable f) (κ) : IE (wK κ) f f = IE cE f f + (∫⁻ x, f x) * (ENNReal.ofReal κ * ∫⁻ x, f x) := by
  have : ∀ x, cv (wK κ) f x = cv cE f x + ENNReal.ofReal κ * ∫⁻ x, f x := fun x => by
    --> x : Space  ⊢ cv (wK κ) f x = cv cE f x + ENNReal.ofReal κ * ∫⁻ (x : Space), f x
    simp only [cv_eq, wK, add_mul]; /-> ⊢ ∫⁻ (y : Space), cE (y - x) * f y + ENNReal.ofReal κ * f y = (∫⁻ (y : Space), cE (y - x) * f y) + … -/ rw [lintegral_add_right _ (by fun_prop), lintegral_const_mul _ mf]
  simp only [IE, this, mul_add]; /-> ⊢ ∫⁻ (x : Space), f x * cv cE f x + f x * … = (∫⁻ (x : Space), f x * cv cE f x) + (∫⁻ (x : Space), f x) * (ENNReal.ofReal κ * ∫⁻ (x : Space), f x) -/ rw [lintegral_add_right _ (by fun_prop), lintegral_mul_const _ mf]

/-- Some random configuration of density `q³ f` has energy at least `g` below the mean field. -/
def Gain (κ q : ℝ) (f : Space → ℝ) (g : ℝ) : Prop := ∃ E ≠ ∞, Ach (wK κ) (fun x => ENNReal.ofReal (q ^ 3) * oR f x) E ∧ E.toReal + g ≤ q ^ 6 * (IE (wK κ) (oR f) (oR f)).toReal

def Good (k : ℝ) (f : Space → ℝ) (g : ℝ) : Prop := GS f ∧ (∀ x, 0 ≤ f x) ∧ ∀ g' < g, ∀ᶠ q in atTop, Gain (k * q) q f (q ^ 4 * g')

lemma Good.add {k f f' g g'} (h : Good k f g) (h' : Good k f' g') : Good k (fun x => f x + f' x) (g + g') := by
  refine ⟨h.1.add h'.1, fun x => add_nonneg (h.2.1 x) (h'.2.1 x), fun a ha => ?_⟩
  --> a : ℝ;  ha : a < g + g'  ⊢ ∀ᶠ (q : ℝ) in atTop, Gain (k * q) q (fun x => f x + f' x) (q ^ 4 * a)
  filter_upwards [h.2.2 (g - (g + g' - a) / 2) (by linarith), h'.2.2 (g' - (g + g' - a) / 2) (by linarith), eventually_gt_atTop 0] with q ⟨E, fE, A, hE⟩ ⟨F, fF, B, hF⟩ q0
  --> q : ℝ;  E : ℝ≥0∞;  fE : E ≠ ∞;  A : Ach (wK (k * q)) (fun x => ENNReal.ofReal (q ^ 3) * oR f x) E
  --> hE : E.toReal + q ^ 4 * (g - (g + g' - a) / 2) ≤ q ^ 6 * (IE (wK (k * q)) (oR f) (oR f)).toReal
  --> F : ℝ≥0∞;  fF : F ≠ ∞;  B : Ach (wK (k * q)) (fun x => ENNReal.ofReal (q ^ 3) * oR f' x) F
  --> hF : F.toReal + q ^ 4 * (g' - (g + g' - a) / 2) ≤ q ^ 6 * (IE (wK (k * q)) (oR f') (oR f')).toReal
  --> q0 : 0 < q
  have m := h.1.nice.m; have m' := h'.1.nice.m
  --> m : Measurable (oR f);  m' : Measurable (oR f')
  have N := (h.1.add h'.1).nice
  --> N : Nice fun x => f x + f' x
  have fin : IE (wK (k * q)) (oR fun x => f x + f' x) (oR fun x => f x + f' x) ≠ ∞ := by have := N.self; have := N.fin; rw [IE_wK N.m]; /-> this✝ : IE cE (oR fun x => f x + f' x) (oR fun x => f x + f' x) ≠ ∞;  this : ∫⁻ (x : Space), oR (fun x => f x + f' x) x ≠ ∞  ⊢ IE cE (oR fun x => f x + f' x) (oR fun x => f x + f' x) + (∫⁻ (x : Space), oR (fun x => f x + f' x) x) * (ENNReal.ofReal (k * q) * ∫⁻ (x : Space), oR (fun x => f x + f' x) x) ≠ ∞ -/ finiteness
  have e : oR (fun x => f x + f' x) = fun x => oR f x + oR f' x := funext fun x => ofReal_add (h.2.1 x) (h'.2.1 x)
  have sy : IE (wK (k * q)) (oR f') (oR f) = IE (wK (k * q)) (oR f) (oR f') := by
    simp (disch := fun_prop) only [IE, cv_eq, ← lintegral_const_mul]
    --> ⊢ ∫⁻ (x : Space) (a : Space), oR f' x * (wK (k * q) (a - x) * oR f a) = ∫⁻ (x : Space) (a : Space), oR f x * (wK (k * q) (a - x) * oR f' a)
    rw [lintegral_lintegral_swap (Measurable.aemeasurable (by unfold Function.uncurry; /-> ⊢ Measurable fun a => (fun x a => oR f' x * (wK (k * q) (a - x) * oR f a)) a.1 a.2 -/ fun_prop))]
    --> ⊢ ∫⁻ (y : Space) (x : Space), oR f' x * (wK (k * q) (y - x) * oR f y) = …
    exact lintegral_congr fun u => lintegral_congr fun v => by rw [wK_ev]; /-> u v : Space  ⊢ oR f' v * (wK (k * q) (v - u) * oR f u) = oR f u * (wK (k * q) (v - u) * oR f' v) -/ ring
  have e2 : IE (wK (k * q)) (oR fun x => f x + f' x) (oR fun x => f x + f' x) = IE (wK (k * q)) (oR f) (oR f) + IE (wK (k * q)) (oR f') (oR f) + (IE (wK (k * q)) (oR f) (oR f') + IE (wK (k * q)) (oR f') (oR f')) := by
    simp (disch := fun_prop) only [e, IE, cv_add (wK_meas _) m, mul_add, add_mul, lintegral_add_right]
  have C := A.add (wK_meas _) (wK_ev _) (by simp [wK, cE]) (by fun_prop) (by fun_prop) B
  --> C : Ach (wK (k * q)) (fun x => ENNReal.ofReal (q ^ 3) * oR f x + ENNReal.ofReal (q ^ 3) * oR f' x) (E + F + 2 * ∫⁻ (x : Space), ENNReal.ofReal (q ^ 3) * oR f x * cv (wK (k * q)) (fun x => ENNReal.ofReal (q ^ 3) * oR f' x) x)
  have e3 : ∫⁻ x, ENNReal.ofReal (q ^ 3) * oR f x * cv (wK (k * q)) (fun x => ENNReal.ofReal (q ^ 3) * oR f' x) x = ENNReal.ofReal (q ^ 3) * (ENNReal.ofReal (q ^ 3) * IE (wK (k * q)) (oR f) (oR f')) := by
    simp only [IE, cv, mul_assoc, mul_left_comm _ (ENNReal.ofReal (q ^ 3)), lintegral_const_mul' _ _ ofReal_ne_top]
  rw [e3] at C
  --> C : Ach (wK (k * q)) … (E + F + 2 * (ENNReal.ofReal (q ^ 3) * (ENNReal.ofReal (q ^ 3) * IE (wK (k * q)) (oR f) (oR f'))))
  simp only [e2, sy, add_ne_top] at fin
  --> fin : (IE (wK (k * q)) (oR f) (oR f) ≠ ∞ ∧ IE (wK (k * q)) (oR f) (oR f') ≠ ∞) ∧ IE (wK (k * q)) (oR f) (oR f') ≠ ∞ ∧ IE (wK (k * q)) (oR f') (oR f') ≠ ∞
  obtain ⟨⟨f1, f2⟩, _, f3⟩ := fin
  --> f1 : IE (wK (k * q)) (oR f) (oR f) ≠ ∞;  f2 left✝ : IE (wK (k * q)) (oR f) (oR f') ≠ ∞
  --> f3 : IE (wK (k * q)) (oR f') (oR f') ≠ ∞
  refine ⟨_, ?_, by simpa only [e, mul_add] using C, ?_⟩
  --> ⊢ E + F + 2 * (ENNReal.ofReal (q ^ 3) * (ENNReal.ofReal (q ^ 3) * IE (wK (k * q)) (oR f) (oR f'))) ≠ ∞
  · finiteness
  --> ⊢ (E + F + 2 * (ENNReal.ofReal (q ^ 3) * (ENNReal.ofReal (q ^ 3) * IE (wK (k * q)) (oR f) (oR f')))).toReal + q ^ 4 * a ≤ q ^ 6 * (IE (wK (k * q)) (oR fun x => f x + f' x) (oR fun x => f x + f' x)).toReal
  rw [e2, sy]
  --> ⊢ … ≤ q ^ 6 * (IE (wK (k * q)) (oR f) (oR f) + IE (wK (k * q)) (oR f) (oR f') + (IE (wK (k * q)) (oR f) (oR f') + IE (wK (k * q)) (oR f') (oR f'))).toReal
  simp (disch := first | positivity | finiteness) only [toReal_add, toReal_mul, toReal_ofReal, toReal_ofNat]
  --> ⊢ E.toReal + F.toReal + 2 * (q ^ 3 * (q ^ 3 * (IE (wK (k * q)) (oR f) (oR f')).toReal)) + q ^ 4 * a ≤ q ^ 6 * ((IE (wK (k * q)) (oR f) (oR f)).toReal + (IE (wK (k * q)) (oR f) (oR f')).toReal + ((IE (wK (k * q)) (oR f) (oR f')).toReal + (IE (wK (k * q)) (oR f') (oR f')).toReal))
  linarith

lemma good_base {k y : ℝ} {f} (G : GS f) (k0 : 0 ≤ k) (y0 : 0 < y) (f0 : ∀ x, 0 ≤ f x) (f1 : ∀ x, f x ≤ 2 * y ^ 3) :
    Good k f (∫ x, (-Mad 0 * y + k) / (2 * y ^ 3) * f x ^ 2) := by
  refine ⟨G, f0, fun g hg => ?_⟩
  --> g : ℝ;  hg : g < ∫ (x : Space), (-Mad 0 * y + k) / (2 * y ^ 3) * f x ^ 2
  --> ⊢ ∀ᶠ (q : ℝ) in atTop, Gain (k * q) q f (q ^ 4 * g)
  let χ := fun x => (2 * y ^ 3)⁻¹ * f x
  have Gχ : GS χ := G.smul _
  have χ0 : ∀ x, 0 ≤ χ x := fun x => mul_nonneg (by positivity) (f0 x)
  obtain ⟨i1, Gh⟩ := Gχ.corr Gχ
  --> i1 : ∀ (v : Space), Integrable (fun x => χ x * χ (v + x)) volume
  --> Gh : GS fun v => ∫ (x : Space), χ x * χ (v + x)
  set h := fun v => ∫ x, χ x * χ (v + x) with hh
  have h0 : ∀ v, 0 ≤ h v := fun v => integral_nonneg fun x => mul_nonneg (χ0 _) (χ0 _)
  have hc : ∀ v, cv (oR χ) (oR χ) v = ENNReal.ofReal (h v) := fun v => by
    --> v : Space  ⊢ cv (oR χ) (oR χ) v = ENNReal.ofReal (h v)
    rw [hh, ofReal_integral_eq_lintegral_ofReal (i1 v) (ae_of_all _ fun x => mul_nonneg (χ0 _) (χ0 _))]; simp only [ofReal_mul (χ0 _)]; /-> ⊢ cv (oR χ) (oR χ) v = ∫⁻ (x : Space), ENNReal.ofReal (χ x) * ENNReal.ofReal (χ (v + x)) ∂volume -/ rfl
  have e0 : ∫ x, f x ^ 2 = (2 * y ^ 3) ^ 2 * h 0 := by rw [hh, ← integral_const_mul]; congr 1; ext x; simp only [χ, zero_add]; /-> x : Space  ⊢ f x ^ 2 = (2 * y ^ 3) ^ 2 * ((2 * y ^ 3)⁻¹ * f x * ((2 * y ^ 3)⁻¹ * f x)) -/ field_simp
  rw [integral_const_mul, e0] at hg
  --> hg : g < (-Mad 0 * y + k) / (2 * y ^ 3) * ((2 * y ^ 3) ^ 2 * h 0)
  clear_value h
  obtain ⟨i2, T⟩ := Gh.madelung (k := k / y) (by positivity)
  --> i2 : ∀ p > 0, Integrable (fun x => (wK (k / y * p) (p⁻¹ • x)).toReal * h (p⁻¹ • x)) lat ∧ Integrable (fun x => (wK (k / y * p) (p⁻¹ • x)).toReal * h (p⁻¹ • x)) volume
  --> T : Tendsto (fun p => (∫ (x : Space), (wK (k / y * p) (p⁻¹ • x)).toReal * h (p⁻¹ • x) ∂lat - 2 * ∫ (x : Space), (wK (k / y * p) (p⁻¹ • x)).toReal * h (p⁻¹ • x)) / p) atTop (𝓝 ((Mad 0 - k / y) * h 0))
  filter_upwards [((T.comp (tendsto_id.atTop_mul_const y0)).const_mul (-2 * y ^ 4)).eventually_const_lt (hg.trans_eq (by field_simp; ring)), eventually_gt_atTop 0] with q hq q0
  --> q : ℝ
  --> hq : g < -2 * y ^ 4 * ((fun p => (∫ (x : Space), (wK (k / y * p) (p⁻¹ • x)).toReal * h (p⁻¹ • x) ∂lat - 2 * ∫ (x : Space), (wK (k / y * p) (p⁻¹ • x)).toReal * h (p⁻¹ • x)) / p) ∘ fun x => id x * y) q
  --> q0 : 0 < q
  have p0 : 0 < q * y := by positivity
  obtain ⟨i2, i3⟩ := i2 _ p0
  --> i2 : Integrable (fun x => (wK (k / y * (q * y)) ((q * y)⁻¹ • x)).toReal * h ((q * y)⁻¹ • x)) lat
  --> i3 : Integrable (fun x => (wK (k / y * (q * y)) ((q * y)⁻¹ • x)).toReal * h ((q * y)⁻¹ • x)) volume
  simp only [Function.comp, id, show k / y * (q * y) = k * q by field_simp] at hq i2 i3
  --> hq : g < -2 * y ^ 4 * ((∫ (x : Space), (wK (k * q) ((q * y)⁻¹ • x)).toReal * h ((q * y)⁻¹ • x) ∂lat - 2 * ∫ (x : Space), (wK (k * q) ((q * y)⁻¹ • x)).toReal * h ((q * y)⁻¹ • x)) / (q * y))
  --> i2 : Integrable (fun x => (wK (k * q) ((q * y)⁻¹ • x)).toReal * h ((q * y)⁻¹ • x)) lat
  --> i3 : Integrable (fun x => (wK (k * q) ((q * y)⁻¹ • x)).toReal * h ((q * y)⁻¹ • x)) volume
  have cv' : ∀ ν : Measure Space, (∀ᵐ x ∂ν, x ≠ 0) → Integrable (fun x => (wK (k * q) ((q * y)⁻¹ • x)).toReal * h ((q * y)⁻¹ • x)) ν →
      ENNReal.ofReal (∫ x, (wK (k * q) ((q * y)⁻¹ • x)).toReal * h ((q * y)⁻¹ • x) ∂ν) = ∫⁻ x, wK (k * q) ((q * y)⁻¹ • x) * cv (oR χ) (oR χ) ((q * y)⁻¹ • x) ∂ν := fun ν z i => by
    --> ν : Measure Space;  z : ∀ᵐ (x : Space) ∂ν, x ≠ 0
    --> i : Integrable (fun x => (wK (k * q) ((q * y)⁻¹ • x)).toReal * h ((q * y)⁻¹ • x)) ν
    --> ⊢ ENNReal.ofReal (∫ (x : Space), (wK (k * q) ((q * y)⁻¹ • x)).toReal * h ((q * y)⁻¹ • x) ∂ν) = ∫⁻ (x : Space), wK (k * q) ((q * y)⁻¹ • x) * cv (oR χ) (oR χ) ((q * y)⁻¹ • x) ∂ν
    rw [ofReal_integral_eq_lintegral_ofReal i (ae_of_all _ fun x => mul_nonneg toReal_nonneg (h0 _))]
    --> ⊢ ∫⁻ (x : Space), ENNReal.ofReal ((wK (k * q) ((q * y)⁻¹ • x)).toReal * h ((q * y)⁻¹ • x)) ∂ν = …
    refine lintegral_congr_ae (z.mono fun x hx => ?_)
    --> x : Space;  hx : x ≠ 0  ⊢ (fun x => …) x = (fun x => …) x
    dsimp only
    --> ⊢ ENNReal.ofReal ((wK (k * q) ((q * y)⁻¹ • x)).toReal * h ((q * y)⁻¹ • x)) = wK (k * q) ((q * y)⁻¹ • x) * cv (oR χ) (oR χ) ((q * y)⁻¹ • x)
    rw [hc, ofReal_mul toReal_nonneg, ofReal_toReal (by simp [wK, cE, hx, q0.ne', y0.ne'])]
  have c1 := cv' lat (by
    --> ⊢ ∀ᵐ (x : Space) ∂lat, x ≠ 0
    rw [lat, Measure.ae_sum_iff]; intro v
    --> v : ↥bcc  ⊢ ∀ᵐ (x : Space) ∂(if ↑v = 0 then 0 else 1) • Measure.dirac ↑v, x ≠ 0
    by_cases hv : (v : Space) = 0 <;> simp only [hv, if_true, if_false] <;> simp; simpa using hv) i2
  --> c1 : ENNReal.ofReal (∫ (x : Space), (wK (k * q) ((q * y)⁻¹ • x)).toReal * h ((q * y)⁻¹ • x) ∂lat) = ∫⁻ (x : Space), wK (k * q) ((q * y)⁻¹ • x) * cv (oR χ) (oR χ) ((q * y)⁻¹ • x) ∂lat
  have c2 := cv' volume (Measure.ae_ne _ _) i3
  --> c2 : ENNReal.ofReal (∫ (x : Space), (wK (k * q) ((q * y)⁻¹ • x)).toReal * h ((q * y)⁻¹ • x) ∂volume) = ∫⁻ (x : Space), wK (k * q) ((q * y)⁻¹ • x) * cv (oR χ) (oR χ) ((q * y)⁻¹ • x) ∂volume
  have mχ := Gχ.nice.m
  --> mχ : Measurable (oR χ)
  have A := ach_bcc (wK_ev (k * q)) mχ (fun x => ofReal_le_one.2 (inv_mul_le_one_of_le₀ (f1 x) (by positivity))) p0
  --> A : Ach (wK (k * q)) (fun x => 2 * ENNReal.ofReal ((q * y) ^ 3) * oR χ x) (2 * ENNReal.ofReal ((q * y) ^ 3) * ∑' (v : ↥bcc), (if ↑v = 0 then 0 else wK (k * q) ((q * y)⁻¹ • ↑v)) * cv (oR χ) (oR χ) ((q * y)⁻¹ • ↑v))
  rw [lat_lint] at c1
  --> c1 : … = ∑' (v : ↥bcc), if ↑v = 0 then 0 else wK (k * q) ((q * y)⁻¹ • ↑v) * cv (oR χ) (oR χ) ((q * y)⁻¹ • ↑v)
  simp only [ite_mul, zero_mul, ← c1] at A
  --> A : Ach (wK (k * q)) … (2 * ENNReal.ofReal ((q * y) ^ 3) * ENNReal.ofReal (∫ (x : Space), (wK (k * q) ((q * y)⁻¹ • x)).toReal * h ((q * y)⁻¹ • x) ∂lat))
  have ef : oR f = fun x => ENNReal.ofReal (2 * y ^ 3) * oR χ x := funext fun x => by
    --> x : Space  ⊢ oR f x = ENNReal.ofReal (2 * y ^ 3) * oR χ x
    rw [oR, oR, ← ofReal_mul (by positivity), mul_inv_cancel_left₀ (by positivity)]
  have c3 : IE (wK (k * q)) (oR f) (oR f) = ENNReal.ofReal (2 * y ^ 3) ^ 2 * ∫⁻ x, wK (k * q) x * cv (oR χ) (oR χ) x := by
    simp (disch := fun_prop) only [ef, IE, cv, ← lintegral_const_mul]
    --> ⊢ ∫⁻ (x : Space) (a : Space), ENNReal.ofReal (2 * y ^ 3) * oR χ x * (wK (k * q) a * (ENNReal.ofReal (2 * y ^ 3) * oR χ (x + a))) = ∫⁻ (a : Space) (a_1 : Space), ENNReal.ofReal (2 * y ^ 3) ^ 2 * (wK (k * q) a * (oR χ a_1 * oR χ (a + a_1)))
    rw [lintegral_lintegral_swap (Measurable.aemeasurable (by unfold Function.uncurry; /-> ⊢ Measurable fun a => (fun x a => …) a.1 a.2 -/ fun_prop))]
    --> ⊢ ∫⁻ (y_1 : Space) (x : Space), ENNReal.ofReal (2 * y ^ 3) * oR χ x * (wK (k * q) y_1 * (ENNReal.ofReal (2 * y ^ 3) * oR χ (x + y_1))) = …
    exact lintegral_congr fun u => lintegral_congr fun v => by rw [add_comm]; /-> u v : Space  ⊢ ENNReal.ofReal (2 * y ^ 3) * oR χ v * (wK (k * q) u * (ENNReal.ofReal (2 * y ^ 3) * oR χ (u + v))) = ENNReal.ofReal (2 * y ^ 3) ^ 2 * (wK (k * q) u * (oR χ v * oR χ (u + v))) -/ ring
  rw [lint_smul (fun x => wK (k * q) x * cv (oR χ) (oR χ) x) p0] at c2
  --> c2 : … = ENNReal.ofReal ((q * y) ^ 3) * ∫⁻ (x : Space), wK (k * q) x * cv (oR χ) (oR χ) x
  have nn : ∀ ν : Measure Space, 0 ≤ ∫ x, (wK (k * q) ((q * y)⁻¹ • x)).toReal * h ((q * y)⁻¹ • x) ∂ν := fun ν => integral_nonneg fun x => mul_nonneg toReal_nonneg (h0 _)
  have e : ∀ x, 2 * ENNReal.ofReal ((q * y) ^ 3) * oR χ x = ENNReal.ofReal (q ^ 3) * oR f x := fun x => by
    --> x : Space  ⊢ 2 * ENNReal.ofReal ((q * y) ^ 3) * oR χ x = ENNReal.ofReal (q ^ 3) * oR f x
    rw [ef, mul_pow, ofReal_mul (by positivity), ofReal_mul zero_le_two, ofReal_ofNat]; /-> ⊢ 2 * (ENNReal.ofReal (q ^ 3) * ENNReal.ofReal (y ^ 3)) * oR χ x = ENNReal.ofReal (q ^ 3) * (fun x => 2 * ENNReal.ofReal (y ^ 3) * oR χ x) x -/ ring
  simp only [e] at A
  --> A : Ach (wK (k * q)) (fun x => ENNReal.ofReal (q ^ 3) * oR f x) …
  refine ⟨_, by finiteness, A, ?_⟩
  --> ⊢ (2 * ENNReal.ofReal ((q * y) ^ 3) * ENNReal.ofReal (∫ (x : Space), (wK (k * q) ((q * y)⁻¹ • x)).toReal * h ((q * y)⁻¹ • x) ∂lat)).toReal + q ^ 4 * g ≤ q ^ 6 * (IE (wK (k * q)) (oR f) (oR f)).toReal
  have c2 := congrArg ENNReal.toReal c2
  --> c2 : (ENNReal.ofReal …).toReal = (ENNReal.ofReal ((q * y) ^ 3) * …).toReal
  rw [c3]
  --> ⊢ … ≤ q ^ 6 * (ENNReal.ofReal (2 * y ^ 3) ^ 2 * ∫⁻ (x : Space), wK (k * q) x * cv (oR χ) (oR χ) x).toReal
  simp (disch := first | exact nn _ | positivity) only [toReal_mul, toReal_pow, toReal_ofReal, toReal_ofNat] at c2 ⊢
  --> c2 : ∫ (x : Space), … ∂volume = (q * y) ^ 3 * (∫⁻ (x : Space), wK (k * q) x * cv (oR χ) (oR χ) x).toReal
  --> ⊢ 2 * (q * y) ^ 3 * ∫ (x : Space), … ∂lat + q ^ 4 * g ≤ q ^ 6 * ((2 * y ^ 3) ^ 2 * (∫⁻ (x : Space), wK (k * q) x * cv (oR χ) (oR χ) x).toReal)
  rw [mul_div_assoc', lt_div_iff₀ p0] at hq
  --> hq : g * (q * y) < -2 * y ^ 4 * …
  refine le_of_mul_le_mul_left ?_ y0
  --> ⊢ y * (… + q ^ 4 * g) ≤ y * (q ^ 6 * …)
  linear_combination q ^ 3 * hq.le + 4 * q ^ 3 * y ^ 4 * c2

lemma good_sum {k : ℝ} {f : ℕ → Space → ℝ} {g : ℕ → ℝ} (h : ∀ j, Good k (f j) (g j)) (J) : Good k (fun x => ∑ j ∈ range (J + 1), f j x) (∑ j ∈ range (J + 1), g j) := by
  induction J with
  --> ⊢ Good k (fun x => ∑ j ∈ range (0 + 1), f j x) (∑ j ∈ range (0 + 1), g j)
  | zero => simpa using h 0
  --> ih : Good k (fun x => ∑ j ∈ range (J + 1), f j x) (∑ j ∈ range (J + 1), g j)
  --> ⊢ Good k (fun x => ∑ j ∈ range (J + 1 + 1), f j x) (∑ j ∈ range (J + 1 + 1), g j)
  | succ J ih => simpa only [sum_range_succ _ (J + 1)] using ih.add (h _)

lemma Good.mono {k f g g'} (h : Good k f g) (l : g' ≤ g) : Good k f g' := ⟨h.1, h.2.1, fun a ha => h.2.2 a (ha.trans_le l)⟩

lemma good_lim {k f a} {g : ℕ → ℝ} (h : ∀ K, Good k f (g K)) (t : Tendsto g atTop (𝓝 a)) : Good k f a :=
  ⟨(h 0).1, (h 0).2.1, fun b hb => let ⟨K, hK⟩ := (t.eventually_const_lt hb).exists; (h K).2.2 b hK⟩

/-- The part of Bernstein's expansion of `x` that comes from the band `[j h, (j+1) h)`. -/
def bern (K : ℕ) (h : ℝ) (j : ℕ) (x : ℝ) : ℝ := ∑ i : Fin (K + 1), (if ⌊(i : ℕ) / K / h⌋₊ = j then ((i : ℕ) / K : ℝ) else 0) * (K.choose i * x ^ (i : ℕ) * (1 - x) ^ (K - i))

lemma bern_facts {h x : ℝ} (h0 : 0 < h) (x0 : 0 ≤ x) (x1 : x ≤ 1) :
    (∀ K j, 0 ≤ bern K h j x ∧ bern K h j x ≤ (j + 1) * h) ∧ (∀ K, ∑ j ∈ range (⌊1 / h⌋₊ + 1), bern (K + 1) h j x = x) ∧
    ((∀ j : ℕ, x ≠ (j + 1) * h) → Tendsto (fun K => bern (K + 1) h ⌊x / h⌋₊ x) atTop (𝓝 x)) := by
  let X : unitInterval := ⟨x, x0, x1⟩
  have e : ∀ K i : ℕ, (K.choose i * x ^ i * (1 - x) ^ (K - i) : ℝ) = bernstein K i X := fun K i => (bernstein_apply K i X).symm
  have mean : ∀ K : ℕ, ∑ i : Fin (K + 1 + 1), ((i : ℕ) / (K + 1 : ℕ) : ℝ) * bernstein (K + 1) i X = x := fun K => by
    --> K : ℕ  ⊢ ∑ i, ↑↑i / ↑(K + 1) * (bernstein (K + 1) ↑i) X = x
    have := congrArg (Polynomial.eval x) (bernsteinPolynomial.sum_smul ℝ (K + 1))
    --> this : Polynomial.eval x (∑ ν ∈ range (K + 1 + 1), ν • bernsteinPolynomial ℝ (K + 1) ν) = Polynomial.eval x ((K + 1) • Polynomial.X)
    simp only [Polynomial.eval_finset_sum, nsmul_eq_mul, Polynomial.eval_mul, Polynomial.eval_natCast, Polynomial.eval_X, sum_range] at this
    --> this : ∑ x_1, ↑↑x_1 * Polynomial.eval x (bernsteinPolynomial ℝ (K + 1) ↑x_1) = ↑(K + 1) * x
    simp only [div_mul_eq_mul_div, ← sum_div]
    --> ⊢ (∑ i, ↑↑i * (bernstein (K + 1) ↑i) X) / ↑(K + 1) = x
    rw [div_eq_iff (by positivity), mul_comm, ← this]; /-> ⊢ ∑ i, ↑↑i * (bernstein (K + 1) ↑i) X = ∑ x_1, ↑↑x_1 * Polynomial.eval x (bernsteinPolynomial ℝ (K + 1) ↑x_1) -/ rfl
  have le1 : ∀ (K : ℕ) (i : Fin (K + 1)), ((i : ℕ) / K : ℝ) ≤ 1 := fun K i => div_le_one_of_le₀ (by exact_mod_cast i.is_le) (by positivity)
  simp only [bern, e]
  refine ⟨fun K j => ⟨sum_nonneg fun i _ => by split_ifs <;> positivity, ?_⟩, fun K => ?_, fun hx => ?_⟩
  --> K j : ℕ  ⊢ ∑ x, (if ⌊↑↑x / ↑K / h⌋₊ = j then ↑↑x / ↑K else 0) * (bernstein K ↑x) X ≤ (↑j + 1) * h
  · refine (sum_le_sum (g := fun i : Fin (K + 1) => (j + 1) * h * bernstein K i X) fun i _ => mul_le_mul_of_nonneg_right ?_ bernstein_nonneg).trans (by rw [← mul_sum, bernstein.probability, mul_one])
    --> i : Fin (K + 1);  x✝ : i ∈ univ  ⊢ (if ⌊↑↑i / ↑K / h⌋₊ = j then ↑↑i / ↑K else 0) ≤ (↑j + 1) * h
    split_ifs with c
    --> c : ⌊↑↑i / ↑K / h⌋₊ = j  ⊢ ↑↑i / ↑K ≤ (↑j + 1) * h
    · exact (div_le_iff₀ h0).1 (c ▸ (Nat.lt_floor_add_one _).le)
    --> c : ¬⌊↑↑i / ↑K / h⌋₊ = j  ⊢ 0 ≤ (↑j + 1) * h
    · positivity
  --> K : ℕ
  --> ⊢ ∑ j ∈ range (⌊1 / h⌋₊ + 1), ∑ x, (if ⌊↑↑x / ↑(K + 1) / h⌋₊ = j then ↑↑x / ↑(K + 1) else 0) * (bernstein (K + 1) ↑x) X = x
  · rw [sum_comm]
    --> ⊢ ∑ y, ∑ x ∈ range (⌊1 / h⌋₊ + 1), (if ⌊↑↑y / ↑(K + 1) / h⌋₊ = x then ↑↑y / ↑(K + 1) else 0) * (bernstein (K + 1) ↑y) X = x
    refine (sum_congr rfl fun i _ => ?_).trans (mean K)
    --> i : Fin (K + 1 + 1);  x✝ : i ∈ univ
    --> ⊢ ∑ x ∈ range (⌊1 / h⌋₊ + 1), (if ⌊↑↑i / ↑(K + 1) / h⌋₊ = x then ↑↑i / ↑(K + 1) else 0) * (bernstein (K + 1) ↑i) X = ↑↑i / ↑(K + 1) * (bernstein (K + 1) ↑i) X
    rw [← sum_mul, sum_ite_eq, if_pos (mem_range_succ_iff.2 (by gcongr; /-> ⊢ ↑↑i / ↑(K + 1) ≤ 1 -/ exact le1 _ _))]
  --> hx : ∀ (j : ℕ), x ≠ (↑j + 1) * h
  --> ⊢ Tendsto (fun K => ∑ x_1, (if ⌊↑↑x_1 / ↑(K + 1) / h⌋₊ = ⌊x / h⌋₊ then ↑↑x_1 / ↑(K + 1) else 0) * (bernstein (K + 1) ↑x_1) X) atTop (𝓝 x)
  · obtain ⟨δ, δ0, hδ⟩ : ∃ δ > 0, ∀ y : ℝ, dist y x < δ → 0 ≤ y → ⌊y / h⌋₊ = ⌊x / h⌋₊ := Metric.eventually_nhds_iff.1 (by
      --> ⊢ ∀ᶠ (y : ℝ) in 𝓝 x, 0 ≤ y → ⌊y / h⌋₊ = ⌊x / h⌋₊
      have t := (continuous_id.div_const h).tendsto x
      --> t : Tendsto (fun x => id x / h) (𝓝 x) (𝓝 (id x / h))
      have l : ∀ᶠ y in 𝓝 x, 0 ≤ y → ⌊x / h⌋₊ ≤ y / h := by
        have := Nat.floor_le (div_nonneg x0 h0.le)
        --> this : ↑⌊x / h⌋₊ ≤ x / h
        generalize ⌊x / h⌋₊ = j at this
        --> j : ℕ;  this : ↑j ≤ x / h  ⊢ ∀ᶠ (y : ℝ) in 𝓝 x, 0 ≤ y → ↑j ≤ y / h
        obtain _ | j := j
        --> this : ↑0 ≤ x / h  ⊢ ∀ᶠ (y : ℝ) in 𝓝 x, 0 ≤ y → ↑0 ≤ y / h
        · exact Eventually.of_forall fun y hy => by simp; /-> y : ℝ;  hy : 0 ≤ y  ⊢ 0 ≤ y / h -/ positivity
        --> this : ↑(j + 1) ≤ x / h  ⊢ ∀ᶠ (y : ℝ) in 𝓝 x, 0 ≤ y → ↑(j + 1) ≤ y / h
        · exact (t.eventually_const_le (this.lt_of_ne fun e => hx j (by rw [eq_div_iff h0.ne'] at e; simpa using e.symm))).mono fun _ h _ => h
      filter_upwards [l, t.eventually_lt_const (Nat.lt_floor_add_one (x / h))] with y a b y0
      --> y : ℝ;  a : 0 ≤ y → ↑⌊x / h⌋₊ ≤ y / h;  b : id y / h < ↑⌊x / h⌋₊ + 1;  y0 : 0 ≤ y
      exact (Nat.floor_eq_iff (by positivity)).2 ⟨a y0, b⟩)
    rw [tendsto_iff_norm_sub_tendsto_zero]
    --> ⊢ Tendsto (fun e => ‖∑ x_1, (if ⌊↑↑x_1 / ↑(e + 1) / h⌋₊ = ⌊x / h⌋₊ then ↑↑x_1 / ↑(e + 1) else 0) * (bernstein (e + 1) ↑x_1) X - x‖) atTop (𝓝 0)
    refine squeeze_zero (fun _ => norm_nonneg _) (g := fun K => x * (1 - x) / (K + 1 : ℕ) / δ ^ 2) (fun K => ?_)
      (by simpa using ((tendsto_const_div_atTop_nhds_zero_nat (x * (1 - x))).comp (tendsto_add_atTop_nat 1)).div_const (δ ^ 2))
    --> K : ℕ
    --> ⊢ ‖∑ x_1, (if ⌊↑↑x_1 / ↑(K + 1) / h⌋₊ = ⌊x / h⌋₊ then ↑↑x_1 / ↑(K + 1) else 0) * (bernstein (K + 1) ↑x_1) X - x‖ ≤ x * (1 - x) / ↑(K + 1) / δ ^ 2
    rw [← bernstein.variance (n := K + 1) (by simp) X, sum_div]
    --> ⊢ … ≤ ∑ i, (↑X - ↑(bernstein.z i)) ^ 2 * (bernstein (K + 1) ↑i) X / δ ^ 2
    conv_lhs => arg 1; arg 2; rw [← mean K]
    --> ⊢ ‖… - ∑ i, ↑↑i / ↑(K + 1) * (bernstein (K + 1) ↑i) X‖ ≤ …
    rw [← sum_sub_distrib]
    --> ⊢ ‖∑ x_1, (… - ↑↑x_1 / ↑(K + 1) * (bernstein (K + 1) ↑x_1) X)‖ ≤ …
    refine norm_sum_le_of_le _ fun i _ => ?_
    --> i : Fin (K + 1 + 1);  x✝ : i ∈ univ
    --> ⊢ ‖(if ⌊↑↑i / ↑(K + 1) / h⌋₊ = ⌊x / h⌋₊ then ↑↑i / ↑(K + 1) else 0) * (bernstein (K + 1) ↑i) X - ↑↑i / ↑(K + 1) * (bernstein (K + 1) ↑i) X‖ ≤ …
    split_ifs with c
    --> c : ⌊↑↑i / ↑(K + 1) / h⌋₊ = ⌊x / h⌋₊  ⊢ ‖… - ↑↑i / ↑(K + 1) * (bernstein (K + 1) ↑i) X‖ ≤ …
    · rw [sub_self, norm_zero]; /-> ⊢ 0 ≤ (↑X - ↑(bernstein.z i)) ^ 2 * (bernstein (K + 1) ↑i) X / δ ^ 2 -/ positivity
    --> c : ¬⌊↑↑i / ↑(K + 1) / h⌋₊ = ⌊x / h⌋₊  ⊢ ‖0 * (bernstein (K + 1) ↑i) X - …‖ ≤ …
    rw [zero_mul, zero_sub, norm_neg, Real.norm_of_nonneg (by positivity), mul_div_right_comm]
    --> ⊢ ↑↑i / ↑(K + 1) * (bernstein (K + 1) ↑i) X ≤ (↑X - ↑(bernstein.z i)) ^ 2 / δ ^ 2 * (bernstein (K + 1) ↑i) X
    refine mul_le_mul_of_nonneg_right ((le1 _ _).trans ((one_le_div (by positivity)).2 (sq_le_sq.2 ?_))) bernstein_nonneg
    --> ⊢ |δ| ≤ |↑X - ↑(bernstein.z i)|
    rw [abs_of_pos δ0, abs_sub_comm]
    --> ⊢ δ ≤ |↑(bernstein.z i) - ↑X|
    exact not_lt.1 fun l => c (hδ _ l (by positivity))

lemma GS.bern {f} (G : GS f) (K h j) : GS fun x => bern K h j (f x) := GS.sum _ fun ⟨i, _⟩ _ => by
  --> ⊢ GS fun x => (if ⌊↑↑⟨i, isLt✝⟩ / ↑K / h⌋₊ = j then ↑↑⟨i, isLt✝⟩ / ↑K else 0) * (↑(K.choose ↑⟨i, isLt✝⟩) * f x ^ ↑⟨i, isLt✝⟩ * (1 - f x) ^ (K - ↑⟨i, isLt✝⟩))
  obtain _ | i := i
  --> isLt✝ : 0 < K + 1;  x✝ : ⟨0, isLt✝⟩ ∈ univ
  --> ⊢ GS fun x => (if ⌊↑↑⟨0, isLt✝⟩ / ↑K / h⌋₊ = j then ↑↑⟨0, isLt✝⟩ / ↑K else 0) * (↑(K.choose ↑⟨0, isLt✝⟩) * f x ^ ↑⟨0, isLt✝⟩ * (1 - f x) ^ (K - ↑⟨0, isLt✝⟩))
  · exact GS.zero.of (by simp)
  --> isLt✝ : i + 1 < K + 1;  x✝ : ⟨i + 1, isLt✝⟩ ∈ univ
  --> ⊢ GS fun x => (if ⌊↑↑⟨i + 1, isLt✝⟩ / ↑K / h⌋₊ = j then ↑↑⟨i + 1, isLt✝⟩ / ↑K else 0) * (↑(K.choose ↑⟨i + 1, isLt✝⟩) * f x ^ ↑⟨i + 1, isLt✝⟩ * (1 - f x) ^ (K - ↑⟨i + 1, isLt✝⟩))
  · exact ((((G.pow i).smul (K.choose (i + 1))).poly (G.smul (-1)) 1 (K - (i + 1))).smul (if ⌊(i + 1 : ℕ) / K / h⌋₊ = j then ((i + 1 : ℕ) / K : ℝ) else 0)).of fun x => by rw [neg_one_mul, ← sub_eq_add_neg]

lemma good_all {k : ℝ} {ρ} (G : GS ρ) (k0 : 0 ≤ k) (M0 : Mad 0 ≤ 0) (ρ0 : ∀ x, 0 ≤ ρ x) :
    Integrable (fun x => (-Mad 0 * (ρ x / 2) ^ (1 / 3 : ℝ) + k) * ρ x) ∧ Good k ρ (∫ x, (-Mad 0 * (ρ x / 2) ^ (1 / 3 : ℝ) + k) * ρ x) := by
  obtain ⟨cρ, iρ, M', hM'⟩ := G.nice
  --> cρ : Continuous ρ;  iρ : Integrable ρ volume;  M' : ℝ;  hM' : ∀ (x : Space), |ρ x| ≤ M'
  obtain ⟨M, Mp, hM⟩ : ∃ M > 0, ∀ x, ρ x ≤ M := ⟨|M'| + 1, by positivity, fun x => by linarith [hM' x, le_abs_self M', le_abs_self (ρ x)]⟩
  have A0 := neg_nonneg.2 M0
  --> A0 : 0 ≤ -Mad 0
  let c := fun x => -Mad 0 * (ρ x / 2) ^ (1 / 3 : ℝ) + k
  have c0 : ∀ x, 0 ≤ c x := fun x => by have := ρ0 x; /-> x : Space;  this : 0 ≤ ρ x  ⊢ 0 ≤ c x -/ positivity
  have mc : Measurable c := by fun_prop
  have I : Integrable fun x => c x * ρ x := iρ.bdd_mul (c := -Mad 0 * (M / 2) ^ (1 / 3 : ℝ) + k) mc.aestronglyMeasurable (ae_of_all _ fun x => by
    --> x : Space  ⊢ ‖c x‖ ≤ -Mad 0 * (M / 2) ^ (1 / 3) + k
    have := ρ0 x; rw [Real.norm_of_nonneg (c0 x)]; simp only [c]; gcongr; /-> this : 0 ≤ ρ x  ⊢ ρ x ≤ M -/ exact hM x)
  have dct : ∀ (u : ℕ → Space → ℝ) (v : Space → ℝ), (∀ K, Measurable (u K)) → (∀ K x, 0 ≤ u K x ∧ u K x ≤ ρ x) → (∀ᵐ x, Tendsto (u · x) atTop (𝓝 (v x))) →
      (∀ K, Good k ρ (∫ x, c x * u K x)) → Good k ρ (∫ x, c x * v x) := fun u v mu b t g =>
    good_lim g (tendsto_integral_of_dominated_convergence _ (fun K => (mc.mul (mu K)).aestronglyMeasurable) I
      (fun K => ae_of_all _ fun x => by rw [Real.norm_of_nonneg (mul_nonneg (c0 x) (b K x).1)]; exact mul_le_mul_of_nonneg_left (b K x).2 (c0 x)) (t.mono fun x h => h.const_mul _))
  have bd : ∀ x, ∀ h > 0, ∀ s ≥ 0, s ≤ ρ x → 0 ≤ s ^ 2 / (ρ x + M * h) ∧ s ^ 2 / (ρ x + M * h) ≤ ρ x := fun x h h0 s s0 hs => by
    --> x : Space;  h : ℝ;  h0 : h > 0;  s : ℝ;  s0 : s ≥ 0;  hs : s ≤ ρ x
    --> ⊢ 0 ≤ s ^ 2 / (ρ x + M * h) ∧ s ^ 2 / (ρ x + M * h) ≤ ρ x
    have := ρ0 x
    --> this : 0 ≤ ρ x
    exact ⟨by positivity, (div_le_iff₀ (by positivity)).2 (by nlinarith [mul_pos Mp h0])⟩
  have step : ∀ h > 0, (∀ᵐ x, ∀ j : ℕ, M⁻¹ * ρ x ≠ (j + 1) * h) → Good k ρ (∫ x, c x * (ρ x ^ 2 / (ρ x + M * h))) := by
    intro h h0 gen
    --> h : ℝ;  h0 : h > 0;  gen : ∀ᵐ (x : Space), ∀ (j : ℕ), M⁻¹ * ρ x ≠ (↑j + 1) * h
    have x1 := fun x => inv_mul_le_one_of_le₀ (hM x) Mp.le
    --> x1 : ∀ (x : Space), M⁻¹ * ρ x ≤ 1
    have x0 := fun x => mul_nonneg (inv_pos.2 Mp).le (ρ0 x)
    --> x0 : ∀ (x : Space), 0 ≤ M⁻¹ * ρ x
    have B := fun x => bern_facts h0 (x0 x) (x1 x)
    --> B : ∀ (x : Space), (∀ (K j : ℕ), 0 ≤ bern K h j (M⁻¹ * ρ x) ∧ bern K h j (M⁻¹ * ρ x) ≤ (↑j + 1) * h) ∧ (∀ (K : ℕ), ∑ j ∈ range (⌊1 / h⌋₊ + 1), bern (K + 1) h j (M⁻¹ * ρ x) = M⁻¹ * ρ x) ∧ ((∀ (j : ℕ), M⁻¹ * ρ x ≠ (↑j + 1) * h) → Tendsto (fun K => bern (K + 1) h ⌊M⁻¹ * ρ x / h⌋₊ (M⁻¹ * ρ x)) atTop (𝓝 (M⁻¹ * ρ x)))
    let f := fun K j x => M * bern (K + 1) h j (M⁻¹ * ρ x)
    have Gf : ∀ K j, GS (f K j) := fun K j => ((G.smul _).bern _ _ _).smul M
    have f0 : ∀ K j x, 0 ≤ f K j x := fun K j x => mul_nonneg Mp.le ((B x).1 _ _).1
    have fs : ∀ K x, ∑ j ∈ range (⌊1 / h⌋₊ + 1), f K j x = ρ x := fun K x => by rw [← mul_sum, (B x).2.1, mul_inv_cancel_left₀ Mp.ne']
    have mem : ∀ x, ⌊M⁻¹ * ρ x / h⌋₊ ∈ range (⌊1 / h⌋₊ + 1) := fun x => mem_range_succ_iff.2 (by gcongr; /-> x : Space  ⊢ M⁻¹ * ρ x ≤ 1 -/ exact x1 x)
    refine dct (fun K x => f K ⌊M⁻¹ * ρ x / h⌋₊ x ^ 2 / (ρ x + M * h)) _ (fun K => ?_)
      (fun K x => bd x h h0 _ (f0 _ _ _) ((single_le_sum (fun j _ => f0 K j x) (mem x)).trans (fs K x).le)) (gen.mono fun x hx => ?_) fun K => ?_
    --> K : ℕ  ⊢ Measurable fun x => f K ⌊M⁻¹ * ρ x / h⌋₊ x ^ 2 / (ρ x + M * h)
    · exact (((measurable_from_prod_countable_left (f := fun p : Space × ℕ => f K p.2 p.1) fun j => (Gf K j).nice.c.measurable).comp
        (f := fun x => (x, ⌊M⁻¹ * ρ x / h⌋₊)) (by fun_prop)).pow_const 2).div (by fun_prop)
    --> x : Space;  hx : ∀ (j : ℕ), M⁻¹ * ρ x ≠ (↑j + 1) * h
    --> ⊢ Tendsto (fun x_1 => f x_1 ⌊M⁻¹ * ρ x / h⌋₊ x ^ 2 / (ρ x + M * h)) atTop (𝓝 (ρ x ^ 2 / (ρ x + M * h)))
    · simpa only [mul_inv_cancel_left₀ Mp.ne'] using ((((B x).2.2 hx).const_mul M).pow 2).div_const (ρ x + M * h)
    --> K : ℕ  ⊢ Good k ρ (∫ (x : Space), c x * (f K ⌊M⁻¹ * ρ x / h⌋₊ x ^ 2 / (ρ x + M * h)))
    have y3 : ∀ j : ℕ, 2 * ((M * ((j + 1) * h) / 2) ^ (1 / 3 : ℝ)) ^ 3 = M * ((j + 1) * h) := fun j => by rw [← Real.rpow_mul_natCast (by positivity)]; norm_num; /-> j : ℕ  ⊢ 2 * (M * ((↑j + 1) * h) / 2) = M * ((↑j + 1) * h) -/ ring
    have := good_sum (fun j => good_base (Gf K j) k0 (y := (M * ((j + 1) * h) / 2) ^ (1 / 3 : ℝ)) (by positivity) (f0 K j)
      fun x => by rw [y3]; exact mul_le_mul_of_nonneg_left ((B x).1 _ _).2 Mp.le) ⌊1 / h⌋₊
    --> this : Good k (fun x => ∑ j ∈ range (⌊1 / h⌋₊ + 1), f K j x) (∑ j ∈ range (⌊1 / h⌋₊ + 1), ∫ (x : Space), (-Mad 0 * (M * ((↑j + 1) * h) / 2) ^ (1 / 3) + k) / (2 * ((M * ((↑j + 1) * h) / 2) ^ (1 / 3)) ^ 3) * f K j x ^ 2)
    simp only [fs, y3] at this
    --> this : Good k (fun x => ρ x) (∑ x ∈ range (⌊1 / h⌋₊ + 1), ∫ (x_1 : Space), (-Mad 0 * (M * ((↑x + 1) * h) / 2) ^ (1 / 3) + k) / (M * ((↑x + 1) * h)) * f K x x_1 ^ 2)
    refine this.mono ?_
    --> ⊢ ∫ (x : Space), … ≤ ∑ x ∈ range (⌊1 / h⌋₊ + 1), ∫ (x_1 : Space), (-Mad 0 * (M * ((↑x + 1) * h) / 2) ^ (1 / 3) + k) / (M * ((↑x + 1) * h)) * f K x x_1 ^ 2
    rw [← integral_finset_sum _ fun j _ => ((Gf K j).pow 1).nice.i.const_mul _]
    --> ⊢ … ≤ ∫ (a : Space), ∑ i ∈ range (⌊1 / h⌋₊ + 1), (-Mad 0 * (M * ((↑i + 1) * h) / 2) ^ (1 / 3) + k) / (M * ((↑i + 1) * h)) * f K i a ^ (1 + 1)
    refine integral_mono_of_nonneg (ae_of_all _ fun x => by have := ρ0 x; have := c0 x; positivity) (integrable_finset_sum _ fun j _ => ((Gf K j).pow 1).nice.i.const_mul _) (ae_of_all _ fun x => ?_)
    --> x : Space  ⊢ (fun x => …) x ≤ (fun a => …) x
    refine le_trans ?_ (single_le_sum (fun j _ => by have := f0 K j x; positivity) (mem x))
    --> ⊢ … ≤ (-Mad 0 * (M * ((↑⌊M⁻¹ * ρ x / h⌋₊ + 1) * h) / 2) ^ (1 / 3) + k) / (M * ((↑⌊M⁻¹ * ρ x / h⌋₊ + 1) * h)) * f K ⌊M⁻¹ * ρ x / h⌋₊ x ^ (1 + 1)
    have a := (inv_mul_le_iff₀ Mp).1 ((div_le_iff₀ h0).1 (Nat.lt_floor_add_one (M⁻¹ * ρ x / h)).le)
    --> a : ρ x ≤ M * ((↑⌊M⁻¹ * ρ x / h⌋₊ + 1) * h)
    have b := (le_inv_mul_iff₀ Mp).1 ((le_div_iff₀ h0).1 (Nat.floor_le (div_nonneg (x0 x) h0.le)))
    --> b : M * (↑⌊M⁻¹ * ρ x / h⌋₊ * h) ≤ ρ x
    have := ρ0 x
    --> this : 0 ≤ ρ x
    dsimp only [c]
    --> ⊢ (-Mad 0 * (ρ x / 2) ^ (1 / 3) + k) * … ≤ …
    rw [mul_div_assoc', div_mul_eq_mul_div]
    --> ⊢ (-Mad 0 * (ρ x / 2) ^ (1 / 3) + k) * f K ⌊M⁻¹ * ρ x / h⌋₊ x ^ 2 / (ρ x + M * h) ≤ … * f K ⌊M⁻¹ * ρ x / h⌋₊ x ^ (1 + 1) / (M * ((↑⌊M⁻¹ * ρ x / h⌋₊ + 1) * h))
    have := f0 K ⌊M⁻¹ * ρ x / h⌋₊ x
    --> this : 0 ≤ f K ⌊M⁻¹ * ρ x / h⌋₊ x
    gcongr; /-> ⊢ M * ((↑⌊M⁻¹ * ρ x / h⌋₊ + 1) * h) ≤ ρ x + M * h -/ linarith
  have cnt := Measure.countable_meas_level_set_pos (μ := (volume : Measure Space)) (g := fun x => M⁻¹ * ρ x) (by fun_prop)
  --> cnt : {t | 0 < volume {a | M⁻¹ * ρ a = t}}.Countable
  obtain ⟨h, _, hh, t⟩ := ((Set.countable_iUnion fun j : ℕ => cnt.image (· / ((j:ℝ) + 1))).dense_compl ℝ).exists_seq_strictAnti_tendsto 0
  --> h : ℕ → ℝ;  left✝ : StrictAnti h
  --> hh : ∀ (n : ℕ), h n ∈ Set.Ioi 0 ∩ (⋃ i, (fun x => x / (↑i + 1)) '' {t | 0 < volume {a | M⁻¹ * ρ a = t}})ᶜ
  --> t : Tendsto h atTop (𝓝 0)
  refine ⟨I, dct (fun K x => ρ x ^ 2 / (ρ x + M * h K)) _ (fun K => by fun_prop) (fun K x => bd x _ (hh K).1 _ (ρ0 x) le_rfl) (ae_of_all _ fun x => ?_) fun K => step _ (hh K).1 (ae_all_iff.2 fun j => ?_)⟩
  --> x : Space  ⊢ Tendsto (fun x_1 => ρ x ^ 2 / (ρ x + M * h x_1)) atTop (𝓝 (ρ x))
  · by_cases z : ρ x = 0
    --> z : ρ x = 0
    · simp [z]
    --> z : ¬ρ x = 0
    have := (tendsto_const_nhds (x := ρ x ^ 2)).div ((t.const_mul M).const_add (ρ x)) (by simpa)
    --> this : Tendsto ((fun x_1 => ρ x ^ 2) / fun x_1 => ρ x + M * h x_1) atTop (𝓝 (ρ x ^ 2 / (ρ x + M * 0)))
    rwa [show ρ x ^ 2 / (ρ x + M * 0) = ρ x by rw [mul_zero, add_zero]; field_simp] at this
  --> K j : ℕ  ⊢ ∀ᵐ (a : Space), M⁻¹ * ρ a ≠ (↑j + 1) * h K
  · rw [ae_iff]; simp only [ne_eq, not_not]
    --> ⊢ volume {a | M⁻¹ * ρ a = (↑j + 1) * h K} = 0
    by_contra ne
    --> ne : ¬volume {a | M⁻¹ * ρ a = (↑j + 1) * h K} = 0  ⊢ False
    exact (hh K).2 (Set.mem_iUnion.2 ⟨j, _, pos_iff_ne_zero.2 ne, by field_simp⟩)

/-- Nuclei in a crystal of slowly varying density. -/
theorem crystal {ρ} (G : GS ρ) (M0 : Mad 0 ≤ 0) (ρ0 : ∀ x, 0 ≤ ρ x) (one : ∫ x, ρ x = 1) {g : ℝ} (hg : g < ∫ x, -Mad 0 * (ρ x / 2) ^ (1 / 3 : ℝ) * ρ x) :
    ∀ᶠ q : ℝ in atTop, ∃ n : ℕ, q ^ 3 ≤ n ∧ n ≤ (q + 1) ^ 3 ∧ ∃ R : Fin n → Space, Function.Injective R ∧
      pr (fun y => 1 / ‖y‖) univ R - ∑ a, 2 * n * (cv cE (oR ρ) (R a)).toReal < -(n ^ 2 * (IE cE (oR ρ) (oR ρ)).toReal) - g * q ^ 4 := by
  have N := G.nice
  --> N : Nice ρ
  have mρ := N.m
  --> mρ : Measurable (oR ρ)
  have mΦ := cv_m cE_meas mρ
  --> mΦ : Measurable (cv cE (oR ρ))
  have fI := N.self
  --> fI : IE cE (oR ρ) (oR ρ) ≠ ∞
  obtain ⟨P, fP, hP⟩ := N.pot
  --> P : ℝ≥0∞;  fP : P ≠ ∞;  hP : ∀ (x : Space), cv cE (oR ρ) x ≤ P
  obtain ⟨g', g1, g2⟩ := exists_between hg
  --> g' : ℝ;  g1 : g < g';  g2 : g' < ∫ (x : Space), -Mad 0 * (ρ x / 2) ^ (1 / 3) * ρ x
  obtain ⟨θ, hθ, θ0, θ1⟩ := (((((by fun_prop : Continuous fun θ : ℝ => g + (2 * θ) ^ 2 * (IE cE (oR ρ) (oR ρ)).toReal).tendsto 0).eventually_lt_const (u := g') (by simpa)).filter_mono
    nhdsWithin_le_nhds).and (Ioo_mem_nhdsGT zero_lt_one)).exists
  --> θ : ℝ;  hθ : g + (2 * θ) ^ 2 * (IE cE (oR ρ) (oR ρ)).toReal < g';  θ0 : 0 < θ;  θ1 : θ < 1
  obtain ⟨k, k0, hk⟩ : ∃ k ≥ 0, k * θ = 2 * P.toReal := ⟨2 * P.toReal / θ, by positivity, by field_simp⟩
  have i0 := (good_all G le_rfl M0 ρ0).1
  --> i0 : Integrable (fun x => (-Mad 0 * (ρ x / 2) ^ (1 / 3) + 0) * ρ x) volume
  have H := (good_all G k0 M0 ρ0).2
  --> H : Good k ρ (∫ (x : Space), (-Mad 0 * (ρ x / 2) ^ (1 / 3) + k) * ρ x)
  simp only [add_zero, add_mul] at i0 H
  --> i0 : Integrable (fun x => -Mad 0 * (ρ x / 2) ^ (1 / 3) * ρ x) volume
  --> H : Good k ρ (∫ (x : Space), -Mad 0 * (ρ x / 2) ^ (1 / 3) * ρ x + k * ρ x)
  rw [integral_add i0 (N.i.const_mul k), integral_const_mul, one] at H
  --> H : Good k ρ ((∫ (a : Space), -Mad 0 * (ρ a / 2) ^ (1 / 3) * ρ a) + k * 1)
  filter_upwards [H.2.2 (g' + k) (by linarith), eventually_ge_atTop 1, eventually_ge_atTop (1 / θ)] with q ⟨E, fE, A, hE⟩ q1 q2
  --> q : ℝ;  E : ℝ≥0∞;  fE : E ≠ ∞;  A : Ach (wK (k * q)) (fun x => ENNReal.ofReal (q ^ 3) * oR ρ x) E
  --> hE : E.toReal + q ^ 4 * (g' + k) ≤ q ^ 6 * (IE (wK (k * q)) (oR ρ) (oR ρ)).toReal;  q1 : 1 ≤ q
  --> q2 : 1 / θ ≤ q
  have q0 : 0 < q := by linarith
  rw [div_le_iff₀ θ0] at q2
  --> q2 : 1 ≤ q * θ
  obtain ⟨n, n1, n2⟩ : ∃ n : ℕ, q ^ 3 + θ * q ^ 2 ≤ n ∧ n ≤ q ^ 3 + 2 * θ * q ^ 2 :=
    ⟨⌈q ^ 3 + θ * q ^ 2⌉₊, Nat.le_ceil _, (Nat.ceil_lt_add_one (by positivity)).le.trans (by nlinarith)⟩
  have t0 : 0 < θ * q ^ 2 := by positivity
  have t1 : θ * q ^ 2 ≤ q ^ 2 := by nlinarith
  refine ⟨n, by linarith, by linarith, ?_⟩
  --> ⊢ ∃ R, Function.Injective R ∧ pr (fun y => 1 / ‖y‖) univ R - ∑ a, 2 * ↑n * (cv cE (oR ρ) (R a)).toReal < -(↑n ^ 2 * (IE cE (oR ρ) (oR ρ)).toReal) - g * q ^ 4
  have one' : ∫⁻ x, oR ρ x = 1 := by unfold oR; /-> ⊢ ∫⁻ (x : Space), ENNReal.ofReal (ρ x) = 1 -/ rw [← ofReal_integral_eq_lintegral_ofReal N.i (ae_of_all _ ρ0), one, ofReal_one]
  rw [IE_wK mρ, one', mul_one, one_mul, toReal_add fI ofReal_ne_top, toReal_ofReal (by positivity)] at hE
  --> hE : E.toReal + q ^ 4 * (g' + k) ≤ q ^ 6 * ((IE cE (oR ρ) (oR ρ)).toReal + k * q)
  have d := mul_le_mul_of_nonneg_right (pow_le_pow_left₀ (a := n - q ^ 3) (b := 2 * θ * q ^ 2) (by linarith) (by linarith) 2) (toReal_nonneg (a := IE cE (oR ρ) (oR ρ)))
  --> d : (↑n - q ^ 3) ^ 2 * (IE cE (oR ρ) (oR ρ)).toReal ≤ (2 * θ * q ^ 2) ^ 2 * (IE cE (oR ρ) (oR ρ)).toReal
  obtain ⟨a, b, a0, b0, hab⟩ : ∃ a b : ℝ, 0 ≤ a ∧ 0 ≤ b ∧ a - b = n ^ 2 * (IE cE (oR ρ) (oR ρ)).toReal + g * q ^ 4 + k * q ^ 7 := ⟨_, _, posPart_nonneg _, negPart_nonneg _, posPart_sub_negPart _⟩
  obtain ⟨S, hS⟩ := A (fun _ => ENNReal.ofReal (k * q)) (fun x => cv cE (oR ρ) x * (2 * n) + ENNReal.ofReal (2 * k * q ^ 4)) (ENNReal.ofReal a) (ENNReal.ofReal b) (by fun_prop) (by fun_prop) (by
    --> ⊢ (E + ∫⁻ (x : Space), (fun x => ENNReal.ofReal (q ^ 3) * oR ρ x) x * ENNReal.ofReal (k * q)) + ENNReal.ofReal a < (∫⁻ (x : Space), (fun x => ENNReal.ofReal (q ^ 3) * oR ρ x) x * (cv cE (oR ρ) x * (2 * ↑n) + ENNReal.ofReal (2 * k * q ^ 4))) + ENNReal.ofReal b
    simp only [mul_assoc _ (oR ρ _), lintegral_const_mul' _ _ ofReal_ne_top]
    --> ⊢ (E + ENNReal.ofReal (q ^ 3) * ∫⁻ (a : Space), oR ρ a * ENNReal.ofReal (k * q)) + ENNReal.ofReal a < (ENNReal.ofReal (q ^ 3) * ∫⁻ (a : Space), oR ρ a * (cv cE (oR ρ) a * (2 * ↑n) + ENNReal.ofReal (2 * k * q ^ 4))) + ENNReal.ofReal b
    simp (disch := fun_prop) only [mul_add (oR ρ _), ← mul_assoc (oR ρ _), lintegral_add_right, lintegral_mul_const, one']
    --> ⊢ E + ENNReal.ofReal (q ^ 3) * (1 * ENNReal.ofReal (k * q)) + ENNReal.ofReal a < ENNReal.ofReal (q ^ 3) * ((∫⁻ (a : Space), oR ρ a * cv cE (oR ρ) a) * (2 * ↑n) + 1 * ENNReal.ofReal (2 * k * q ^ 4)) + ENNReal.ofReal b
    rw [← IE, ← toReal_lt_toReal (by finiteness) (by finiteness)]
    --> ⊢ (… + ENNReal.ofReal a).toReal < (ENNReal.ofReal (q ^ 3) * (IE cE (oR ρ) (oR ρ) * (2 * ↑n) + 1 * ENNReal.ofReal (2 * k * q ^ 4)) + ENNReal.ofReal b).toReal
    simp (disch := first | positivity | finiteness) only [toReal_add, toReal_mul, toReal_ofReal, toReal_ofNat, toReal_natCast, toReal_one]
    --> ⊢ E.toReal + q ^ 3 * (1 * (k * q)) + a < q ^ 3 * ((IE cE (oR ρ) (oR ρ)).toReal * (2 * ↑n) + 1 * (2 * k * q ^ 4)) + b
    linarith [mul_lt_mul_of_pos_left hθ (pow_pos q0 4)])
  --> S : Finset Space
  --> hS : pr (wK (k * q)) S id + ∑ x ∈ S, ENNReal.ofReal (k * q) + ENNReal.ofReal a < ∑ x ∈ S, (cv cE (oR ρ) x * (2 * ↑n) + ENNReal.ofReal (2 * k * q ^ 4)) + ENNReal.ofReal b
  have p0 : 0 ≤ pr (fun y => 1 / ‖y‖) S id := by unfold pr; /-> ⊢ 0 ≤ ∑ a ∈ S, ∑ b ∈ S.erase a, (fun y => 1 / ‖y‖) (id a - id b) -/ positivity
  have e : pr (wK (k * q)) S id + ∑ x ∈ S, ENNReal.ofReal (k * q) = ENNReal.ofReal (pr (fun y => 1 / ‖y‖) S id) + ∑ x ∈ S, ∑ y ∈ S, ENNReal.ofReal (k * q) := by
    unfold pr
    --> ⊢ ∑ a ∈ S, ∑ b ∈ S.erase a, wK (k * q) (id a - id b) + ∑ x ∈ S, ENNReal.ofReal (k * q) = ENNReal.ofReal (∑ a ∈ S, ∑ b ∈ S.erase a, (fun y => 1 / ‖y‖) (id a - id b)) + …
    rw [ofReal_sum_of_nonneg fun _ _ => by positivity, ← sum_add_distrib, ← sum_add_distrib]
    --> ⊢ ∑ x ∈ S, (∑ b ∈ S.erase x, wK (k * q) (id x - id b) + ENNReal.ofReal (k * q)) = ∑ x ∈ S, (ENNReal.ofReal (∑ b ∈ S.erase x, (fun y => 1 / ‖y‖) (id x - id b)) + ∑ y ∈ S, ENNReal.ofReal (k * q))
    refine sum_congr rfl fun x hx => ?_
    --> x : Space;  hx : x ∈ S  ⊢ … + ENNReal.ofReal (k * q) = … + ∑ y ∈ S, ENNReal.ofReal (k * q)
    rw [ofReal_sum_of_nonneg fun _ _ => by positivity, ← sum_erase_add _ _ hx, ← add_assoc, ← sum_add_distrib]
    --> ⊢ … = ∑ x_1 ∈ S.erase x, (ENNReal.ofReal ((fun y => 1 / ‖y‖) (id x - id x_1)) + ENNReal.ofReal (k * q)) + ENNReal.ofReal (k * q)
    exact congrArg (· + _) (sum_congr rfl fun y hy => by rw [wK, cE_eq (x := id x - id y) (sub_ne_zero.2 (ne_of_mem_erase hy).symm)])
  have fS : ∑ x ∈ S, cv cE (oR ρ) x ≠ ∞ := sum_ne_top.2 fun x _ => N.potfin x
  rw [e, sum_add_distrib, ← sum_mul] at hS
  --> hS : ENNReal.ofReal (pr (fun y => 1 / ‖y‖) S id) + ∑ x ∈ S, ∑ y ∈ S, ENNReal.ofReal (k * q) + ENNReal.ofReal a < (∑ i ∈ S, cv cE (oR ρ) i) * (2 * ↑n) + ∑ x ∈ S, ENNReal.ofReal (2 * k * q ^ 4) + ENNReal.ofReal b
  simp only [sum_const, nsmul_eq_mul] at hS
  --> hS : … + ↑(#S) * (↑(#S) * ENNReal.ofReal (k * q)) + ENNReal.ofReal a < … + ↑(#S) * ENNReal.ofReal (2 * k * q ^ 4) + ENNReal.ofReal b
  rw [← toReal_lt_toReal (by finiteness) (by finiteness)] at hS
  --> hS : (… + ENNReal.ofReal a).toReal < (… + ENNReal.ofReal b).toReal
  simp (disch := first | positivity | finiteness) only [toReal_add, toReal_mul, toReal_ofReal, toReal_ofNat, toReal_natCast] at hS
  --> hS : pr (fun y => 1 / ‖y‖) S id + ↑(#S) * (↑(#S) * (k * q)) + a < (∑ i ∈ S, cv cE (oR ρ) i).toReal * (2 * ↑n) + ↑(#S) * (2 * k * q ^ 4) + b
  refine fix_count (Φ := fun x => 2 * n * (cv cE (oR ρ) x).toReal) (P := 4 * k * θ * q ^ 3) (fun x => by positivity) (fun x => ?_) n S ?_
  --> x : Space  ⊢ 2 * ↑n * (cv cE (oR ρ) x).toReal ≤ 4 * k * θ * q ^ 3
  · grw [toReal_mono fP (hP x), show (n:ℝ) ≤ 4 * q ^ 3 by nlinarith]
    --> ⊢ 2 * (4 * q ^ 3) * P.toReal ≤ 4 * k * θ * q ^ 3
    linear_combination -4 * q ^ 3 * hk
  --> ⊢ pr (fun y => 1 / ‖y‖) S id - ∑ x ∈ S, 2 * ↑n * (cv cE (oR ρ) x).toReal + 4 * k * θ * q ^ 3 * ↑(#S - n) < …
  rw [← mul_sum, ← toReal_sum fun x _ => N.potfin x]
  --> ⊢ pr (fun y => 1 / ‖y‖) S id - 2 * ↑n * (∑ a ∈ S, cv cE (oR ρ) a).toReal + 4 * k * θ * q ^ 3 * ↑(#S - n) < …
  have : 4 * (θ * q ^ 2) * (S.card - n : ℕ) ≤ (S.card - q ^ 3) ^ 2 := by
    rcases le_total S.card n with c | c
    --> c : #S ≤ n
    · simp [Nat.sub_eq_zero_of_le c, sq_nonneg]
    --> c : n ≤ #S
    · rw [Nat.cast_sub c]; /-> ⊢ 4 * (θ * q ^ 2) * (↑(#S) - ↑n) ≤ (↑(#S) - q ^ 3) ^ 2 -/ linarith [sq_nonneg (S.card - q ^ 3 - 2 * θ * q ^ 2), mul_le_mul_of_nonneg_left n1 t0.le]
  linarith [mul_le_mul_of_nonneg_left this (mul_nonneg k0 q0.le)]

theorem upper {u : Space → ℝ} (sm : ContDiff ℝ (⊤ : ℕ∞) u) (G : GS (u · ^ 2)) (iK : Integrable (gsq u)) (one : ∫ x, u x ^ 2 = 1) (M0 : Mad 0 ≤ 0) {b : ℝ}
    (hb : Z * (∫ x, gsq u x) - Z ^ 2 * (∫ x, -Mad 0 * (u x ^ 2 / 2) ^ (1 / 3 : ℝ) * u x ^ 2) < 2 * b) (b0 : b ≤ 0) : ¬Claim b := by
  unfold Claim
  --> ⊢ ¬∀ᶠ (n : ℕ) in atTop, ∀ (R : Fin n → Space), Function.Injective R → ∀ (ψ : (Fin (Z * n) → Space) → ℝ), IsState (Z * n) ψ → ↑n ^ (5 / 3) * b ≤ energy (coulomb fun a => (↑Z, R a)) ψ
  generalize Z = z at *
  --> z : ℕ
  --> hb : (↑z * ∫ (x : Space), gsq u x) - ↑z ^ 2 * ∫ (x : Space), -Mad 0 * (u x ^ 2 / 2) ^ (1 / 3) * u x ^ 2 < 2 * b
  --> ⊢ ¬∀ᶠ (n : ℕ) in atTop, ∀ (R : Fin n → Space), Function.Injective R → ∀ (ψ : (Fin (z * n) → Space) → ℝ), IsState (z * n) ψ → ↑n ^ (5 / 3) * b ≤ energy (coulomb fun a => (↑z, R a)) ψ
  intro C
  --> C : ∀ᶠ (n : ℕ) in atTop, ∀ (R : Fin n → Space), Function.Injective R → ∀ (ψ : (Fin (z * n) → Space) → ℝ), IsState (z * n) ψ → ↑n ^ (5 / 3) * b ≤ energy (coulomb fun a => (↑z, R a)) ψ
  --> ⊢ False
  obtain ⟨n₀, C⟩ := eventually_atTop.1 C
  --> n₀ : ℕ
  --> C : ∀ (b_1 : ℕ), n₀ ≤ b_1 → ∀ (R : Fin b_1 → Space), Function.Injective R → ∀ (ψ : (Fin (z * b_1) → Space) → ℝ), IsState (z * b_1) ψ → ↑b_1 ^ (5 / 3) * b ≤ …
  have K0 : 0 ≤ ∫ x, gsq u x := by unfold gsq; /-> ⊢ 0 ≤ ∫ (x : Space), ∑ k, (fderiv ℝ u x) (EuclideanSpace.single k 1) ^ 2 -/ positivity
  obtain ⟨g, g1, g2⟩ := (((((by fun_prop : Continuous fun g : ℝ => z * (∫ x, gsq u x) - z ^ 2 * g).tendsto _).eventually_lt_const hb).filter_mono
    (nhdsWithin_le_nhds (s := Set.Iio (∫ x, -Mad 0 * (u x ^ 2 / 2) ^ (1 / 3 : ℝ) * u x ^ 2)))).and self_mem_nhdsWithin).exists
  --> g : ℝ;  g1 : (↑z * ∫ (x : Space), gsq u x) - ↑z ^ 2 * g < 2 * b
  --> g2 : g < ∫ (x : Space), -Mad 0 * (u x ^ 2 / 2) ^ (1 / 3) * u x ^ 2
  have t := (((by fun_prop : Continuous fun s : ℝ => z * (1 + s) ^ 3 * (∫ x, gsq u x) - z ^ 2 * g - 2 * b * (1 + s) ^ 5).tendsto 0).comp tendsto_inv_atTop_zero).eventually_lt_const (u := 0) (by simpa)
  --> t : ∀ᶠ (a : ℝ) in atTop, ((fun s => (↑z * (1 + s) ^ 3 * ∫ (x : Space), gsq u x) - ↑z ^ 2 * g - 2 * b * (1 + s) ^ 5) ∘ fun r => r⁻¹) a < 0
  obtain ⟨q, ⟨n, n1, n2, R, inj, hR⟩, hq, q0, qn⟩ := ((crystal G M0 (fun _ => sq_nonneg _) one g2).and (t.and ((eventually_gt_atTop 0).and
    ((tendsto_pow_atTop (α := ℝ) three_ne_zero).eventually_ge_atTop n₀)))).exists
  --> q : ℝ;  n : ℕ;  n1 : q ^ 3 ≤ ↑n;  n2 : ↑n ≤ (q + 1) ^ 3;  R : Fin n → Space
  --> inj : Function.Injective R
  --> hR : pr (fun y => 1 / ‖y‖) univ R - ∑ a, 2 * ↑n * (cv cE (oR fun x => u x ^ 2) (R a)).toReal < -(↑n ^ 2 * (IE cE (oR fun x => u x ^ 2) (oR fun x => u x ^ 2)).toReal) - g * q ^ 4
  --> hq : ((fun s => (↑z * (1 + s) ^ 3 * ∫ (x : Space), gsq u x) - ↑z ^ 2 * g - 2 * b * (1 + s) ^ 5) ∘ fun r => r⁻¹) q < 0
  --> q0 : 0 < q;  qn : ↑n₀ ≤ q ^ 3
  have n5 : (n : ℝ) ^ (5 / 3 : ℝ) ≤ (q + 1) ^ 5 := by grw [n2]; rw [← Real.rpow_natCast_mul (by positivity)]; /-> ⊢ (q + 1) ^ (↑3 * (5 / 3)) ≤ (q + 1) ^ 5 -/ norm_num
  have H := hartree' sm G.nice iK one (z * n) q z (2 * (q + 1) ^ 5 * b / q) R fun ψ st => by
    --> ψ : (Fin (z * n) → Space) → ℝ;  st : IsState (z * n) ψ
    --> ⊢ 2 * (q + 1) ^ 5 * b / q ≤ q * (2 * kinetic ψ) + 2 * ∫ (x : Fin (z * n) → Space), coulomb (fun a => (↑z, R a)) x * ψ x ^ 2
    obtain ⟨φ, -, sφ, k, v⟩ := St.scale ⟨st.1.of_le (by simp), st.2.1, st.2.2.2⟩ z R (inv_pos.2 q0)
    --> φ : (Fin (z * n) → Space) → ℝ;  sφ : IsState (z * n) ψ → IsState (z * n) φ
    --> k : kinetic ψ = q⁻¹ ^ 2 * kinetic φ
    --> v : ∫ (x : Fin (z * n) → Space), coulomb (fun a => (↑z, R a)) x * ψ x ^ 2 = q⁻¹ * ∫ (x : Fin (z * n) → Space), coulomb (fun a => (↑z, q⁻¹ • R a)) x * φ x ^ 2
    have := (mul_le_mul_of_nonpos_right n5 b0).trans (C n (by exact_mod_cast qn.trans n1) (fun a => q⁻¹ • R a) ((smul_right_injective _ (inv_pos.2 q0).ne').comp inj) φ (sφ st))
    --> this : (q + 1) ^ 5 * b ≤ energy (coulomb fun a => (↑z, q⁻¹ • R a)) φ
    rw [k, v, mul_assoc]
    --> ⊢ 2 * ((q + 1) ^ 5 * b) / q ≤ q * (2 * (q⁻¹ ^ 2 * kinetic φ)) + 2 * (q⁻¹ * ∫ (x : Fin (z * n) → Space), coulomb (fun a => (↑z, q⁻¹ • R a)) x * φ x ^ 2)
    grw [this]
    --> ⊢ 2 * energy (coulomb fun a => (↑z, q⁻¹ • R a)) φ / q ≤ …
    rw [energy]
    --> ⊢ 2 * (kinetic φ + …) / q ≤ q * (2 * (q⁻¹ ^ 2 * kinetic φ)) + 2 * (q⁻¹ * ∫ (x : Fin (z * n) → Space), coulomb (fun a => (↑z, q⁻¹ • R a)) x * φ x ^ 2)
    generalize ∫ x, coulomb (fun a => ((z:ℝ), q⁻¹ • R a)) x * φ x ^ 2 = V
    --> V : ℝ  ⊢ 2 * (kinetic φ + V) / q ≤ q * (2 * (q⁻¹ ^ 2 * kinetic φ)) + 2 * (q⁻¹ * V)
    apply le_of_eq; /-> ⊢ 2 * (kinetic φ + V) / q = q * (2 * (q⁻¹ ^ 2 * kinetic φ)) + 2 * (q⁻¹ * V) -/ field_simp
  --> H : 2 * (q + 1) ^ 5 * b / q ≤ (q * ↑(z * n) * ∫ (x : Space), gsq u x) + ↑(z * n) ^ 2 * (IE cE (oR fun x => u x ^ 2) (oR fun x => u x ^ 2)).toReal - 2 * ↑z * ↑(z * n) * ∑ a, (cv cE (oR fun x => u x ^ 2) (R a)).toReal + ↑z ^ 2 * pr (fun y => 1 / ‖y‖) univ R
  rw [← mul_sum] at hR
  --> hR : pr (fun y => 1 / ‖y‖) univ R - 2 * ↑n * ∑ i, (cv cE (oR fun x => u x ^ 2) (R i)).toReal < …
  simp only [Function.comp] at hq
  --> hq : (↑z * (1 + q⁻¹) ^ 3 * ∫ (x : Space), gsq u x) - ↑z ^ 2 * g - 2 * b * (1 + q⁻¹) ^ 5 < 0
  generalize ∫ x, gsq u x = K at *
  --> K : ℝ;  hb : ↑z * K - ↑z ^ 2 * ∫ (x : Space), -Mad 0 * (u x ^ 2 / 2) ^ (1 / 3) * u x ^ 2 < 2 * b
  --> K0 : 0 ≤ K;  g1 : ↑z * K - ↑z ^ 2 * g < 2 * b
  --> t : ∀ᶠ (a : ℝ) in atTop, ((fun s => ↑z * (1 + s) ^ 3 * K - ↑z ^ 2 * g - 2 * b * (1 + s) ^ 5) ∘ fun r => r⁻¹) a < 0
  --> hq : ↑z * (1 + q⁻¹) ^ 3 * K - ↑z ^ 2 * g - 2 * b * (1 + q⁻¹) ^ 5 < 0
  --> H : 2 * (q + 1) ^ 5 * b / q ≤ q * ↑(z * n) * K + … - … + …
  have e : q ^ 4 * (z * (1 + q⁻¹) ^ 3 * K - z ^ 2 * g - 2 * b * (1 + q⁻¹) ^ 5) = z * q * (q + 1) ^ 3 * K - z ^ 2 * g * q ^ 4 - 2 * (q + 1) ^ 5 * b / q := by field_simp
  push_cast at H
  --> H : 2 * (q + 1) ^ 5 * b / q ≤ q * (↑z * ↑n) * K + (↑z * ↑n) ^ 2 * … - 2 * ↑z * (↑z * ↑n) * … + …
  linarith [mul_neg_of_pos_of_neg (pow_pos q0 4) hq, mul_le_mul_of_nonneg_left hR.le (sq_nonneg (z:ℝ)), mul_le_mul_of_nonneg_left n2 (show 0 ≤ z * q * K by positivity)]

end BH
end
open MeasureTheory
noncomputable section
namespace BH
open Finset Filter Topology

/-! ## The trial condensate: the cube of a sum of Gaussians -/

lemma ga_moment {b : ℝ} (hb : 0 < b) : ∫ x, ga b x * ‖x‖ ^ 2 = 3 / (2 * Real.pi * b) * (1 / √b ^ 3) := by
  have p : 0 < Real.pi * b := by positivity
  have h0 := integral_fun_norm_addHaar (volume : Measure Space) fun r => Real.exp (-(Real.pi * b) * r ^ 2)
  --> h0 : ∫ (x : Space), Real.exp (-(Real.pi * b) * ‖x‖ ^ 2) = Module.finrank ℝ Space • volume.real (Metric.ball 0 1) • ∫ (y : ℝ) in Set.Ioi 0, y ^ (Module.finrank ℝ Space - 1) • Real.exp (-(Real.pi * b) * y ^ 2)
  have h2 := integral_fun_norm_addHaar (volume : Measure Space) fun r => Real.exp (-(Real.pi * b) * r ^ 2) * r ^ 2
  --> h2 : ∫ (x : Space), Real.exp (-(Real.pi * b) * ‖x‖ ^ 2) * ‖x‖ ^ 2 = Module.finrank ℝ Space • volume.real (Metric.ball 0 1) • ∫ (y : ℝ) in Set.Ioi 0, y ^ (Module.finrank ℝ Space - 1) • (Real.exp (-(Real.pi * b) * y ^ 2) * y ^ 2)
  have g0 := integral_rpow_mul_exp_neg_mul_rpow (p := 2) (q := 2) two_pos (by norm_num) p
  --> g0 : ∫ (x : ℝ) in Set.Ioi 0, x ^ 2 * Real.exp (-(Real.pi * b) * x ^ 2) = (Real.pi * b) ^ (-(2 + 1) / 2) * (1 / 2) * Real.Gamma ((2 + 1) / 2)
  have g2 := integral_rpow_mul_exp_neg_mul_rpow (p := 2) (q := 4) two_pos (by norm_num) p
  --> g2 : ∫ (x : ℝ) in Set.Ioi 0, x ^ 4 * Real.exp (-(Real.pi * b) * x ^ 2) = (Real.pi * b) ^ (-(4 + 1) / 2) * (1 / 2) * Real.Gamma ((4 + 1) / 2)
  simp only [Real.rpow_ofNat] at g0 g2
  simp only [finrank_euclideanSpace_fin, Nat.reduceSub, smul_eq_mul, show ∀ r e : ℝ, r ^ 2 * (e * r ^ 2) = r ^ 4 * e from fun _ _ => by ring] at h0 h2
  --> h0 : … = 3 • (volume.real (Metric.ball 0 1) * ∫ (y : ℝ) in Set.Ioi 0, y ^ 2 * Real.exp (-(Real.pi * b) * y ^ 2))
  --> h2 : … = 3 • (volume.real (Metric.ball 0 1) * ∫ (y : ℝ) in Set.Ioi 0, y ^ 4 * Real.exp (-(Real.pi * b) * y ^ 2))
  rw [← ga_integral hb]; unfold ga
  --> ⊢ ∫ (x : Space), Real.exp (-(Real.pi * b) * ‖x‖ ^ 2) * ‖x‖ ^ 2 = 3 / (2 * Real.pi * b) * ∫ (x : Space), Real.exp (-(Real.pi * b) * ‖x‖ ^ 2)
  rw [h0, h2, g0, g2, show ((4:ℝ) + 1) / 2 = (2 + 1) / 2 + 1 by norm_num, Real.Gamma_add_one (by norm_num), show -((4:ℝ) + 1) / 2 = -(2 + 1) / 2 - 1 by norm_num, Real.rpow_sub_one p.ne']
  --> ⊢ 3 • (volume.real (Metric.ball 0 1) * ((Real.pi * b) ^ (-(2 + 1) / 2) / (Real.pi * b) * (1 / 2) * ((2 + 1) / 2 * Real.Gamma ((2 + 1) / 2)))) = 3 / (2 * Real.pi * b) * 3 • (volume.real (Metric.ball 0 1) * ((Real.pi * b) ^ (-(2 + 1) / 2) * (1 / 2) * Real.Gamma ((2 + 1) / 2)))
  simp only [nsmul_eq_mul]; /-> ⊢ ↑3 * … = 3 / (2 * Real.pi * b) * (↑3 * …) -/ ring

def mom (m : ℕ) (c e : ℕ → ℝ) (base : ℝ → ℝ) : ℕ → ℝ → ℝ
  | 0, b => base b
  | p + 1, b => ∑ k ∈ range m, c k * mom m c e base p (b + e k)

lemma mom_eq {m c e base} (he : ∀ k < m, 0 < e k) {W : Space → ℝ} (hW : ∀ b > 0, ∫ x, ga b x * W x = base b ∧ base b ≠ 0) (p : ℕ) :
    ∀ b ≥ 0, (0 < b ∨ p ≠ 0) → Integrable (fun x => (∑ k ∈ range m, c k * ga (e k) x) ^ p * (ga b x * W x)) ∧
      ∫ x, (∑ k ∈ range m, c k * ga (e k) x) ^ p * (ga b x * W x) = mom m c e base p b := by
  induction p with
  | zero =>
    --> ⊢ ∀ b ≥ 0, 0 < b ∨ 0 ≠ 0 → Integrable (fun x => (∑ k ∈ range m, c k * ga (e k) x) ^ 0 * (ga b x * W x)) volume ∧ ∫ (x : Space), (∑ k ∈ range m, c k * ga (e k) x) ^ 0 * (ga b x * W x) = mom m c e base 0 b
    intro b _ h
    --> b : ℝ;  a✝ : b ≥ 0;  h : 0 < b ∨ 0 ≠ 0
    obtain ⟨h1, h2⟩ := hW b (by simpa using h)
    --> h1 : ∫ (x : Space), ga b x * W x = base b;  h2 : base b ≠ 0
    simp only [pow_zero, one_mul]
    --> ⊢ Integrable (fun x => ga b x * W x) volume ∧ ∫ (x : Space), ga b x * W x = mom m c e base 0 b
    exact ⟨.of_integral_ne_zero (h1.trans_ne h2), h1⟩
  | succ p ih =>
    --> ih : ∀ b ≥ 0, 0 < b ∨ p ≠ 0 → Integrable (fun x => (∑ k ∈ range m, c k * ga (e k) x) ^ p * (ga b x * W x)) volume ∧ ∫ (x : Space), (∑ k ∈ range m, c k * ga (e k) x) ^ p * (ga b x * W x) = mom m c e base p b
    --> ⊢ ∀ b ≥ 0, 0 < b ∨ p + 1 ≠ 0 → Integrable (fun x => (∑ k ∈ range m, c k * ga (e k) x) ^ (p + 1) * (ga b x * W x)) volume ∧ ∫ (x : Space), (∑ k ∈ range m, c k * ga (e k) x) ^ (p + 1) * (ga b x * W x) = mom m c e base (p + 1) b
    intro b b0 _
    --> b : ℝ;  b0 : b ≥ 0;  a✝ : 0 < b ∨ p + 1 ≠ 0
    have I := fun k (hk : k ∈ range m) => have := he k (mem_range.1 hk); ih (b + e k) (by positivity) (Or.inl (by positivity))
    --> I : ∀ k ∈ range m, Integrable (fun x => (∑ k ∈ range m, c k * ga (e k) x) ^ p * (ga (b + e k) x * W x)) volume ∧ ∫ (x : Space), (∑ k ∈ range m, c k * ga (e k) x) ^ p * (ga (b + e k) x * W x) = mom m c e base p (b + e k)
    have : ∀ x, (∑ k ∈ range m, c k * ga (e k) x) ^ (p + 1) * (ga b x * W x) = ∑ k ∈ range m, c k * ((∑ k ∈ range m, c k * ga (e k) x) ^ p * (ga (b + e k) x * W x)) := fun x => by
      --> x : Space
      --> ⊢ … = ∑ k ∈ range m, c k * ((∑ k ∈ range m, c k * ga (e k) x) ^ p * (ga (b + e k) x * W x))
      rw [pow_succ', mul_assoc, sum_mul]; /-> ⊢ ∑ i ∈ range m, c i * ga (e i) x * (… * (ga b x * W x)) = ∑ k ∈ range m, c k * ((∑ k ∈ range m, c k * ga (e k) x) ^ p * (ga (b + e k) x * W x)) -/ exact sum_congr rfl fun k _ => by rw [ga_add]; /-> k : ℕ;  x✝ : k ∈ range m  ⊢ c k * ga (e k) x * … = c k * (… * (ga b x * ga (e k) x * W x)) -/ ring
    simp only [this]
    --> ⊢ Integrable (fun x => ∑ k ∈ range m, c k * ((∑ k ∈ range m, c k * ga (e k) x) ^ p * (ga (b + e k) x * W x))) volume ∧ ∫ (x : Space), ∑ k ∈ range m, c k * ((∑ k ∈ range m, c k * ga (e k) x) ^ p * (ga (b + e k) x * W x)) = mom m c e base (p + 1) b
    refine ⟨integrable_finset_sum _ fun k hk => (I k hk).1.const_mul _, ?_⟩
    --> ⊢ ∫ (x : Space), ∑ k ∈ range m, c k * ((∑ k ∈ range m, c k * ga (e k) x) ^ p * (ga (b + e k) x * W x)) = mom m c e base (p + 1) b
    rw [integral_finset_sum _ fun k hk => (I k hk).1.const_mul _]
    --> ⊢ ∑ i ∈ range m, ∫ (a : Space), c i * ((∑ k ∈ range m, c k * ga (e k) a) ^ p * (ga (b + e i) a * W a)) ∂volume = mom m c e base (p + 1) b
    exact sum_congr rfl fun k hk => by rw [integral_const_mul, (I k hk).2]

theorem trial {m : ℕ} {c e : ℕ → ℝ} (he : ∀ k < m, 0 < e k) {M P T y b : ℝ} (hM : M = mom m c e (fun b => 1 / √b ^ 3) 6 0) (hP : P = mom m c e (fun b => 1 / √b ^ 3) 8 0)
    (hT : T = ∑ k ∈ range m, ∑ l ∈ range m, 36 * Real.pi ^ 2 * (c k * e k) * (c l * e l) * mom m c e (fun b => 3 / (2 * Real.pi * b) * (1 / √b ^ 3)) 4 (e k + e l))
    (M0 : 0 < M) (y0 : 0 < y) (hy : 2 * M * y ^ 3 < 1) (m0 : madUp < 0) (hb : Z * (T / M) + Z ^ 2 * (madUp * y * (P / M)) < 2 * b) (b0 : b ≤ 0) : ¬Claim b := by
  have A := mom_eq (c := c) (base := fun b => 1 / √b ^ 3) he (W := fun _ => 1) fun b hb => ⟨by simp only [mul_one, ga_integral hb], by positivity⟩
  --> A : ∀ (p : ℕ), ∀ b ≥ 0, 0 < b ∨ p ≠ 0 → Integrable (fun x => (∑ k ∈ range m, c k * ga (e k) x) ^ p * (ga b x * 1)) volume ∧ ∫ (x : Space), (∑ k ∈ range m, c k * ga (e k) x) ^ p * (ga b x * 1) = mom m c e (fun b => 1 / √b ^ 3) p b
  have B := fun k (hk : k ∈ range m) l (hl : l ∈ range m) => have := add_pos (he k (mem_range.1 hk)) (he l (mem_range.1 hl))
    mom_eq (c := c) (base := fun b => 3 / (2 * Real.pi * b) * (1 / √b ^ 3)) he (W := fun x => ‖x‖ ^ 2) (fun b hb => ⟨ga_moment hb, by positivity⟩) 4 (e k + e l) this.le (Or.inl this)
  --> B : ∀ k ∈ range m, ∀ l ∈ range m, Integrable (fun x => (∑ k ∈ range m, c k * ga (e k) x) ^ 4 * (ga (e k + e l) x * ‖x‖ ^ 2)) volume ∧ ∫ (x : Space), (∑ k ∈ range m, c k * ga (e k) x) ^ 4 * (ga (e k + e l) x * ‖x‖ ^ 2) = mom m c e (fun b => 3 / (2 * Real.pi * b) * (1 / √b ^ 3)) 4 (e k + e l)
  have A6 := (A 6 0 le_rfl (by simp)).2.trans hM.symm
  --> A6 : ∫ (x : Space), (∑ k ∈ range m, c k * ga (e k) x) ^ 6 * (ga 0 x * 1) = M
  have A8 := (A 8 0 le_rfl (by simp)).2.trans hP.symm
  --> A8 : ∫ (x : Space), (∑ k ∈ range m, c k * ga (e k) x) ^ 8 * (ga 0 x * 1) = P
  simp only [show ∀ x, ga 0 x = 1 by simp [ga], mul_one] at A6 A8
  --> A6 : ∫ (x : Space), (∑ k ∈ range m, c k * ga (e k) x) ^ 6 = M
  --> A8 : ∫ (x : Space), (∑ k ∈ range m, c k * ga (e k) x) ^ 8 = P
  let G := fun x => ∑ k ∈ range m, c k * ga (e k) x
  have GG : GS G := GS.sum _ fun k hk => .base _ (he k (mem_range.1 hk))
  obtain ⟨s, s0, hs⟩ := exists_cube (v := M⁻¹ / 2) (by positivity)
  --> s : ℝ;  s0 : 0 ≤ s;  hs : s ^ 3 = M⁻¹ / 2
  have ys : y ≤ s := le_of_pow_le_pow_left₀ three_ne_zero s0 (by rw [hs]; field_simp; /-> ⊢ y ^ 3 * M * 2 ≤ 1 -/ linarith)
  let u := fun x => √M⁻¹ * G x ^ 3
  have u2 : ∀ x, u x ^ 2 = M⁻¹ * G x ^ 6 := fun x => by rw [mul_pow, Real.sq_sqrt (by positivity)]; /-> x : Space  ⊢ M⁻¹ * (G x ^ 3) ^ 2 = M⁻¹ * G x ^ 6 -/ ring
  have g : ∀ x, gsq u x = M⁻¹ * ∑ k ∈ range m, ∑ l ∈ range m, 36 * Real.pi ^ 2 * (c k * e k) * (c l * e l) * (G x ^ 4 * (ga (e k + e l) x * ‖x‖ ^ 2)) := fun x => by
    --> x : Space
    --> ⊢ gsq u x = M⁻¹ * ∑ k ∈ range m, ∑ l ∈ range m, 36 * Real.pi ^ 2 * (c k * e k) * (c l * e l) * (G x ^ 4 * (ga (e k + e l) x * ‖x‖ ^ 2))
    have dG : HasFDerivAt G _ x := HasFDerivAt.fun_sum fun k _ => (((hasStrictFDerivAt_norm_sq x).hasFDerivAt.const_mul (-(Real.pi * e k))).exp).const_mul (c k)
    --> dG : HasFDerivAt G (∑ i ∈ range m, c i • Real.exp (-(Real.pi * e i) * ‖x‖ ^ 2) • -(Real.pi * e i) • 2 • (innerSL ℝ) x) x
    have d : HasFDerivAt u _ x := (dG.pow 3).const_mul √M⁻¹
    --> d : HasFDerivAt u (√M⁻¹ • (3 • G x ^ (3 - 1)) • ∑ i ∈ range m, c i • Real.exp (-(Real.pi * e i) * ‖x‖ ^ 2) • -(Real.pi * e i) • 2 • (innerSL ℝ) x) x
    have : ∀ i, fderiv ℝ u x (EuclideanSpace.single i 1) = √M⁻¹ * (∑ k ∈ range m, -6 * Real.pi * G x ^ 2 * c k * e k * ga (e k) x) * x i := fun i => by
      --> i : Fin 3
      --> ⊢ (fderiv ℝ u x) (EuclideanSpace.single i 1) = (√M⁻¹ * ∑ k ∈ range m, -6 * Real.pi * G x ^ 2 * c k * e k * ga (e k) x) * x.ofLp i
      rw [d.fderiv]
      --> ⊢ (√M⁻¹ • (3 • G x ^ (3 - 1)) • ∑ i ∈ range m, c i • Real.exp (-(Real.pi * e i) * ‖x‖ ^ 2) • -(Real.pi * e i) • 2 • (innerSL ℝ) x) (EuclideanSpace.single i 1) = …
      simp only [ContinuousLinearMap.smul_apply, ContinuousLinearMap.sum_apply, smul_eq_mul, mul_sum, sum_mul]
      --> ⊢ ∑ i_1 ∈ range m, √M⁻¹ * (3 • G x ^ (3 - 1) * (c i_1 * (Real.exp (-(Real.pi * e i_1) * ‖x‖ ^ 2) * (-(Real.pi * e i_1) * 2 • ((innerSL ℝ) x) (EuclideanSpace.single i 1))))) = ∑ i_1 ∈ range m, √M⁻¹ * (-6 * Real.pi * G x ^ 2 * c i_1 * e i_1 * ga (e i_1) x) * x.ofLp i
      exact sum_congr rfl fun k _ => by simp [ga, EuclideanSpace.inner_single_right]; /-> k : ℕ;  x✝ : k ∈ range m  ⊢ (√M)⁻¹ * (3 * G x ^ 2 * (c k * (Real.exp (-(Real.pi * e k * ‖x‖ ^ 2)) * (Real.pi * e k * (2 * x.ofLp i))))) = (√M)⁻¹ * (6 * Real.pi * G x ^ 2 * c k * e k * Real.exp (-(Real.pi * e k * ‖x‖ ^ 2))) * x.ofLp i -/ ring
    simp only [gsq, this, mul_pow, ← mul_sum univ]
    --> ⊢ √M⁻¹ ^ 2 * (∑ k ∈ range m, -6 * Real.pi * G x ^ 2 * c k * e k * ga (e k) x) ^ 2 * ∑ i, x.ofLp i ^ 2 = …
    rw [Real.sq_sqrt (by positivity), mul_assoc, ← EuclideanSpace.real_norm_sq_eq, sq, sum_mul_sum]
    --> ⊢ M⁻¹ * ((∑ i ∈ range m, ∑ j ∈ range m, -6 * Real.pi * G x ^ 2 * c i * e i * ga (e i) x * (-6 * Real.pi * G x ^ 2 * c j * e j * ga (e j) x)) * ‖x‖ ^ 2) = …
    simp only [sum_mul, ga_add]
    --> ⊢ M⁻¹ * ∑ x_1 ∈ range m, ∑ i ∈ range m, -6 * Real.pi * G x ^ 2 * c x_1 * e x_1 * ga (e x_1) x * (-6 * Real.pi * G x ^ 2 * c i * e i * ga (e i) x) * ‖x‖ ^ 2 = M⁻¹ * ∑ x_1 ∈ range m, ∑ x_2 ∈ range m, 36 * Real.pi ^ 2 * (c x_1 * e x_1) * (c x_2 * e x_2) * (G x ^ 4 * (ga (e x_1) x * ga (e x_2) x * ‖x‖ ^ 2))
    exact congrArg _ (sum_congr rfl fun k _ => sum_congr rfl fun l _ => by ring)
  have I := fun k hk => integrable_finset_sum _ fun l hl => (B k hk l hl).1.const_mul (36 * Real.pi ^ 2 * (c k * e k) * (c l * e l))
  --> I : ∀ k ∈ range m, Integrable (fun a => ∑ i ∈ range m, 36 * Real.pi ^ 2 * (c k * e k) * (c i * e i) * ((∑ k ∈ range m, c k * ga (e k) a) ^ 4 * (ga (e k + e i) a * ‖a‖ ^ 2))) volume
  refine upper (u := u) (contDiff_const.mul ((ContDiff.sum fun k _ => contDiff_const.mul (contDiff_const.mul (contDiff_norm_sq ℝ)).exp).pow 3))
    (((GG.pow 5).smul _).of u2) (by rw [funext g]; /-> ⊢ Integrable (fun x => M⁻¹ * ∑ k ∈ range m, ∑ l ∈ range m, 36 * Real.pi ^ 2 * (c k * e k) * (c l * e l) * (G x ^ 4 * (ga (e k + e l) x * ‖x‖ ^ 2))) volume -/ exact (integrable_finset_sum _ I).const_mul _)
    (by simp only [u2]; rw [integral_const_mul, A6, inv_mul_cancel₀ M0.ne']) (Mad_le.trans m0.le) (lt_of_le_of_lt ?_ hb) b0
  --> ⊢ (↑Z * ∫ (x : Space), gsq u x) - ↑Z ^ 2 * ∫ (x : Space), -Mad 0 * (u x ^ 2 / 2) ^ (1 / 3) * u x ^ 2 ≤ ↑Z * (T / M) + ↑Z ^ 2 * (madUp * y * (P / M))
  have e1 : ∫ x, gsq u x = T / M := by
    simp only [g]
    --> ⊢ ∫ (x : Space), M⁻¹ * ∑ k ∈ range m, ∑ l ∈ range m, 36 * Real.pi ^ 2 * (c k * e k) * (c l * e l) * (G x ^ 4 * (ga (e k + e l) x * ‖x‖ ^ 2)) = T / M
    rw [integral_const_mul, integral_finset_sum _ I, hT, div_eq_inv_mul]
    --> ⊢ M⁻¹ * ∑ i ∈ range m, ∫ (a : Space), ∑ i_1 ∈ range m, 36 * Real.pi ^ 2 * (c i * e i) * (c i_1 * e i_1) * ((∑ k ∈ range m, c k * ga (e k) a) ^ 4 * (ga (e i + e i_1) a * ‖a‖ ^ 2)) ∂volume = M⁻¹ * ∑ k ∈ range m, ∑ l ∈ range m, … * mom m c e (fun b => 3 / (2 * Real.pi * b) * (1 / √b ^ 3)) 4 (e k + e l)
    refine congrArg _ (sum_congr rfl fun k hk => ?_)
    --> k : ℕ;  hk : k ∈ range m
    --> ⊢ ∫ (a : Space), ∑ i ∈ range m, 36 * Real.pi ^ 2 * (c k * e k) * (c i * e i) * (… * (ga (e k + e i) a * ‖a‖ ^ 2)) ∂volume = …
    rw [integral_finset_sum _ fun l hl => (B k hk l hl).1.const_mul _]
    --> ⊢ ∑ i ∈ range m, ∫ (a : Space), … ∂volume = …
    exact sum_congr rfl fun l hl => by rw [integral_const_mul, (B k hk l hl).2]
  have e2 : ∀ x, -Mad 0 * (u x ^ 2 / 2) ^ (1 / 3 : ℝ) * u x ^ 2 = -Mad 0 * s / M * G x ^ 8 := fun x => by
    --> x : Space  ⊢ -Mad 0 * (u x ^ 2 / 2) ^ (1 / 3) * u x ^ 2 = -Mad 0 * s / M * G x ^ 8
    rw [show u x ^ 2 / 2 = (s * G x ^ 2) ^ 3 by rw [u2, mul_pow, hs]; ring, ← Real.rpow_natCast_mul (by positivity), u2]; norm_num; /-> ⊢ -(Mad 0 * (s * G x ^ 2) * (M⁻¹ * G x ^ 6)) = -(Mad 0 * s) / M * G x ^ 8 -/ ring
  simp only [e1, e2]
  --> ⊢ ↑Z * (T / M) - ↑Z ^ 2 * ∫ (x : Space), -Mad 0 * s / M * G x ^ 8 ≤ …
  rw [integral_const_mul, A8]
  --> ⊢ ↑Z * (T / M) - ↑Z ^ 2 * (-Mad 0 * s / M * P) ≤ ↑Z * (T / M) + ↑Z ^ 2 * (madUp * y * (P / M))
  have P0 : 0 ≤ P := by rw [← A8]; /-> ⊢ 0 ≤ ∫ (x : Space), (∑ k ∈ range m, c k * ga (e k) x) ^ 8 -/ positivity
  have : Mad 0 * s ≤ madUp * y := by nlinarith [Mad_le]
  linear_combination Z ^ 2 * (P / M) * this

end BH
end
open MeasureTheory
noncomputable section
namespace BH
open Finset Filter Topology

/-! ## The three-point bound for jellium -/

lemma Low.add {f g A B} (h : Low f A) (k : Low g B) : Low (fun x => f x + g x) (A + B) := fun a ha => by
  --> ⊢ ∀ᶠ (s : ℝ) in atTop, ∀ (n : ℕ) (X : Finset (Fin n)) (R : Fin n → Space), (∀ a ∈ X, ‖R a‖ < s) → a * ↑(#X) ^ 2 / (vB * s ^ 3) ≤ ∑ a ∈ X, ∑ b ∈ X, (fun x => f x + g x) (R a - R b)
  filter_upwards [h (A - (A + B - a) / 2) (by linarith), k (B - (A + B - a) / 2) (by linarith)] with s h k n X R hR
  --> s : ℝ
  --> h : ∀ (n : ℕ) (X : Finset (Fin n)) (R : Fin n → Space), (∀ a ∈ X, ‖R a‖ < s) → (A - (A + B - a) / 2) * ↑(#X) ^ 2 / (vB * s ^ 3) ≤ ∑ a ∈ X, ∑ b ∈ X, f (R a - R b)
  --> k : ∀ (n : ℕ) (X : Finset (Fin n)) (R : Fin n → Space), (∀ a ∈ X, ‖R a‖ < s) → (B - (A + B - a) / 2) * ↑(#X) ^ 2 / (vB * s ^ 3) ≤ ∑ a ∈ X, ∑ b ∈ X, g (R a - R b)
  --> n : ℕ;  X : Finset (Fin n);  R : Fin n → Space;  hR : ∀ a ∈ X, ‖R a‖ < s
  --> ⊢ a * ↑(#X) ^ 2 / (vB * s ^ 3) ≤ ∑ a ∈ X, ∑ b ∈ X, (f (R a - R b) + g (R a - R b))
  simp only [sum_add_distrib]
  --> ⊢ a * ↑(#X) ^ 2 / (vB * s ^ 3) ≤ ∑ x ∈ X, ∑ x_1 ∈ X, f (R x - R x_1) + ∑ x ∈ X, ∑ x_1 ∈ X, g (R x - R x_1)
  linear_combination h n X R hR + k n X R hR

lemma low_sum {f : ℕ → Space → ℝ} {A : ℕ → ℝ} (h : ∀ j, Low (f j) (A j)) (J) : Low (fun x => ∑ j ∈ range J, f j x) (∑ j ∈ range J, A j) := by
  induction J with
  --> ⊢ Low (fun x => ∑ j ∈ range 0, f j x) (∑ j ∈ range 0, A j)
  | zero => simpa using low_auto (G := 0) (f := fun _ => 0) (integrable_zero _ _ _) (by simp) (by simp)
  --> ih : Low (fun x => ∑ j ∈ range J, f j x) (∑ j ∈ range J, A j)
  --> ⊢ Low (fun x => ∑ j ∈ range (J + 1), f j x) (∑ j ∈ range (J + 1), A j)
  | succ J ih => simpa only [sum_range_succ] using ih.add (h _)

/-- A sum of autocorrelations of sums of Gaussians. -/
lemma low_gauss {m : ℕ} {b : ℕ → ℝ} (hb : ∀ i < m, 0 < b i) (V : ℕ → ℕ → ℝ) :
    Low (fun x => ∑ i ∈ range m, ∑ j ∈ range m, (∑ q ∈ range m, V q i * V q j) / √(b i + b j) ^ 3 * Real.exp (-(Real.pi * (b i * b j / (b i + b j))) * ‖x‖ ^ 2))
      (∑ q ∈ range m, (∑ i ∈ range m, V q i / √(b i) ^ 3) ^ 2) := by
  replace hb := fun i hi => hb i (mem_range.1 hi)
  --> hb : ∀ i ∈ range m, 0 < b i
  have e : ∀ q (x y z : Space), (∑ i ∈ range m, V q i * ga (b i) (z - x)) * (∑ i ∈ range m, V q i * ga (b i) (z - y)) =
      ∑ i ∈ range m, ∑ j ∈ range m, V q i * V q j * (ga (b i) (z - x) * ga (b j) (z - y)) := fun q x y z => by
    --> q : ℕ;  x y z : Space
    --> ⊢ (∑ i ∈ range m, V q i * ga (b i) (z - x)) * ∑ i ∈ range m, V q i * ga (b i) (z - y) = ∑ i ∈ range m, ∑ j ∈ range m, V q i * V q j * (ga (b i) (z - x) * ga (b j) (z - y))
    rw [sum_mul_sum]; /-> ⊢ ∑ i ∈ range m, ∑ j ∈ range m, V q i * ga (b i) (z - x) * (V q j * ga (b j) (z - y)) = … -/ exact sum_congr rfl fun _ _ => sum_congr rfl fun _ _ => by ring
  have I := fun q x y i hi j hj => (ga_conv_int (hb i hi) (hb j hj) x y).const_mul (V q i * V q j)
  --> I : ∀ (q : ℕ) (x y : Space), ∀ i ∈ range m, ∀ j ∈ range m, Integrable (fun x_1 => V q i * V q j * (ga (b i) (x_1 - x) * ga (b j) (x_1 - y))) volume
  have I' := fun q x y i hi => integrable_finset_sum _ (I q x y i hi)
  --> I' : ∀ (q : ℕ) (x y : Space), ∀ i ∈ range m, Integrable (fun a => ∑ i_1 ∈ range m, V q i * V q i_1 * (ga (b i) (a - x) * ga (b i_1) (a - y))) volume
  have := low_sum (fun q => low_auto (G := fun z => ∑ i ∈ range m, V q i * ga (b i) z)
    (f := fun x => ∑ i ∈ range m, ∑ j ∈ range m, V q i * V q j / √(b i + b j) ^ 3 * ga (b i * b j / (b i + b j)) x)
    (integrable_finset_sum _ fun i hi => (ga_int (hb i hi)).const_mul _) (fun x y => by simp only [e]; exact integrable_finset_sum _ (I' q x y)) fun x y => by
      --> q : ℕ;  x y : Space
      --> ⊢ ∫ (z : Space), (∑ i ∈ range m, V q i * ga (b i) (z - x)) * ∑ i ∈ range m, V q i * ga (b i) (z - y) = ∑ i ∈ range m, ∑ j ∈ range m, V q i * V q j / √(b i + b j) ^ 3 * ga (b i * b j / (b i + b j)) (x - y)
      simp only [e]
      --> ⊢ ∫ (z : Space), ∑ i ∈ range m, ∑ j ∈ range m, V q i * V q j * (ga (b i) (z - x) * ga (b j) (z - y)) = …
      rw [integral_finset_sum _ (I' q x y)]
      --> ⊢ ∑ i ∈ range m, ∫ (a : Space), ∑ i_1 ∈ range m, V q i * V q i_1 * (ga (b i) (a - x) * ga (b i_1) (a - y)) = …
      refine sum_congr rfl fun i hi => ?_
      --> i : ℕ;  hi : i ∈ range m
      --> ⊢ ∫ (a : Space), ∑ i_1 ∈ range m, V q i * V q i_1 * (ga (b i) (a - x) * ga (b i_1) (a - y)) = ∑ j ∈ range m, V q i * V q j / √(b i + b j) ^ 3 * ga (b i * b j / (b i + b j)) (x - y)
      rw [integral_finset_sum _ (I q x y i hi)]
      --> ⊢ ∑ i_1 ∈ range m, ∫ (a : Space), … = …
      exact sum_congr rfl fun j hj => by rw [integral_const_mul, ga_conv (hb i hi) (hb j hj)]; ring) m
  --> this : Low (fun x => ∑ j ∈ range m, ∑ i ∈ range m, ∑ j_1 ∈ range m, V j i * V j j_1 / √(b i + b j_1) ^ 3 * ga (b i * b j_1 / (b i + b j_1)) x) (∑ j ∈ range m, (∫ (z : Space), ∑ i ∈ range m, V j i * ga (b i) z) ^ 2)
  convert this using 1
  --> ⊢ … = fun x => ∑ j ∈ range m, ∑ i ∈ range m, ∑ j_1 ∈ range m, V j i * V j j_1 / √(b i + b j_1) ^ 3 * ga (b i * b j_1 / (b i + b j_1)) x
  · ext x; simp only [sum_div, sum_mul]
    --> x : Space
    --> ⊢ ∑ x_1 ∈ range m, ∑ x_2 ∈ range m, ∑ i ∈ range m, V i x_1 * V i x_2 / √(b x_1 + b x_2) ^ 3 * Real.exp (-(Real.pi * (b x_1 * b x_2 / (b x_1 + b x_2))) * ‖x‖ ^ 2) = …
    conv_rhs => rw [sum_comm]
    --> ⊢ … = ∑ y ∈ range m, ∑ x_1 ∈ range m, ∑ j ∈ range m, V x_1 y * V x_1 j / √(b y + b j) ^ 3 * ga (b y * b j / (b y + b j)) x
    exact sum_congr rfl fun _ _ => sum_comm
  --> ⊢ ∑ q ∈ range m, … = ∑ j ∈ range m, (∫ (z : Space), ∑ i ∈ range m, V j i * ga (b i) z) ^ 2
  · refine sum_congr rfl fun q _ => ?_
    --> q : ℕ;  x✝ : q ∈ range m
    --> ⊢ (∑ i ∈ range m, V q i / √(b i) ^ 3) ^ 2 = (∫ (z : Space), ∑ i ∈ range m, V q i * ga (b i) z) ^ 2
    rw [integral_finset_sum _ fun i hi => (ga_int (hb i hi)).const_mul _]
    --> ⊢ (∑ i ∈ range m, V q i / √(b i) ^ 3) ^ 2 = (∑ i ∈ range m, ∫ (a : Space), V q i * ga (b i) a) ^ 2
    exact congrArg (· ^ 2) (sum_congr rfl fun i hi => by rw [integral_const_mul, ga_integral (hb i hi)]; /-> i : ℕ;  hi : i ∈ range m  ⊢ V q i / √(b i) ^ 3 = V q i * (1 / √(b i) ^ 3) -/ ring)

/-- Removing a particle that has a close neighbour gives a hard core. -/
lemma hard_core {φ : Space → ℝ} {d μ ν : ℝ} (ev : ∀ x y, φ (x - y) = φ (y - x)) (h0 : ∀ y ≠ 0, 0 ≤ φ y) (h1 : ∀ y ≠ 0, ‖y‖ < d → μ ≤ φ y) (hν : ν ≤ 2 * μ)
    {n : ℕ} {R : Fin n → Space} (inj : Function.Injective R) (X : Finset (Fin n)) :
    ∃ Y ⊆ X, (∀ a ∈ Y, ∀ b ∈ Y, a ≠ b → d ≤ ‖R a - R b‖) ∧ pr φ Y R - ν * Y.card ≤ pr φ X R - ν * X.card := by
  induction X using Finset.strongInduction with
  | H X ih =>
    --> ih : ∀ t ⊂ X, ∃ Y ⊆ t, (∀ a ∈ Y, ∀ b ∈ Y, a ≠ b → d ≤ ‖R a - R b‖) ∧ pr φ Y R - ν * ↑(#Y) ≤ pr φ t R - ν * ↑(#t)
    by_cases h : ∀ a ∈ X, ∀ b ∈ X, a ≠ b → d ≤ ‖R a - R b‖
    --> h : ∀ a ∈ X, ∀ b ∈ X, a ≠ b → d ≤ ‖R a - R b‖
    · exact ⟨X, subset_rfl, h, le_rfl⟩
    --> h : ¬∀ a ∈ X, ∀ b ∈ X, a ≠ b → d ≤ ‖R a - R b‖
    push Not at h
    --> h : ∃ a ∈ X, ∃ b ∈ X, a ≠ b ∧ ‖R a - R b‖ < d
    obtain ⟨a, ha, b, hb, ne, l⟩ := h
    --> a : Fin n;  ha : a ∈ X;  b : Fin n;  hb : b ∈ X;  ne : a ≠ b;  l : ‖R a - R b‖ < d
    obtain ⟨Y, s, hY, le⟩ := ih _ (erase_ssubset ha)
    --> Y : Finset (Fin n);  s : Y ⊆ X.erase a;  hY : ∀ a ∈ Y, ∀ b ∈ Y, a ≠ b → d ≤ ‖R a - R b‖
    --> le : pr φ Y R - ν * ↑(#Y) ≤ pr φ (X.erase a) R - ν * ↑(#(X.erase a))
    refine ⟨Y, s.trans (erase_subset _ _), hY, le.trans ?_⟩
    --> ⊢ pr φ (X.erase a) R - ν * ↑(#(X.erase a)) ≤ pr φ X R - ν * ↑(#X)
    have e : pr φ X R = pr φ (X.erase a) R + 2 * ∑ b ∈ X.erase a, φ (R a - R b) := by
      rw [pr, pr, ← sum_erase_add _ _ ha, mul_sum, ← sum_add_distrib, ← sum_add_distrib]
      --> ⊢ ∑ x ∈ X.erase a, (∑ b ∈ X.erase x, φ (R x - R b) + φ (R a - R x)) = ∑ x ∈ X.erase a, (∑ b ∈ (X.erase a).erase x, φ (R x - R b) + 2 * φ (R a - R x))
      refine sum_congr rfl fun c hc => ?_
      --> c : Fin n;  hc : c ∈ X.erase a
      --> ⊢ ∑ b ∈ X.erase c, φ (R c - R b) + φ (R a - R c) = ∑ b ∈ (X.erase a).erase c, φ (R c - R b) + 2 * φ (R a - R c)
      rw [← sum_erase_add _ _ (mem_erase.2 ⟨(ne_of_mem_erase hc).symm, ha⟩), erase_right_comm, ev (R c) (R a)]; /-> ⊢ ∑ x ∈ (X.erase a).erase c, φ (R c - R x) + φ (R a - R c) + φ (R a - R c) = … -/ ring
    have := (h1 _ (sub_ne_zero.2 (inj.ne ne)) l).trans (single_le_sum (f := fun b => φ (R a - R b))
      (fun c hc => h0 _ (sub_ne_zero.2 (inj.ne (ne_of_mem_erase hc).symm))) (mem_erase.2 ⟨ne.symm, hb⟩))
    --> this : μ ≤ ∑ x ∈ X.erase a, φ (R a - R x)
    rw [e, cast_card_erase_of_mem ha]; /-> ⊢ pr φ (X.erase a) R - ν * (↑(#X) - 1) ≤ pr φ (X.erase a) R + 2 * ∑ b ∈ X.erase a, φ (R a - R b) - ν * ↑(#X) -/ linarith

/-- The Legendre polynomial of degree `l`, at `1 + 2 t`. -/
def leg (l : ℕ) (t : ℝ) : ℝ := ∑ m ∈ range (l + 1), (l.choose m : ℝ) * ((l + m).choose m : ℝ) * t ^ m

def PD (l : ℕ) : Prop := ∀ (n : ℕ) (s : Finset (Fin n)) (e : Fin n → Space) (a : Fin n → ℝ), (∀ i ∈ s, ‖e i‖ = 1) →
  0 ≤ ∑ i ∈ s, ∑ j ∈ s, a i * a j * leg l ((inner ℝ (e i) (e j) - 1) / 2)

/-- `(cos θ - 1) / 2`, for the angle `θ` between the sides `a` and `b` of a triangle. -/
def hav (a b c : ℝ) : ℝ := ((a - b) ^ 2 - c ^ 2) / (4 * a * b)
lemma hav_symm (a b c) : hav a b c = hav b a c := by unfold hav; /-> ⊢ ((a - b) ^ 2 - c ^ 2) / (4 * a * b) = ((b - a) ^ 2 - c ^ 2) / (4 * b * a) -/ ring

lemma hav_eq {x y : Space} (hx : 0 < ‖x‖) (hy : 0 < ‖y‖) : hav ‖x‖ ‖y‖ ‖x - y‖ = (inner ℝ (‖x‖⁻¹ • x) (‖y‖⁻¹ • y) - 1) / 2 := by
  rw [hav, norm_sub_sq_real, real_inner_smul_left, real_inner_smul_right]; field_simp; /-> ⊢ 2 * ((‖x‖ - ‖y‖) ^ 2 - (‖x‖ ^ 2 - 2 * inner ℝ x y + ‖y‖ ^ 2)) = 4 * (inner ℝ x y - ‖x‖ * ‖y‖) -/ ring

/-- The positive kernel on the neighbours of a nucleus. -/
def kern (L M : ℕ) (U : ℕ → ℕ → ℝ → ℝ) (a b c : ℝ) : ℝ := ∑ l ∈ range (L + 1), ∑ q ∈ range M, U l q a * U l q b * leg l (hav a b c)

lemma kern_pos {L : ℕ} (pd : ∀ l < L + 1, PD l) (M U) (c : ℕ → ℝ) {n : ℕ} (s : Finset (Fin n)) (x : Fin n → Space) (hx : ∀ i ∈ s, 0 < ‖x i‖) :
    0 ≤ ∑ q ∈ range M, c q ^ 2 + ∑ i ∈ s, (∑ q ∈ range M, 2 * c q * U 0 q ‖x i‖ + ∑ j ∈ s, kern L M U ‖x i‖ ‖x j‖ ‖x i - x j‖) := by
  have e : ∑ i ∈ s, ∑ j ∈ s, kern L M U ‖x i‖ ‖x j‖ ‖x i - x j‖ =
      ∑ l ∈ range (L + 1), ∑ q ∈ range M, ∑ i ∈ s, ∑ j ∈ s, U l q ‖x i‖ * U l q ‖x j‖ * leg l ((inner ℝ (‖x i‖⁻¹ • x i) (‖x j‖⁻¹ • x j) - 1) / 2) := by
    simp only [sum_comm (s := range _) (t := s)]
    --> ⊢ … = ∑ x_1 ∈ s, ∑ y ∈ s, ∑ x_2 ∈ range (L + 1), ∑ x_3 ∈ range M, U x_2 x_3 ‖x x_1‖ * U x_2 x_3 ‖x y‖ * leg x_2 ((inner ℝ (‖x x_1‖⁻¹ • x x_1) (‖x y‖⁻¹ • x y) - 1) / 2)
    refine sum_congr rfl fun i hi => sum_congr rfl fun j hj => sum_congr rfl fun _ _ => sum_congr rfl fun _ _ => ?_
    --> i : Fin n;  hi : i ∈ s;  j : Fin n;  hj : j ∈ s;  x✝² : x✝³ ∈ range (L + 1);  x✝ : x✝¹ ∈ range M
    --> ⊢ U x✝³ x✝¹ ‖x i‖ * U x✝³ x✝¹ ‖x j‖ * leg x✝³ (hav ‖x i‖ ‖x j‖ ‖x i - x j‖) = U x✝³ x✝¹ ‖x i‖ * U x✝³ x✝¹ ‖x j‖ * leg x✝³ ((inner ℝ (‖x i‖⁻¹ • x i) (‖x j‖⁻¹ • x j) - 1) / 2)
    rw [hav_eq (hx i hi) (hx j hj)]
  rw [sum_add_distrib, e, sum_range_succ', sum_comm, add_left_comm (∑ _ ∈ _, ∑ _ ∈ s, _), add_left_comm]
  --> ⊢ 0 ≤ ∑ k ∈ range L, ∑ q ∈ range M, ∑ i ∈ s, ∑ j ∈ s, U (k + 1) q ‖x i‖ * U (k + 1) q ‖x j‖ * leg (k + 1) ((inner ℝ (‖x i‖⁻¹ • x i) (‖x j‖⁻¹ • x j) - 1) / 2) + (∑ q ∈ range M, c q ^ 2 + (∑ x_1 ∈ range M, ∑ x_2 ∈ s, 2 * c x_1 * U 0 x_1 ‖x x_2‖ + ∑ q ∈ range M, ∑ i ∈ s, ∑ j ∈ s, U 0 q ‖x i‖ * U 0 q ‖x j‖ * leg 0 ((inner ℝ (‖x i‖⁻¹ • x i) (‖x j‖⁻¹ • x j) - 1) / 2)))
  refine add_nonneg (sum_nonneg fun l hl => sum_nonneg fun q _ => pd _ (by simpa using hl) n s _ _ fun i hi => by simp [norm_smul, (hx i hi).ne']) ?_
  --> ⊢ 0 ≤ ∑ q ∈ range M, c q ^ 2 + …
  rw [← sum_add_distrib, ← sum_add_distrib]
  --> ⊢ 0 ≤ ∑ x_1 ∈ range M, (c x_1 ^ 2 + (… + ∑ i ∈ s, ∑ j ∈ s, U 0 x_1 ‖x i‖ * U 0 x_1 ‖x j‖ * …))
  refine sum_nonneg fun q _ => ?_
  --> q : ℕ;  x✝ : q ∈ range M
  --> ⊢ 0 ≤ c q ^ 2 + (∑ x_1 ∈ s, 2 * c q * U 0 q ‖x x_1‖ + ∑ i ∈ s, ∑ j ∈ s, U 0 q ‖x i‖ * U 0 q ‖x j‖ * …)
  simp only [show ∀ t, leg 0 t = 1 by simp [leg], mul_one, ← mul_sum, ← sum_mul]
  --> ⊢ 0 ≤ c q ^ 2 + (2 * c q * ∑ i ∈ s, U 0 q ‖x i‖ + (∑ i ∈ s, U 0 q ‖x i‖) * ∑ i ∈ s, U 0 q ‖x i‖)
  linarith [sq_nonneg (c q + ∑ i ∈ s, U 0 q ‖x i‖)]

/-- A sum over triples is negative if it is so over the corners of each triangle with sorted sides. -/
lemma triple_sum {n : ℕ} (X : Finset (Fin n)) (T : Fin n → Fin n → Fin n → ℝ) (D : Fin n → Fin n → ℝ) (Ts : ∀ a b c, T a b c = T a c b) (Ds : ∀ a b, D a b = D b a)
    (h : ∀ a ∈ X, ∀ b ∈ X, ∀ c ∈ X, a ≠ b → a ≠ c → b ≠ c → D a b ≤ D a c → D a c ≤ D b c → T a b c + T b a c + T c a b ≤ 0) :
    ∑ a ∈ X, ∑ b ∈ X.erase a, ∑ c ∈ (X.erase a).erase b, T a b c ≤ 0 := by
  let S := fun a b c : Fin n => if a ≠ b ∧ a ≠ c ∧ b ≠ c then T a b c else 0
  have tri : ∑ a ∈ X, ∑ b ∈ X, ∑ c ∈ X, (S a b c + S b a c + S c a b) ≤ 0 := sum_nonpos fun a ha => sum_nonpos fun b hb => sum_nonpos fun c hc => by
    --> a : Fin n;  ha : a ∈ X;  b : Fin n;  hb : b ∈ X;  c : Fin n;  hc : c ∈ X
    --> ⊢ S a b c + S b a c + S c a b ≤ 0
    by_cases k : a ≠ b ∧ a ≠ c ∧ b ≠ c
    --> k : a ≠ b ∧ a ≠ c ∧ b ≠ c
    · simp only [S]
      --> ⊢ (((if a ≠ b ∧ a ≠ c ∧ b ≠ c then T a b c else 0) + if b ≠ a ∧ b ≠ c ∧ a ≠ c then T b a c else 0) + if c ≠ a ∧ c ≠ b ∧ a ≠ b then T c a b else 0) ≤ 0
      rw [if_pos k, if_pos (by tauto), if_pos (by tauto)]
      --> ⊢ T a b c + T b a c + T c a b ≤ 0
      obtain ⟨ab, ac, bc⟩ := k
      --> ab : a ≠ b;  ac : a ≠ c;  bc : b ≠ c
      have := Ts a b c; have := Ts b a c; have := Ts c a b
      --> this✝¹ : T a b c = T a c b;  this✝ : T b a c = T b c a;  this : T c a b = T c b a
      have h1 := h a ha b hb c hc ab ac bc
      --> h1 : D a b ≤ D a c → D a c ≤ D b c → T a b c + T b a c + T c a b ≤ 0
      have h2 := h a ha c hc b hb ac ab bc.symm
      --> h2 : D a c ≤ D a b → D a b ≤ D c b → T a c b + T c a b + T b a c ≤ 0
      have h3 := h b hb a ha c hc ab.symm bc ac
      --> h3 : D b a ≤ D b c → D b c ≤ D a c → T b a c + T a b c + T c b a ≤ 0
      have h4 := h b hb c hc a ha bc ab.symm ac.symm
      --> h4 : D b c ≤ D b a → D b a ≤ D c a → T b c a + T c b a + T a b c ≤ 0
      have h5 := h c hc a ha b hb ac.symm bc.symm ab
      --> h5 : D c a ≤ D c b → D c b ≤ D a b → T c a b + T a c b + T b c a ≤ 0
      have h6 := h c hc b hb a ha bc.symm ac.symm ab.symm
      --> h6 : D c b ≤ D c a → D c a ≤ D b a → T c b a + T b c a + T a c b ≤ 0
      simp only [Ds b a, Ds c a, Ds c b] at h2 h3 h4 h5 h6
      --> h2 : D a c ≤ D a b → D a b ≤ D b c → T a c b + T c a b + T b a c ≤ 0
      --> h3 : D a b ≤ D b c → D b c ≤ D a c → T b a c + T a b c + T c b a ≤ 0
      --> h4 : D b c ≤ D a b → D a b ≤ D a c → T b c a + T c b a + T a b c ≤ 0
      --> h5 : D a c ≤ D b c → D b c ≤ D a b → T c a b + T a c b + T b c a ≤ 0
      --> h6 : D b c ≤ D a c → D a c ≤ D a b → T c b a + T b c a + T a c b ≤ 0
      rcases le_total (D a b) (D a c) with p | p <;> rcases le_total (D a c) (D b c) with q | q <;> rcases le_total (D a b) (D b c) with r | r
      --> p : D a b ≤ D a c;  q : D a c ≤ D b c;  r : D a b ≤ D b c
      all_goals first | linarith [h1 p q] | linarith [h2 p r] | linarith [h3 r q] | linarith [h4 r p] | linarith [h5 q r] | linarith [h6 q p]
    --> k : ¬(a ≠ b ∧ a ≠ c ∧ b ≠ c)
    · simp only [S]; rw [if_neg k, if_neg (by tauto), if_neg (by tauto)]; /-> ⊢ 0 + 0 + 0 ≤ 0 -/ simp
  have e1 : ∑ a ∈ X, ∑ b ∈ X, ∑ c ∈ X, S b a c = ∑ a ∈ X, ∑ b ∈ X, ∑ c ∈ X, S a b c := sum_comm
  have e2 : ∑ a ∈ X, ∑ b ∈ X, ∑ c ∈ X, S c a b = ∑ a ∈ X, ∑ b ∈ X, ∑ c ∈ X, S b a c := sum_congr rfl fun _ _ => sum_comm
  have e3 : ∑ a ∈ X, ∑ b ∈ X.erase a, ∑ c ∈ (X.erase a).erase b, T a b c = ∑ a ∈ X, ∑ b ∈ X, ∑ c ∈ X, S a b c := by
    simp only [← filter_ne, sum_filter, ite_sum_zero, S, ite_and]
  simp only [sum_add_distrib] at tri
  --> tri : ∑ x ∈ X, ∑ x_1 ∈ X, ∑ x_2 ∈ X, S x x_1 x_2 + ∑ x ∈ X, ∑ x_1 ∈ X, ∑ x_2 ∈ X, S x_1 x x_2 + ∑ x ∈ X, ∑ x_1 ∈ X, ∑ x_2 ∈ X, S x_2 x x_1 ≤ 0
  linarith

/-- The local inequality that every nucleus satisfies. -/
def Local (d k₀ : ℝ) (k : ℝ → ℝ) (K : ℝ → ℝ → ℝ → ℝ) : Prop := ∀ (n : ℕ) (s : Finset (Fin n)) (x : Fin n → Space), (∀ i ∈ s, d ≤ ‖x i‖) → (∀ i ∈ s, ∀ j ∈ s, i ≠ j → d ≤ ‖x i - x j‖) →
  0 ≤ k₀ + ∑ i ∈ s, (k ‖x i‖ + ∑ j ∈ s.erase i, K ‖x i‖ ‖x j‖ ‖x i - x j‖)

/-! ## The three-point bound on the sphere of neighbours -/

def ch (t w : ℝ) : ℕ → ℝ
  | 0 => 1
  | 1 => t
  | m + 2 => 2 * t * ch t w (m + 1) - w * ch t w m

lemma ch_re (ζ : ℂ) (m) : ch ζ.re (Complex.normSq ζ) m = (ζ ^ m).re := by
  induction m using Nat.twoStepInduction with
  | zero => simp [ch]
  | one => simp [ch]
  | more m a b => rw [ch, a, b]; simp [pow_succ, Complex.normSq_apply]; ring

/-- `(sin θ sin θ')^m cos (m φ)` at a corner of a spherical triangle. -/
def az (m : ℕ) (x y z : ℝ) : ℝ := ch (2 * (z - x - y - 2 * x * y)) (16 * (x * (1 + x)) * (y * (1 + y))) m
lemma az_symm (m x y z) : az m x y z = az m y x z := by unfold az; /-> ⊢ ch (2 * (z - x - y - 2 * x * y)) (16 * (x * (1 + x)) * (y * (1 + y))) m = ch (2 * (z - y - x - 2 * y * x)) (16 * (y * (1 + y)) * (x * (1 + x))) m -/ congr 1 <;> ring

def hv (x y : Space) : ℝ := hav ‖x‖ ‖y‖ ‖x - y‖
lemma hv_symm (x y) : hv x y = hv y x := by rw [hv, hv, hav_symm, norm_sub_rev]

lemma exists_plane {p : Space} (hp : 0 < ‖p‖) : ∃ w : Space → ℂ, ∀ x y, 0 < ‖x‖ → 0 < ‖y‖ →
    (w x * starRingEnd ℂ (w y)).re = 2 * (hv x y - hv p x - hv p y - 2 * hv p x * hv p y) ∧
    Complex.normSq (w x * starRingEnd ℂ (w y)) = 16 * (hv p x * (1 + hv p x)) * (hv p y * (1 + hv p y)) := by
  obtain ⟨b, hb⟩ := Orthonormal.exists_orthonormalBasis_extension_of_card_eq (𝕜 := ℝ) (E := Space) (ι := Fin 3) (by simp) (v := fun _ => ‖p‖⁻¹ • p) (s := {2})
    (by simp [norm_smul, hp.ne'])
  --> b : OrthonormalBasis (Fin 3) ℝ Space;  hb : ∀ i ∈ {2}, b i = ‖p‖⁻¹ • p
  let w : Space → ℂ := fun x => ⟨inner ℝ (b 0) (‖x‖⁻¹ • x), inner ℝ (b 1) (‖x‖⁻¹ • x)⟩
  have k : ∀ x y, 0 < ‖x‖ → 0 < ‖y‖ → (w x * starRingEnd ℂ (w y)).re = 2 * (hv x y - hv p x - hv p y - 2 * hv p x * hv p y) := fun x y hx hy => by
    --> x y : Space;  hx : 0 < ‖x‖;  hy : 0 < ‖y‖
    --> ⊢ (w x * (starRingEnd ℂ) (w y)).re = 2 * (hv x y - hv p x - hv p y - 2 * hv p x * hv p y)
    rw [hv, hv, hv, hav_eq hx hy, hav_eq hp hx, hav_eq hp hy, ← hb 2 rfl, ← b.sum_inner_mul_inner (‖x‖⁻¹ • x), Fin.sum_univ_three]
    --> ⊢ (w x * (starRingEnd ℂ) (w y)).re = 2 * ((inner ℝ (‖x‖⁻¹ • x) (b 0) * inner ℝ (b 0) (‖y‖⁻¹ • y) + inner ℝ (‖x‖⁻¹ • x) (b 1) * inner ℝ (b 1) (‖y‖⁻¹ • y) + inner ℝ (‖x‖⁻¹ • x) (b 2) * inner ℝ (b 2) (‖y‖⁻¹ • y) - 1) / 2 - (inner ℝ (b 2) (‖x‖⁻¹ • x) - 1) / 2 - (inner ℝ (b 2) (‖y‖⁻¹ • y) - 1) / 2 - 2 * ((inner ℝ (b 2) (‖x‖⁻¹ • x) - 1) / 2) * ((inner ℝ (b 2) (‖y‖⁻¹ • y) - 1) / 2))
    simp only [real_inner_comm (b _) (‖x‖⁻¹ • x), Complex.mul_re, Complex.conj_re, Complex.conj_im, w]; /-> ⊢ inner ℝ (b 0) (‖x‖⁻¹ • x) * inner ℝ (b 0) (‖y‖⁻¹ • y) - inner ℝ (b 1) (‖x‖⁻¹ • x) * -inner ℝ (b 1) (‖y‖⁻¹ • y) = 2 * ((inner ℝ (b 0) (‖x‖⁻¹ • x) * inner ℝ (b 0) (‖y‖⁻¹ • y) + inner ℝ (b 1) (‖x‖⁻¹ • x) * inner ℝ (b 1) (‖y‖⁻¹ • y) + inner ℝ (b 2) (‖x‖⁻¹ • x) * inner ℝ (b 2) (‖y‖⁻¹ • y) - 1) / 2 - (inner ℝ (b 2) (‖x‖⁻¹ • x) - 1) / 2 - (inner ℝ (b 2) (‖y‖⁻¹ • y) - 1) / 2 - …) -/ ring
  have l : ∀ x, 0 < ‖x‖ → Complex.normSq (w x) = -4 * (hv p x * (1 + hv p x)) := fun x hx => by
    --> x : Space;  hx : 0 < ‖x‖  ⊢ Complex.normSq (w x) = -4 * (hv p x * (1 + hv p x))
    have := k x x hx hx
    --> this : (w x * (starRingEnd ℂ) (w x)).re = 2 * (hv x x - hv p x - hv p x - 2 * hv p x * hv p x)
    rw [Complex.mul_conj, Complex.ofReal_re, show hv x x = 0 by simp [hv, hav]] at this; /-> this : Complex.normSq (w x) = 2 * (0 - hv p x - hv p x - 2 * hv p x * hv p x) -/ linarith
  exact ⟨w, fun x y hx hy => ⟨k x y hx hy, by rw [Complex.normSq_mul, Complex.normSq_conj, l x hx, l y hy]; /-> x y : Space;  hx : 0 < ‖x‖;  hy : 0 < ‖y‖  ⊢ -4 * (hv p x * (1 + hv p x)) * (-4 * (hv p y * (1 + hv p y))) = … -/ ring⟩⟩

lemma az_pos {p : Space} (hp : 0 < ‖p‖) (m) {n : ℕ} (s : Finset (Fin n)) (x : Fin n → Space) (hx : ∀ i ∈ s, 0 < ‖x i‖) (a : Fin n → ℝ) :
    0 ≤ ∑ i ∈ s, ∑ j ∈ s, a i * a j * az m (hv p (x i)) (hv p (x j)) (hv (x i) (x j)) := by
  obtain ⟨w, h⟩ := exists_plane hp
  --> w : Space → ℂ
  --> h : ∀ (x y : Space), 0 < ‖x‖ → 0 < ‖y‖ → (w x * (starRingEnd ℂ) (w y)).re = 2 * (hv x y - hv p x - hv p y - 2 * hv p x * hv p y) ∧ Complex.normSq (w x * (starRingEnd ℂ) (w y)) = 16 * (hv p x * (1 + hv p x)) * (hv p y * (1 + hv p y))
  refine le_of_le_of_eq (add_nonneg (mul_self_nonneg (∑ i ∈ s, a i * (w (x i) ^ m).re)) (mul_self_nonneg (∑ i ∈ s, a i * (w (x i) ^ m).im))) ?_
  --> ⊢ (∑ i ∈ s, a i * (w (x i) ^ m).re) * ∑ i ∈ s, a i * (w (x i) ^ m).re + (∑ i ∈ s, a i * (w (x i) ^ m).im) * ∑ i ∈ s, a i * (w (x i) ^ m).im = …
  simp only [sum_mul_sum, ← sum_add_distrib]
  --> ⊢ ∑ x_1 ∈ s, ∑ x_2 ∈ s, (a x_1 * (w (x x_1) ^ m).re * (a x_2 * (w (x x_2) ^ m).re) + a x_1 * (w (x x_1) ^ m).im * (a x_2 * (w (x x_2) ^ m).im)) = …
  refine sum_congr rfl fun i hi => sum_congr rfl fun j hj => ?_
  --> i : Fin n;  hi : i ∈ s;  j : Fin n;  hj : j ∈ s
  --> ⊢ a i * (w (x i) ^ m).re * (a j * (w (x j) ^ m).re) + a i * (w (x i) ^ m).im * (a j * (w (x j) ^ m).im) = …
  obtain ⟨h1, h2⟩ := h _ _ (hx i hi) (hx j hj)
  --> h1 : (w (x i) * (starRingEnd ℂ) (w (x j))).re = 2 * (hv (x i) (x j) - hv p (x i) - hv p (x j) - 2 * hv p (x i) * hv p (x j))
  --> h2 : Complex.normSq (w (x i) * (starRingEnd ℂ) (w (x j))) = 16 * (hv p (x i) * (1 + hv p (x i))) * (hv p (x j) * (1 + hv p (x j)))
  rw [az, ← h1, ← h2, ch_re, mul_pow, ← map_pow, Complex.mul_re, Complex.conj_re, Complex.conj_im]; /-> ⊢ … = a i * a j * ((w (x i) ^ m).re * (w (x j) ^ m).re - (w (x i) ^ m).im * -(w (x j) ^ m).im) -/ ring

def gram3 (x y z : ℝ) : ℝ := 4 * x * y * z + 2 * (x * y + y * z + z * x) - (x ^ 2 + y ^ 2 + z ^ 2)

lemma gram3_nn {p x y : Space} (hp : 0 < ‖p‖) (hx : 0 < ‖x‖) (hy : 0 < ‖y‖) : 0 ≤ gram3 (hv p x) (hv p y) (hv x y) := by
  obtain ⟨w, h⟩ := exists_plane hp
  --> w : Space → ℂ
  --> h : ∀ (x y : Space), 0 < ‖x‖ → 0 < ‖y‖ → (w x * (starRingEnd ℂ) (w y)).re = 2 * (hv x y - hv p x - hv p y - 2 * hv p x * hv p y) ∧ Complex.normSq (w x * (starRingEnd ℂ) (w y)) = 16 * (hv p x * (1 + hv p x)) * (hv p y * (1 + hv p y))
  have := Complex.re_sq_le_normSq (w x * starRingEnd ℂ (w y))
  --> this : (w x * (starRingEnd ℂ) (w y)).re * (w x * (starRingEnd ℂ) (w y)).re ≤ Complex.normSq (w x * (starRingEnd ℂ) (w y))
  rw [(h x y hx hy).1, (h x y hx hy).2] at this
  --> this : 2 * (hv x y - hv p x - hv p y - 2 * hv p x * hv p y) * (2 * (hv x y - hv p x - hv p y - 2 * hv p x * hv p y)) ≤ 16 * (hv p x * (1 + hv p x)) * (hv p y * (1 + hv p y))
  unfold gram3; /-> ⊢ 0 ≤ 4 * hv p x * hv p y * hv x y + 2 * (hv p x * hv p y + hv p y * hv x y + hv x y * hv p x) - (hv p x ^ 2 + hv p y ^ 2 + hv x y ^ 2) -/ linarith

lemma hv_ge {x y : Space} (hx : 0 < ‖x‖) (hy : 0 < ‖y‖) : -1 ≤ hv x y := by
  rw [hv, hav, le_div_iff₀ (by positivity)]
  --> ⊢ -1 * (4 * ‖x‖ * ‖y‖) ≤ (‖x‖ - ‖y‖) ^ 2 - ‖x - y‖ ^ 2
  linarith [pow_le_pow_left₀ (norm_nonneg _) (norm_sub_le x y) 2]

/-- A sum of squares of sums over the other neighbours, for a neighbour at `p`. -/
lemma pole_pos {p : Space} (hp : 0 < ‖p‖) (G Q : ℕ) (c : ℕ → ℝ) {n : ℕ} (s : Finset (Fin n)) (x : Fin n → Space) (hx : ∀ i ∈ s, 0 < ‖x i‖) (a : ℕ → ℕ → Fin n → ℝ) :
    0 ≤ ∑ q ∈ range Q, c q ^ 2 + ∑ i ∈ s, (∑ q ∈ range Q, 2 * c q * a 0 q i + ∑ j ∈ s, ∑ m ∈ range (G + 1), ∑ q ∈ range Q, a m q i * a m q j * az m (hv p (x i)) (hv p (x j)) (hv (x i) (x j))) := by
  simp only [sum_add_distrib, sum_comm (s := s) (t := range _)]
  --> ⊢ 0 ≤ ∑ q ∈ range Q, c q ^ 2 + (∑ y ∈ range Q, ∑ x ∈ s, 2 * c y * a 0 y x + ∑ x_1 ∈ range (G + 1), ∑ y ∈ range Q, ∑ x_2 ∈ s, ∑ x_3 ∈ s, a x_1 y x_2 * a x_1 y x_3 * az x_1 (hv p (x x_2)) (hv p (x x_3)) (hv (x x_2) (x x_3)))
  rw [sum_range_succ', add_left_comm (∑ _ ∈ _, ∑ _ ∈ s, _), add_left_comm]
  --> ⊢ 0 ≤ ∑ k ∈ range G, ∑ y ∈ range Q, ∑ x_1 ∈ s, ∑ x_2 ∈ s, a (k + 1) y x_1 * a (k + 1) y x_2 * az (k + 1) (hv p (x x_1)) (hv p (x x_2)) (hv (x x_1) (x x_2)) + (∑ q ∈ range Q, c q ^ 2 + (∑ x ∈ range Q, ∑ x_1 ∈ s, 2 * c x * a 0 x x_1 + ∑ y ∈ range Q, ∑ x_1 ∈ s, ∑ x_2 ∈ s, a 0 y x_1 * a 0 y x_2 * az 0 (hv p (x x_1)) (hv p (x x_2)) (hv (x x_1) (x x_2))))
  refine add_nonneg (sum_nonneg fun m _ => sum_nonneg fun q _ => az_pos hp _ s x hx _) ?_
  --> ⊢ 0 ≤ ∑ q ∈ range Q, c q ^ 2 + …
  rw [← sum_add_distrib, ← sum_add_distrib]
  --> ⊢ 0 ≤ ∑ x_1 ∈ range Q, (c x_1 ^ 2 + (∑ x ∈ s, 2 * c x_1 * a 0 x_1 x + ∑ x_2 ∈ s, ∑ x_3 ∈ s, a 0 x_1 x_2 * a 0 x_1 x_3 * az 0 (hv p (x x_2)) (hv p (x x_3)) (hv (x x_2) (x x_3))))
  refine sum_nonneg fun q _ => ?_
  --> q : ℕ;  x✝ : q ∈ range Q
  --> ⊢ 0 ≤ c q ^ 2 + (∑ x ∈ s, 2 * c q * a 0 q x + ∑ x_1 ∈ s, ∑ x_2 ∈ s, a 0 q x_1 * a 0 q x_2 * az 0 (hv p (x x_1)) (hv p (x x_2)) (hv (x x_1) (x x_2)))
  simp only [az, ch, mul_one, ← mul_sum, ← sum_mul]
  --> ⊢ 0 ≤ c q ^ 2 + (2 * c q * ∑ i ∈ s, a 0 q i + (∑ i ∈ s, a 0 q i) * ∑ i ∈ s, a 0 q i)
  linarith [sq_nonneg (c q + ∑ i ∈ s, a 0 q i)]

end BH
end
noncomputable section
namespace BH
open Finset MvPolynomial

/-! ## Legendre polynomials are positive definite on the sphere -/

abbrev P3 := MvPolynomial (Fin 3) ℝ

lemma pd_comm (i j : Fin 3) (p : P3) : pderiv i (pderiv j p) = pderiv j (pderiv i p) := by
  induction p using MvPolynomial.induction_on with
  | C a => simp
  | add p q a b => simp [a, b]
  | mul_X p k a =>
    have z : ∀ i j, pderiv i (pderiv j (X k : P3)) = 0 := fun i j => by by_cases h : k = j <;> simp [h]
    simp only [pderiv_mul, map_add, a, z]; ring

/-- The Fischer inner product of the parts of degree `l`. -/
def fis : ℕ → P3 → P3 →ₗ[ℝ] ℝ
  | 0, q => constantCoeff q • lcoeff ℝ 0
  | l + 1, q => ∑ i, fis l (pderiv i q) ∘ₗ (pderiv i).toLinearMap

lemma fis0 (q p) : fis 0 q p = constantCoeff q * constantCoeff p := rfl
lemma fisS (l q p) : fis (l + 1) q p = ∑ i, fis l (pderiv i q) (pderiv i p) := by simp [fis]

lemma fis_sum (l) : ∀ (q : Fin 3 → P3) (p), ∑ i, q i = 0 → ∑ i, fis l (q i) p = 0 := by
  induction l with
  --> ⊢ ∀ (q : Fin 3 → P3) (p : P3), ∑ i, q i = 0 → ∑ i, (fis 0 (q i)) p = 0
  | zero => intro q p h; simp only [fis0, ← sum_mul, ← map_sum, h]; /-> q : Fin 3 → P3;  p : P3;  h : ∑ i, q i = 0  ⊢ constantCoeff 0 * constantCoeff p = 0 -/ simp
  --> ih : ∀ (q : Fin 3 → P3) (p : P3), ∑ i, q i = 0 → ∑ i, (fis l (q i)) p = 0
  --> ⊢ ∀ (q : Fin 3 → P3) (p : P3), ∑ i, q i = 0 → ∑ i, (fis (l + 1) (q i)) p = 0
  | succ l ih => intro q p h; simp only [fisS]; rw [sum_comm]; /-> q : Fin 3 → P3;  p : P3;  h : ∑ i, q i = 0  ⊢ ∑ y, ∑ x, (fis l ((pderiv y) (q x))) ((pderiv y) p) = 0 -/ exact sum_eq_zero fun j _ => ih _ _ (by rw [← map_sum, h, map_zero])

lemma fis_X (l i) : ∀ q p, fis (l + 1) q (X i * p) = (l + 1) * fis l (pderiv i q) p := by
  have k : ∀ l q p, fis (l + 1) q (X i * p) = fis l (pderiv i q) p + ∑ j, fis l (pderiv j q) (X i * pderiv j p) := fun l q p => by
    --> q p : P3
    --> ⊢ (fis (l + 1) q) (X i * p) = (fis l ((pderiv i) q)) p + ∑ j, (fis l ((pderiv j) q)) (X i * (pderiv j) p)
    simp only [fisS, pderiv_mul, map_add, sum_add_distrib]
    --> ⊢ ∑ x, (fis l ((pderiv x) q)) ((pderiv x) (X i) * p) + ∑ x, (fis l ((pderiv x) q)) (X i * (pderiv x) p) = …
    rw [sum_eq_single i (fun j _ h => by simp [h.symm]) (by simp)]; /-> ⊢ (fis l ((pderiv i) q)) ((pderiv i) (X i) * p) + … = … -/ simp
  induction l with
  --> ⊢ ∀ (q p : P3), (fis (0 + 1) q) (X i * p) = (↑0 + 1) * (fis 0 ((pderiv i) q)) p
  | zero => intro q p; /-> q p : P3 -/ simp [k, fis0]
  --> ih : ∀ (q p : P3), (fis (l + 1) q) (X i * p) = (↑l + 1) * (fis l ((pderiv i) q)) p
  --> ⊢ ∀ (q p : P3), (fis (l + 1 + 1) q) (X i * p) = (↑(l + 1) + 1) * (fis (l + 1) ((pderiv i) q)) p
  | succ l ih => intro q p; rw [k]; simp only [ih, ← mul_sum, pd_comm i, ← fisS]; push_cast; /-> q p : P3  ⊢ (fis (l + 1) ((pderiv i) q)) p + (↑l + 1) * (fis (l + 1) ((pderiv i) q)) p = (↑l + 1 + 1) * (fis (l + 1) ((pderiv i) q)) p -/ ring

lemma fis_pos {ι : Type} (s : Finset ι) (a : ι → ℝ) (l) : ∀ p : ι → P3, 0 ≤ ∑ i ∈ s, ∑ j ∈ s, a i * a j * fis l (p i) (p j) := by
  induction l with
  --> ⊢ ∀ (p : ι → P3), 0 ≤ ∑ i ∈ s, ∑ j ∈ s, a i * a j * (fis 0 (p i)) (p j)
  | zero => intro p; simp only [fis0, mul_mul_mul_comm (a _) (a _), ← sum_mul_sum]; /-> p : ι → P3  ⊢ 0 ≤ (∑ i ∈ s, a i * constantCoeff (p i)) * ∑ i ∈ s, a i * constantCoeff (p i) -/ exact mul_self_nonneg _
  --> ih : ∀ (p : ι → P3), 0 ≤ ∑ i ∈ s, ∑ j ∈ s, a i * a j * (fis l (p i)) (p j)
  --> ⊢ ∀ (p : ι → P3), 0 ≤ ∑ i ∈ s, ∑ j ∈ s, a i * a j * (fis (l + 1) (p i)) (p j)
  | succ l ih => intro p; simp only [fisS, mul_sum, sum_comm (s := s) (t := (univ : Finset (Fin 3)))]; /-> p : ι → P3  ⊢ 0 ≤ ∑ y, ∑ x ∈ s, ∑ x_1 ∈ s, a x * a x_1 * (fis l ((pderiv y) (p x))) ((pderiv y) (p x_1)) -/ exact sum_nonneg fun k _ => ih _

def zon (x : Fin 3 → ℝ) : ℕ → P3
  | 0 => 1
  | l + 1 => (2 * l + 1 : ℕ) * ((∑ i, C (x i) * X i) * zon x l) - (l ^ 2 : ℕ) * ((∑ i, X i * X i) * zon x (l - 1))

def lap (p : P3) : P3 := ∑ i, pderiv i (pderiv i p)
def eul (p : P3) : P3 := ∑ i, X i * pderiv i p

lemma zon_facts {x : Fin 3 → ℝ} (hx : ∑ i, x i * x i = 1) (l) :
    eul (zon x l) = l * zon x l ∧ ∑ i, C (x i) * pderiv i (zon x l) = l ^ 2 * zon x (l - 1) ∧ lap (zon x l) = 0 := by
  have u := congrArg (C : ℝ → P3) hx
  --> u : C (∑ i, x i * x i) = C 1
  simp only [Fin.sum_univ_three, map_add, map_mul, map_one] at u
  --> u : C (x 0) * C (x 0) + C (x 1) * C (x 1) + C (x 2) * C (x 2) = 1
  have dX : ∀ i j, pderiv i (X j : P3) = if j = i then 1 else 0 := fun i j => by simp [Pi.single_apply]
  induction l using Nat.twoStepInduction with
  --> ⊢ eul (zon x 0) = ↑0 * zon x 0 ∧ ∑ i, C (x i) * (pderiv i) (zon x 0) = ↑0 ^ 2 * zon x (0 - 1) ∧ lap (zon x 0) = 0
  | zero => simp [zon, eul, lap]
  --> ⊢ eul (zon x 1) = ↑1 * zon x 1 ∧ ∑ i, C (x i) * (pderiv i) (zon x 1) = ↑1 ^ 2 * zon x (1 - 1) ∧ lap (zon x 1) = 0
  | one => simp [zon, eul, lap, Fin.sum_univ_three, u, mul_comm]
  | more l a b =>
    --> a : eul (zon x l) = ↑l * zon x l ∧ ∑ i, C (x i) * (pderiv i) (zon x l) = ↑l ^ 2 * zon x (l - 1) ∧ lap (zon x l) = 0
    --> b : eul (zon x (l + 1)) = ↑(l + 1) * zon x (l + 1) ∧ ∑ i, C (x i) * (pderiv i) (zon x (l + 1)) = ↑(l + 1) ^ 2 * zon x (l + 1 - 1) ∧ lap (zon x (l + 1)) = 0
    --> ⊢ eul (zon x (l + 2)) = ↑(l + 2) * zon x (l + 2) ∧ ∑ i, C (x i) * (pderiv i) (zon x (l + 2)) = ↑(l + 2) ^ 2 * zon x (l + 2 - 1) ∧ lap (zon x (l + 2)) = 0
    have z := zon.eq_2 x l
    --> z : zon x l.succ = ↑(2 * l + 1) * ((∑ i, C (x i) * X i) * zon x l) - ↑(l ^ 2) * ((∑ i, X i * X i) * zon x (l - 1))
    rw [zon.eq_2 x (l + 1)]
    simp only [Nat.add_sub_cancel, Nat.add_one_sub_one, Nat.succ_eq_add_one] at *
    --> b : … ∧ … = ↑(l + 1) ^ 2 * zon x l ∧ lap (zon x (l + 1)) = 0;  z : zon x (l + 1) = …  ⊢ (long)
    generalize zon x (l + 1) = p at *; generalize zon x l = q at *; generalize zon x (l - 1) = r at *
    --> p q : P3;  b : eul p = ↑(l + 1) * p ∧ ∑ i, C (x i) * (pderiv i) p = ↑(l + 1) ^ 2 * q ∧ lap p = 0
    --> r : P3;  a : eul q = ↑l * q ∧ ∑ i, C (x i) * (pderiv i) q = ↑l ^ 2 * r ∧ lap q = 0
    --> z : p = ↑(2 * l + 1) * ((∑ i, C (x i) * X i) * q) - ↑(l ^ 2) * ((∑ i, X i * X i) * r)  ⊢ (long)
    simp only [eul, lap, Fin.sum_univ_three, map_sub, map_add, pderiv_mul, Derivation.map_natCast, pderiv_C, dX, Fin.reduceEq, if_true, if_false, map_zero, pderiv_one,
      zero_mul, mul_zero, zero_add, add_zero, mul_one, one_mul] at a b z ⊢
    --> a : X 0 * (pderiv 0) q + X 1 * (pderiv 1) q + X 2 * (pderiv 2) q = ↑l * q ∧ C (x 0) * (pderiv 0) q + C (x 1) * (pderiv 1) q + C (x 2) * (pderiv 2) q = ↑l ^ 2 * r ∧ (pderiv 0) ((pderiv 0) q) + (pderiv 1) ((pderiv 1) q) + (pderiv 2) ((pderiv 2) q) = 0
    --> b : X 0 * (pderiv 0) p + X 1 * (pderiv 1) p + X 2 * (pderiv 2) p = ↑(l + 1) * p ∧ C (x 0) * (pderiv 0) p + C (x 1) * (pderiv 1) p + C (x 2) * (pderiv 2) p = ↑(l + 1) ^ 2 * q ∧ (pderiv 0) ((pderiv 0) p) + (pderiv 1) ((pderiv 1) p) + (pderiv 2) ((pderiv 2) p) = 0
    --> z : p = ↑(2 * l + 1) * ((C (x 0) * X 0 + C (x 1) * X 1 + C (x 2) * X 2) * q) - ↑(l ^ 2) * ((X 0 * X 0 + X 1 * X 1 + X 2 * X 2) * r)
    --> ⊢ (long)
    obtain ⟨a1, a2, a3⟩ := a
    --> a1 : X 0 * (pderiv 0) q + X 1 * (pderiv 1) q + X 2 * (pderiv 2) q = ↑l * q
    --> a2 : C (x 0) * (pderiv 0) q + C (x 1) * (pderiv 1) q + C (x 2) * (pderiv 2) q = ↑l ^ 2 * r
    --> a3 : (pderiv 0) ((pderiv 0) q) + (pderiv 1) ((pderiv 1) q) + (pderiv 2) ((pderiv 2) q) = 0  ⊢ (long)
    obtain ⟨b1, b2, b3⟩ := b
    --> b1 : X 0 * (pderiv 0) p + X 1 * (pderiv 1) p + X 2 * (pderiv 2) p = ↑(l + 1) * p
    --> b2 : C (x 0) * (pderiv 0) p + C (x 1) * (pderiv 1) p + C (x 2) * (pderiv 2) p = ↑(l + 1) ^ 2 * q
    --> b3 : (pderiv 0) ((pderiv 0) p) + (pderiv 1) ((pderiv 1) p) + (pderiv 2) ((pderiv 2) p) = 0  ⊢ (long)
    push_cast at *
    --> z : p = (2 * ↑l + 1) * … - ↑l ^ 2 * …
    --> b1 : X 0 * (pderiv 0) p + X 1 * (pderiv 1) p + X 2 * (pderiv 2) p = (↑l + 1) * p
    --> b2 : C (x 0) * (pderiv 0) p + C (x 1) * (pderiv 1) p + C (x 2) * (pderiv 2) p = (↑l + 1) ^ 2 * q
    --> ⊢ (long)
    refine ⟨?_, ?_, ?_⟩
    · linear_combination (2 * l + 3) * (C (x 0) * X 0 + C (x 1) * X 1 + C (x 2) * X 2 : P3) * b1 - (l + 1) ^ 2 * (X 0 * X 0 + X 1 * X 1 + X 2 * X 2 : P3) * a1
    · linear_combination (2 * l + 3) * (C (x 0) * X 0 + C (x 1) * X 1 + C (x 2) * X 2 : P3) * b2 - (l + 1) ^ 2 * (X 0 * X 0 + X 1 * X 1 + X 2 * X 2 : P3) * a2 + (2 * l + 3) * p * u - (l + 1 : P3) ^ 2 * z
    · linear_combination (2 * l + 3) * (C (x 0) * X 0 + C (x 1) * X 1 + C (x 2) * X 2 : P3) * b3 - (l + 1) ^ 2 * (X 0 * X 0 + X 1 * X 1 + X 2 * X 2 : P3) * a3 + 2 * (2 * l + 3 : P3) * b2 - 4 * (l + 1 : P3) ^ 2 * a1

lemma zon_hom (x l) : (zon x l).IsHomogeneous l := by
  have h1 : (∑ i, C (x i) * X i : P3).IsHomogeneous 1 := .sum _ _ _ fun i _ => isHomogeneous_C_mul_X _ _
  have h2 : (∑ i, X i * X i : P3).IsHomogeneous 2 := .sum _ _ _ fun i _ => (isHomogeneous_X _ _).mul (isHomogeneous_X _ _)
  induction l using Nat.twoStepInduction with
  --> ⊢ IsHomogeneous (zon x 0) 0
  | zero => simpa [zon] using isHomogeneous_one _ _
  --> ⊢ IsHomogeneous (zon x 1) 1
  | one => simpa [zon] using h1
  | more l a b =>
    --> a : IsHomogeneous (zon x l) l;  b : IsHomogeneous (zon x (l + 1)) (l + 1)
    --> ⊢ IsHomogeneous (zon x (l + 2)) (l + 2)
    rw [zon, ← map_natCast C, ← map_natCast C, mul_comm (∑ _, _), mul_comm (∑ _, _)]
    --> ⊢ IsHomogeneous (C ↑(2 * (l + 1) + 1) * (zon x (l + 1) * ∑ x_1, C (x x_1) * X x_1) - C ↑((l + 1) ^ 2) * (zon x (l + 1 - 1) * ∑ x, X x * X x)) (l + 2)
    exact ((b.mul h1).C_mul _).sub ((a.mul h2).C_mul _)

lemma fis_zon (l) : ∃ c > 0, ∀ x (H : P3), H.IsHomogeneous l → lap H = 0 → fis l H (zon x l) = c * eval x H := by
  induction l with
  | zero =>
    --> ⊢ ∃ c > 0, ∀ (x : Fin 3 → ℝ) (H : P3), IsHomogeneous H 0 → lap H = 0 → (fis 0 H) (zon x 0) = c * (eval x) H
    refine ⟨1, one_pos, fun x H h _ => ?_⟩
    --> x : Fin 3 → ℝ;  H : P3;  h : IsHomogeneous H 0;  x✝ : lap H = 0
    --> ⊢ (fis 0 H) (zon x 0) = 1 * (eval x) H
    rw [totalDegree_eq_zero_iff_eq_C.1 ((totalDegree_zero_iff_isHomogeneous _).2 h)]; /-> ⊢ (fis 0 (C (coeff 0 H))) (zon x 0) = 1 * (eval x) (C (coeff 0 H)) -/ simp [zon, fis0]
  | succ l ih =>
    --> ih : ∃ c > 0, ∀ (x : Fin 3 → ℝ) (H : P3), IsHomogeneous H l → lap H = 0 → (fis l H) (zon x l) = c * (eval x) H
    --> ⊢ ∃ c > 0, ∀ (x : Fin 3 → ℝ) (H : P3), IsHomogeneous H (l + 1) → lap H = 0 → (fis (l + 1) H) (zon x (l + 1)) = c * (eval x) H
    obtain ⟨c, c0, ih⟩ := ih
    --> c : ℝ;  c0 : c > 0
    --> ih : ∀ (x : Fin 3 → ℝ) (H : P3), IsHomogeneous H l → lap H = 0 → (fis l H) (zon x l) = c * (eval x) H
    refine ⟨(2 * l + 1) * (l + 1) * (l + 1) * c, by positivity, fun x H h h' => ?_⟩
    --> x : Fin 3 → ℝ;  H : P3;  h : IsHomogeneous H (l + 1);  h' : lap H = 0
    --> ⊢ (fis (l + 1) H) (zon x (l + 1)) = (2 * ↑l + 1) * (↑l + 1) * (↑l + 1) * c * (eval x) H
    have z : ∀ p, ∑ i, fis l (pderiv i H) (X i * p) = 0 := fun p => by
      --> p : MvPolynomial (Fin 3) ℝ  ⊢ ∑ i, (fis l ((pderiv i) H)) (X i * p) = 0
      obtain _ | l := l
      --> ih : ∀ (x : Fin 3 → ℝ) (H : P3), IsHomogeneous H 0 → lap H = 0 → (fis 0 H) (zon x 0) = c * (eval x) H
      --> h : IsHomogeneous H (0 + 1)  ⊢ ∑ i, (fis 0 ((pderiv i) H)) (X i * p) = 0
      · simp [fis0]
      --> ih : ∀ (x : Fin 3 → ℝ) (H : P3), IsHomogeneous H (l + 1) → lap H = 0 → (fis (l + 1) H) (zon x (l + 1)) = c * (eval x) H
      --> h : IsHomogeneous H (l + 1 + 1)  ⊢ ∑ i, (fis (l + 1) ((pderiv i) H)) (X i * p) = 0
      · simp only [fis_X, ← mul_sum, fis_sum l _ p h', mul_zero]
    have I := fun i => ih x (pderiv i H) h.pderiv (by simp only [lap, ← pd_comm i, ← map_sum] at h' ⊢; /-> h' : ∑ i, (pderiv i) ((pderiv i) H) = 0;  i : Fin 3  ⊢ (pderiv i) (∑ x, (pderiv x) ((pderiv x) H)) = 0 -/ rw [h', map_zero])
    --> I : ∀ (i : Fin 3), (fis l ((pderiv i) H)) (zon x l) = c * (eval x) ((pderiv i) H)
    have e := congrArg (eval x) h.sum_X_mul_pderiv
    --> e : (eval x) (∑ i, X i * (pderiv i) H) = (eval x) ((l + 1) • H)
    rw [zon]
    --> ⊢ (fis (l + 1) H) (↑(2 * l + 1) * ((∑ i, C (x i) * X i) * zon x l) - ↑(l ^ 2) * ((∑ i, X i * X i) * zon x (l - 1))) = …
    simp only [map_sub, ← nsmul_eq_mul, map_nsmul, sum_mul, mul_assoc, ← smul_eq_C_mul, smul_mul_assoc, map_sum, map_smul, fis_X, I, ← mul_sum, z]
    --> ⊢ (2 * l + 1) • ∑ x_1, x x_1 • ((↑l + 1) * (c * (eval x) ((pderiv x_1) H))) - l ^ 2 • ((↑l + 1) * 0) = (2 * ↑l + 1) * ((↑l + 1) * ((↑l + 1) * (c * (eval x) H)))
    simp [Fin.sum_univ_three] at e ⊢
    --> e : x 0 * (eval x) ((pderiv 0) H) + x 1 * (eval x) ((pderiv 1) H) + x 2 * (eval x) ((pderiv 2) H) = (↑l + 1) * (eval x) H
    --> ⊢ (2 * ↑l + 1) * (x 0 * ((↑l + 1) * (c * (eval x) ((pderiv 0) H)))) + (2 * ↑l + 1) * (x 1 * ((↑l + 1) * (c * (eval x) ((pderiv 1) H)))) + (2 * ↑l + 1) * (x 2 * ((↑l + 1) * (c * (eval x) ((pderiv 2) H)))) = …
    linear_combination (2 * l + 1) * (l + 1) * c * e

lemma leg_rec : ∀ l < 24, ∀ t, (l + 1 : ℕ) * leg (l + 1) t = (2 * l + 1) * (1 + 2 * t) * leg l t - l * leg (l - 1) t := by
  intro l hl t
  --> l : ℕ;  hl : l < 24;  t : ℝ
  have k : ∀ l < 24, ∀ m < 25, (l + 1) * ((l + 1).choose (m + 1) * (l + 1 + (m + 1)).choose (m + 1)) + l * ((l - 1).choose (m + 1) * (l - 1 + (m + 1)).choose (m + 1)) =
      (2 * l + 1) * (l.choose (m + 1) * (l + (m + 1)).choose (m + 1) + 2 * (l.choose m * (l + m).choose m)) := by
    simp only [Nat.choose_eq_descFactorial_div_factorial]; decide +kernel
  have e : ∀ l K, l < K → leg l t = ∑ m ∈ range K, (l.choose m : ℝ) * ((l + m).choose m : ℝ) * t ^ m := fun l K h =>
    sum_subset (range_mono h) fun m _ hm => by simp [Nat.choose_eq_zero_of_lt (show l < m by simpa using hm)]
  suffices (l + 1 : ℕ) * leg (l + 1) t + l * leg (l - 1) t = (2 * l + 1) * leg l t + (2 * l + 1) * 2 * t * leg l t by linarith
  nth_rw 2 [e l 25 (by omega)]
  --> ⊢ … = (2 * ↑l + 1) * leg l t + (2 * ↑l + 1) * 2 * t * ∑ m ∈ range 25, ↑(l.choose m) * ↑((l + m).choose m) * t ^ m
  rw [e l (25 + 1) (by omega), e (l + 1) (25 + 1) (by omega), e (l - 1) (25 + 1) (by omega)]
  --> ⊢ ↑(l + 1) * ∑ m ∈ range (25 + 1), ↑((l + 1).choose m) * ↑((l + 1 + m).choose m) * t ^ m + ↑l * ∑ m ∈ range (25 + 1), ↑((l - 1).choose m) * ↑((l - 1 + m).choose m) * t ^ m = (2 * ↑l + 1) * ∑ m ∈ range (25 + 1), … + (2 * ↑l + 1) * 2 * t * ∑ m ∈ range 25, ↑(l.choose m) * ↑((l + m).choose m) * t ^ m
  replace k := k l hl
  --> k : ∀ m < 25, (l + 1) * ((l + 1).choose (m + 1) * (l + 1 + (m + 1)).choose (m + 1)) + l * ((l - 1).choose (m + 1) * (l - 1 + (m + 1)).choose (m + 1)) = (2 * l + 1) * (l.choose (m + 1) * (l + (m + 1)).choose (m + 1) + 2 * (l.choose m * (l + m).choose m))
  generalize 25 = K at k
  --> K : ℕ
  --> k : ∀ m < K, (l + 1) * ((l + 1).choose (m + 1) * (l + 1 + (m + 1)).choose (m + 1)) + l * ((l - 1).choose (m + 1) * (l - 1 + (m + 1)).choose (m + 1)) = (2 * l + 1) * (l.choose (m + 1) * (l + (m + 1)).choose (m + 1) + 2 * (l.choose m * (l + m).choose m))
  --> ⊢ ↑(l + 1) * ∑ m ∈ range (K + 1), … + ↑l * ∑ m ∈ range (K + 1), … = (2 * ↑l + 1) * ∑ m ∈ range (K + 1), … + (2 * ↑l + 1) * 2 * t * ∑ m ∈ range K, …
  simp only [sum_range_succ', mul_add (_ : ℝ) (∑ _ ∈ _, _), mul_sum]
  rw [add_add_add_comm, add_right_comm (∑ _ ∈ _, _) _ (∑ _ ∈ _, _), ← sum_add_distrib, ← sum_add_distrib]
  congr 1
  --> ⊢ ∑ x ∈ range K, (↑(l + 1) * (↑((l + 1).choose (x + 1)) * ↑((l + 1 + (x + 1)).choose (x + 1)) * t ^ (x + 1)) + ↑l * (↑((l - 1).choose (x + 1)) * ↑((l - 1 + (x + 1)).choose (x + 1)) * t ^ (x + 1))) = ∑ x ∈ range K, ((2 * ↑l + 1) * (↑(l.choose (x + 1)) * ↑((l + (x + 1)).choose (x + 1)) * t ^ (x + 1)) + (2 * ↑l + 1) * 2 * t * (↑(l.choose x) * ↑((l + x).choose x) * t ^ x))
  · refine sum_congr rfl fun m hm => ?_
    --> m : ℕ;  hm : m ∈ range K
    --> ⊢ ↑(l + 1) * (↑((l + 1).choose (m + 1)) * ↑((l + 1 + (m + 1)).choose (m + 1)) * t ^ (m + 1)) + ↑l * (↑((l - 1).choose (m + 1)) * ↑((l - 1 + (m + 1)).choose (m + 1)) * t ^ (m + 1)) = (2 * ↑l + 1) * (↑(l.choose (m + 1)) * ↑((l + (m + 1)).choose (m + 1)) * t ^ (m + 1)) + (2 * ↑l + 1) * 2 * t * (↑(l.choose m) * ↑((l + m).choose m) * t ^ m)
    have := congrArg (Nat.cast : ℕ → ℝ) (k m (mem_range.1 hm))
    --> this : ↑((l + 1) * ((l + 1).choose (m + 1) * (l + 1 + (m + 1)).choose (m + 1)) + l * ((l - 1).choose (m + 1) * (l - 1 + (m + 1)).choose (m + 1))) = ↑((2 * l + 1) * (l.choose (m + 1) * (l + (m + 1)).choose (m + 1) + 2 * (l.choose m * (l + m).choose m)))
    push_cast at this ⊢
    --> this : (↑l + 1) * (↑((l + 1).choose (m + 1)) * ↑((l + 1 + (m + 1)).choose (m + 1))) + ↑l * (↑((l - 1).choose (m + 1)) * ↑((l - 1 + (m + 1)).choose (m + 1))) = (2 * ↑l + 1) * (↑(l.choose (m + 1)) * ↑((l + (m + 1)).choose (m + 1)) + 2 * (↑(l.choose m) * ↑((l + m).choose m)))
    --> ⊢ (↑l + 1) * … + … = …
    linear_combination t ^ (m + 1) * this
  --> ⊢ ↑(l + 1) * (↑((l + 1).choose 0) * ↑((l + 1 + 0).choose 0) * t ^ 0) + ↑l * (↑((l - 1).choose 0) * ↑((l - 1 + 0).choose 0) * t ^ 0) = (2 * ↑l + 1) * (↑(l.choose 0) * ↑((l + 0).choose 0) * t ^ 0)
  · simp; /-> ⊢ ↑l + 1 + ↑l = 2 * ↑l + 1 -/ ring

lemma zon_eval (x : Fin 3 → ℝ) {y : Fin 3 → ℝ} (hy : ∑ i, y i * y i = 1) (l) (hl : l < 25) : eval y (zon x l) = l.factorial * leg l ((∑ i, x i * y i - 1) / 2) := by
  induction l using Nat.twoStepInduction with
  --> hl : 0 < 25  ⊢ (eval y) (zon x 0) = ↑(Nat.factorial 0) * leg 0 ((∑ i, x i * y i - 1) / 2)
  | zero => simp [zon, leg]
  --> hl : 1 < 25  ⊢ (eval y) (zon x 1) = ↑(Nat.factorial 1) * leg 1 ((∑ i, x i * y i - 1) / 2)
  | one => simp [zon, leg, sum_range_succ]; /-> ⊢ ∑ x_1, x x_1 * y x_1 = 1 + 2 * ((∑ x_1, x x_1 * y x_1 - 1) / 2) -/ ring
  | more l a b =>
    --> a : l < 25 → (eval y) (zon x l) = ↑l.factorial * leg l ((∑ i, x i * y i - 1) / 2)
    --> b : l + 1 < 25 → (eval y) (zon x (l + 1)) = ↑(l + 1).factorial * leg (l + 1) ((∑ i, x i * y i - 1) / 2)
    --> hl : l + 2 < 25
    --> ⊢ (eval y) (zon x (l + 2)) = ↑(l + 2).factorial * leg (l + 2) ((∑ i, x i * y i - 1) / 2)
    have := leg_rec (l + 1) (by omega) ((∑ i, x i * y i - 1) / 2)
    --> this : ↑(l + 1 + 1) * leg (l + 1 + 1) ((∑ i, x i * y i - 1) / 2) = (2 * ↑(l + 1) + 1) * (1 + 2 * ((∑ i, x i * y i - 1) / 2)) * leg (l + 1) ((∑ i, x i * y i - 1) / 2) - ↑(l + 1) * leg (l + 1 - 1) ((∑ i, x i * y i - 1) / 2)
    rw [zon]
    --> ⊢ (eval y) (↑(2 * (l + 1) + 1) * ((∑ i, C (x i) * X i) * zon x (l + 1)) - ↑((l + 1) ^ 2) * ((∑ i, X i * X i) * zon x (l + 1 - 1))) = …
    simp only [map_sub, map_mul, map_natCast, map_sum, eval_C, eval_X, hy, Nat.add_sub_cancel, a (by omega), b (by omega), Nat.factorial_succ] at this ⊢
    --> this : … = … - ↑(l + 1) * leg l ((∑ i, x i * y i - 1) / 2)
    --> ⊢ ↑(2 * (l + 1) + 1) * ((∑ x_1, x x_1 * y x_1) * (↑((l + 1) * l.factorial) * leg (l + 1) ((∑ x_1, x x_1 * y x_1 - 1) / 2))) - ↑((l + 1) ^ 2) * (1 * (↑l.factorial * leg l ((∑ x_1, x x_1 * y x_1 - 1) / 2))) = ↑((l + 1 + 1) * ((l + 1) * l.factorial)) * leg (l + 2) ((∑ x_1, x x_1 * y x_1 - 1) / 2)
    push_cast at this ⊢
    --> this : (↑l + 1 + 1) * … = (2 * (↑l + 1) + 1) * … * … - (↑l + 1) * leg l ((∑ i, x i * y i - 1) / 2)
    --> ⊢ (2 * (↑l + 1) + 1) * ((∑ x_1, x x_1 * y x_1) * ((↑l + 1) * ↑l.factorial * …)) - (↑l + 1) ^ 2 * … = (↑l + 1 + 1) * ((↑l + 1) * ↑l.factorial) * …
    linear_combination -((l + 1) * l.factorial) * this

theorem pd_all (l) (hl : l < 25) : PD l := by
  intro n s e a he
  --> n : ℕ;  s : Finset (Fin n);  e : Fin n → Space;  a : Fin n → ℝ;  he : ∀ i ∈ s, ‖e i‖ = 1
  --> ⊢ 0 ≤ ∑ i ∈ s, ∑ j ∈ s, a i * a j * leg l ((inner ℝ (e i) (e j) - 1) / 2)
  obtain ⟨c, c0, H⟩ := fis_zon l
  --> c : ℝ;  c0 : c > 0
  --> H : ∀ (x : Fin 3 → ℝ) (H : P3), IsHomogeneous H l → lap H = 0 → (fis l H) (zon x l) = c * (eval x) H
  have u : ∀ i ∈ s, ∑ k, e i k * e i k = 1 := fun i hi => by simp only [← sq, ← EuclideanSpace.real_norm_sq_eq, he i hi, one_pow]
  refine nonneg_of_mul_nonneg_right ((fis_pos s a l fun i => zon (e i) l).trans_eq ?_) (show 0 < c * l.factorial by positivity)
  --> ⊢ ∑ i ∈ s, ∑ j ∈ s, a i * a j * (fis l (zon (e i).ofLp l)) (zon (e j).ofLp l) = c * ↑l.factorial * …
  simp only [mul_sum]
  --> ⊢ ∑ x ∈ s, ∑ x_1 ∈ s, a x * a x_1 * (fis l (zon (e x).ofLp l)) (zon (e x_1).ofLp l) = ∑ x ∈ s, ∑ i ∈ s, c * ↑l.factorial * (a x * a i * leg l ((inner ℝ (e x) (e i) - 1) / 2))
  refine sum_congr rfl fun i hi => sum_congr rfl fun j hj => ?_
  --> i : Fin n;  hi : i ∈ s;  j : Fin n;  hj : j ∈ s
  --> ⊢ a i * a j * (fis l (zon (e i).ofLp l)) (zon (e j).ofLp l) = c * ↑l.factorial * (a i * a j * leg l ((inner ℝ (e i) (e j) - 1) / 2))
  rw [H _ _ (zon_hom _ _) (zon_facts (u i hi) l).2.2, zon_eval _ (u j hj) l hl, show inner ℝ (e i) (e j) = ∑ k, e i k * e j k by simp [PiLp.inner_apply, mul_comm]]; /-> ⊢ a i * a j * (c * (↑l.factorial * leg l ((∑ i_1, (e i).ofLp i_1 * (e j).ofLp i_1 - 1) / 2))) = c * ↑l.factorial * (a i * a j * leg l ((∑ k, (e i).ofLp k * (e j).ofLp k - 1) / 2)) -/ ring

end BH
end
open MeasureTheory
noncomputable section
namespace BH
open Finset Real

/-! ## Soundness of the numerical checks on polynomials and sums of Gaussians -/

def ev1 (D : ℕ) (c : ℕ → ℝ) (x : ℝ) : ℝ := ∑ i ∈ range D, c i * x ^ i
def ev3 (A B C : ℕ) (c : ℕ → ℕ → ℕ → ℝ) (x y z : ℝ) : ℝ := ∑ i ∈ range A, ∑ j ∈ range B, ∑ k ∈ range C, c i j k * (x ^ i * y ^ j * z ^ k)
def sh (a b : ℝ) (i m : ℕ) : ℝ := ((i + m).choose i : ℝ) * a ^ m * b ^ i

lemma ev1_shift (D c) (a b x : ℝ) : ev1 D c (a + b * x) = ev1 D (fun i => ∑ m ∈ range (D - i), sh a b i m * c (i + m)) x := by
  simp only [ev1, sum_mul]
  --> ⊢ ∑ i ∈ range D, c i * (a + b * x) ^ i = ∑ x_1 ∈ range D, ∑ i ∈ range (D - x_1), sh a b x_1 i * c (x_1 + i) * x ^ x_1
  rw [← sum_range_diag_flip D fun i m => sh a b i m * c (i + m) * x ^ i]
  --> ⊢ … = ∑ m ∈ range D, ∑ k ∈ range (m + 1), sh a b k (m - k) * c (k + (m - k)) * x ^ k
  refine sum_congr rfl fun n _ => ?_
  --> n : ℕ;  x✝ : n ∈ range D
  --> ⊢ c n * (a + b * x) ^ n = ∑ k ∈ range (n + 1), sh a b k (n - k) * c (k + (n - k)) * x ^ k
  rw [add_comm, add_pow, mul_sum]
  --> ⊢ ∑ i ∈ range (n + 1), c n * ((b * x) ^ i * a ^ (n - i) * ↑(n.choose i)) = …
  exact sum_congr rfl fun i hi => by rw [sh, Nat.add_sub_cancel' (mem_range_succ_iff.1 hi)]; /-> i : ℕ;  hi : i ∈ range (n + 1)  ⊢ c n * ((b * x) ^ i * a ^ (n - i) * ↑(n.choose i)) = ↑(n.choose i) * a ^ (n - i) * b ^ i * c n * x ^ i -/ ring

lemma ev3_swap (A B C c x y z) : ev3 A B C c x y z = ev3 A C B (fun i k j => c i j k) x z y :=
  sum_congr rfl fun _ _ => sum_comm.trans (by simp only [mul_right_comm])
lemma ev3_rot (A B C c x y z) : ev3 A B C c x y z = ev3 B C A (fun j k i => c i j k) y z x :=
  sum_comm.trans (sum_congr rfl fun _ _ => sum_comm.trans (by simp only [mul_rotate (x ^ _)]))

lemma ev3_shift (A B C c) (a b x y z : ℝ) : ev3 A B C c (a + b * x) y z = ev3 B C A (fun j k i => ∑ m ∈ range (A - i), sh a b i m * c (i + m) j k) y z x := by
  rw [ev3_rot]
  --> ⊢ ev3 B C A (fun j k i => c i j k) y z (a + b * x) = …
  refine sum_congr rfl fun j _ => sum_congr rfl fun k _ => ?_
  --> j : ℕ;  x✝¹ : j ∈ range B;  k : ℕ;  x✝ : k ∈ range C
  --> ⊢ ∑ k_1 ∈ range A, (fun j k i => c i j k) j k k_1 * (y ^ j * z ^ k * (a + b * x) ^ k_1) = ∑ k_1 ∈ range A, … j k k_1 * (y ^ j * z ^ k * x ^ k_1)
  simp only [mul_left_comm _ (y ^ j * z ^ k), ← mul_sum]
  --> ⊢ y ^ j * z ^ k * ∑ i ∈ range A, c i j k * (a + b * x) ^ i = y ^ j * z ^ k * ∑ i ∈ range A, (∑ m ∈ range (A - i), sh a b i m * c (i + m) j k) * x ^ i
  exact congrArg _ (ev1_shift A (c · j k) a b x)

lemma mono_le {x y z : ℝ} (hx : |x| ≤ 1) (hy : |y| ≤ 1) (hz : |z| ≤ 1) (c : ℝ) (i j k : ℕ) : c * (x ^ i * y ^ j * z ^ k) ≤ |c| := by
  refine (le_abs_self _).trans ?_
  --> ⊢ |c * (x ^ i * y ^ j * z ^ k)| ≤ |c|
  simp only [abs_mul, abs_pow]
  --> ⊢ |c| * (|x| ^ i * |y| ^ j * |z| ^ k) ≤ |c|
  grw [hx, hy, hz]; /-> ⊢ |c| * (1 ^ i * 1 ^ j * 1 ^ k) ≤ |c| -/ simp

lemma mul_bd {u : ℝ} (hu : |u| ≤ 1) (h : ℝ) : -|h| ≤ h * u ∧ h * u ≤ |h| := abs_le.1 (by grw [abs_mul, hu, mul_one])

def mid (lo hi : ℝ) (N i : ℕ) : ℝ := lo + (hi - lo) / (2 * N) * (2 * i + 1)

lemma cover {lo hi r : ℝ} {N : ℕ} (N0 : 0 < N) (h1 : lo ≤ r) (h2 : r ≤ hi) : ∃ i < N, ∃ u, |u| ≤ 1 ∧ r = mid lo hi N i + (hi - lo) / (2 * N) * u := by
  rcases h2.eq_or_lt with rfl | h2
  --> h2 : r ≤ r  ⊢ ∃ i < N, ∃ u, |u| ≤ 1 ∧ r = mid lo r N i + (r - lo) / (2 * ↑N) * u
  · exact ⟨N - 1, by omega, 1, by simp, by rw [mid, Nat.cast_pred N0]; field_simp; /-> ⊢ r * 2 * ↑N = lo * 2 * ↑N + (r - lo) * (2 * (↑N - 1) + 1) + (r - lo) -/ ring⟩
  --> h2 : r < hi
  have p : 0 < hi - lo := by linarith
  have q : 0 ≤ N * ((r - lo) / (hi - lo)) := by have := sub_nonneg.2 h1; /-> this : 0 ≤ r - lo -/ positivity
  refine ⟨_, (Nat.floor_lt q).2 (mul_lt_of_lt_one_right (by positivity) ((div_lt_one p).2 (by linarith))), 2 * (N * ((r - lo) / (hi - lo)) - ⌊N * ((r - lo) / (hi - lo))⌋₊) - 1,
    abs_le.2 ⟨by linarith [Nat.floor_le q], by linarith [Nat.lt_floor_add_one (N * ((r - lo) / (hi - lo)))]⟩, ?_⟩
  --> ⊢ r = mid lo hi N ⌊↑N * ((r - lo) / (hi - lo))⌋₊ + (hi - lo) / (2 * ↑N) * (2 * (↑N * ((r - lo) / (hi - lo)) - ↑⌊↑N * ((r - lo) / (hi - lo))⌋₊) - 1)
  generalize ⌊N * ((r - lo) / (hi - lo))⌋₊ = i
  --> i : ℕ  ⊢ r = mid lo hi N i + (hi - lo) / (2 * ↑N) * (2 * (↑N * ((r - lo) / (hi - lo)) - ↑i) - 1)
  rw [mid]; field_simp; /-> ⊢ r * 2 * ↑N = lo * 2 * ↑N + (hi - lo) * (2 * ↑i + 1) + (2 * (↑N * (r - lo) - (hi - lo) * ↑i) - (hi - lo)) -/ ring

lemma scatter {D a n : ℕ} (h : a + n ≤ D) (f : ℕ → ℝ) : ∑ i ∈ range D, (if a ≤ i ∧ i < a + n then f i else 0) = ∑ i ∈ range n, f (a + i) := by
  rw [← sum_filter, show (range D).filter (fun i => a ≤ i ∧ i < a + n) = Ico a (a + n) by ext; simp; omega, sum_Ico_eq_sum_range, Nat.add_sub_cancel_left]

/-- The coefficients of the kernel, times `(a b c)^L`. -/
def corner (L n : ℕ) (B : ℕ → ℕ → ℕ → ℝ) (i j k : ℕ) : ℝ := ∑ m ∈ range (L + 1), ∑ p ∈ range (m + 1), if k = L + 2 * (m - p) then
  ∑ q ∈ range (2 * p + 1), if L - m + q ≤ i ∧ i < L - m + q + n then if L - m + (2 * p - q) ≤ j ∧ j < L - m + (2 * p - q) + n then
    (m.choose p : ℝ) * ((2 * p).choose q : ℝ) * (-1) ^ (m - p + (2 * p - q)) * B m (i - (L - m + q)) (j - (L - m + (2 * p - q))) else 0 else 0 else 0

lemma ev3_sum (A B C) (s : Finset ℕ) (c : ℕ → ℕ → ℕ → ℕ → ℝ) (x y z) : ev3 A B C (fun i j k => ∑ m ∈ s, c m i j k) x y z = ∑ m ∈ s, ev3 A B C (c m) x y z := by
  induction s using Finset.induction with
  --> ⊢ ev3 A B C (fun i j k => ∑ m ∈ ∅, c m i j k) x y z = ∑ m ∈ ∅, ev3 A B C (c m) x y z
  | empty => simp [ev3]
  --> a : ℕ;  ha : a ∉ s
  --> ih : ev3 A B C (fun i j k => ∑ m ∈ s, c m i j k) x y z = ∑ m ∈ s, ev3 A B C (c m) x y z
  --> ⊢ ev3 A B C (fun i j k => ∑ m ∈ insert a s, c m i j k) x y z = ∑ m ∈ insert a s, ev3 A B C (c m) x y z
  | insert a s ha ih => simp only [sum_insert ha, ← ih]; /-> ⊢ ev3 A B C (fun i j k => c a i j k + ∑ m ∈ s, c m i j k) x y z = ev3 A B C (c a) x y z + ev3 A B C (fun i j k => ∑ m ∈ s, c m i j k) x y z -/ simp only [ev3, add_mul, sum_add_distrib]

lemma corner_eq {L n D : ℕ} (h1 : 2 * L + n ≤ D) (h2 : 3 * L < D) (B x y z) : ev3 D D D (corner L n B) x y z =
    ∑ m ∈ range (L + 1), ((x - y) ^ 2 - z ^ 2) ^ m * ((x * y) ^ (L - m) * z ^ L * ∑ i ∈ range n, ∑ j ∈ range n, B m i j * (x ^ i * y ^ j)) := by
  unfold corner
  --> ⊢ ev3 D D D (fun i j k => ∑ m ∈ range (L + 1), ∑ p ∈ range (m + 1), if k = L + 2 * (m - p) then ∑ q ∈ range (2 * p + 1), if L - m + q ≤ i ∧ i < L - m + q + n then if L - m + (2 * p - q) ≤ j ∧ j < L - m + (2 * p - q) + n then ↑(m.choose p) * ↑((2 * p).choose q) * (-1) ^ (m - p + (2 * p - q)) * B m (i - (L - m + q)) (j - (L - m + (2 * p - q))) else 0 else 0 else 0) x y z = …
  rw [ev3_sum]
  --> ⊢ ∑ m ∈ range (L + 1), ev3 D D D (fun i j k => …) x y z = …
  refine sum_congr rfl fun m hm => ?_
  --> m : ℕ;  hm : m ∈ range (L + 1)  ⊢ (long)
  rw [ev3_sum, sub_eq_add_neg, add_pow, sum_mul]
  refine sum_congr rfl fun p hp => ?_
  --> p : ℕ;  hp : p ∈ range (m + 1)
  --> ⊢ ev3 D D D (fun i j k => …) x y z = ((x - y) ^ 2) ^ p * (-z ^ 2) ^ (m - p) * ↑(m.choose p) * …
  simp only [ite_sum_zero]
  --> ⊢ ev3 D D D (fun i j k => ∑ x ∈ range (2 * p + 1), if k = L + 2 * (m - p) then if L - m + x ≤ i ∧ i < L - m + x + n then if L - m + (2 * p - x) ≤ j ∧ j < L - m + (2 * p - x) + n then ↑(m.choose p) * ↑((2 * p).choose x) * (-1) ^ (m - p + (2 * p - x)) * B m (i - (L - m + x)) (j - (L - m + (2 * p - x))) else 0 else 0 else 0) x y z = …
  rw [ev3_sum, ← pow_mul, sub_eq_add_neg, add_pow, sum_mul, sum_mul, sum_mul]
  refine sum_congr rfl fun q hq => ?_
  --> q : ℕ;  hq : q ∈ range (2 * p + 1)
  --> ⊢ ev3 D D D (fun i j k => if k = L + 2 * (m - p) then if L - m + q ≤ i ∧ i < L - m + q + n then if L - m + (2 * p - q) ≤ j ∧ j < L - m + (2 * p - q) + n then ↑(m.choose p) * ↑((2 * p).choose q) * (-1) ^ (m - p + (2 * p - q)) * B m (i - (L - m + q)) (j - (L - m + (2 * p - q))) else 0 else 0 else 0) x y z = x ^ q * (-y) ^ (2 * p - q) * ↑((2 * p).choose q) * (-z ^ 2) ^ (m - p) * ↑(m.choose p) * …
  rw [mem_range] at hm hp hq
  --> hm : m < L + 1;  hp : p < m + 1;  hq : q < 2 * p + 1
  simp only [ev3, ite_mul, zero_mul, sum_ite_eq', mem_range, show L + 2 * (m - p) < D by omega, if_true, ← ite_sum_zero]
  --> ⊢ (∑ x_1 ∈ range D, if L - m + q ≤ x_1 ∧ x_1 < L - m + q + n then ∑ x_2 ∈ range D, if L - m + (2 * p - q) ≤ x_2 ∧ x_2 < L - m + (2 * p - q) + n then … * B m (x_1 - (L - m + q)) (x_2 - (L - m + (2 * p - q))) * (x ^ x_1 * y ^ x_2 * z ^ (L + 2 * (m - p))) else 0 else 0) = …
  rw [scatter (by omega)]
  --> ⊢ (∑ i ∈ range n, ∑ x_1 ∈ range D, if L - m + (2 * p - q) ≤ x_1 ∧ x_1 < L - m + (2 * p - q) + n then … * B m (L - m + q + i - (L - m + q)) (x_1 - (L - m + (2 * p - q))) * (x ^ (L - m + q + i) * y ^ x_1 * z ^ (L + 2 * (m - p))) else 0) = …
  simp only [scatter (show L - m + (2 * p - q) + n ≤ D by omega), Nat.add_sub_cancel_left, mul_sum]
  --> ⊢ ∑ x_1 ∈ range n, ∑ x_2 ∈ range n, … * B m x_1 x_2 * (x ^ (L - m + q + x_1) * y ^ (L - m + (2 * p - q) + x_2) * z ^ (L + 2 * (m - p))) = ∑ x_1 ∈ range n, ∑ i ∈ range n, … * ((x * y) ^ (L - m) * z ^ L * (B m x_1 i * (x ^ x_1 * y ^ i)))
  exact sum_congr rfl fun i _ => sum_congr rfl fun j _ => by rw [neg_pow y, neg_pow (z ^ 2)]; /-> i : ℕ;  x✝¹ : i ∈ range n;  j : ℕ;  x✝ : j ∈ range n  ⊢ … * B m i j * (x ^ (L - m + q + i) * y ^ (L - m + (2 * p - q) + j) * z ^ (L + 2 * (m - p))) = x ^ q * ((-1) ^ (2 * p - q) * y ^ (2 * p - q)) * ↑((2 * p).choose q) * ((-1) ^ (m - p) * (z ^ 2) ^ (m - p)) * ↑(m.choose p) * ((x * y) ^ (L - m) * z ^ L * (B m i j * (x ^ i * y ^ j))) -/ ring

lemma ev2_sum (n) (s : Finset ℕ) (c : ℕ → ℕ → ℕ → ℝ) (w : ℕ → ℕ → ℝ) :
    ∑ i ∈ range n, ∑ j ∈ range n, (∑ m ∈ s, c m i j) * w i j = ∑ m ∈ s, ∑ i ∈ range n, ∑ j ∈ range n, c m i j * w i j := by
  simp only [sum_mul]; /-> ⊢ ∑ x ∈ range n, ∑ x_1 ∈ range n, ∑ i ∈ s, c i x x_1 * w x x_1 = … -/ exact (sum_congr rfl fun _ _ => sum_comm).trans sum_comm

lemma gram_eq (n M) (U : ℕ → ℕ → ℝ) (x y : ℝ) : ∑ i ∈ range n, ∑ j ∈ range n, (∑ q ∈ range M, U q i * U q j) * (x ^ i * y ^ j) = ∑ q ∈ range M, ev1 n (U q) x * ev1 n (U q) y := by
  rw [ev2_sum]; /-> ⊢ ∑ m ∈ range M, ∑ i ∈ range n, ∑ j ∈ range n, U m i * U m j * (x ^ i * y ^ j) = … -/ simp only [ev1, sum_mul_sum, mul_mul_mul_comm (U _ _) (U _ _)]

lemma corner_hav {L n D : ℕ} (h1 : 2 * L + n ≤ D) (h2 : 3 * L < D) (B : ℕ → ℕ → ℕ → ℝ) {x y : ℝ} (hx : 0 < x) (hy : 0 < y) (z) :
    ev3 D D D (corner L n fun m i j => B i j m / 4 ^ m) x y z = (x * y * z) ^ L * ev3 n n (L + 1) B x y (hav x y z) := by
  rw [corner_eq h1 h2, ← ev3_rot (L + 1) n n (fun m i j => B i j m), ev3]
  --> ⊢ ∑ m ∈ range (L + 1), ((x - y) ^ 2 - z ^ 2) ^ m * ((x * y) ^ (L - m) * z ^ L * ∑ i ∈ range n, ∑ j ∈ range n, B i j m / 4 ^ m * (x ^ i * y ^ j)) = (x * y * z) ^ L * ∑ i ∈ range (L + 1), ∑ j ∈ range n, ∑ k ∈ range n, B j k i * (hav x y z ^ i * x ^ j * y ^ k)
  simp only [mul_sum]
  --> ⊢ ∑ x_1 ∈ range (L + 1), ∑ x_2 ∈ range n, ∑ i ∈ range n, ((x - y) ^ 2 - z ^ 2) ^ x_1 * ((x * y) ^ (L - x_1) * z ^ L * (B x_2 i x_1 / 4 ^ x_1 * (x ^ x_2 * y ^ i))) = ∑ x_1 ∈ range (L + 1), ∑ x_2 ∈ range n, ∑ i ∈ range n, (x * y * z) ^ L * (B x_2 i x_1 * (hav x y z ^ x_1 * x ^ x_2 * y ^ i))
  refine sum_congr rfl fun m hm => sum_congr rfl fun i _ => sum_congr rfl fun j _ => ?_
  --> m : ℕ;  hm : m ∈ range (L + 1);  i : ℕ;  x✝¹ : i ∈ range n;  j : ℕ;  x✝ : j ∈ range n
  --> ⊢ ((x - y) ^ 2 - z ^ 2) ^ m * ((x * y) ^ (L - m) * z ^ L * (B i j m / 4 ^ m * (x ^ i * y ^ j))) = (x * y * z) ^ L * (B i j m * (hav x y z ^ m * x ^ i * y ^ j))
  obtain ⟨k, rfl⟩ := Nat.exists_eq_add_of_le (mem_range_succ_iff.1 hm)
  --> k : ℕ;  h1 : 2 * (m + k) + n ≤ D;  h2 : 3 * (m + k) < D;  hm : m ∈ range (m + k + 1)
  --> ⊢ ((x - y) ^ 2 - z ^ 2) ^ m * ((x * y) ^ (m + k - m) * z ^ (m + k) * (B i j m / 4 ^ m * (x ^ i * y ^ j))) = (x * y * z) ^ (m + k) * …
  simp only [hav, Nat.add_sub_cancel_left, div_pow, mul_pow, pow_add]; /-> ⊢ ((x - y) ^ 2 - z ^ 2) ^ m * (x ^ k * y ^ k * (z ^ m * z ^ k) * (B i j m / 4 ^ m * (x ^ i * y ^ j))) = x ^ m * y ^ m * z ^ m * (x ^ k * y ^ k * z ^ k) * (B i j m * (((x - y) ^ 2 - z ^ 2) ^ m / (4 ^ m * x ^ m * y ^ m) * x ^ i * y ^ j)) -/ field_simp

lemma ev3_add (A B C) (c d : ℕ → ℕ → ℕ → ℝ) (x y z) : ev3 A B C (fun i j k => c i j k + d i j k) x y z = ev3 A B C c x y z + ev3 A B C d x y z := by
  simp only [ev3, add_mul, sum_add_distrib]
lemma ev3_smul (A B C) (a : ℝ) (c : ℕ → ℕ → ℕ → ℝ) (x y z) : ev3 A B C (fun i j k => a * c i j k) x y z = a * ev3 A B C c x y z := by
  simp only [ev3, mul_sum, mul_assoc]
lemma ev3_sep (A B C) (f g h : ℕ → ℝ) (x y z) : ev3 A B C (fun i j k => f i * g j * h k) x y z = ev1 A f x * ev1 B g y * ev1 C h z := by
  rw [ev1, ev1, ev1, sum_mul_sum]; simp only [sum_mul]; simp only [mul_sum]
  --> ⊢ … = ∑ x_1 ∈ range A, ∑ x_2 ∈ range B, ∑ i ∈ range C, f x_1 * x ^ x_1 * (g x_2 * y ^ x_2) * (h i * z ^ i)
  exact sum_congr rfl fun _ _ => sum_congr rfl fun _ _ => sum_congr rfl fun _ _ => by ring
lemma ev1_add (D) (c d : ℕ → ℝ) (x) : ev1 D (fun i => c i + d i) x = ev1 D c x + ev1 D d x := by simp only [ev1, add_mul, sum_add_distrib]
lemma ev1_smul (D) (a : ℝ) (c : ℕ → ℝ) (x) : ev1 D (fun i => a * c i) x = a * ev1 D c x := by simp only [ev1, mul_sum, mul_assoc]
lemma ev1_sum (D) (s : Finset ℕ) (c : ℕ → ℕ → ℝ) (x) : ev1 D (fun i => ∑ m ∈ s, c m i) x = ∑ m ∈ s, ev1 D (c m) x := by simp only [ev1, sum_mul]; exact sum_comm

def padTo (n : ℕ) (c : ℕ → ℝ) (i : ℕ) : ℝ := if i < n then c i else 0
lemma ev1_pad {n D} (h : n ≤ D) (c x) : ev1 D (padTo n c) x = ev1 n c x := by
  simp only [ev1, padTo, ite_mul, zero_mul, ← sum_filter]; congr 1; ext; simp; /-> ⊢ a✝ < n → a✝ < D -/ omega

def anti (n : ℕ) (g : ℕ → ℕ → ℝ) (k : ℕ) : ℝ := ∑ i ∈ range n, ∑ j ∈ range n, if k = i + j then g i j else 0
lemma ev1_anti {n D} (h : 2 * n ≤ D + 1) (g x) : ev1 D (anti n g) x = ∑ i ∈ range n, ∑ j ∈ range n, g i j * (x ^ i * x ^ j) := by
  simp only [ev1, anti, sum_mul, ite_mul, zero_mul]
  --> ⊢ (∑ i ∈ range D, ∑ x_1 ∈ range n, ∑ x_2 ∈ range n, if i = x_1 + x_2 then g x_1 x_2 * x ^ i else 0) = …
  exact sum_comm.trans (sum_congr rfl fun i hi => sum_comm.trans (sum_congr rfl fun j hj => by rw [sum_ite_eq', if_pos (by simp at *; omega), pow_add]))

lemma ev1_le (D) (c : ℕ → ℝ) {x H : ℝ} (h : |x| ≤ H) : ev1 (D + 2) c x ≤ c 0 + c 1 * x + ∑ i ∈ range D, |c (i + 2)| * H ^ (i + 2) := by
  have := sum_le_sum (s := range D) fun i _ => (le_abs_self (c (i + 2) * x ^ (i + 2))).trans (show _ ≤ |c (i + 2)| * H ^ (i + 2) by rw [abs_mul, abs_pow]; /-> ⊢ |c (i + 2)| * |x| ^ (i + 2) ≤ |c (i + 2)| * H ^ (i + 2) -/ gcongr)
  --> this : ∑ i ∈ range D, c (i + 2) * x ^ (i + 2) ≤ ∑ i ∈ range D, |c (i + 2)| * H ^ (i + 2)
  simp only [ev1, sum_range_succ', zero_add, pow_zero, pow_one]; /-> ⊢ ∑ k ∈ range D, c (k + 1 + 1) * x ^ (k + 1 + 1) + c 1 * x + c 0 * 1 ≤ … -/ linarith

lemma Yf_eq {δ : ℝ} (δ0 : 0 < δ) {y : Space} (hy : y ≠ 0) : Yf δ y = (1 - erf' (√π * δ * ‖y‖)) / ‖y‖ := by
  have h := intervalIntegral.integral_Ioi_sub_Ioi (a := 0) (ga_t_int hy).integrableOn δ0.le
  --> h : ∫ (x : ℝ) in Set.Ioi 0, 2 * ga (x ^ 2) y ∂volume - ∫ (x : ℝ) in Set.Ioi δ, 2 * ga (x ^ 2) y ∂volume = ∫ (x : ℝ) in 0..δ, 2 * ga (x ^ 2) y
  have h2 := intervalIntegral.smul_integral_comp_mul_left (a := 0) (b := δ) (fun t => exp (-t ^ 2)) (√π * ‖y‖)
  --> h2 : (√π * ‖y‖) • ∫ (x : ℝ) in 0..δ, rexp (-(√π * ‖y‖ * x) ^ 2) = ∫ (x : ℝ) in √π * ‖y‖ * 0..√π * ‖y‖ * δ, rexp (-x ^ 2)
  simp only [mul_pow, sq_sqrt pi_pos.le, mul_zero, smul_eq_mul, ← neg_mul (π * _)] at h2
  --> h2 : √π * ‖y‖ * ∫ (x : ℝ) in 0..δ, rexp (-(π * ‖y‖ ^ 2) * x ^ 2) = ∫ (x : ℝ) in 0..√π * ‖y‖ * δ, rexp (-x ^ 2)
  rw [ga_t_integral hy, ← Yf, ga_t, intervalIntegral.integral_const_mul, mul_comm, ← div_eq_iff two_ne_zero] at h
  --> h : (1 / ‖y‖ - Yf δ y) / 2 = ∫ (x : ℝ) in 0..δ, rexp (-(π * ‖y‖ ^ 2) * x ^ 2)
  have : 0 < ‖y‖ := by positivity
  rw [erf', mul_right_comm, ← h2, ← h]; field_simp; /-> ⊢ Yf δ y * ‖y‖ = 1 - (1 - Yf δ y * ‖y‖) -/ ring

lemma erf_tangent {a b : ℝ} (ha : 0 ≤ a) (hb : 0 ≤ b) : erf' b ≤ erf' a + 2 / √π * ((b - a) * exp (-a ^ 2)) := by
  have I := fun a b => (by fun_prop : Continuous fun t : ℝ => exp (-t ^ 2)).intervalIntegrable (μ := volume) a b
  --> I : ∀ (a b : ℝ), IntervalIntegrable (fun t => rexp (-t ^ 2)) volume a b
  rw [erf', erf', ← mul_add, ← intervalIntegral.integral_add_adjacent_intervals (I 0 a) (I a b), ← smul_eq_mul (b - a), ← intervalIntegral.integral_const]
  --> ⊢ 2 / √π * ((∫ (x : ℝ) in 0..a, rexp (-x ^ 2)) + ∫ (x : ℝ) in a..b, rexp (-x ^ 2)) ≤ 2 / √π * ((∫ (t : ℝ) in 0..a, rexp (-t ^ 2)) + ∫ (x : ℝ) in a..b, rexp (-a ^ 2))
  gcongr _ * (_ + ?_)
  --> ⊢ ∫ (x : ℝ) in a..b, rexp (-x ^ 2) ≤ ∫ (x : ℝ) in a..b, rexp (-a ^ 2)
  rcases le_total a b with h | h
  --> h : a ≤ b
  · exact intervalIntegral.integral_mono_on h (I _ _) (by simp) fun t ht => by gcongr; /-> t : ℝ;  ht : t ∈ Set.Icc a b  ⊢ a ≤ t -/ exact ht.1
  --> h : b ≤ a
  · rw [intervalIntegral.integral_symm b a, intervalIntegral.integral_symm b a, neg_le_neg_iff]
    --> ⊢ ∫ (x : ℝ) in b..a, rexp (-a ^ 2) ≤ ∫ (x : ℝ) in b..a, rexp (-x ^ 2)
    exact intervalIntegral.integral_mono_on h (by simp) (I _ _) fun t ht => by have := hb.trans ht.1; gcongr; /-> t : ℝ;  ht : t ∈ Set.Icc b a;  this : 0 ≤ t  ⊢ t ≤ a -/ exact ht.2

def gsum (m : ℕ) (c b : ℕ → ℕ → ℝ) (r : ℝ) : ℝ := ∑ i ∈ range m, ∑ j ∈ range m, c i j * exp (-b i j * r ^ 2)

/-- A lower bound on `Y - gsum - polynomial` within `h` of `r`. -/
def slack (δ : ℝ) (m : ℕ) (c b : ℕ → ℕ → ℝ) (B : ℝ) (D : ℕ) (p : ℕ → ℝ) (r h : ℝ) : ℝ :=
  let H := 2 * r * h + h ^ 2
  let q (k : ℕ) : ℝ := ∑ i ∈ range m, ∑ j ∈ range m, c i j * exp (-b i j * r ^ 2) * ((-b i j) ^ k / (k.factorial : ℝ))
  let s (i : ℕ) : ℝ := ∑ k ∈ range (D + 2 - i), sh r 1 i k * p (i + k)
  let R := max r 0.01
  let Y := (1 - erf' (√π * δ * R)) / R
  let E := Y + 2 * δ * exp (-(√π * δ * R) ^ 2)
  min (min E (1 - B * H)) (Y + E / R * (R - r) - q 0 - s 0 - |E / R + 2 * r * q 1 + s 1| * h - |q 1| * h ^ 2 - ∑ i ∈ range 10, |q (i + 2)| * H ^ (i + 2) - ∑ i ∈ range D, |s (i + 2)| * h ^ (i + 2)
    - (∑ i ∈ range m, ∑ j ∈ range m, |c i j * exp (-b i j * r ^ 2)|) * (B * H) ^ 12)

theorem slack_sound {δ m c b B D p lo hi} {N : ℕ} (δ0 : 0 < δ) (hb : ∀ i < m, ∀ j < m, |b i j| ≤ B) (N0 : 0 < N) (lo0 : 0 ≤ lo)
    (S : ∀ i < N, 0 < slack δ m c b B D p (mid lo hi N i) ((hi - lo) / (2 * N))) {y : Space} (y0 : y ≠ 0) (h1 : lo ≤ ‖y‖) (h2 : ‖y‖ ≤ hi) :
    gsum m c b ‖y‖ + ev1 (D + 2) p ‖y‖ ≤ Yf δ y := by
  obtain ⟨i, hi', u, hu, e⟩ := cover N0 h1 h2
  --> i : ℕ;  hi' : i < N;  u : ℝ;  hu : |u| ≤ 1;  e : ‖y‖ = mid lo hi N i + (hi - lo) / (2 * ↑N) * u
  have yp : 0 < ‖y‖ := by positivity
  have h0 : 0 ≤ (hi - lo) / (2 * N) := div_nonneg (by linarith) (by positivity)
  have rh : (hi - lo) / (2 * N) ≤ mid lo hi N i := by unfold mid; /-> ⊢ (hi - lo) / (2 * ↑N) ≤ lo + (hi - lo) / (2 * ↑N) * (2 * ↑i + 1) -/ linarith [mul_nonneg h0 (Nat.cast_nonneg i)]
  replace S := S i hi'
  --> S : 0 < slack δ m c b B D p (mid lo hi N i) ((hi - lo) / (2 * ↑N))
  generalize mid lo hi N i = r at *; generalize (hi - lo) / (2 * N) = h at *
  --> r h : ℝ;  h0 : 0 ≤ h;  e : ‖y‖ = r + h * u;  rh : h ≤ r;  S : 0 < slack δ m c b B D p r h
  have ht : |h * u| ≤ h := by grw [abs_mul, hu, mul_one, abs_of_nonneg h0]
  generalize h * u = t at *
  --> t : ℝ;  e : ‖y‖ = r + t;  ht : |t| ≤ h
  rw [Yf_eq δ0 y0]
  --> ⊢ gsum m c b ‖y‖ + ev1 (D + 2) p ‖y‖ ≤ (1 - erf' (√π * δ * ‖y‖)) / ‖y‖
  rw [e] at yp ⊢
  --> yp : 0 < r + t
  --> ⊢ gsum m c b (r + t) + ev1 (D + 2) p (r + t) ≤ (1 - erf' (√π * δ * (r + t))) / (r + t)
  have r0 : 0 < r := by linarith [le_abs_self t]
  unfold slack at S
  extract_lets H q s R Y E at S
  --> H : ℝ;  q s : ℕ → ℝ;  R Y E : ℝ
  --> S : 0 < min (min E (1 - B * H)) (Y + E / R * (R - r) - q 0 - s 0 - |E / R + 2 * r * q 1 + s 1| * h - |q 1| * h ^ 2 - ∑ i ∈ range 10, |q (i + 2)| * H ^ (i + 2) - ∑ i ∈ range D, |s (i + 2)| * h ^ (i + 2) - (∑ i ∈ range m, ∑ j ∈ range m, |c i j * rexp (-b i j * r ^ 2)|) * (B * H) ^ 12)
  have R0 : 0 < R := lt_max_of_lt_left r0
  simp only [lt_min_iff] at S
  --> S : (0 < E ∧ 0 < 1 - B * H) ∧ 0 < … - …
  obtain ⟨⟨E0, BH⟩, S⟩ := S
  --> S : 0 < Y + E / R * (R - r) - q 0 - s 0 - |E / R + 2 * r * q 1 + s 1| * h - |q 1| * h ^ 2 - ∑ i ∈ range 10, |q (i + 2)| * H ^ (i + 2) - ∑ i ∈ range D, |s (i + 2)| * h ^ (i + 2) - (∑ i ∈ range m, ∑ j ∈ range m, |c i j * rexp (-b i j * r ^ 2)|) * (B * H) ^ 12
  --> E0 : 0 < E;  BH : 0 < 1 - B * H
  have hx : |2 * r * t + t ^ 2| ≤ H := by grw [abs_add_le, abs_mul, abs_pow, ht, abs_of_pos (a := 2 * r) (by positivity)]
  have a1 : ev1 (D + 2) p (r + t) ≤ _ := (one_mul t ▸ ev1_shift (D + 2) p r 1 t).trans_le (ev1_le D s ht)
  --> a1 : ev1 (D + 2) p (r + t) ≤ s 0 + s 1 * t + ∑ i ∈ range D, |s (i + 2)| * h ^ (i + 2)
  have a2 : gsum m c b (r + t) ≤ ev1 (10 + 2) q (2 * r * t + t ^ 2) + (∑ i ∈ range m, ∑ j ∈ range m, |c i j * exp (-b i j * r ^ 2)|) * (B * H) ^ 12 := by
    simp only [ev1, q, sum_mul]
    --> ⊢ gsum m c b (r + t) ≤ ∑ x ∈ range (10 + 2), ∑ x_1 ∈ range m, ∑ i ∈ range m, c x_1 i * rexp (-b x_1 i * r ^ 2) * ((-b x_1 i) ^ x / ↑x.factorial) * (2 * r * t + t ^ 2) ^ x + ∑ x ∈ range m, ∑ i ∈ range m, |c x i * rexp (-b x i * r ^ 2)| * (B * H) ^ 12
    rw [sum_comm, ← sum_add_distrib]
    --> ⊢ gsum m c b (r + t) ≤ ∑ x ∈ range m, (∑ x_1 ∈ range (10 + 2), ∑ i ∈ range m, c x i * rexp (-b x i * r ^ 2) * ((-b x i) ^ x_1 / ↑x_1.factorial) * (2 * r * t + t ^ 2) ^ x_1 + …)
    refine sum_le_sum fun i hi => ?_
    --> h2 : ‖y‖ ≤ hi✝;  hi' : i✝ < N;  hi : i ∈ range m
    --> ⊢ ∑ j ∈ range m, c i j * rexp (-b i j * (r + t) ^ 2) ≤ ∑ x ∈ range (10 + 2), ∑ i_1 ∈ range m, c i i_1 * rexp (-b i i_1 * r ^ 2) * ((-b i i_1) ^ x / ↑x.factorial) * (2 * r * t + t ^ 2) ^ x + ∑ i_1 ∈ range m, |c i i_1 * rexp (-b i i_1 * r ^ 2)| * (B * H) ^ 12
    rw [sum_comm, ← sum_add_distrib]
    --> ⊢ … ≤ ∑ x ∈ range m, (∑ x_1 ∈ range (10 + 2), c i x * rexp (-b i x * r ^ 2) * ((-b i x) ^ x_1 / ↑x_1.factorial) * (2 * r * t + t ^ 2) ^ x_1 + |c i x * rexp (-b i x * r ^ 2)| * (B * H) ^ 12)
    refine sum_le_sum fun j hj => ?_
    --> j : ℕ;  hj : j ∈ range m
    --> ⊢ c i j * rexp (-b i j * (r + t) ^ 2) ≤ ∑ x ∈ range (10 + 2), c i j * rexp (-b i j * r ^ 2) * ((-b i j) ^ x / ↑x.factorial) * (2 * r * t + t ^ 2) ^ x + |c i j * rexp (-b i j * r ^ 2)| * (B * H) ^ 12
    have bb := hb i (mem_range.1 hi) j (mem_range.1 hj)
    --> bb : |b i j| ≤ B
    have l : |-b i j * (2 * r * t + t ^ 2)| ≤ B * H := by rw [abs_mul, abs_neg]; /-> ⊢ |b i j| * |2 * r * t + t ^ 2| ≤ B * H -/ exact mul_le_mul bb hx (abs_nonneg _) ((abs_nonneg _).trans bb)
    have k := (Real.exp_bound (l.trans (by linarith)) (n := 12) (by simp)).trans ((mul_le_of_le_one_right (by positivity) (by norm_num [Nat.factorial])).trans (pow_le_pow_left₀ (abs_nonneg _) l 12))
    --> k : |rexp (-b i j * (2 * r * t + t ^ 2)) - ∑ m ∈ range 12, (-b i j * (2 * r * t + t ^ 2)) ^ m / ↑m.factorial| ≤ (B * H) ^ 12
    grw [← k, ← abs_mul, ← le_abs_self]
    --> ⊢ c i j * rexp (-b i j * (r + t) ^ 2) ≤ … + c i j * rexp (-b i j * r ^ 2) * (rexp (-b i j * (2 * r * t + t ^ 2)) - ∑ m ∈ range 12, (-b i j * (2 * r * t + t ^ 2)) ^ m / ↑m.factorial)
    rw [mul_sub, mul_assoc (c i j) _ (exp _), ← exp_add, mul_sum, add_sub, add_sub_right_comm, sub_eq_zero.2 (sum_congr rfl fun k _ => by rw [mul_pow]; ring), zero_add]
    --> ⊢ c i j * rexp (-b i j * (r + t) ^ 2) ≤ c i j * rexp (-b i j * r ^ 2 + -b i j * (2 * r * t + t ^ 2))
    apply le_of_eq; congr 2; /-> ⊢ -b i j * (r + t) ^ 2 = -b i j * r ^ 2 + -b i j * (2 * r * t + t ^ 2) -/ ring
  have a3 : Y + E / R * (R - r) - E / R * t ≤ (1 - erf' (√π * δ * (r + t))) / (r + t) := by
    grw [erf_tangent (a := √π * δ * R) (by positivity) (by positivity)]
    --> ⊢ Y + E / R * (R - r) - E / R * t ≤ (1 - (erf' (√π * δ * R) + 2 / √π * ((√π * δ * (r + t) - √π * δ * R) * rexp (-(√π * δ * R) ^ 2)))) / (r + t)
    refine (le_add_of_nonneg_right (show 0 ≤ E * (r + t - R) ^ 2 / R / (r + t) by positivity)).trans (le_of_eq ?_)
    --> ⊢ Y + E / R * (R - r) - E / R * t + E * (r + t - R) ^ 2 / R / (r + t) = …
    simp only [E, Y]
    --> ⊢ (1 - erf' (√π * δ * R)) / R + ((1 - erf' (√π * δ * R)) / R + 2 * δ * rexp (-(√π * δ * R) ^ 2)) / R * (R - r) - ((1 - erf' (√π * δ * R)) / R + 2 * δ * rexp (-(√π * δ * R) ^ 2)) / R * t + ((1 - erf' (√π * δ * R)) / R + 2 * δ * rexp (-(√π * δ * R) ^ 2)) * (r + t - R) ^ 2 / R / (r + t) = …
    generalize erf' (√π * δ * R) = A; generalize exp (-(√π * δ * R) ^ 2) = A'
    --> A A' : ℝ
    --> ⊢ (1 - A) / R + ((1 - A) / R + 2 * δ * A') / R * (R - r) - ((1 - A) / R + 2 * δ * A') / R * t + ((1 - A) / R + 2 * δ * A') * (r + t - R) ^ 2 / R / (r + t) = (1 - (A + 2 / √π * ((√π * δ * (r + t) - √π * δ * R) * A'))) / (r + t)
    field_simp; /-> ⊢ ((1 - A) * R + (1 - A + R * 2 * δ * A') * (R - r) - (1 - A + R * 2 * δ * A') * t) * (r + t) + (1 - A + R * 2 * δ * A') * (r + t - R) ^ 2 = R ^ 2 * (1 - (A + 2 * δ * A' * (r + t - R))) -/ ring
  have a4 : (E / R + 2 * r * q 1 + s 1) * t ≤ |E / R + 2 * r * q 1 + s 1| * h := (le_abs_self _).trans (by grw [abs_mul, ht])
  have a5 : q 1 * t ^ 2 ≤ |q 1| * h ^ 2 := (le_abs_self _).trans (by grw [abs_mul, abs_pow, ht])
  linarith [ev1_le 10 q hx]

theorem tail_sound {δ m c b R} (δ0 : 0 < δ) (R0 : 0 ≤ R) (hb : ∀ i < m, ∀ j < m, π * (1.01 * δ) ^ 2 ≤ b i j)
    (h : ∑ i ∈ range m, ∑ j ∈ range m, |c i j| * exp ((π * (1.01 * δ) ^ 2 - b i j) * R ^ 2) ≤ 0.02 * δ) {y : Space} (y0 : y ≠ 0) (h1 : R ≤ ‖y‖) : gsum m c b ‖y‖ ≤ Yf δ y := by
  have l : δ ≤ 1.01 * δ := by linarith
  have a := intervalIntegral.integral_mono_on (μ := volume) (f := fun _ => 2 * ga ((1.01 * δ) ^ 2) y) l (by simp) (ga_t_int y0).intervalIntegrable fun t ht => by
    --> t : ℝ;  ht : t ∈ Set.Icc δ (1.01 * δ)  ⊢ 2 * ga ((1.01 * δ) ^ 2) y ≤ 2 * ga (t ^ 2) y
    have := δ0.le.trans ht.1; unfold ga; gcongr; /-> this : 0 ≤ t  ⊢ t ≤ 1.01 * δ -/ exact ht.2
  --> a : ∫ (u : ℝ) in δ..1.01 * δ, 2 * ga ((1.01 * δ) ^ 2) y ≤ ∫ (u : ℝ) in δ..1.01 * δ, 2 * ga (u ^ 2) y
  rw [← intervalIntegral.integral_Ioi_sub_Ioi (ga_t_int y0).integrableOn l, ← Yf, ← Yf, intervalIntegral.integral_const, smul_eq_mul] at a
  --> a : (1.01 * δ - δ) * (2 * ga ((1.01 * δ) ^ 2) y) ≤ Yf δ y - Yf (1.01 * δ) y
  refine le_trans ?_ ((mul_le_mul_of_nonneg_right h (ga_pos ((1.01 * δ) ^ 2) y).le).trans (by linarith [Yf_nn (1.01 * δ) y]))
  --> ⊢ gsum m c b ‖y‖ ≤ (∑ i ∈ range m, ∑ j ∈ range m, |c i j| * rexp ((π * (1.01 * δ) ^ 2 - b i j) * R ^ 2)) * ga ((1.01 * δ) ^ 2) y
  simp only [sum_mul]
  --> ⊢ gsum m c b ‖y‖ ≤ ∑ x ∈ range m, ∑ i ∈ range m, |c x i| * rexp ((π * (1.01 * δ) ^ 2 - b x i) * R ^ 2) * ga ((1.01 * δ) ^ 2) y
  refine sum_le_sum fun i hi => sum_le_sum fun j hj => ?_
  --> i : ℕ;  hi : i ∈ range m;  j : ℕ;  hj : j ∈ range m
  --> ⊢ c i j * rexp (-b i j * ‖y‖ ^ 2) ≤ |c i j| * rexp ((π * (1.01 * δ) ^ 2 - b i j) * R ^ 2) * ga ((1.01 * δ) ^ 2) y
  rw [ga, mul_assoc, ← exp_add]
  --> ⊢ c i j * rexp (-b i j * ‖y‖ ^ 2) ≤ |c i j| * rexp ((π * (1.01 * δ) ^ 2 - b i j) * R ^ 2 + -(π * (1.01 * δ) ^ 2) * ‖y‖ ^ 2)
  refine mul_le_mul (le_abs_self _) (exp_le_exp.2 ?_) (exp_pos _).le (abs_nonneg _)
  --> ⊢ -b i j * ‖y‖ ^ 2 ≤ (π * (1.01 * δ) ^ 2 - b i j) * R ^ 2 + -(π * (1.01 * δ) ^ 2) * ‖y‖ ^ 2
  linarith [mul_le_mul_of_nonneg_left (pow_le_pow_left₀ R0 h1 2) (sub_nonneg.2 (hb i (mem_range.1 hi) j (mem_range.1 hj)))]

end BH
end
noncomputable section
namespace BH
open Finset

/-! ## Soundness of the Bernstein subdivision, in whole numbers -/

def bv (φ ψ χ : ℕ → ℝ) (c : ℕ → ℕ → ℕ → ℝ) : ℝ := ∑ i ∈ range 16, φ i * ∑ j ∈ range 16, ψ j * ∑ k ∈ range 16, χ k * c i j k

lemma bv_rot (φ ψ χ c) : bv φ ψ χ c = bv ψ χ φ fun j k i => c i j k := by
  simp only [bv, mul_sum]
  --> ⊢ ∑ x ∈ range 16, ∑ x_1 ∈ range 16, ∑ i ∈ range 16, φ x * (ψ x_1 * (χ i * c x x_1 i)) = ∑ x ∈ range 16, ∑ x_1 ∈ range 16, ∑ i ∈ range 16, ψ x * (χ x_1 * (φ i * c i x x_1))
  exact sum_comm.trans (sum_congr rfl fun _ _ => sum_comm.trans (sum_congr rfl fun _ _ => sum_congr rfl fun _ _ => by ring))

lemma bv_step {φ ψ χ φ' : ℕ → ℝ} {c c' : ℕ → ℕ → ℕ → ℝ} (h : ∀ j k, ∑ i ∈ range 16, φ i * c i j k = ∑ i ∈ range 16, φ' i * c' j k i) : bv φ ψ χ c = bv ψ χ φ' c' := by
  rw [bv_rot]; /-> ⊢ (bv ψ χ φ fun j k i => c i j k) = bv ψ χ φ' c' -/ simp only [bv, h]

def pascal (n k : ℕ) : ℕ := (∏ i ∈ range k, (n - i)) / ∏ i ∈ range k, (i + 1)
def bs (u : ℝ) (i : ℕ) : ℝ := pascal 15 i * ((1 + u) / 2) ^ i * ((1 - u) / 2) ^ (15 - i)
def toB (i j : ℕ) : ℝ := ∑ a ∈ range (j + 1), (pascal j a * pascal i a : ℕ) * 2 ^ a * (-1) ^ (j - a) / (pascal 15 a : ℝ)

lemma pascal_eq (n k) : pascal n k = n.descFactorial k / k.factorial := by rw [pascal, Nat.descFactorial_eq_prod_range, prod_range_add_one_eq_factorial]

open Lean Meta in
dsimproc_decl evalPascal (pascal _ _) := fun e => do
  let some n ← Nat.fromExpr? e.appFn!.appArg! | return .continue
  let some k ← Nat.fromExpr? e.appArg! | return .continue
  return .done (mkNatLit (n.descFactorial k / k.factorial))

lemma bs_nn {u} (h : |u| ≤ 1) (i) : 0 ≤ bs u i := by
  have : 0 ≤ 1 + u := by linarith [neg_abs_le u]
  have : 0 ≤ 1 - u := by linarith [le_abs_self u]
  unfold bs; /-> ⊢ 0 ≤ ↑(pascal 15 i) * ((1 + u) / 2) ^ i * ((1 - u) / 2) ^ (15 - i) -/ positivity

lemma bs_lin (u a b : ℝ) : ∑ i ∈ range 16, bs u i * (a + b * i) = a + b * (15 * (1 + u) / 2) := by
  simp only [sum_range_succ, sum_range_zero, bs, evalPascal, Nat.reduceSub]; push_cast; ring

lemma bv_lin (u v w a b c d : ℝ) : bv (bs u) (bs v) (bs w) (fun i j k => a + b * i + c * j + d * k) = a + b * (15 * (1 + u) / 2) + c * (15 * (1 + v) / 2) + d * (15 * (1 + w) / 2) := by
  have k : ∀ u a b e : ℝ, ∑ i ∈ range 16, bs u i * (a + b * i + e) = a + b * (15 * (1 + u) / 2) + e := fun u a b e => by simp only [add_right_comm a _ e, bs_lin]
  simp only [bv, bs_lin, k]
  --> ⊢ ∑ x ∈ range 16, bs u x * (a + b * ↑x + c * (15 * (1 + v) / 2) + d * (15 * (1 + w) / 2)) = …
  simp only [add_assoc (a + _), k]

set_option maxHeartbeats 2000000 in
lemma bs_half (u : ℝ) (c : ℕ → ℝ) {t : ℕ} (ht : t < 2) : ∑ i ∈ range 16, bs ((t - 0.5) + 0.5 * u) i * c i =
    ∑ i ∈ range 16, bs u i * ((∑ m ∈ range ((if t = 0 then i else 15 - i) + 1), pascal (if t = 0 then i else 15 - i) m * c (t * i + m)) / 2 ^ (if t = 0 then i else 15 - i)) := by
  have k : ∀ s : ℝ, ∀ i, bs (2 * s - 1) i = pascal 15 i * s ^ i * (1 - s) ^ (15 - i) := fun s i => by unfold bs; /-> s : ℝ;  i : ℕ  ⊢ ↑(pascal 15 i) * ((1 + (2 * s - 1)) / 2) ^ i * ((1 - (2 * s - 1)) / 2) ^ (15 - i) = ↑(pascal 15 i) * s ^ i * (1 - s) ^ (15 - i) -/ congr 2 <;> first | (congr 1; ring) | ring
  interval_cases t
  --> ht : 0 < 2
  --> ⊢ ∑ i ∈ range 16, bs (↑0 - 0.5 + 0.5 * u) i * c i = ∑ i ∈ range 16, bs u i * ((∑ m ∈ range ((if 0 = 0 then i else 15 - i) + 1), ↑(pascal (if 0 = 0 then i else 15 - i) m) * c (0 * i + m)) / 2 ^ if 0 = 0 then i else 15 - i)
  · obtain ⟨s, rfl⟩ : ∃ s, u = 2 * s - 1 := ⟨(1 + u) / 2, by ring⟩
    --> ⊢ ∑ i ∈ range 16, bs (↑0 - 0.5 + 0.5 * (2 * s - 1)) i * c i = ∑ i ∈ range 16, bs (2 * s - 1) i * …
    rw [show ((0:ℕ) - 0.5) + 0.5 * (2 * s - 1) = 2 * (s / 2) - 1 by push_cast; /-> ⊢ 0 - 0.5 + 0.5 * (2 * s - 1) = 2 * (s / 2) - 1 -/ ring]
    --> ⊢ ∑ i ∈ range 16, bs (2 * (s / 2) - 1) i * c i = …
    simp only [k, if_true, sum_range_succ, sum_range_zero, evalPascal, Nat.reduceSub, Nat.reduceAdd, Nat.reduceMul]; push_cast; ring
  --> ht : 1 < 2
  --> ⊢ ∑ i ∈ range 16, bs (↑1 - 0.5 + 0.5 * u) i * c i = ∑ i ∈ range 16, bs u i * ((∑ m ∈ range ((if 1 = 0 then i else 15 - i) + 1), ↑(pascal (if 1 = 0 then i else 15 - i) m) * c (1 * i + m)) / 2 ^ if 1 = 0 then i else 15 - i)
  · obtain ⟨s, rfl⟩ : ∃ s, u = 2 * (1 - s) - 1 := ⟨(1 - u) / 2, by ring⟩
    --> ⊢ ∑ i ∈ range 16, bs (↑1 - 0.5 + 0.5 * (2 * (1 - s) - 1)) i * c i = ∑ i ∈ range 16, bs (2 * (1 - s) - 1) i * …
    rw [show ((1:ℕ) - 0.5) + 0.5 * (2 * (1 - s) - 1) = 2 * (1 - s / 2) - 1 by push_cast; /-> ⊢ 1 - 0.5 + 0.5 * (2 * (1 - s) - 1) = 2 * (1 - s / 2) - 1 -/ ring]
    --> ⊢ ∑ i ∈ range 16, bs (2 * (1 - s / 2) - 1) i * c i = …
    simp only [k, _root_.sub_sub_cancel, one_ne_zero, if_false, sum_range_succ, sum_range_zero, evalPascal, Nat.reduceSub, Nat.reduceAdd, Nat.reduceMul]; push_cast; ring

set_option maxHeartbeats 4000000 in
lemma bs_pow (u : ℝ) (c : ℕ → ℝ) : ∑ j ∈ range 16, u ^ j * c j = ∑ i ∈ range 16, bs u i * ∑ j ∈ range 16, toB i j * c j := by
  have k : ∀ a < 16, ∑ i ∈ range 16, bs u i * (pascal i a / pascal 15 a) = ((1 + u) / 2) ^ a := fun a ha => by
    --> a : ℕ;  ha : a < 16  ⊢ ∑ i ∈ range 16, bs u i * (↑(pascal i a) / ↑(pascal 15 a)) = ((1 + u) / 2) ^ a
    simp only [bs, show (1 - u) / 2 = 1 - (1 + u) / 2 by ring]
    --> ⊢ ∑ x ∈ range 16, ↑(pascal 15 x) * ((1 + u) / 2) ^ x * (1 - (1 + u) / 2) ^ (15 - x) * (↑(pascal x a) / ↑(pascal 15 a)) = ((1 + u) / 2) ^ a
    generalize (1 + u) / 2 = s
    --> s : ℝ
    --> ⊢ ∑ x ∈ range 16, ↑(pascal 15 x) * s ^ x * (1 - s) ^ (15 - x) * (↑(pascal x a) / ↑(pascal 15 a)) = s ^ a
    simp only [sum_range_succ, sum_range_zero]
    interval_cases a <;> simp only [evalPascal, Nat.reduceSub] <;> push_cast <;> ring
  simp only [mul_sum]
  --> ⊢ ∑ j ∈ range 16, u ^ j * c j = ∑ x ∈ range 16, ∑ i ∈ range 16, bs u x * (toB x i * c i)
  rw [sum_comm]
  --> ⊢ ∑ j ∈ range 16, u ^ j * c j = ∑ y ∈ range 16, ∑ x ∈ range 16, bs u x * (toB x y * c y)
  refine sum_congr rfl fun j hj => ?_
  --> j : ℕ;  hj : j ∈ range 16  ⊢ u ^ j * c j = ∑ x ∈ range 16, bs u x * (toB x j * c j)
  simp only [← mul_assoc, ← sum_mul]; congr 1
  --> ⊢ u ^ j = ∑ i ∈ range 16, bs u i * toB i j
  simp only [toB, mul_sum]
  --> ⊢ u ^ j = ∑ i ∈ range 16, ∑ i_1 ∈ range (j + 1), bs u i * (↑(pascal j i_1 * pascal i i_1) * 2 ^ i_1 * (-1) ^ (j - i_1) / ↑(pascal 15 i_1))
  conv_lhs => rw [show u = 2 * ((1 + u) / 2) + -1 by ring]
  --> ⊢ (2 * ((1 + u) / 2) + -1) ^ j = …
  rw [sum_comm, add_pow]
  --> ⊢ ∑ m ∈ range (j + 1), (2 * ((1 + u) / 2)) ^ m * (-1) ^ (j - m) * ↑(j.choose m) = ∑ y ∈ range (j + 1), ∑ x ∈ range 16, bs u x * (↑(pascal j y * pascal x y) * 2 ^ y * (-1) ^ (j - y) / ↑(pascal 15 y))
  refine sum_congr rfl fun a ha => ?_
  --> a : ℕ;  ha : a ∈ range (j + 1)
  --> ⊢ (2 * ((1 + u) / 2)) ^ a * (-1) ^ (j - a) * ↑(j.choose a) = ∑ x ∈ range 16, bs u x * (↑(pascal j a * pascal x a) * 2 ^ a * (-1) ^ (j - a) / ↑(pascal 15 a))
  rw [mul_pow, ← k a (by simp at *; omega), mul_sum, sum_mul, sum_mul, Nat.choose_eq_descFactorial_div_factorial, ← pascal_eq]
  --> ⊢ ∑ i ∈ range 16, 2 ^ a * (bs u i * (↑(pascal i a) / ↑(pascal 15 a))) * (-1) ^ (j - a) * ↑(pascal j a) = …
  exact sum_congr rfl fun i _ => by push_cast; /-> i : ℕ;  x✝ : i ∈ range 16  ⊢ … = bs u i * (↑(pascal j a) * ↑(pascal i a) * 2 ^ a * (-1) ^ (j - a) / ↑(pascal 15 a)) -/ ring

lemma bv_mono {u v w} (hu : |u| ≤ 1) (hv : |v| ≤ 1) (hw : |w| ≤ 1) {c d : ℕ → ℕ → ℕ → ℝ} (h : ∀ i ∈ range 16, ∀ j ∈ range 16, ∀ k ∈ range 16, c i j k ≤ d i j k) :
    bv (bs u) (bs v) (bs w) c ≤ bv (bs u) (bs v) (bs w) d :=
  sum_le_sum fun i hi => mul_le_mul_of_nonneg_left (sum_le_sum fun j hj => mul_le_mul_of_nonneg_left (sum_le_sum fun k hk =>
    mul_le_mul_of_nonneg_left (h i hi j hj k hk) (bs_nn hw _)) (bs_nn hv _)) (bs_nn hu _)

/-- Nonnegative for the sides of a triangle, which is flat if `κ = 0` and spherical if `κ = 1`. -/
def edge (κ x y z : ℝ) : ℝ := (1 - κ) * (x + y - z) + κ * gram3 x y z
def Dom (κ a b c : ℝ) : Prop := a ≤ b ∧ b ≤ c ∧ 0 ≤ edge κ a b c
def grad (κ s x y z h : ℝ) : ℝ := ((1 - κ) * s + κ * (4 * y * z + 2 * (y + z - x))) * h
def apex (κ x hx y hy z hz : ℝ) : ℝ := edge κ x y z + κ * (|(2 + 4 * z) * hx * hy| + |(2 + 4 * y) * hx * hz| + |(2 + 4 * x) * hy * hz| + |4 * hx * hy * hz|)
def room (κ x hx y hy z hz : ℝ) : ℝ := min (y - x + |hx| + |hy|) (min (z - y + |hy| + |hz|) (apex κ x hx y hy z hz + |grad κ 1 x y z hx| + |grad κ 1 y x z hy| + |grad κ (-1) z x y hz|)) + 0.000000001

lemma edge_le {κ x hx y hy z hz u v w} (κ0 : 0 ≤ κ) (hu : |u| ≤ 1) (hv : |v| ≤ 1) (hw : |w| ≤ 1) :
    edge κ (x + hx * u) (y + hy * v) (z + hz * w) ≤ apex κ x hx y hy z hz + grad κ 1 x y z hx * u + grad κ 1 y x z hy * v + grad κ (-1) z x y hz * w := by
  have a := mono_le hu hv hw ((2 + 4 * z) * hx * hy) 1 1 0
  --> a : (2 + 4 * z) * hx * hy * (u ^ 1 * v ^ 1 * w ^ 0) ≤ |(2 + 4 * z) * hx * hy|
  have b := mono_le hu hv hw ((2 + 4 * y) * hx * hz) 1 0 1
  --> b : (2 + 4 * y) * hx * hz * (u ^ 1 * v ^ 0 * w ^ 1) ≤ |(2 + 4 * y) * hx * hz|
  have c := mono_le hu hv hw ((2 + 4 * x) * hy * hz) 0 1 1
  --> c : (2 + 4 * x) * hy * hz * (u ^ 0 * v ^ 1 * w ^ 1) ≤ |(2 + 4 * x) * hy * hz|
  have d := mono_le hu hv hw (4 * hx * hy * hz) 1 1 1
  --> d : 4 * hx * hy * hz * (u ^ 1 * v ^ 1 * w ^ 1) ≤ |4 * hx * hy * hz|
  have e : 0 ≤ (hx * u) ^ 2 + (hy * v) ^ 2 + (hz * w) ^ 2 := by positivity
  simp only [apex, edge, grad, gram3]
  linear_combination κ * (a + b + c + d + e)

lemma room_nn {κ x hx y hy z hz u v w} (κ0 : 0 ≤ κ) (hu : |u| ≤ 1) (hv : |v| ≤ 1) (hw : |w| ≤ 1) (h : Dom κ (x + hx * u) (y + hy * v) (z + hz * w)) : ¬room κ x hx y hy z hz < 0 := by
  have := mul_bd hu hx; have := mul_bd hv hy; have := mul_bd hw hz
  --> this✝¹ : -|hx| ≤ hx * u ∧ hx * u ≤ |hx|;  this✝ : -|hy| ≤ hy * v ∧ hy * v ≤ |hy|
  --> this : -|hz| ≤ hz * w ∧ hz * w ≤ |hz|
  refine not_lt.2 (add_nonneg (le_min (by linarith [h.1]) (le_min (by linarith [h.2.1]) (h.2.2.trans ((edge_le κ0 hu hv hw).trans ?_)))) (by norm_num))
  --> ⊢ apex κ x hx y hy z hz + grad κ 1 x y z hx * u + grad κ 1 y x z hy * v + grad κ (-1) z x y hz * w ≤ apex κ x hx y hy z hz + |grad κ 1 x y z hx| + |grad κ 1 y x z hy| + |grad κ (-1) z x y hz|
  exact add_le_add (add_le_add (add_le_add le_rfl (mul_bd hu _).2) (mul_bd hv _).2) (mul_bd hw _).2

/-- Counts the boxes in which a polynomial, in Bernstein form and offset by `2^47`, isn't shown to be negative. -/
abbrev Cont := (ℕ → ℕ → ℕ → ℕ) → ℝ → ℝ → ℝ → ℝ → ℝ → ℝ → ℕ

def Sound (P : ℝ → ℝ → ℝ → Prop) (k : Cont) : Prop := ∀ c x hx y hy z hz, k c x hx y hy z hz = 0 →
  ∀ u v w, |u| ≤ 1 → |v| ≤ 1 → |w| ≤ 1 → P (x + hx * u) (y + hy * v) (z + hz * w) → bv (bs u) (bs v) (bs w) (fun i j k => c i j k) ≤ 140737488355328

def halve (next : Cont) : Cont := fun c x hx y hy z hz => ∑ t ∈ range 2,
  next (fun j k i => (∑ m ∈ range ((if t = 0 then i else 15 - i) + 1), pascal (if t = 0 then i else 15 - i) m * c (t * i + m) j k) / 2 ^ (if t = 0 then i else 15 - i) + 1)
    y hy z hz (x + hx * (t - 0.5)) (hx * 0.5)

lemma Sound.halve {P : ℝ → ℝ → ℝ → Prop} {next} (S : Sound (fun b c a => P a b c) next) : Sound P (halve next) := by
  intro c x hx y hy z hz h u v w hu hv hw hP
  --> c : ℕ → ℕ → ℕ → ℕ;  x hx y hy z hz : ℝ;  h : BH.halve next c x hx y hy z hz = 0;  u v w : ℝ
  --> hu : |u| ≤ 1;  hv : |v| ≤ 1;  hw : |w| ≤ 1;  hP : P (x + hx * u) (y + hy * v) (z + hz * w)
  --> ⊢ (bv (bs u) (bs v) (bs w) fun i j k => ↑(c i j k)) ≤ 140737488355328
  obtain ⟨t, ht, u, hu', rfl⟩ : ∃ t ∈ range 2, ∃ u' : ℝ, |u'| ≤ 1 ∧ u = (t - 0.5) + 0.5 * u' := by
    simp only [abs_le] at hu ⊢
    --> hu : -1 ≤ u ∧ u ≤ 1  ⊢ ∃ t ∈ range 2, ∃ u', (-1 ≤ u' ∧ u' ≤ 1) ∧ u = ↑t - 0.5 + 0.5 * u'
    rcases le_total u 0 with h | h
    --> h : u ≤ 0
    · exact ⟨0, by simp, 2 * u + 1, ⟨by linarith, by linarith⟩, by push_cast; /-> ⊢ u = 0 - 0.5 + 0.5 * (2 * u + 1) -/ linarith⟩
    --> h : 0 ≤ u
    · exact ⟨1, by simp, 2 * u - 1, ⟨by linarith, by linarith⟩, by push_cast; /-> ⊢ u = 1 - 0.5 + 0.5 * (2 * u - 1) -/ linarith⟩
  --> ⊢ (bv (bs (↑t - 0.5 + 0.5 * u)) (bs v) (bs w) fun i j k => ↑(c i j k)) ≤ 140737488355328
  refine le_trans ?_ (S _ _ _ _ _ _ _ (sum_eq_zero_iff.1 h t ht) v w u hv hw hu' (by simpa only [mul_add, add_assoc, mul_assoc] using hP))
  --> ⊢ … ≤ bv (bs v) (bs w) (bs u) fun i j k => ↑(((∑ m ∈ range ((if t = 0 then k else 15 - k) + 1), pascal (if t = 0 then k else 15 - k) m * c (t * k + m) i j) / 2 ^ if t = 0 then k else 15 - k) + 1)
  rw [bv_step fun j k => bs_half u (fun i => c i j k) (mem_range.1 ht)]
  --> ⊢ (bv (bs v) (bs w) (bs u) fun j k i => (∑ m ∈ range ((if t = 0 then i else 15 - i) + 1), ↑(pascal (if t = 0 then i else 15 - i) m) * ↑(c (t * i + m) j k)) / 2 ^ if t = 0 then i else 15 - i) ≤ …
  refine bv_mono hv hw hu' fun j _ k _ i _ => ?_
  --> j : ℕ;  x✝² : j ∈ range 16;  k : ℕ;  x✝¹ : k ∈ range 16;  i : ℕ;  x✝ : i ∈ range 16
  --> ⊢ (… / 2 ^ if t = 0 then i else 15 - i) ≤ ↑(((∑ m ∈ range ((if t = 0 then i else 15 - i) + 1), pascal (if t = 0 then i else 15 - i) m * c (t * i + m) j k) / 2 ^ if t = 0 then i else 15 - i) + 1)
  rw [div_le_iff₀' (by positivity)]
  --> ⊢ ∑ m ∈ …, … ≤ (2 ^ if t = 0 then i else 15 - i) * …
  exact_mod_cast (Nat.lt_mul_div_succ _ (by positivity)).le

def miss (x : ℝ) (n : ℕ) : ℕ := if x + 140737488355328 ≤ n then 0 else 1

/-- Adds a multiple of the linearised triangle inequality. -/
def tilted (up : ℝ → ℕ) (κ : ℝ) : Cont := fun c x hx y hy z hz =>
  let g1 := grad κ 1 x y z hx
  let g2 := grad κ 1 y x z hy
  let g3 := grad κ (-1) z x y hz
  let l := |(((c 8 7 7 : ℝ) - c 7 7 7) * g1 + ((c 7 8 7 : ℝ) - c 7 7 7) * g2 + ((c 7 7 8 : ℝ) - c 7 7 7) * g3) / (g1 ^ 2 + g2 ^ 2 + g3 ^ 2 + 0.00000000000000000001)|
  let g0 := 7.5 * (apex κ x hx y hy z hz - g1 - g2 - g3)
  miss (l * g0) (up (l * g0)) + miss (l * g1) (up (l * g1)) + miss (l * g2) (up (l * g2)) + miss (l * g3) (up (l * g3)) +
    ∑ i ∈ range 16, ∑ j ∈ range 16, ∑ k ∈ range 16, min 1 (c i j k + up (l * g0) + up (l * g1) * i + up (l * g2) * j + up (l * g3) * k - 140737488355328 * (2 + i + j + k))

lemma miss_zero {x n} : miss x n = 0 ↔ x + 140737488355328 ≤ n := by simp [miss]

lemma tilted_sound (up) {κ} (κ0 : 0 ≤ κ) : Sound (Dom κ) (tilted up κ) := by
  intro c x hx y hy z hz h u v w hu hv hw hP
  --> c : ℕ → ℕ → ℕ → ℕ;  x hx y hy z hz : ℝ;  h : tilted up κ c x hx y hy z hz = 0;  u v w : ℝ
  --> hu : |u| ≤ 1;  hv : |v| ≤ 1;  hw : |w| ≤ 1;  hP : Dom κ (x + hx * u) (y + hy * v) (z + hz * w)
  --> ⊢ (bv (bs u) (bs v) (bs w) fun i j k => ↑(c i j k)) ≤ 140737488355328
  have e := hP.2.2.trans (edge_le κ0 hu hv hw)
  --> e : 0 ≤ apex κ x hx y hy z hz + grad κ 1 x y z hx * u + grad κ 1 y x z hy * v + grad κ (-1) z x y hz * w
  unfold tilted at h
  extract_lets g1 g2 g3 l g0 at h
  --> g1 g2 g3 l g0 : ℝ
  --> h : miss (l * g0) (up (l * g0)) + miss (l * g1) (up (l * g1)) + miss (l * g2) (up (l * g2)) + miss (l * g3) (up (l * g3)) + ∑ i ∈ range 16, ∑ j ∈ range 16, ∑ k ∈ range 16, min 1 (c i j k + up (l * g0) + up (l * g1) * i + up (l * g2) * j + up (l * g3) * k - 140737488355328 * (2 + i + j + k)) = 0
  have l0 : 0 ≤ l := abs_nonneg _
  clear_value l
  simp only [Nat.add_eq_zero_iff, miss_zero, sum_eq_zero_iff, Nat.min_eq_zero_iff, one_ne_zero, false_or, Nat.sub_eq_zero_iff_le] at h
  --> h : (((l * g0 + 140737488355328 ≤ ↑(up (l * g0)) ∧ l * g1 + 140737488355328 ≤ ↑(up (l * g1))) ∧ l * g2 + 140737488355328 ≤ ↑(up (l * g2))) ∧ l * g3 + 140737488355328 ≤ ↑(up (l * g3))) ∧ ∀ i ∈ range 16, ∀ i_1 ∈ range 16, ∀ i_2 ∈ range 16, c i i_1 i_2 + up (l * g0) + up (l * g1) * i + up (l * g2) * i_1 + up (l * g3) * i_2 ≤ 140737488355328 * (2 + i + i_1 + i_2)
  obtain ⟨⟨⟨⟨a0, a1⟩, a2⟩, a3⟩, h⟩ := h
  --> h : ∀ i ∈ range 16, ∀ i_1 ∈ range 16, ∀ i_2 ∈ range 16, c i i_1 i_2 + up (l * g0) + up (l * g1) * i + up (l * g2) * i_1 + up (l * g3) * i_2 ≤ 140737488355328 * (2 + i + i_1 + i_2)
  --> a3 : l * g3 + 140737488355328 ≤ ↑(up (l * g3));  a2 : l * g2 + 140737488355328 ≤ ↑(up (l * g2))
  --> a0 : l * g0 + 140737488355328 ≤ ↑(up (l * g0));  a1 : l * g1 + 140737488355328 ≤ ↑(up (l * g1))
  refine (bv_mono hu hv hw (d := fun i j k => 140737488355328 - l * g0 + -(l * g1) * i + -(l * g2) * j + -(l * g3) * k) fun i hi j hj k hk => ?_).trans ?_
  --> i : ℕ;  hi : i ∈ range 16;  j : ℕ;  hj : j ∈ range 16;  k : ℕ;  hk : k ∈ range 16
  --> ⊢ ↑(c i j k) ≤ 140737488355328 - l * g0 + -(l * g1) * ↑i + -(l * g2) * ↑j + -(l * g3) * ↑k
  · have := (Nat.cast_le (α := ℝ)).2 (h i hi j hj k hk)
    --> this : ↑(c i j k + up (l * g0) + up (l * g1) * i + up (l * g2) * j + up (l * g3) * k) ≤ ↑(140737488355328 * (2 + i + j + k))
    push_cast at this
    --> this : ↑(c i j k) + ↑(up (l * g0)) + ↑(up (l * g1)) * ↑i + ↑(up (l * g2)) * ↑j + ↑(up (l * g3)) * ↑k ≤ 140737488355328 * (2 + ↑i + ↑j + ↑k)
    linear_combination this + a0 + (i:ℝ) * a1 + (j:ℝ) * a2 + (k:ℝ) * a3
  --> ⊢ (bv (bs u) (bs v) (bs w) fun i j k => 140737488355328 - l * g0 + -(l * g1) * ↑i + -(l * g2) * ↑j + -(l * g3) * ↑k) ≤ 140737488355328
  · simp only [bv_lin, g0, g1, g2, g3]
    --> ⊢ 140737488355328 - l * (7.5 * (apex κ x hx y hy z hz - grad κ 1 x y z hx - grad κ 1 y x z hy - grad κ (-1) z x y hz)) + -(l * grad κ 1 x y z hx) * (15 * (1 + u) / 2) + -(l * grad κ 1 y x z hy) * (15 * (1 + v) / 2) + -(l * grad κ (-1) z x y hz) * (15 * (1 + w) / 2) ≤ 140737488355328
    linarith [mul_nonneg l0 e]

def guard (up : ℝ → ℕ) (κ : ℝ) (next : Cont) : Cont := fun c x hx y hy z hz =>
  if room κ x hx y hy z hz < 0 ∨ ∑ i ∈ range 16, ∑ j ∈ range 16, ∑ k ∈ range 16, (c i j k - 140737488355328) = 0 ∨ tilted up κ c x hx y hy z hz = 0 then 0 else next c x hx y hy z hz

lemma Sound.guard {up κ next} (κ0 : 0 ≤ κ) (S : Sound (Dom κ) next) : Sound (Dom κ) (guard up κ next) := by
  intro c x hx y hy z hz h u v w hu hv hw hP
  --> c : ℕ → ℕ → ℕ → ℕ;  x hx y hy z hz : ℝ;  h : BH.guard up κ next c x hx y hy z hz = 0;  u v w : ℝ
  --> hu : |u| ≤ 1;  hv : |v| ≤ 1;  hw : |w| ≤ 1;  hP : Dom κ (x + hx * u) (y + hy * v) (z + hz * w)
  --> ⊢ (bv (bs u) (bs v) (bs w) fun i j k => ↑(c i j k)) ≤ 140737488355328
  unfold BH.guard at h
  --> h : (if room κ x hx y hy z hz < 0 ∨ ∑ i ∈ range 16, ∑ j ∈ range 16, ∑ k ∈ range 16, (c i j k - 140737488355328) = 0 ∨ tilted up κ c x hx y hy z hz = 0 then 0 else next c x hx y hy z hz) = 0
  split_ifs at h with k
  swap; /-> k : ¬(room κ x hx y hy z hz < 0 ∨ ∑ i ∈ range 16, ∑ j ∈ range 16, ∑ k ∈ range 16, (c i j k - 140737488355328) = 0 ∨ tilted up κ c x hx y hy z hz = 0);  h : next c x hx y hy z hz = 0 -/ · exact S _ _ _ _ _ _ _ h u v w hu hv hw hP
  --> k : room κ x hx y hy z hz < 0 ∨ ∑ i ∈ range 16, ∑ j ∈ range 16, ∑ k ∈ range 16, (c i j k - 140737488355328) = 0 ∨ tilted up κ c x hx y hy z hz = 0
  --> h : 0 = 0
  rcases k.resolve_left (room_nn κ0 hu hv hw hP) with h | h
  swap; /-> h : tilted up κ c x hx y hy z hz = 0 -/ · exact tilted_sound up κ0 _ _ _ _ _ _ _ h u v w hu hv hw hP
  --> h : ∑ i ∈ range 16, ∑ j ∈ range 16, ∑ k ∈ range 16, (c i j k - 140737488355328) = 0
  simp only [sum_eq_zero_iff, Nat.sub_eq_zero_iff_le] at h
  --> h : ∀ i ∈ range 16, ∀ i_1 ∈ range 16, ∀ i_2 ∈ range 16, c i i_1 i_2 ≤ 140737488355328
  refine (bv_mono hu hv hw (d := fun i j k => 140737488355328 + 0 * i + 0 * j + 0 * k) fun i hi j hj k hk => by simpa using h i hi j hj k hk).trans ?_
  --> ⊢ (bv (bs u) (bs v) (bs w) fun i j k => 140737488355328 + 0 * ↑i + 0 * ↑j + 0 * ↑k) ≤ 140737488355328
  simp only [bv_lin]; /-> ⊢ 140737488355328 + 0 * (15 * (1 + u) / 2) + 0 * (15 * (1 + v) / 2) + 0 * (15 * (1 + w) / 2) ≤ 140737488355328 -/ simp

def tree (up : ℝ → ℕ) (κ : ℝ) : ℕ → Cont
  | 0 => guard up κ fun _ _ _ _ _ _ _ => 1
  | n + 1 => guard up κ (halve (halve (halve (tree up κ n))))

lemma tree_sound (up) {κ} (κ0 : 0 ≤ κ) (n) : Sound (Dom κ) (tree up κ n) := by
  induction n with
  --> ⊢ Sound (Dom κ) (tree up κ 0)
  | zero => exact .guard κ0 fun _ _ _ _ _ _ _ h => absurd h one_ne_zero
  --> ih : Sound (Dom κ) (tree up κ n)  ⊢ Sound (Dom κ) (tree up κ (n + 1))
  | succ n ih => exact .guard κ0 (.halve (.halve (.halve ih)))

def turn (c : ℕ → ℕ → ℕ → ℝ) (j k i : ℕ) : ℝ := ∑ m ∈ range 16, toB i m * c m j k

/-- Rounds a Taylor model to Bernstein coefficients in whole numbers. -/
def leaf (up : ℝ → ℕ) (next : Cont) (c : ℕ → ℕ → ℕ → ℝ) (e x hx y hy z hz : ℝ) : ℕ :=
  let σ := |140000000000000 / (e + ∑ i ∈ range 16, ∑ j ∈ range 16, ∑ k ∈ range 16, |c i j k|)|
  (if 0 < σ then 0 else 1) + (∑ i ∈ range 16, ∑ j ∈ range 16, ∑ k ∈ range 16, miss (σ * (turn (turn (turn c)) i j k + e)) (up (σ * (turn (turn (turn c)) i j k + e)))) +
    next (fun i j k => up (σ * (turn (turn (turn c)) i j k + e))) x hx y hy z hz

lemma leaf_sound {P up next c e x hx y hy z hz u v w} (S : Sound P next) (h : leaf up next c e x hx y hy z hz = 0)
    (hu : |u| ≤ 1) (hv : |v| ≤ 1) (hw : |w| ≤ 1) (hP : P (x + hx * u) (y + hy * v) (z + hz * w)) : ev3 16 16 16 c u v w + e ≤ 0 := by
  have t : ∀ (u : ℝ) ψ χ c, bv (u ^ ·) ψ χ c = bv ψ χ (bs u) (turn c) := fun u ψ χ c => bv_step fun j k => bs_pow u _
  have e1 : ev3 16 16 16 c u v w = bv (u ^ ·) (v ^ ·) (w ^ ·) c := by simp only [ev3, bv, mul_sum, mul_comm (c _ _ _), mul_assoc]
  rw [e1, t, t, t]
  --> ⊢ bv (bs u) (bs v) (bs w) (turn (turn (turn c))) + e ≤ 0
  unfold leaf at h
  --> h : (have σ := |140000000000000 / (e + ∑ i ∈ range 16, ∑ j ∈ range 16, ∑ k ∈ range 16, |c i j k|)|; (if 0 < σ then 0 else 1) + ∑ i ∈ range 16, ∑ j ∈ range 16, ∑ k ∈ range 16, miss (σ * (turn (turn (turn c)) i j k + e)) (up (σ * (turn (turn (turn c)) i j k + e))) + next (fun i j k => up (σ * (turn (turn (turn c)) i j k + e))) x hx y hy z hz) = 0
  extract_lets σ at h
  --> σ : ℝ
  --> h : (if 0 < σ then 0 else 1) + ∑ i ∈ range 16, ∑ j ∈ range 16, ∑ k ∈ range 16, miss (σ * (turn (turn (turn c)) i j k + e)) (up (σ * (turn (turn (turn c)) i j k + e))) + next (fun i j k => up (σ * (turn (turn (turn c)) i j k + e))) x hx y hy z hz = 0
  clear_value σ
  generalize turn (turn (turn c)) = b at *
  --> b : ℕ → ℕ → ℕ → ℝ
  --> h : (if 0 < σ then 0 else 1) + ∑ i ∈ range 16, ∑ j ∈ range 16, ∑ k ∈ range 16, miss (σ * (b i j k + e)) (up (σ * (b i j k + e))) + next (fun i j k => up (σ * (b i j k + e))) x hx y hy z hz = 0
  --> ⊢ bv (bs u) (bs v) (bs w) b + e ≤ 0
  simp only [Nat.add_eq_zero_iff, miss_zero, sum_eq_zero_iff] at h
  --> h : ((if 0 < σ then 0 else 1) = 0 ∧ ∀ i ∈ range 16, ∀ i_1 ∈ range 16, ∀ i_2 ∈ range 16, σ * (b i i_1 i_2 + e) + 140737488355328 ≤ ↑(up (σ * (b i i_1 i_2 + e)))) ∧ … = 0
  have σ0 : 0 < σ := by simpa using h.1.1
  have := (bv_mono hu hv hw h.1.2).trans (S _ _ _ _ _ _ _ h.2 u v w hu hv hw hP)
  --> this : (bv (bs u) (bs v) (bs w) fun i j k => σ * (b i j k + e) + 140737488355328) ≤ 140737488355328
  have k : ∀ (u o : ℝ) (f : ℕ → ℝ), ∑ i ∈ range 16, bs u i * (σ * (f i + e) + o) = σ * (∑ i ∈ range 16, bs u i * f i + e) + o := fun u o f => by
    --> hu : |u✝| ≤ 1;  hP : P (x + hx * u✝) (y + hy * v) (z + hz * w)
    --> e1 : ev3 16 16 16 c u✝ v w = bv (fun x => u✝ ^ x) (fun x => v ^ x) (fun x => w ^ x) c
    --> this : (bv (bs u✝) (bs v) (bs w) fun i j k => σ * (b i j k + e) + 140737488355328) ≤ 140737488355328
    --> o : ℝ;  f : ℕ → ℝ
    --> ⊢ ∑ i ∈ range 16, bs u i * (σ * (f i + e) + o) = σ * (∑ i ∈ range 16, bs u i * f i + e) + o
    have := bs_lin u (σ * e + o) 0
    --> this : ∑ i ∈ range 16, bs u i * (σ * e + o + 0 * ↑i) = σ * e + o + 0 * (15 * (1 + u) / 2)
    simp only [zero_mul, add_zero] at this
    --> this : ∑ x ∈ range 16, bs u x * (σ * e + o) = σ * e + o
    rw [mul_add, add_assoc, ← this, mul_sum, ← sum_add_distrib]
    --> ⊢ ∑ i ∈ range 16, bs u i * (σ * (f i + e) + o) = ∑ x ∈ range 16, (σ * (bs u x * f x) + bs u x * (σ * e + o))
    exact sum_congr rfl fun _ _ => by ring
  simp only [bv, k] at this ⊢
  --> this : σ * (∑ i ∈ range 16, bs u i * ∑ i_1 ∈ range 16, bs v i_1 * ∑ i_2 ∈ range 16, bs w i_2 * b i i_1 i_2 + e) + 140737488355328 ≤ 140737488355328
  --> ⊢ ∑ i ∈ range 16, bs u i * ∑ j ∈ range 16, bs v j * ∑ k ∈ range 16, bs w k * b i j k + e ≤ 0
  exact nonpos_of_mul_nonpos_right (by linarith) σ0

def move (D : ℕ) (x h : ℝ) (c : ℕ → ℕ → ℕ → ℝ) (j k i : ℕ) : ℝ := ∑ m ∈ range (D - i), sh x h i m * c (i + m) j k

/-- Like `Cont`, for Taylor coefficients and an error. -/
abbrev RCont := (ℕ → ℕ → ℕ → ℝ) → ℝ → ℝ → ℝ → ℝ → ℝ → ℝ → ℝ → ℕ
def RSound (κ : ℝ) (D : ℕ) (k : RCont) : Prop := ∀ c e x hx y hy z hz, k c e x hx y hy z hz = 0 →
  ∀ u v w, |u| ≤ 1 → |v| ≤ 1 → |w| ≤ 1 → Dom κ (x + hx * u) (y + hy * v) (z + hz * w) → ev3 D D D c u v w + e ≤ 0

def chop (D E : ℕ) (next : RCont) : RCont := fun c e => next c (e + ∑ i ∈ range D, ∑ j ∈ range D, ∑ k ∈ range D, if i < E ∧ j < E ∧ k < E then 0 else |c i j k|)

lemma RSound.chop {κ D E next} (hE : E ≤ D) (S : RSound κ E next) : RSound κ D (chop D E next) := by
  intro c e x hx y hy z hz h u v w hu hv hw hP
  --> c : ℕ → ℕ → ℕ → ℝ;  e x hx y hy z hz : ℝ;  h : BH.chop D E next c e x hx y hy z hz = 0;  u v w : ℝ
  --> hu : |u| ≤ 1;  hv : |v| ≤ 1;  hw : |w| ≤ 1;  hP : Dom κ (x + hx * u) (y + hy * v) (z + hz * w)
  --> ⊢ ev3 D D D c u v w + e ≤ 0
  refine le_trans ?_ (S _ _ _ _ _ _ _ _ h u v w hu hv hw hP)
  --> ⊢ ev3 D D D c u v w + e ≤ ev3 E E E c u v w + (e + ∑ i ∈ range D, ∑ j ∈ range D, ∑ k ∈ range D, if i < E ∧ j < E ∧ k < E then 0 else |c i j k|)
  rw [add_comm e, ← add_assoc]
  --> ⊢ ev3 D D D c u v w + e ≤ (ev3 E E E c u v w + …) + e
  refine add_le_add ?_ le_rfl
  --> ⊢ ev3 D D D c u v w ≤ ev3 E E E c u v w + …
  simp only [ev3, show range E = (range D).filter (· < E) by ext; simp; omega, sum_filter, ite_sum_zero, ← sum_add_distrib, ← ite_and]
  --> ⊢ ∑ i ∈ range D, ∑ j ∈ range D, ∑ k ∈ range D, c i j k * (u ^ i * v ^ j * w ^ k) ≤ ∑ x ∈ range D, ∑ x_1 ∈ range D, ∑ x_2 ∈ range D, ((if x < E ∧ x_1 < E ∧ x_2 < E then c x x_1 x_2 * (u ^ x * v ^ x_1 * w ^ x_2) else 0) + if x < E ∧ x_1 < E ∧ x_2 < E then 0 else |c x x_1 x_2|)
  refine sum_le_sum fun i _ => sum_le_sum fun j _ => sum_le_sum fun k _ => ?_
  --> i : ℕ;  x✝² : i ∈ range D;  j : ℕ;  x✝¹ : j ∈ range D;  k : ℕ;  x✝ : k ∈ range D
  --> ⊢ c i j k * (u ^ i * v ^ j * w ^ k) ≤ (if i < E ∧ j < E ∧ k < E then c i j k * (u ^ i * v ^ j * w ^ k) else 0) + if i < E ∧ j < E ∧ k < E then 0 else |c i j k|
  split_ifs <;> simp [mono_le hu hv hw]

def octs (κ : ℝ) (D : ℕ) (next : RCont) : RCont := fun c e x hx y hy z hz => ∑ r ∈ range 2, ∑ s ∈ range 2, ∑ t ∈ range 2,
  if room κ (x + hx * (r - 0.5)) (hx * 0.5) (y + hy * (s - 0.5)) (hy * 0.5) (z + hz * (t - 0.5)) (hz * 0.5) < 0 then 0 else
  next (move D (t - 0.5) 0.5 (move D (s - 0.5) 0.5 (move D (r - 0.5) 0.5 c))) e (x + hx * (r - 0.5)) (hx * 0.5) (y + hy * (s - 0.5)) (hy * 0.5) (z + hz * (t - 0.5)) (hz * 0.5)

lemma RSound.octs {κ D next} (κ0 : 0 ≤ κ) (S : RSound κ D next) : RSound κ D (octs κ D next) := by
  intro c e x hx y hy z hz h u v w hu' hv' hw' hP
  --> c : ℕ → ℕ → ℕ → ℝ;  e x hx y hy z hz : ℝ;  h : BH.octs κ D next c e x hx y hy z hz = 0;  u v w : ℝ
  --> hu' : |u| ≤ 1;  hv' : |v| ≤ 1;  hw' : |w| ≤ 1;  hP : Dom κ (x + hx * u) (y + hy * v) (z + hz * w)
  --> ⊢ ev3 D D D c u v w + e ≤ 0
  have k : ∀ u : ℝ, |u| ≤ 1 → ∃ t ∈ range 2, ∃ u' : ℝ, |u'| ≤ 1 ∧ u = (t - 0.5) + 0.5 * u' := fun u hu => by
    --> hu' : |u✝| ≤ 1;  hP : Dom κ (x + hx * u✝) (y + hy * v) (z + hz * w);  hu : |u| ≤ 1
    --> ⊢ ∃ t ∈ range 2, ∃ u', |u'| ≤ 1 ∧ u = ↑t - 0.5 + 0.5 * u'
    simp only [abs_le] at hu ⊢
    --> hu : -1 ≤ u ∧ u ≤ 1  ⊢ ∃ t ∈ range 2, ∃ u', (-1 ≤ u' ∧ u' ≤ 1) ∧ u = ↑t - 0.5 + 0.5 * u'
    rcases le_total u 0 with h | h
    --> h : u ≤ 0
    · exact ⟨0, by simp, 2 * u + 1, ⟨by linarith, by linarith⟩, by push_cast; linarith⟩
    --> h : 0 ≤ u
    · exact ⟨1, by simp, 2 * u - 1, ⟨by linarith, by linarith⟩, by push_cast; linarith⟩
  obtain ⟨r, hr, u, hu, rfl⟩ := k u hu'
  --> r : ℕ;  hr : r ∈ range 2;  hu : |u| ≤ 1;  hu' : |↑r - 0.5 + 0.5 * u| ≤ 1
  --> hP : Dom κ (x + hx * (↑r - 0.5 + 0.5 * u)) (y + hy * v) (z + hz * w)
  --> ⊢ ev3 D D D c (↑r - 0.5 + 0.5 * u) v w + e ≤ 0
  obtain ⟨s, hs, v, hv, rfl⟩ := k v hv'
  --> s : ℕ;  hs : s ∈ range 2;  hv : |v| ≤ 1;  hv' : |↑s - 0.5 + 0.5 * v| ≤ 1
  --> hP : Dom κ (x + hx * (↑r - 0.5 + 0.5 * u)) (y + hy * (↑s - 0.5 + 0.5 * v)) (z + hz * w)
  --> ⊢ ev3 D D D c (↑r - 0.5 + 0.5 * u) (↑s - 0.5 + 0.5 * v) w + e ≤ 0
  obtain ⟨t, ht, w, hw, rfl⟩ := k w hw'
  --> t : ℕ;  ht : t ∈ range 2;  hw : |w| ≤ 1;  hw' : |↑t - 0.5 + 0.5 * w| ≤ 1
  --> hP : Dom κ (x + hx * (↑r - 0.5 + 0.5 * u)) (y + hy * (↑s - 0.5 + 0.5 * v)) (z + hz * (↑t - 0.5 + 0.5 * w))
  --> ⊢ ev3 D D D c (↑r - 0.5 + 0.5 * u) (↑s - 0.5 + 0.5 * v) (↑t - 0.5 + 0.5 * w) + e ≤ 0
  simp only [mul_add, ← add_assoc, ← mul_assoc] at hP
  --> hP : Dom κ (x + hx * (↑r - 0.5) + hx * 0.5 * u) (y + hy * (↑s - 0.5) + hy * 0.5 * v) (z + hz * (↑t - 0.5) + hz * 0.5 * w)
  have h := sum_eq_zero_iff.1 (sum_eq_zero_iff.1 (sum_eq_zero_iff.1 h r hr) s hs) t ht
  --> h : (if room κ (x + hx * (↑r - 0.5)) (hx * 0.5) (y + hy * (↑s - 0.5)) (hy * 0.5) (z + hz * (↑t - 0.5)) (hz * 0.5) < 0 then 0 else next (move D (↑t - 0.5) 0.5 (move D (↑s - 0.5) 0.5 (move D (↑r - 0.5) 0.5 c))) e (x + hx * (↑r - 0.5)) (hx * 0.5) (y + hy * (↑s - 0.5)) (hy * 0.5) (z + hz * (↑t - 0.5)) (hz * 0.5)) = 0
  rw [if_neg (room_nn κ0 hu hv hw hP)] at h
  --> h : next (move D (↑t - 0.5) 0.5 (move D (↑s - 0.5) 0.5 (move D (↑r - 0.5) 0.5 c))) e (x + hx * (↑r - 0.5)) (hx * 0.5) (y + hy * (↑s - 0.5)) (hy * 0.5) (z + hz * (↑t - 0.5)) (hz * 0.5) = 0
  rw [ev3_shift, ev3_shift, ev3_shift]
  --> ⊢ ev3 D D D (fun j k i => ∑ m ∈ range (D - i), sh (↑t - 0.5) 0.5 i m * ∑ m_1 ∈ range (D - k), sh (↑s - 0.5) 0.5 k m_1 * ∑ m_2 ∈ range (D - j), sh (↑r - 0.5) 0.5 j m_2 * c (j + m_2) (k + m_1) (i + m)) u v w + e ≤ 0
  exact S _ _ _ _ _ _ _ _ h u v w hu hv hw hP

def root (up : ℝ → ℕ) (κ : ℝ) (D : ℕ) (c : ℕ → ℕ → ℕ → ℝ) (x hx y hy z hz : ℝ) : ℕ := if room κ x hx y hy z hz < 0 then 0 else
  chop D (min D 46) (octs κ (min D 46) (chop (min D 46) (min D 27) (octs κ (min D 27) (chop (min D 27) 16 (leaf up (tree up κ 11))))))
    (move D z hz (move D y hy (move D x hx c))) 0 x hx y hy z hz

def boxes (F : ℝ → ℝ → ℝ → ℝ → ℝ → ℝ → ℕ) (x0 x1 y0 y1 z0 z1 : ℝ) (A B C p : ℕ) : ℕ := if p / A / B < C then
  F (mid x0 x1 A (p % A)) ((x1 - x0) / (2 * A)) (mid y0 y1 B (p / A % B)) ((y1 - y0) / (2 * B)) (mid z0 z1 C (p / A / B)) ((z1 - z0) / (2 * C)) else 0

lemma unflat {A B i j : ℕ} (hi : i < A) (hj : j < B) : ∃ p < A * B, p % A = i ∧ p / A = j :=
  ⟨i + A * j, by nlinarith, by simp [Nat.mod_eq_of_lt hi], by rw [Nat.add_mul_div_left _ _ (by omega), Nat.div_eq_of_lt hi, zero_add]⟩

theorem boxes_sound {up κ D c x0 x1 y0 y1 z0 z1} {A B C : ℕ} (κ0 : 0 ≤ κ) (hD : 16 ≤ D) (A0 : 0 < A ∧ A ≤ 6) (B0 : 0 < B ∧ B ≤ 6) (C0 : 0 < C ∧ C ≤ 12)
    (h : ∀ p < 432, boxes (root up κ D c) x0 x1 y0 y1 z0 z1 A B C p = 0) {x y z : ℝ}
    (P : Dom κ x y z) (hx : x0 ≤ x ∧ x ≤ x1) (hy : y0 ≤ y ∧ y ≤ y1) (hz : z0 ≤ z ∧ z ≤ z1) : ev3 D D D c x y z ≤ 0 := by
  obtain ⟨i, hi, u, hu, rfl⟩ := cover A0.1 hx.1 hx.2
  --> i : ℕ;  hi : i < A;  u : ℝ;  hu : |u| ≤ 1;  P : Dom κ (mid x0 x1 A i + (x1 - x0) / (2 * ↑A) * u) y z
  --> hx : x0 ≤ mid x0 x1 A i + (x1 - x0) / (2 * ↑A) * u ∧ mid x0 x1 A i + (x1 - x0) / (2 * ↑A) * u ≤ x1
  --> ⊢ ev3 D D D c (mid x0 x1 A i + (x1 - x0) / (2 * ↑A) * u) y z ≤ 0
  obtain ⟨j, hj, v, hv, rfl⟩ := cover B0.1 hy.1 hy.2
  --> j : ℕ;  hj : j < B;  v : ℝ;  hv : |v| ≤ 1
  --> hy : y0 ≤ mid y0 y1 B j + (y1 - y0) / (2 * ↑B) * v ∧ mid y0 y1 B j + (y1 - y0) / (2 * ↑B) * v ≤ y1
  --> P : Dom κ (mid x0 x1 A i + (x1 - x0) / (2 * ↑A) * u) (mid y0 y1 B j + (y1 - y0) / (2 * ↑B) * v) z
  --> ⊢ ev3 D D D c (mid x0 x1 A i + (x1 - x0) / (2 * ↑A) * u) (mid y0 y1 B j + (y1 - y0) / (2 * ↑B) * v) z ≤ 0
  obtain ⟨k, hk, w, hw, rfl⟩ := cover C0.1 hz.1 hz.2
  --> k : ℕ;  hk : k < C;  w : ℝ;  hw : |w| ≤ 1
  --> hz : z0 ≤ mid z0 z1 C k + (z1 - z0) / (2 * ↑C) * w ∧ mid z0 z1 C k + (z1 - z0) / (2 * ↑C) * w ≤ z1
  --> P : Dom κ … … (mid z0 z1 C k + (z1 - z0) / (2 * ↑C) * w)
  --> ⊢ ev3 D D D c … … (mid z0 z1 C k + (z1 - z0) / (2 * ↑C) * w) ≤ 0
  obtain ⟨q, hq, rfl, rfl⟩ := unflat hj hk
  --> q : ℕ;  hq : q < B * C;  hj : q % B < B
  --> hy : y0 ≤ mid y0 y1 B (q % B) + (y1 - y0) / (2 * ↑B) * v ∧ mid y0 y1 B (q % B) + (y1 - y0) / (2 * ↑B) * v ≤ y1
  --> hk : q / B < C
  --> hz : z0 ≤ mid z0 z1 C (q / B) + (z1 - z0) / (2 * ↑C) * w ∧ mid z0 z1 C (q / B) + (z1 - z0) / (2 * ↑C) * w ≤ z1
  --> P : Dom κ … (mid y0 y1 B (q % B) + (y1 - y0) / (2 * ↑B) * v) (mid z0 z1 C (q / B) + (z1 - z0) / (2 * ↑C) * w)
  --> ⊢ ev3 D D D c … (mid y0 y1 B (q % B) + (y1 - y0) / (2 * ↑B) * v) (mid z0 z1 C (q / B) + (z1 - z0) / (2 * ↑C) * w) ≤ 0
  obtain ⟨p, hp, rfl, rfl⟩ := unflat hi hq
  --> p : ℕ;  hp : p < A * (B * C);  hi : p % A < A
  --> hx : x0 ≤ mid x0 x1 A (p % A) + (x1 - x0) / (2 * ↑A) * u ∧ mid x0 x1 A (p % A) + (x1 - x0) / (2 * ↑A) * u ≤ x1
  --> hq : p / A < B * C;  hj : p / A % B < B
  --> hy : y0 ≤ mid y0 y1 B (p / A % B) + (y1 - y0) / (2 * ↑B) * v ∧ mid y0 y1 B (p / A % B) + (y1 - y0) / (2 * ↑B) * v ≤ y1
  --> hk : p / A / B < C
  --> hz : z0 ≤ mid z0 z1 C (p / A / B) + (z1 - z0) / (2 * ↑C) * w ∧ mid z0 z1 C (p / A / B) + (z1 - z0) / (2 * ↑C) * w ≤ z1
  --> P : Dom κ (mid x0 x1 A (p % A) + (x1 - x0) / (2 * ↑A) * u) (mid y0 y1 B (p / A % B) + (y1 - y0) / (2 * ↑B) * v) (mid z0 z1 C (p / A / B) + (z1 - z0) / (2 * ↑C) * w)
  --> ⊢ ev3 D D D c (mid x0 x1 A (p % A) + (x1 - x0) / (2 * ↑A) * u) (mid y0 y1 B (p / A % B) + (y1 - y0) / (2 * ↑B) * v) (mid z0 z1 C (p / A / B) + (z1 - z0) / (2 * ↑C) * w) ≤ 0
  have h := h p (hp.trans_le (Nat.mul_le_mul A0.2 (Nat.mul_le_mul B0.2 C0.2)))
  --> h : boxes (root up κ D c) x0 x1 y0 y1 z0 z1 A B C p = 0
  rw [boxes, if_pos hk, root, if_neg (room_nn κ0 hu hv hw P)] at h
  have S : RSound κ 16 (leaf up (tree up κ 11)) := fun _ _ _ _ _ _ _ _ h _ _ _ => leaf_sound (tree_sound up κ0 11) h
  have := RSound.chop (by omega) (.octs κ0 (.chop (by omega) (.octs κ0 (.chop (by omega) S)))) _ _ _ _ _ _ _ _ h u v w hu hv hw P
  --> this : ev3 D D D (move D (mid z0 z1 C (p / A / B)) ((z1 - z0) / (2 * ↑C)) (move D (mid y0 y1 B (p / A % B)) ((y1 - y0) / (2 * ↑B)) (move D (mid x0 x1 A (p % A)) ((x1 - x0) / (2 * ↑A)) c))) u v w + 0 ≤ 0
  rw [ev3_shift, ev3_shift, ev3_shift]
  --> ⊢ ev3 D D D (fun j k i => ∑ m ∈ range (D - i), sh (mid z0 z1 C (p / A / B)) ((z1 - z0) / (2 * ↑C)) i m * ∑ m_1 ∈ range (D - k), sh (mid y0 y1 B (p / A % B)) ((y1 - y0) / (2 * ↑B)) k m_1 * ∑ m_2 ∈ range (D - j), sh (mid x0 x1 A (p % A)) ((x1 - x0) / (2 * ↑A)) j m_2 * c (j + m_2) (k + m_1) (i + m)) u v w ≤ 0
  rw [add_zero] at this; /-> this : ev3 D D D (move D (mid z0 z1 C (p / A / B)) ((z1 - z0) / (2 * ↑C)) (move D (mid y0 y1 B (p / A % B)) ((y1 - y0) / (2 * ↑B)) (move D (mid x0 x1 A (p % A)) ((x1 - x0) / (2 * ↑A)) c))) u v w ≤ 0 -/ exact this

end BH
end
noncomputable section
namespace BH
open Finset

/-! ## The certificate's kernels, and their coefficients -/

def Rep (n : ℕ) (c : ℕ → ℕ → ℕ → ℝ) (x y z F : ℝ) : Prop := ∀ A B C, n ≤ A → n ≤ B → n ≤ C → ev3 A B C c x y z = F

def sft (a b e : ℕ) (c : ℕ → ℕ → ℕ → ℝ) (i j k : ℕ) : ℝ := if a ≤ i ∧ b ≤ j ∧ e ≤ k then c (i - a) (j - b) (k - e) else 0

lemma Rep.sft {n c x y z F} (h : Rep n c x y z F) {a b e A B C : ℕ} (hA : a + n ≤ A) (hB : b + n ≤ B) (hC : e + n ≤ C) :
    ev3 A B C (fun i j k => sft a b e c i j k) x y z = x ^ a * y ^ b * z ^ e * F := by
  have k : ∀ (a D : ℕ) (f : ℕ → ℝ), ∑ i ∈ range D, (if a ≤ i then f i else 0) = ∑ i ∈ range (D - a), f (a + i) := fun a D f => by
    --> hA : a✝ + n ≤ A;  D : ℕ;  f : ℕ → ℝ
    --> ⊢ (∑ i ∈ range D, if a ≤ i then f i else 0) = ∑ i ∈ range (D - a), f (a + i)
    rw [← sum_filter, ← sum_Ico_eq_sum_range]; congr 1; ext; simp; /-> hA : a✝¹ + n ≤ A  ⊢ a✝ < D ∧ a ≤ a✝ ↔ a ≤ a✝ ∧ a✝ < D -/ omega
  rw [← h (A - a) (B - b) (C - e) (by omega) (by omega) (by omega)]
  --> ⊢ … = x ^ a * y ^ b * z ^ e * ev3 (A - a) (B - b) (C - e) c x y z
  simp only [ev3, BH.sft, ite_mul, zero_mul, ite_and, ← ite_sum_zero, k, Nat.add_sub_cancel_left, mul_sum]
  --> ⊢ ∑ x_1 ∈ range (A - a), ∑ x_2 ∈ range (B - b), ∑ x_3 ∈ range (C - e), c x_1 x_2 x_3 * (x ^ (a + x_1) * y ^ (b + x_2) * z ^ (e + x_3)) = ∑ x_1 ∈ range (A - a), ∑ x_2 ∈ range (B - b), ∑ i ∈ range (C - e), x ^ a * y ^ b * z ^ e * (c x_1 x_2 i * (x ^ x_1 * y ^ x_2 * z ^ i))
  exact sum_congr rfl fun _ _ => sum_congr rfl fun _ _ => sum_congr rfl fun _ _ => by ring

/-- The recurrence for the coefficients of `az`. -/
def AzRec (T : ℕ → ℕ → ℕ → ℕ → ℝ) : Prop := ∀ m i j k, T m i j k = if m = 0 then (if i + j + k = 0 then 1 else 0) else
  (if m = 1 then 2 else 4) * (sft 0 0 1 (T (m - 1)) i j k + -1 * (sft 1 0 0 (T (m - 1)) i j k + sft 0 1 0 (T (m - 1)) i j k) + -2 * sft 1 1 0 (T (m - 1)) i j k) +
  (if m = 1 then 0 else -16) * (sft 1 1 0 (T (m - 2)) i j k + sft 2 1 0 (T (m - 2)) i j k + sft 1 2 0 (T (m - 2)) i j k + sft 2 2 0 (T (m - 2)) i j k)

lemma AzRec.rep {T} (h : AzRec T) (x y z m) : Rep (m + 1) (T m) x y z (az m x y z) := by
  have e := fun m => funext₃ (h m)
  --> e : ∀ (m : ℕ), T m = fun a b c => if m = 0 then if a + b + c = 0 then 1 else 0 else (if m = 1 then 2 else 4) * (sft 0 0 1 (T (m - 1)) a b c + -1 * (sft 1 0 0 (T (m - 1)) a b c + sft 0 1 0 (T (m - 1)) a b c) + -2 * sft 1 1 0 (T (m - 1)) a b c) + (if m = 1 then 0 else -16) * (sft 1 1 0 (T (m - 2)) a b c + sft 2 1 0 (T (m - 2)) a b c + sft 1 2 0 (T (m - 2)) a b c + sft 2 2 0 (T (m - 2)) a b c)
  have r0 : Rep 1 (T 0) x y z 1 := fun A B C a b c => by
    --> A B C : ℕ;  a : 1 ≤ A;  b : 1 ≤ B;  c : 1 ≤ C  ⊢ ev3 A B C (T 0) x y z = 1
    rw [e]; /-> ⊢ ev3 A B C (fun a b c => if 0 = 0 then if a + b + c = 0 then 1 else 0 else (if 0 = 1 then 2 else 4) * (sft 0 0 1 (T (0 - 1)) a b c + -1 * (sft 1 0 0 (T (0 - 1)) a b c + sft 0 1 0 (T (0 - 1)) a b c) + -2 * sft 1 1 0 (T (0 - 1)) a b c) + (if 0 = 1 then 0 else -16) * (sft 1 1 0 (T (0 - 2)) a b c + sft 2 1 0 (T (0 - 2)) a b c + sft 1 2 0 (T (0 - 2)) a b c + sft 2 2 0 (T (0 - 2)) a b c)) x y z = 1 -/ simp [ev3, ite_and, show 0 < A from a, show 0 < B from b, show 0 < C from c]
  induction m using Nat.twoStepInduction with
  --> ⊢ Rep (0 + 1) (T 0) x y z (az 0 x y z)
  | zero => exact r0
  | one =>
    --> ⊢ Rep (1 + 1) (T 1) x y z (az 1 x y z)
    intro A B C _ _ _
    --> A B C : ℕ;  a✝² : 1 + 1 ≤ A;  a✝¹ : 1 + 1 ≤ B;  a✝ : 1 + 1 ≤ C  ⊢ ev3 A B C (T 1) x y z = az 1 x y z
    rw [e]; simp (disch := omega) only [one_ne_zero, if_false, if_true, zero_mul, add_zero, ev3_add, ev3_smul, Nat.sub_self, r0.sft, az, ch]; /-> ⊢ 2 * (x ^ 0 * y ^ 0 * z ^ 1 * 1 + -1 * (x ^ 1 * y ^ 0 * z ^ 0 * 1 + x ^ 0 * y ^ 1 * z ^ 0 * 1) + -2 * (x ^ 1 * y ^ 1 * z ^ 0 * 1)) = 2 * (z - x - y - 2 * x * y) -/ ring
  | more m a b =>
    --> a : Rep (m + 1) (T m) x y z (az m x y z);  b : Rep (m + 1 + 1) (T (m + 1)) x y z (az (m + 1) x y z)
    --> ⊢ Rep (m + 2 + 1) (T (m + 2)) x y z (az (m + 2) x y z)
    intro A B C _ _ _
    --> A B C : ℕ;  a✝² : m + 2 + 1 ≤ A;  a✝¹ : m + 2 + 1 ≤ B;  a✝ : m + 2 + 1 ≤ C
    --> ⊢ ev3 A B C (T (m + 2)) x y z = az (m + 2) x y z
    rw [e]; simp (disch := omega) only [if_neg, ev3_add, ev3_smul, Nat.add_sub_cancel, show m + 2 - 1 = m + 1 from rfl, a.sft, b.sft, az, ch]; ring

lemma gram_two (n M) (U V : ℕ → ℕ → ℝ) (x y : ℝ) : ∑ i ∈ range n, ∑ j ∈ range n, (∑ q ∈ range M, U q i * V q j) * (x ^ i * y ^ j) = ∑ q ∈ range M, ev1 n (U q) x * ev1 n (V q) y := by
  rw [ev2_sum]; /-> ⊢ ∑ m ∈ range M, ∑ i ∈ range n, ∑ j ∈ range n, U m i * V m j * (x ^ i * y ^ j) = … -/ simp only [ev1, sum_mul_sum, mul_mul_mul_comm (U _ _) (V _ _)]

structure Cert where
  (L n M nc nw G Q sp : ℕ)
  (lo hi : ℝ)
  (U : ℕ → ℕ → ℕ → ℕ → ℝ) (c : ℕ → ℝ)
  (V : ℕ → ℕ → ℕ → ℕ → ℕ → ℝ) (cs : ℕ → ℕ → ℝ)
  (T : ℕ → ℕ → ℕ → ℕ → ℝ)

namespace Cert
variable (C : Cert)

/-! The functions. The piece `p` of the radial range is a separate argument. -/
def w (p a : ℕ) (r : ℝ) : ℝ := if p = C.sp then (r - C.lo) ^ a * (C.hi - r) ^ (C.nw - a) else 0
def P (g m q a : ℕ) (t : ℝ) : ℝ := ev1 (C.G + 1 - m) (C.V g m q a) t
def S (g a b : ℕ) (x y z : ℝ) : ℝ := ∑ m ∈ range (C.G + 1), ∑ q ∈ range C.Q, C.P g m q a x * C.P g m q b y * az m x y z
def H (p p' : ℕ) (r r' t : ℝ) : ℝ := ∑ g ∈ range C.nc, ∑ a ∈ range C.nc,
  (C.w p g r * C.w p' a r' * (∑ q ∈ range C.Q, 2 * C.cs g q * C.P g 0 q a t) + ∑ b ∈ range C.nc, C.w p g r * (C.w p' a r' * C.w p' b r') * C.S g a b t t 0)
def K (p p' : ℕ) (r r' t : ℝ) : ℝ := ∑ l ∈ range (C.L + 1), ∑ q ∈ range C.M, ev1 C.n (C.U p l q) r * ev1 C.n (C.U p' l q) r' * leg l t + 0.5 * (C.H p p' r r' t + C.H p' p r' r t)
def k1 (p : ℕ) (r : ℝ) : ℝ := ∑ q ∈ range C.M, 2 * C.c q * ev1 C.n (C.U p 0 q) r + ∑ l ∈ range (C.L + 1), ∑ q ∈ range C.M, ev1 C.n (C.U p l q) r * ev1 C.n (C.U p l q) r +
  ∑ g ∈ range C.nc, (∑ q ∈ range C.Q, C.cs g q ^ 2) * C.w p g r

/-! Their coefficients. -/
def wc (p a k : ℕ) : ℝ := if p = C.sp then ∑ i ∈ range (a + 1), ∑ j ∈ range (C.nw - a + 1),
  if k = i + j then (a.choose i : ℝ) * (-C.lo) ^ (a - i) * ((C.nw - a).choose j : ℝ) * (-1) ^ j * C.hi ^ (C.nw - a - j) else 0 else 0
def Sc (g a b i j k : ℕ) : ℝ := ∑ m ∈ range (C.G + 1), ∑ u ∈ range (C.G + 1 - m), ∑ v ∈ range (C.G + 1 - m), (∑ q ∈ range C.Q, C.V g m q a u * C.V g m q b v) * sft u v 0 (C.T m) i j k
def Hc (p p' i j m : ℕ) : ℝ := ∑ g ∈ range C.nc, ∑ a ∈ range C.nc, (C.wc p g i * C.wc p' a j * padTo (C.G + 1) (fun m => ∑ q ∈ range C.Q, 2 * C.cs g q * C.V g 0 q a m) m +
  ∑ b ∈ range C.nc, C.wc p g i * anti (C.nw + 1) (fun u v => C.wc p' a u * C.wc p' b v) j * anti (C.G + 1) (fun u v => C.Sc g a b u v 0) m)
def Kc (p p' i j m : ℕ) : ℝ := ∑ l ∈ range (C.L + 1), (∑ q ∈ range C.M, C.U p l q i * C.U p' l q j) * ((l.choose m : ℝ) * ((l + m).choose m : ℝ)) + 0.5 * (C.Hc p p' i j m + C.Hc p' p j i m)
def k1c (p k : ℕ) : ℝ := padTo C.n (fun k => ∑ q ∈ range C.M, 2 * C.c q * C.U p 0 q k) k + ∑ l ∈ range (C.L + 1), anti C.n (fun i j => ∑ q ∈ range C.M, C.U p l q i * C.U p l q j) k +
  ∑ g ∈ range C.nc, (∑ q ∈ range C.Q, C.cs g q ^ 2) * C.wc p g k

lemma wc_eq {D a} (hD : C.nw < D) (ha : a ≤ C.nw) (p r) : ev1 D (C.wc p a) r = C.w p a r := by
  unfold wc w ev1
  --> ⊢ ∑ i ∈ range D, (fun k => if p = C.sp then ∑ i ∈ range (a + 1), ∑ j ∈ range (C.nw - a + 1), if k = i + j then ↑(a.choose i) * (-C.lo) ^ (a - i) * ↑((C.nw - a).choose j) * (-1) ^ j * C.hi ^ (C.nw - a - j) else 0 else 0) i * r ^ i = if p = C.sp then (r - C.lo) ^ a * (C.hi - r) ^ (C.nw - a) else 0
  split_ifs; swap; /-> h✝ : ¬p = C.sp  ⊢ ∑ x ∈ range D, (fun k => 0) x * r ^ x = 0 -/ · simp
  --> h✝ : p = C.sp  ⊢ ∑ x ∈ range D, (fun k => …) x * r ^ x = …
  rw [sub_eq_add_neg, sub_eq_neg_add, add_pow, add_pow, sum_mul_sum]
  --> ⊢ … = ∑ i ∈ range (a + 1), ∑ j ∈ range (C.nw - a + 1), r ^ i * (-C.lo) ^ (a - i) * ↑(a.choose i) * ((-r) ^ j * C.hi ^ (C.nw - a - j) * ↑((C.nw - a).choose j))
  simp only [sum_mul, ite_mul, zero_mul]
  --> ⊢ (∑ x ∈ range D, ∑ x_1 ∈ range (a + 1), ∑ x_2 ∈ range (C.nw - a + 1), if x = x_1 + x_2 then ↑(a.choose x_1) * (-C.lo) ^ (a - x_1) * ↑((C.nw - a).choose x_2) * (-1) ^ x_2 * C.hi ^ (C.nw - a - x_2) * r ^ x else 0) = …
  exact sum_comm.trans (sum_congr rfl fun i hi => sum_comm.trans (sum_congr rfl fun j hj => by rw [sum_ite_eq', if_pos (by simp at *; omega), neg_pow r]; /-> i : ℕ;  hi : i ∈ range (a + 1);  j : ℕ;  hj : j ∈ range (C.nw - a + 1)  ⊢ ↑(a.choose i) * (-C.lo) ^ (a - i) * ↑((C.nw - a).choose j) * (-1) ^ j * C.hi ^ (C.nw - a - j) * r ^ (i + j) = … * ((-1) ^ j * r ^ j * C.hi ^ (C.nw - a - j) * ↑((C.nw - a).choose j)) -/ ring))

lemma Sc_eq (hT : AzRec C.T) {D} (hD : C.G < D) (g a b x y z) : ev3 D D D (C.Sc g a b) x y z = C.S g a b x y z := by
  unfold Sc
  --> ⊢ ev3 D D D (fun i j k => ∑ m ∈ range (C.G + 1), ∑ u ∈ range (C.G + 1 - m), ∑ v ∈ range (C.G + 1 - m), (∑ q ∈ range C.Q, C.V g m q a u * C.V g m q b v) * sft u v 0 (C.T m) i j k) x y z = C.S g a b x y z
  simp only [ev3_sum _ _ _ (range (C.G + 1))]
  --> ⊢ ∑ m ∈ range (C.G + 1), ev3 D D D (fun i j k => …) x y z = C.S g a b x y z
  simp only [ev3_sum _ _ _ (range (C.G + 1 - _)), ev3_smul]
  --> ⊢ ∑ x_1 ∈ range (C.G + 1), ∑ x_2 ∈ range (C.G + 1 - x_1), ∑ x_3 ∈ range (C.G + 1 - x_1), (∑ q ∈ range C.Q, C.V g x_1 q a x_2 * C.V g x_1 q b x_3) * ev3 D D D (sft x_2 x_3 0 (C.T x_1)) x y z = C.S g a b x y z
  simp only [S, P, ← sum_mul]
  --> ⊢ … = ∑ m ∈ range (C.G + 1), (∑ i ∈ range C.Q, ev1 (C.G + 1 - m) (C.V g m i a) x * ev1 (C.G + 1 - m) (C.V g m i b) y) * az m x y z
  refine sum_congr rfl fun m hm => ?_
  --> m : ℕ;  hm : m ∈ range (C.G + 1)
  --> ⊢ ∑ x_1 ∈ range (C.G + 1 - m), ∑ x_2 ∈ range (C.G + 1 - m), (∑ q ∈ range C.Q, C.V g m q a x_1 * C.V g m q b x_2) * ev3 D D D (sft x_1 x_2 0 (C.T m)) x y z = …
  rw [← gram_two _ _ (fun q => C.V g m q a) (fun q => C.V g m q b), sum_mul]; refine sum_congr rfl fun u hu => ?_
  --> u : ℕ;  hu : u ∈ range (C.G + 1 - m)
  --> ⊢ ∑ x_1 ∈ range (C.G + 1 - m), (∑ q ∈ range C.Q, C.V g m q a u * C.V g m q b x_1) * ev3 D D D (sft u x_1 0 (C.T m)) x y z = (∑ j ∈ range (C.G + 1 - m), (∑ q ∈ range C.Q, C.V g m q a u * C.V g m q b j) * (x ^ u * y ^ j)) * az m x y z
  rw [sum_mul]; refine sum_congr rfl fun v hv => ?_
  --> v : ℕ;  hv : v ∈ range (C.G + 1 - m)
  --> ⊢ (∑ q ∈ range C.Q, C.V g m q a u * C.V g m q b v) * ev3 D D D (sft u v 0 (C.T m)) x y z = (∑ q ∈ range C.Q, C.V g m q a u * C.V g m q b v) * (x ^ u * y ^ v) * az m x y z
  rw [mem_range] at hm hu hv
  --> hm : m < C.G + 1;  hu : u < C.G + 1 - m;  hv : v < C.G + 1 - m
  rw [(hT.rep x y z m).sft (by omega) (by omega) (by omega)]; /-> ⊢ … * (x ^ u * y ^ v * z ^ 0 * az m x y z) = … -/ ring

structure OK : Prop where
  T : AzRec C.T
  nc : C.nc ≤ C.nw + 1
  nw : 2 * C.nw < C.n

variable {C}

lemma OK.Hc_eq (h : C.OK) {p p' E} (hE : p = C.sp → p' = C.sp → 2 * C.G ≤ E) (r r' t) : ev3 C.n C.n (E + 1) (C.Hc p p') r r' t = C.H p p' r r' t := by
  have := h.nc; have := h.nw
  --> this✝ : C.nc ≤ C.nw + 1;  this : 2 * C.nw < C.n
  unfold Hc
  --> ⊢ ev3 C.n C.n (E + 1) (fun i j m => ∑ g ∈ range C.nc, ∑ a ∈ range C.nc, (C.wc p g i * C.wc p' a j * padTo (C.G + 1) (fun m => ∑ q ∈ range C.Q, 2 * C.cs g q * C.V g 0 q a m) m + ∑ b ∈ range C.nc, C.wc p g i * anti (C.nw + 1) (fun u v => C.wc p' a u * C.wc p' b v) j * anti (C.G + 1) (fun u v => C.Sc g a b u v 0) m)) r r' t = C.H p p' r r' t
  simp only [ev3_sum, ev3_add, ev3_sep]
  --> ⊢ ∑ x ∈ range C.nc, ∑ x_1 ∈ range C.nc, (ev1 C.n (C.wc p x) r * ev1 C.n (C.wc p' x_1) r' * ev1 (E + 1) (padTo (C.G + 1) fun m => ∑ q ∈ range C.Q, 2 * C.cs x q * C.V x 0 q x_1 m) t + ∑ x_2 ∈ range C.nc, ev1 C.n (C.wc p x) r * ev1 C.n (anti (C.nw + 1) fun u v => C.wc p' x_1 u * C.wc p' x_2 v) r' * ev1 (E + 1) (anti (C.G + 1) fun u v => C.Sc x x_1 x_2 u v 0) t) = C.H p p' r r' t
  refine sum_congr rfl fun g hg => sum_congr rfl fun a ha => congrArg₂ _ ?_ (sum_congr rfl fun b hb => ?_) <;> rw [mem_range] at *
  --> g : ℕ;  hg : g < C.nc;  a : ℕ;  ha : a < C.nc
  --> ⊢ ev1 C.n (C.wc p g) r * ev1 C.n (C.wc p' a) r' * ev1 (E + 1) (padTo (C.G + 1) fun m => ∑ q ∈ range C.Q, 2 * C.cs g q * C.V g 0 q a m) t = C.w p g r * C.w p' a r' * ∑ q ∈ range C.Q, 2 * C.cs g q * C.P g 0 q a t
  · rw [C.wc_eq (by omega) (by omega), C.wc_eq (by omega) (by omega)]
    --> ⊢ C.w p g r * C.w p' a r' * … = …
    by_cases k : p = C.sp; swap; /-> k : ¬p = C.sp -/ · simp [w, k]
    --> k : p = C.sp
    by_cases k' : p' = C.sp; swap; /-> k' : ¬p' = C.sp -/ · simp [w, k']
    --> k' : p' = C.sp
    rw [ev1_pad (by omega)]; /-> ⊢ C.w p g r * C.w p' a r' * ev1 (C.G + 1) (fun m => …) t = … -/ simp only [ev1_sum, ev1_smul, P, Nat.sub_zero]
  --> g : ℕ;  hg : g < C.nc;  a : ℕ;  ha : a < C.nc;  b : ℕ;  hb : b < C.nc
  --> ⊢ ev1 C.n (C.wc p g) r * ev1 C.n (anti (C.nw + 1) fun u v => C.wc p' a u * C.wc p' b v) r' * ev1 (E + 1) (anti (C.G + 1) fun u v => C.Sc g a b u v 0) t = C.w p g r * (C.w p' a r' * C.w p' b r') * C.S g a b t t 0
  · rw [C.wc_eq (by omega) (by omega), ev1_anti (by omega)]
    --> ⊢ (C.w p g r * ∑ i ∈ range (C.nw + 1), ∑ j ∈ range (C.nw + 1), C.wc p' a i * C.wc p' b j * (r' ^ i * r' ^ j)) * … = …
    simp only [mul_mul_mul_comm (C.wc _ _ _) (C.wc _ _ _), ← sum_mul_sum]
    --> ⊢ C.w p g r * ((∑ i ∈ range (C.nw + 1), C.wc p' a i * r' ^ i) * ∑ j ∈ range (C.nw + 1), C.wc p' b j * r' ^ j) * … = …
    rw [← ev1, ← ev1, C.wc_eq (by omega) (by omega), C.wc_eq (by omega) (by omega)]
    --> ⊢ … * ev1 (E + 1) (anti (C.G + 1) fun u v => C.Sc g a b u v 0) t = C.w p g r * (C.w p' a r' * C.w p' b r') * C.S g a b t t 0
    by_cases k : p = C.sp; swap; · simp [w, k]
    --> k : p = C.sp
    by_cases k' : p' = C.sp; swap; · simp [w, k']
    --> k' : p' = C.sp
    rw [ev1_anti (by omega), ← C.Sc_eq h.T (Nat.lt_succ_self _)]
    --> ⊢ … * ∑ i ∈ range (C.G + 1), ∑ j ∈ range (C.G + 1), C.Sc g a b i j 0 * (t ^ i * t ^ j) = … * ev3 C.G.succ C.G.succ C.G.succ (C.Sc g a b) t t 0
    exact congrArg _ (sum_congr rfl fun _ _ => sum_congr rfl fun _ _ => by simp [sum_range_succ'])

lemma OK.Kc_eq (h : C.OK) {p p' E} (hL : C.L ≤ E) (hE : p = C.sp → p' = C.sp → 2 * C.G ≤ E) (r r' t) : ev3 C.n C.n (E + 1) (C.Kc p p') r r' t = C.K p p' r r' t := by
  unfold Kc
  --> ⊢ ev3 C.n C.n (E + 1) (fun i j m => ∑ l ∈ range (C.L + 1), (∑ q ∈ range C.M, C.U p l q i * C.U p' l q j) * (↑(l.choose m) * ↑((l + m).choose m)) + 0.5 * (C.Hc p p' i j m + C.Hc p' p j i m)) r r' t = C.K p p' r r' t
  rw [ev3_add, ev3_smul, ev3_add, K, ← h.Hc_eq hE, ← h.Hc_eq (flip hE), ev3_sum, ev3_rot _ _ _ (C.Hc p' p), ev3_swap C.n (E + 1)]
  congr 1
  --> ⊢ ∑ m ∈ range (C.L + 1), ev3 C.n C.n (E + 1) (fun i j m_1 => (∑ q ∈ range C.M, C.U p m q i * C.U p' m q j) * (↑(m.choose m_1) * ↑((m + m_1).choose m_1))) r r' t = ∑ l ∈ range (C.L + 1), ∑ q ∈ range C.M, ev1 C.n (C.U p l q) r * ev1 C.n (C.U p' l q) r' * leg l t
  refine sum_congr rfl fun l hl => ?_
  --> l : ℕ;  hl : l ∈ range (C.L + 1)
  --> ⊢ ev3 C.n C.n (E + 1) (fun i j m => (∑ q ∈ range C.M, C.U p l q i * C.U p' l q j) * (↑(l.choose m) * ↑((l + m).choose m))) r r' t = …
  simp only [sum_mul _ (fun q => C.U _ _ _ _ * _), ev3_sum, ev3_sep]
  --> ⊢ ∑ x ∈ range C.M, ev1 C.n (C.U p l x) r * ev1 C.n (C.U p' l x) r' * ev1 (E + 1) (fun k => ↑(l.choose k) * ↑((l + k).choose k)) t = …
  rw [leg, sum_subset (range_mono (show l + 1 ≤ E + 1 by simp at hl; omega)) fun m _ hm => by simp [Nat.choose_eq_zero_of_lt (show l < m by simpa using hm)]]; /-> ⊢ … = ∑ q ∈ range C.M, … * ∑ x ∈ range (E + 1), ↑(l.choose x) * ↑((l + x).choose x) * t ^ x -/ rfl

lemma OK.k1c_eq (h : C.OK) (p r) : ev1 (2 * C.n + 2) (C.k1c p) r = C.k1 p r := by
  have := h.nc; have := h.nw
  --> this✝ : C.nc ≤ C.nw + 1;  this : 2 * C.nw < C.n
  unfold k1c
  --> ⊢ ev1 (2 * C.n + 2) (fun k => padTo C.n (fun k => ∑ q ∈ range C.M, 2 * C.c q * C.U p 0 q k) k + ∑ l ∈ range (C.L + 1), anti C.n (fun i j => ∑ q ∈ range C.M, C.U p l q i * C.U p l q j) k + ∑ g ∈ range C.nc, (∑ q ∈ range C.Q, C.cs g q ^ 2) * C.wc p g k) r = C.k1 p r
  simp (disch := omega) only [ev1_add, ev1_sum, ev1_smul, ev1_pad, ev1_anti, gram_eq]
  --> ⊢ ∑ x ∈ range C.M, 2 * C.c x * ev1 C.n (C.U p 0 x) r + ∑ x ∈ range (C.L + 1), ∑ q ∈ range C.M, ev1 C.n (C.U p x q) r * ev1 C.n (C.U p x q) r + ∑ x ∈ range C.nc, (∑ q ∈ range C.Q, C.cs x q ^ 2) * ev1 (2 * C.n + 2) (C.wc p x) r = C.k1 p r
  exact congrArg _ (sum_congr rfl fun g hg => by rw [C.wc_eq (by omega) (by simp at hg; /-> g : ℕ;  hg : g < C.nc  ⊢ g ≤ C.nw -/ omega)])

variable (C)

lemma K_symm (p p' r r' t) : C.K p p' r r' t = C.K p' p r' r t := by simp only [K, mul_comm (ev1 _ (C.U p _ _) r), add_comm (C.H p _ _ _ _)]
lemma S_symm (g a b x y z) : C.S g a b x y z = C.S g b a y x z := sum_congr rfl fun _ _ => sum_congr rfl fun _ _ => by rw [az_symm]; /-> ⊢ C.P g x✝³ x✝¹ a x * C.P g x✝³ x✝¹ b y * az x✝³ y x z = C.P g x✝³ x✝¹ b y * C.P g x✝³ x✝¹ a x * az x✝³ y x z -/ ring

lemma star_sum (g) (u v : ℕ → ℝ) (x y z) : ∑ m ∈ range (C.G + 1), ∑ q ∈ range C.Q, (∑ a ∈ range C.nc, u a * C.P g m q a x) * (∑ b ∈ range C.nc, v b * C.P g m q b y) * az m x y z =
    ∑ a ∈ range C.nc, ∑ b ∈ range C.nc, u a * v b * C.S g a b x y z := by
  simp only [sum_mul_sum]
  --> ⊢ ∑ x_1 ∈ range (C.G + 1), ∑ x_2 ∈ range C.Q, (∑ i ∈ range C.nc, ∑ j ∈ range C.nc, u i * C.P g x_1 x_2 i x * (v j * C.P g x_1 x_2 j y)) * az x_1 x y z = …
  simp only [S, mul_sum, sum_mul, sum_comm (s := range C.Q) (t := range C.nc), sum_comm (s := range (C.G + 1)) (t := range C.nc), mul_mul_mul_comm (u _) (C.P _ _ _ _ _), mul_assoc (u _ * _)]

theorem loc (hL : C.L < 25) {d tm : ℝ} (d0 : 0 < d) (pc : ℝ → ℕ) (hp : ∀ r ≥ d, pc r = C.sp → C.lo ≤ r ∧ r ≤ C.hi)
    (t0 : tm ≤ 0) (t1 : (C.lo - C.hi) ^ 2 - d ^ 2 ≤ tm * (4 * C.lo * C.hi)) (t2 : -d ^ 2 ≤ tm * (4 * C.hi * C.hi))
    (hS : ∀ g < C.nc, ∀ a < C.nc, ∀ b < C.nc, ∀ x y z, -1 ≤ x → x ≤ y → y ≤ z → z ≤ tm → 0 ≤ gram3 x y z → C.S g a b x y z + C.S a g b x z y + C.S b g a y z x ≤ 0) :
    Local d (∑ q ∈ range C.M, C.c q ^ 2) (fun r => C.k1 (pc r) r) fun a b c => C.K (pc a) (pc b) a b (hav a b c) := by
  intro n s x far sep
  --> n : ℕ;  s : Finset (Fin n);  x : Fin n → Space;  far : ∀ i ∈ s, d ≤ ‖x i‖
  --> sep : ∀ i ∈ s, ∀ j ∈ s, i ≠ j → d ≤ ‖x i - x j‖
  --> ⊢ 0 ≤ ∑ q ∈ range C.M, C.c q ^ 2 + ∑ i ∈ s, ((fun r => C.k1 (pc r) r) ‖x i‖ + ∑ j ∈ s.erase i, (fun a b c => C.K (pc a) (pc b) a b (hav a b c)) ‖x i‖ ‖x j‖ ‖x i - x j‖)
  have x0 := fun i hi => d0.trans_le (far i hi)
  --> x0 : ∀ i ∈ s, 0 < ‖x i‖
  let w := fun i g => C.w (pc ‖x i‖) g ‖x i‖
  let t := fun i j => hv (x i) (x j)
  have ts : ∀ i j, t i j = t j i := fun _ _ => hv_symm _ _
  have w0 : ∀ i ∈ s, ∀ g, 0 ≤ w i g := fun i hi g => by
    --> i : Fin n;  hi : i ∈ s;  g : ℕ  ⊢ 0 ≤ w i g
    simp only [w, Cert.w]; split_ifs with h
    --> h : pc ‖x i‖ = C.sp  ⊢ 0 ≤ (‖x i‖ - C.lo) ^ g * (C.hi - ‖x i‖) ^ (C.nw - g)
    · have := hp _ (far i hi) h; /-> this : C.lo ≤ ‖x i‖ ∧ ‖x i‖ ≤ C.hi -/ exact mul_nonneg (pow_nonneg (by linarith) _) (pow_nonneg (by linarith) _)
    --> h : ¬pc ‖x i‖ = C.sp  ⊢ 0 ≤ 0
    · rfl
  have ang : ∀ a b c, d ≤ a → C.lo ≤ a → a ≤ b → b ≤ C.hi → d ≤ c → hav a b c ≤ tm := fun a b c da la ab bh dc => by
    --> a b c : ℝ;  da : d ≤ a;  la : C.lo ≤ a;  ab : a ≤ b;  bh : b ≤ C.hi;  dc : d ≤ c  ⊢ hav a b c ≤ tm
    have a0 : 0 < a := by linarith
    have b0 : 0 < b := by linarith
    have : (a - C.hi) ^ 2 - d ^ 2 ≤ tm * (4 * a * C.hi) := by
      rcases le_total (a + C.lo - 2 * C.hi - 4 * tm * C.hi) 0 with h | h
      --> h : a + C.lo - 2 * C.hi - 4 * tm * C.hi ≤ 0
      · linarith [mul_nonneg (sub_nonneg.2 la) (neg_nonneg.2 h)]
      --> h : 0 ≤ a + C.lo - 2 * C.hi - 4 * tm * C.hi
      · linarith [mul_nonneg (sub_nonneg.2 (ab.trans bh)) (show 0 ≤ a - C.hi - 4 * tm * C.hi by linarith)]
    rw [hav, div_le_iff₀ (by positivity)]
    --> ⊢ (a - b) ^ 2 - c ^ 2 ≤ tm * (4 * a * b)
    linarith [pow_le_pow_left₀ d0.le dc 2, mul_nonneg (mul_nonneg (neg_nonneg.2 t0) a0.le) (sub_nonneg.2 bh), pow_le_pow_left₀ (sub_nonneg.2 ab) (sub_le_sub_right bh a) 2]
  let T := fun i j k => ∑ g ∈ range C.nc, ∑ a ∈ range C.nc, ∑ b ∈ range C.nc, w i g * (w j a * w k b) * C.S g a b (t i j) (t i k) (t j k)
  have h3 := triple_sum s T t (fun i j k => sum_congr rfl fun _ _ => sum_comm.trans (sum_congr rfl fun _ _ => sum_congr rfl fun _ _ => by rw [S_symm, ts j k]; ring)) ts
    fun i hi j hj k hk _ _ jk p q => by
      --> i : Fin n;  hi : i ∈ s;  j : Fin n;  hj : j ∈ s;  k : Fin n;  hk : k ∈ s;  x✝¹ : i ≠ j;  x✝ : i ≠ k
      --> jk : j ≠ k;  p : t i j ≤ t i k;  q : t i k ≤ t j k  ⊢ T i j k + T j i k + T k i j ≤ 0
      simp only [T, ts j i, ts k i, ts k j]
      --> ⊢ ∑ g ∈ range C.nc, ∑ a ∈ range C.nc, ∑ b ∈ range C.nc, w i g * (w j a * w k b) * C.S g a b (t i j) (t i k) (t j k) + ∑ x ∈ range C.nc, ∑ x_1 ∈ range C.nc, ∑ x_2 ∈ range C.nc, w j x * (w i x_1 * w k x_2) * C.S x x_1 x_2 (t i j) (t j k) (t i k) + ∑ x ∈ range C.nc, ∑ x_1 ∈ range C.nc, ∑ x_2 ∈ range C.nc, w k x * (w i x_1 * w j x_2) * C.S x x_1 x_2 (t i k) (t j k) (t i j) ≤ 0
      have e : ∀ f : ℕ → ℕ → ℕ → ℝ, ∑ b ∈ range C.nc, ∑ g ∈ range C.nc, ∑ a ∈ range C.nc, f g a b = ∑ g ∈ range C.nc, ∑ a ∈ range C.nc, ∑ b ∈ range C.nc, f g a b :=
        fun f => sum_comm.trans (sum_congr rfl fun _ _ => sum_comm)
      conv_lhs => arg 2; rw [e]
      --> ⊢ … + ∑ g ∈ range C.nc, ∑ a ∈ range C.nc, ∑ b ∈ range C.nc, w k b * (w i g * w j a) * C.S b g a (t i k) (t j k) (t i j) ≤ 0
      conv_lhs => arg 1; arg 2; rw [sum_comm]
      --> ⊢ … + ∑ y ∈ range C.nc, ∑ x ∈ range C.nc, ∑ x_1 ∈ range C.nc, w j x * (w i y * w k x_1) * C.S x y x_1 (t i j) (t j k) (t i k) + … ≤ 0
      simp only [← sum_add_distrib]
      --> ⊢ ∑ x ∈ range C.nc, ∑ x_1 ∈ range C.nc, ∑ x_2 ∈ range C.nc, (w i x * (w j x_1 * w k x_2) * C.S x x_1 x_2 (t i j) (t i k) (t j k) + w j x_1 * (w i x * w k x_2) * C.S x_1 x x_2 (t i j) (t j k) (t i k) + w k x_2 * (w i x * w j x_1) * C.S x_2 x x_1 (t i k) (t j k) (t i j)) ≤ 0
      refine sum_nonpos fun g hg => sum_nonpos fun a ha => sum_nonpos fun b hb => ?_
      --> g : ℕ;  hg : g ∈ range C.nc;  a : ℕ;  ha : a ∈ range C.nc;  b : ℕ;  hb : b ∈ range C.nc
      --> ⊢ w i g * (w j a * w k b) * C.S g a b (t i j) (t i k) (t j k) + w j a * (w i g * w k b) * C.S a g b (t i j) (t j k) (t i k) + w k b * (w i g * w j a) * C.S b g a (t i k) (t j k) (t i j) ≤ 0
      by_cases pj : pc ‖x j‖ = C.sp; swap; /-> pj : ¬pc ‖x j‖ = C.sp -/ · simp [w, Cert.w, pj]
      --> pj : pc ‖x j‖ = C.sp
      by_cases pk : pc ‖x k‖ = C.sp; swap; /-> pk : ¬pc ‖x k‖ = C.sp -/ · simp [w, Cert.w, pk]
      --> pk : pc ‖x k‖ = C.sp
      have bj := hp _ (far j hj) pj; have bk := hp _ (far k hk) pk
      --> bj : C.lo ≤ ‖x j‖ ∧ ‖x j‖ ≤ C.hi;  bk : C.lo ≤ ‖x k‖ ∧ ‖x k‖ ≤ C.hi
      have := hS g (mem_range.1 hg) a (mem_range.1 ha) b (mem_range.1 hb) (t i j) (t i k) (t j k) (hv_ge (x0 i hi) (x0 j hj)) p q
        ((le_total ‖x j‖ ‖x k‖).elim (fun h => ang _ _ _ (far j hj) bj.1 h bk.2 (sep j hj k hk jk)) fun h => (hav_symm _ _ _).trans_le (ang _ _ _ (far k hk) bk.1 h bj.2 (sep j hj k hk jk)))
        (gram3_nn (x0 i hi) (x0 j hj) (x0 k hk))
      --> this : C.S g a b (t i j) (t i k) (t j k) + C.S a g b (t i j) (t j k) (t i k) + C.S b g a (t i k) (t j k) (t i j) ≤ 0
      linarith [mul_le_mul_of_nonneg_left this (mul_nonneg (w0 i hi g) (mul_nonneg (w0 j hj a) (w0 k hk b)))]
  --> h3 : ∑ a ∈ s, ∑ b ∈ s.erase a, ∑ c ∈ (s.erase a).erase b, T a b c ≤ 0
  let H := fun i j => C.H (pc ‖x i‖) (pc ‖x j‖) ‖x i‖ ‖x j‖ (t i j)
  have tz : ∀ j, t j j = 0 := fun j => by simp [t, hv, hav]
  have h2 : 0 ≤ ∑ i ∈ s, (∑ g ∈ range C.nc, (∑ q ∈ range C.Q, C.cs g q ^ 2) * w i g + ∑ j ∈ s.erase i, (H i j + ∑ k ∈ (s.erase i).erase j, T i j k)) := sum_nonneg fun i hi => by
    --> i : Fin n;  hi : i ∈ s
    --> ⊢ 0 ≤ ∑ g ∈ range C.nc, (∑ q ∈ range C.Q, C.cs g q ^ 2) * w i g + ∑ j ∈ s.erase i, (H i j + ∑ k ∈ (s.erase i).erase j, T i j k)
    simp only [H, Cert.H, T, sum_comm (s := erase _ _) (t := range C.nc), ← sum_add_distrib]
    refine sum_nonneg fun g _ => ?_
    --> g : ℕ;  x✝ : g ∈ range C.nc
    --> ⊢ 0 ≤ … + ∑ y ∈ range C.nc, ∑ x_1 ∈ s.erase i, (C.w (pc ‖x i‖) g ‖x i‖ * C.w (pc ‖x x_1‖) y ‖x x_1‖ * ∑ q ∈ range C.Q, 2 * C.cs g q * C.P g 0 q y (t i x_1) + ∑ b ∈ range C.nc, C.w (pc ‖x i‖) g ‖x i‖ * (C.w (pc ‖x x_1‖) y ‖x x_1‖ * C.w (pc ‖x x_1‖) b ‖x x_1‖) * C.S g y b (t i x_1) (t i x_1) 0 + ∑ y_1 ∈ range C.nc, ∑ x ∈ (s.erase i).erase x_1, w i g * (w x_1 y * w x y_1) * C.S g y y_1 (t i x_1) (t i x) (t x_1 x))
    have := pole_pos (x0 i hi) C.G C.Q (C.cs g) (s.erase i) x (fun j hj => x0 j (mem_of_mem_erase hj)) fun m q j => ∑ a ∈ range C.nc, w j a * C.P g m q a (t i j)
    --> this : 0 ≤ ∑ q ∈ range C.Q, C.cs g q ^ 2 + ∑ i_1 ∈ s.erase i, (∑ q ∈ range C.Q, 2 * C.cs g q * ∑ a ∈ range C.nc, w i_1 a * C.P g 0 q a (t i i_1) + ∑ j ∈ s.erase i, ∑ m ∈ range (C.G + 1), ∑ q ∈ range C.Q, ((∑ a ∈ range C.nc, w i_1 a * C.P g m q a (t i i_1)) * ∑ a ∈ range C.nc, w j a * C.P g m q a (t i j)) * az m (hv (x i) (x i_1)) (hv (x i) (x j)) (hv (x i_1) (x j)))
    refine (mul_nonneg (w0 i hi g) this).trans_eq ?_
    --> ⊢ w i g * (∑ q ∈ range C.Q, C.cs g q ^ 2 + ∑ i_1 ∈ s.erase i, (∑ q ∈ range C.Q, 2 * C.cs g q * ∑ a ∈ range C.nc, w i_1 a * C.P g 0 q a (t i i_1) + ∑ j ∈ s.erase i, ∑ m ∈ range (C.G + 1), ∑ q ∈ range C.Q, ((∑ a ∈ range C.nc, w i_1 a * C.P g m q a (t i i_1)) * ∑ a ∈ range C.nc, w j a * C.P g m q a (t i j)) * az m (hv (x i) (x i_1)) (hv (x i) (x j)) (hv (x i_1) (x j)))) = …
    rw [mul_add, mul_comm, mul_sum, sum_comm (s := range C.nc)]
    refine congrArg _ (sum_congr rfl fun j hj => ?_)
    --> j : Fin n;  hj : j ∈ s.erase i  ⊢ (long)
    simp only [t, C.star_sum]
    rw [← add_sum_erase _ _ hj, show hv (x j) (x j) = 0 from tz j]
    simp only [mul_sum (range C.nc)]
    rw [sum_comm, sum_comm (s := erase _ _), ← sum_add_distrib, ← sum_add_distrib, mul_sum]
    refine sum_congr rfl fun a _ => ?_
    --> a : ℕ;  x✝ : a ∈ range C.nc  ⊢ (long)
    rw [sum_comm (s := erase _ _)]
    simp only [mul_add, mul_sum, add_assoc, w, mul_assoc, mul_left_comm (2:ℝ), mul_left_comm (C.cs _ _) (C.w _ _ _)]
  have h1 := kern_pos (L := C.L) (fun l hl => pd_all l (by omega)) C.M (fun l q r => ev1 C.n (C.U (pc r) l q) r) C.c s x x0
  --> h1 : 0 ≤ ∑ q ∈ range C.M, C.c q ^ 2 + ∑ i ∈ s, (∑ q ∈ range C.M, 2 * C.c q * ev1 C.n (C.U (pc ‖x i‖) 0 q) ‖x i‖ + ∑ j ∈ s, kern C.L C.M (fun l q r => ev1 C.n (C.U (pc r) l q) r) ‖x i‖ ‖x j‖ ‖x i - x j‖)
  rw [sum_congr rfl fun i (hi : i ∈ s) => by rw [← add_sum_erase s _ hi]] at h1
  --> h1 : 0 ≤ ∑ q ∈ range C.M, C.c q ^ 2 + ∑ i ∈ s, (… + (kern C.L C.M … ‖x i‖ ‖x i‖ ‖x i - x i‖ + ∑ x_1 ∈ s.erase i, kern C.L C.M (fun l q r => ev1 C.n (C.U (pc r) l q) r) ‖x i‖ ‖x x_1‖ ‖x i - x x_1‖))
  have hs : ∑ i ∈ s, ∑ j ∈ s.erase i, C.H (pc ‖x j‖) (pc ‖x i‖) ‖x j‖ ‖x i‖ (t i j) = ∑ i ∈ s, ∑ j ∈ s.erase i, H i j := by
    rw [sum_comm' (t' := s) (s' := s.erase) (by simp; /-> ⊢ ∀ (x y : Fin n), x ∈ s ∧ ¬y = x ∧ y ∈ s ↔ (¬x = y ∧ x ∈ s) ∧ y ∈ s -/ tauto)]
    --> ⊢ ∑ y ∈ s, ∑ x_1 ∈ s.erase y, C.H (pc ‖x y‖) (pc ‖x x_1‖) ‖x y‖ ‖x x_1‖ (t x_1 y) = ∑ i ∈ s, ∑ j ∈ s.erase i, H i j
    exact sum_congr rfl fun i _ => sum_congr rfl fun j _ => by rw [ts]
  simp only [t, hv] at tz
  --> tz : ∀ (j : Fin n), hav ‖x j‖ ‖x j‖ ‖x j - x j‖ = 0
  simp only [kern, tz, show ∀ l, leg l 0 = 1 by simp [leg, sum_range_succ'], mul_one, K, k1, sum_add_distrib, ← mul_sum _ _ (0.5:ℝ), H, t, hv, w] at h1 h2 hs ⊢
  --> hs : ∑ i ∈ s, ∑ j ∈ s.erase i, C.H (pc ‖x j‖) (pc ‖x i‖) ‖x j‖ ‖x i‖ (hav ‖x i‖ ‖x j‖ ‖x i - x j‖) = ∑ i ∈ s, ∑ j ∈ s.erase i, C.H (pc ‖x i‖) (pc ‖x j‖) ‖x i‖ ‖x j‖ (hav ‖x i‖ ‖x j‖ ‖x i - x j‖)
  --> h2 : 0 ≤ ∑ x_1 ∈ s, ∑ x_2 ∈ range C.nc, (∑ q ∈ range C.Q, C.cs x_2 q ^ 2) * C.w (pc ‖x x_1‖) x_2 ‖x x_1‖ + (∑ x_1 ∈ s, ∑ x_2 ∈ s.erase x_1, C.H (pc ‖x x_1‖) (pc ‖x x_2‖) ‖x x_1‖ ‖x x_2‖ (hav ‖x x_1‖ ‖x x_2‖ ‖x x_1 - x x_2‖) + ∑ x ∈ s, ∑ x_1 ∈ s.erase x, ∑ k ∈ (s.erase x).erase x_1, T x x_1 k)
  --> ⊢ (long)
  linarith

end Cert

lemma exists_piece (knot : ℕ → ℝ) (N : ℕ) : ∃ pc : ℝ → ℕ, Monotone pc ∧ (∀ r, pc r ≤ N) ∧ (∀ r ≥ knot 0, knot (pc r) ≤ r) ∧ ∀ r p, pc r < p → p ≤ N → r < knot p :=
  ⟨fun r => Nat.findGreatest (knot · ≤ r) N, fun _ _ h => Nat.findGreatest_mono_left (fun _ k => k.trans h) N, fun _ => Nat.findGreatest_le _,
    fun r h => Nat.findGreatest_spec (P := (knot · ≤ r)) N.zero_le h, fun r _ h k => lt_of_not_ge (Nat.findGreatest_is_greatest (P := (knot · ≤ r)) h k)⟩

end BH
end
noncomputable section
namespace BH
open Finset Filter Topology

/-! ## From the local inequalities to the energy of jellium -/

def tr {n : ℕ} (K : ℝ → ℝ → ℝ → ℝ) (X : Finset (Fin n)) (R : Fin n → Space) : ℝ :=
  ∑ a ∈ X, ∑ b ∈ X.erase a, ∑ c ∈ (X.erase a).erase b, K ‖R a - R b‖ ‖R a - R c‖ ‖R c - R b‖

def TriNeg (d : ℝ) (K : ℝ → ℝ → ℝ → ℝ) : Prop := (∀ a b c, K a b c = K b a c) ∧ ∀ a b c, d ≤ a → a ≤ b → b ≤ c → c ≤ a + b → K a b c + K a c b + K b c a ≤ 0

variable {n : ℕ} {X Y : Finset (Fin n)} {R : Fin n → Space} {d : ℝ}

lemma TriNeg.mono {K} (h : TriNeg d K) (hX : ∀ a ∈ X, ∀ b ∈ X, a ≠ b → d ≤ ‖R a - R b‖) (s : Y ⊆ X) : tr K X R ≤ tr K Y R := by
  have tri := triple_sum X (fun a b c => K ‖R a - R b‖ ‖R a - R c‖ ‖R c - R b‖ - if a ∈ Y ∧ b ∈ Y ∧ c ∈ Y then K ‖R a - R b‖ ‖R a - R c‖ ‖R c - R b‖ else 0)
    (fun a b => ‖R a - R b‖) (fun a b c => by rw [h.1, norm_sub_rev (R c)]; simp only [and_comm (a := b ∈ Y)]) (fun _ _ => norm_sub_rev _ _)
    fun a ha b hb c hc ab _ _ p q => by
      --> a : Fin n;  ha : a ∈ X;  b : Fin n;  hb : b ∈ X;  c : Fin n;  hc : c ∈ X;  ab : a ≠ b;  x✝¹ : a ≠ c
      --> x✝ : b ≠ c;  p : ‖R a - R b‖ ≤ ‖R a - R c‖;  q : ‖R a - R c‖ ≤ ‖R b - R c‖
      --> ⊢ (K ‖R a - R b‖ ‖R a - R c‖ ‖R c - R b‖ - if a ∈ Y ∧ b ∈ Y ∧ c ∈ Y then K ‖R a - R b‖ ‖R a - R c‖ ‖R c - R b‖ else 0) + (K ‖R b - R a‖ ‖R b - R c‖ ‖R c - R a‖ - if b ∈ Y ∧ a ∈ Y ∧ c ∈ Y then K ‖R b - R a‖ ‖R b - R c‖ ‖R c - R a‖ else 0) + (K ‖R c - R a‖ ‖R c - R b‖ ‖R b - R a‖ - if c ∈ Y ∧ a ∈ Y ∧ b ∈ Y then K ‖R c - R a‖ ‖R c - R b‖ ‖R b - R a‖ else 0) ≤ 0
      by_cases k : a ∈ Y ∧ b ∈ Y ∧ c ∈ Y
      --> k : a ∈ Y ∧ b ∈ Y ∧ c ∈ Y
      · simp [k]
      --> k : ¬(a ∈ Y ∧ b ∈ Y ∧ c ∈ Y)
      rw [if_neg k, if_neg (by tauto), if_neg (by tauto)]
      --> ⊢ … - 0 + (… - 0) + (… - 0) ≤ 0
      simp only [norm_sub_rev (R b) (R a), norm_sub_rev (R c), sub_zero]
      --> ⊢ K ‖R a - R b‖ ‖R a - R c‖ ‖R b - R c‖ + K ‖R a - R b‖ ‖R b - R c‖ ‖R a - R c‖ + K ‖R a - R c‖ ‖R b - R c‖ ‖R a - R b‖ ≤ 0
      exact h.2 _ _ _ (hX a ha b hb ab) p q (by simp only [← dist_eq_norm]; /-> ⊢ dist (R b) (R c) ≤ dist (R a) (R b) + dist (R a) (R c) -/ exact dist_triangle_left _ _ _)
  --> tri : ∑ a ∈ X, ∑ b ∈ X.erase a, ∑ c ∈ (X.erase a).erase b, (K ‖R a - R b‖ ‖R a - R c‖ ‖R c - R b‖ - if a ∈ Y ∧ b ∈ Y ∧ c ∈ Y then K ‖R a - R b‖ ‖R a - R c‖ ‖R c - R b‖ else 0) ≤ 0
  rw [show Y = X.filter (· ∈ Y) by ext a; /-> a : Fin n  ⊢ a ∈ Y ↔ a ∈ {x ∈ X | x ∈ Y} -/ simpa using @s a]
  --> ⊢ tr K X R ≤ tr K ({x ∈ X | x ∈ Y}) R
  simpa only [tr, ← filter_erase, sum_filter, ite_sum_zero, ite_and, sum_sub_distrib, sub_nonpos] using tri

lemma Local.sum {k₀ k K} (H : Local d k₀ k K) (hX : ∀ a ∈ X, ∀ b ∈ X, a ≠ b → d ≤ ‖R a - R b‖) : 0 ≤ k₀ * X.card + pr (fun y => k ‖y‖) X R + tr K X R := by
  have : 0 ≤ ∑ a ∈ X, (k₀ + ∑ b ∈ X.erase a, (k ‖R a - R b‖ + ∑ c ∈ (X.erase a).erase b, K ‖R a - R b‖ ‖R a - R c‖ ‖R c - R b‖)) := sum_nonneg fun a ha => by
    --> a : Fin n;  ha : a ∈ X
    --> ⊢ 0 ≤ k₀ + ∑ b ∈ X.erase a, (k ‖R a - R b‖ + ∑ c ∈ (X.erase a).erase b, K ‖R a - R b‖ ‖R a - R c‖ ‖R c - R b‖)
    have := H n (X.erase a) (fun b => R a - R b) fun b hb => hX a ha b (mem_of_mem_erase hb) (ne_of_mem_erase hb).symm
    --> this : (∀ i ∈ X.erase a, ∀ j ∈ X.erase a, i ≠ j → d ≤ ‖R a - R i - (R a - R j)‖) → 0 ≤ k₀ + ∑ i ∈ X.erase a, (k ‖R a - R i‖ + ∑ j ∈ (X.erase a).erase i, K ‖R a - R i‖ ‖R a - R j‖ ‖R a - R i - (R a - R j)‖)
    simp only [sub_sub_sub_cancel_left] at this
    --> this : (∀ i ∈ X.erase a, ∀ j ∈ X.erase a, i ≠ j → d ≤ ‖R j - R i‖) → 0 ≤ k₀ + ∑ x ∈ X.erase a, (k ‖R a - R x‖ + ∑ x_1 ∈ (X.erase a).erase x, K ‖R a - R x‖ ‖R a - R x_1‖ ‖R x_1 - R x‖)
    exact this fun b hb c hc ne => hX c (mem_of_mem_erase hc) b (mem_of_mem_erase hb) ne.symm
  simp only [sum_add_distrib, sum_const, nsmul_eq_mul] at this
  --> this : 0 ≤ ↑(#X) * k₀ + (∑ x ∈ X, ∑ x_1 ∈ X.erase x, k ‖R x - R x_1‖ + ∑ x ∈ X, ∑ x_1 ∈ X.erase x, ∑ c ∈ (X.erase x).erase x_1, K ‖R x - R x_1‖ ‖R x - R c‖ ‖R c - R x_1‖)
  rw [pr, tr]; /-> ⊢ 0 ≤ k₀ * ↑(#X) + ∑ a ∈ X, ∑ b ∈ X.erase a, k ‖R a - R b‖ + ∑ a ∈ X, ∑ b ∈ X.erase a, ∑ c ∈ (X.erase a).erase b, K ‖R a - R b‖ ‖R a - R c‖ ‖R c - R b‖ -/ linarith

lemma Low.lin {f : ℝ → ℝ} {A ε : ℝ} (L : Low (fun y => f ‖y‖) A) (ε0 : 0 < ε) (hA : ε < A) (ρ : ℝ) : ∀ᶠ s : ℝ in atTop, ∀ (n : ℕ) (X : Finset (Fin n)) (R : Fin n → Space),
    (∀ a ∈ X, ‖R a‖ < s) → (A - ε) * ρ * (2 * X.card - ρ * (vB * s ^ 3)) ≤ pr (fun y => f ‖y‖) X R + X.card * f 0 := by
  filter_upwards [L (A - ε) (by linarith), eventually_gt_atTop 0] with s l s0 n X R hR
  --> s : ℝ
  --> l : ∀ (n : ℕ) (X : Finset (Fin n)) (R : Fin n → Space), (∀ a ∈ X, ‖R a‖ < s) → (A - ε) * ↑(#X) ^ 2 / (vB * s ^ 3) ≤ ∑ a ∈ X, ∑ b ∈ X, f ‖R a - R b‖
  --> s0 : 0 < s;  n : ℕ;  X : Finset (Fin n);  R : Fin n → Space;  hR : ∀ a ∈ X, ‖R a‖ < s
  have a := l n X R hR
  --> a : (A - ε) * ↑(#X) ^ 2 / (vB * s ^ 3) ≤ ∑ a ∈ X, ∑ b ∈ X, f ‖R a - R b‖
  have V0 : 0 < vB * s ^ 3 := mul_pos vB_pos (by positivity)
  generalize vB * s ^ 3 = V at *
  --> V : ℝ
  --> l : ∀ (n : ℕ) (X : Finset (Fin n)) (R : Fin n → Space), (∀ a ∈ X, ‖R a‖ < s) → (A - ε) * ↑(#X) ^ 2 / V ≤ ∑ a ∈ X, ∑ b ∈ X, f ‖R a - R b‖
  --> a : (A - ε) * ↑(#X) ^ 2 / V ≤ ∑ a ∈ X, ∑ b ∈ X, f ‖R a - R b‖;  V0 : 0 < V
  --> ⊢ (A - ε) * ρ * (2 * ↑(#X) - ρ * V) ≤ pr (fun y => f ‖y‖) X R + ↑(#X) * f 0
  rw [pr_full (fun y => f ‖y‖), norm_zero] at a
  --> a : (A - ε) * ↑(#X) ^ 2 / V ≤ pr (fun y => f ‖y‖) X R + ↑(#X) * f 0
  refine le_trans ((le_add_of_nonneg_right (mul_nonneg (sub_pos.2 hA).le (show 0 ≤ (X.card - ρ * V) ^ 2 / V by positivity))).trans_eq ?_) a
  --> ⊢ (A - ε) * ρ * (2 * ↑(#X) - ρ * V) + (A - ε) * ((↑(#X) - ρ * V) ^ 2 / V) = (A - ε) * ↑(#X) ^ 2 / V
  field_simp; /-> ⊢ (A - ε) * (ρ * V * (2 * ↑(#X) - ρ * V) + (↑(#X) - ρ * V) ^ 2) = (A - ε) * ↑(#X) ^ 2 -/ ring

/-- Three stages: a two-point bound gives the hard core `d₀`, a three-point bound widens it to `d₁`, and the last bound uses that. -/
theorem jb_stages {δ x d₀ d₁ μ₀ μ₁ a₀ b₀ C : ℝ} {f : ℕ → ℝ → ℝ} {A : ℕ → ℝ} {ka kb Ka Kb} (δ0 : 0 < δ) (x0 : 0 < x) (L : ∀ i, Low (fun y => f i ‖y‖) (A i)) (A0 : ∀ i < 3, 0 < A i)
    (La : Local d₀ a₀ ka Ka) (Lb : Local d₁ b₀ kb Kb) (Ta : TriNeg d₀ Ka) (Tb : TriNeg d₁ fun a b c => Ka a b c + Kb a b c) (m0 : 0 ≤ μ₀) (m1 : 0 ≤ μ₁)
    (h0 : ∀ y ≠ 0, ‖y‖ ≤ d₀ → f 0 ‖y‖ + μ₀ ≤ Yf δ y) (h0' : ∀ y ≠ 0, d₀ ≤ ‖y‖ → f 0 ‖y‖ ≤ Yf δ y)
    (h1 : ∀ y ≠ 0, d₀ ≤ ‖y‖ → ‖y‖ ≤ d₁ → f 0 ‖y‖ + f 1 ‖y‖ + ka ‖y‖ + μ₁ ≤ Yf δ y) (h1' : ∀ y ≠ 0, d₁ ≤ ‖y‖ → f 0 ‖y‖ + f 1 ‖y‖ + ka ‖y‖ ≤ Yf δ y)
    (h2 : ∀ y ≠ 0, d₁ ≤ ‖y‖ → f 0 ‖y‖ + f 1 ‖y‖ + f 2 ‖y‖ + ka ‖y‖ + kb ‖y‖ ≤ Yf δ y)
    (hμ₁ : 2 * A 2 * x ^ 3 - f 2 0 - b₀ ≤ 2 * μ₁) (hμ₀ : 2 * A 1 * x ^ 3 - f 1 0 - a₀ + 2 * μ₁ ≤ 2 * μ₀)
    (hC : x ^ 3 / δ ^ 2 + 2 * δ - 2 * C * x < (A 0 + A 1 + A 2) * x ^ 3 - (f 0 0 + f 1 0 + f 2 0) - a₀ - b₀) : JB C := by
  obtain ⟨ε, hε, ε0, ε1⟩ := (((((by fun_prop : Continuous fun ε : ℝ => x ^ 3 / δ ^ 2 + 2 * δ - 2 * C * x + 3 * ε * x ^ 3).tendsto 0).eventually_lt_const
    (lt_of_eq_of_lt (by simp) hC)).filter_mono nhdsWithin_le_nhds).and (Ioo_mem_nhdsGT (lt_min (A0 0 (by simp)) (lt_min (A0 1 (by simp)) (A0 2 (by simp)))))).exists
  --> ε : ℝ
  --> hε : x ^ 3 / δ ^ 2 + 2 * δ - 2 * C * x + 3 * ε * x ^ 3 < (A 0 + A 1 + A 2) * x ^ 3 - (f 0 0 + f 1 0 + f 2 0) - a₀ - b₀
  --> ε0 : 0 < ε;  ε1 : ε < min (A 0) (min (A 1) (A 2))
  simp only [lt_min_iff] at ε1
  --> ε1 : ε < A 0 ∧ ε < A 1 ∧ ε < A 2
  refine ⟨δ, δ0, x, x0, ?_⟩
  --> ⊢ ∀ᶠ (s : ℝ) in atTop, ∀ (n : ℕ) (X : Finset (Fin n)) (R : Fin n → Space), Function.Injective R → (∀ a ∈ X, ‖R a‖ < s) → ↑(#X) = x ^ 3 * (vB * s ^ 3) → ↑(#X) * (x ^ 3 / δ ^ 2 + 2 * δ - 2 * C * x) ≤ pr (Yf δ) X R
  filter_upwards [(L 0).lin ε0 ε1.1 (x ^ 3), (L 1).lin ε0 ε1.2.1 (x ^ 3), (L 2).lin ε0 ε1.2.2 (x ^ 3)] with s l0 l1 l2 n X R inj hR hX
  --> s : ℝ
  --> l0 : ∀ (n : ℕ) (X : Finset (Fin n)) (R : Fin n → Space), (∀ a ∈ X, ‖R a‖ < s) → (A 0 - ε) * x ^ 3 * (2 * ↑(#X) - x ^ 3 * (vB * s ^ 3)) ≤ pr (fun y => f 0 ‖y‖) X R + ↑(#X) * f 0 0
  --> l1 : ∀ (n : ℕ) (X : Finset (Fin n)) (R : Fin n → Space), (∀ a ∈ X, ‖R a‖ < s) → (A 1 - ε) * x ^ 3 * (2 * ↑(#X) - x ^ 3 * (vB * s ^ 3)) ≤ pr (fun y => f 1 ‖y‖) X R + ↑(#X) * f 1 0
  --> l2 : ∀ (n : ℕ) (X : Finset (Fin n)) (R : Fin n → Space), (∀ a ∈ X, ‖R a‖ < s) → (A 2 - ε) * x ^ 3 * (2 * ↑(#X) - x ^ 3 * (vB * s ^ 3)) ≤ pr (fun y => f 2 ‖y‖) X R + ↑(#X) * f 2 0
  --> n : ℕ;  X : Finset (Fin n);  R : Fin n → Space;  inj : Function.Injective R;  hR : ∀ a ∈ X, ‖R a‖ < s
  --> hX : ↑(#X) = x ^ 3 * (vB * s ^ 3)
  have p : 0 < ε * x ^ 3 := by positivity
  obtain ⟨Y, sY, hY, e1⟩ := hard_core (φ := fun y => Yf δ y - f 0 ‖y‖) (d := d₀) (μ := μ₀) (ν := 2 * (A 1 + A 2 - 2 * ε) * x ^ 3 - f 1 0 - f 2 0 - a₀ - b₀) (fun x y => by simp only [Yf, ga, norm_sub_rev x y])
    (fun y hy => (le_total ‖y‖ d₀).elim (fun l => by linarith [h0 y hy l]) fun l => by linarith [h0' y hy l]) (fun y hy l => by linarith [h0 y hy l.le]) (by linarith) inj X
  --> Y : Finset (Fin n);  sY : Y ⊆ X;  hY : ∀ a ∈ Y, ∀ b ∈ Y, a ≠ b → d₀ ≤ ‖R a - R b‖
  --> e1 : pr (fun y => Yf δ y - f 0 ‖y‖) Y R - (2 * (A 1 + A 2 - 2 * ε) * x ^ 3 - f 1 0 - f 2 0 - a₀ - b₀) * ↑(#Y) ≤ pr (fun y => Yf δ y - f 0 ‖y‖) X R - (2 * (A 1 + A 2 - 2 * ε) * x ^ 3 - f 1 0 - f 2 0 - a₀ - b₀) * ↑(#X)
  obtain ⟨W, sW, hW, e2⟩ := hard_core (φ := fun y => if d₀ ≤ ‖y‖ then Yf δ y - f 0 ‖y‖ - f 1 ‖y‖ - ka ‖y‖ else μ₁) (d := d₁) (μ := μ₁) (ν := 2 * (A 2 - ε) * x ^ 3 - f 2 0 - b₀) (fun x y => by simp only [Yf, ga, norm_sub_rev x y])
    (fun y hy => by split_ifs with k; /-> y : Space;  hy : y ≠ 0;  k : d₀ ≤ ‖y‖  ⊢ 0 ≤ Yf δ y - f 0 ‖y‖ - f 1 ‖y‖ - ka ‖y‖ -/ exacts [(le_total ‖y‖ d₁).elim (fun l => by linarith [h1 y hy k l]) fun l => by linarith [h1' y hy l], m1])
    (fun y hy l => by split_ifs with k; exacts [by linarith [h1 y hy k l.le], le_rfl]) (by linarith) inj Y
  --> W : Finset (Fin n);  sW : W ⊆ Y;  hW : ∀ a ∈ W, ∀ b ∈ W, a ≠ b → d₁ ≤ ‖R a - R b‖
  --> e2 : pr (fun y => if d₀ ≤ ‖y‖ then Yf δ y - f 0 ‖y‖ - f 1 ‖y‖ - ka ‖y‖ else μ₁) W R - (2 * (A 2 - ε) * x ^ 3 - f 2 0 - b₀) * ↑(#W) ≤ pr (fun y => if d₀ ≤ ‖y‖ then Yf δ y - f 0 ‖y‖ - f 1 ‖y‖ - ka ‖y‖ else μ₁) Y R - (2 * (A 2 - ε) * x ^ 3 - f 2 0 - b₀) * ↑(#Y)
  have cg : ∀ S ⊆ Y, ∀ φ : Space → ℝ, pr (fun y => if d₀ ≤ ‖y‖ then φ y else μ₁) S R = pr φ S R := fun S h φ =>
    sum_congr rfl fun a ha => sum_congr rfl fun b hb => if_pos (hY a (h ha) b (h (mem_of_mem_erase hb)) (ne_of_mem_erase hb).symm)
  rw [cg _ sW, cg _ subset_rfl] at e2
  --> e2 : pr (fun y => Yf δ y - f 0 ‖y‖ - f 1 ‖y‖ - ka ‖y‖) W R - … ≤ pr (fun y => Yf δ y - f 0 ‖y‖ - f 1 ‖y‖ - ka ‖y‖) Y R - …
  have e3 : pr (fun y => f 0 ‖y‖ + f 1 ‖y‖ + f 2 ‖y‖ + ka ‖y‖ + kb ‖y‖) W R ≤ pr (Yf δ) W R := sum_le_sum fun a ha => sum_le_sum fun b hb =>
    h2 _ (sub_ne_zero.2 (inj.ne (ne_of_mem_erase hb).symm)) (hW a ha b (mem_of_mem_erase hb) (ne_of_mem_erase hb).symm)
  have a0 := l0 n X R hR
  --> a0 : (A 0 - ε) * x ^ 3 * (2 * ↑(#X) - x ^ 3 * (vB * s ^ 3)) ≤ pr (fun y => f 0 ‖y‖) X R + ↑(#X) * f 0 0
  have a1 := l1 n Y R fun a ha => hR a (sY ha)
  --> a1 : (A 1 - ε) * x ^ 3 * (2 * ↑(#Y) - x ^ 3 * (vB * s ^ 3)) ≤ pr (fun y => f 1 ‖y‖) Y R + ↑(#Y) * f 1 0
  have a2 := l2 n W R fun a ha => hR a (sY (sW ha))
  --> a2 : (A 2 - ε) * x ^ 3 * (2 * ↑(#W) - x ^ 3 * (vB * s ^ 3)) ≤ pr (fun y => f 2 ‖y‖) W R + ↑(#W) * f 2 0
  have b1 := La.sum hY
  --> b1 : 0 ≤ a₀ * ↑(#Y) + pr (fun y => ka ‖y‖) Y R + tr Ka Y R
  have b2 := Lb.sum hW
  --> b2 : 0 ≤ b₀ * ↑(#W) + pr (fun y => kb ‖y‖) W R + tr Kb W R
  have c1 := Ta.mono hY sW
  --> c1 : tr Ka Y R ≤ tr Ka W R
  have c2 := Tb.mono hW (empty_subset _)
  --> c2 : tr (fun a b c => Ka a b c + Kb a b c) W R ≤ tr (fun a b c => Ka a b c + Kb a b c) ∅ R
  simp only [pr, tr, sum_sub_distrib, sum_add_distrib, sum_empty, ← hX] at a0 a1 a2 b1 b2 c1 c2 e1 e2 e3 ⊢
  --> c1 : ∑ a ∈ Y, ∑ b ∈ Y.erase a, ∑ c ∈ (Y.erase a).erase b, Ka ‖R a - R b‖ ‖R a - R c‖ ‖R c - R b‖ ≤ ∑ a ∈ W, ∑ b ∈ W.erase a, ∑ c ∈ (W.erase a).erase b, Ka ‖R a - R b‖ ‖R a - R c‖ ‖R c - R b‖
  --> a0 : (A 0 - ε) * x ^ 3 * (2 * ↑(#X) - ↑(#X)) ≤ ∑ x ∈ X, ∑ x_1 ∈ X.erase x, f 0 ‖R x - R x_1‖ + ↑(#X) * f 0 0
  --> a1 : (A 1 - ε) * x ^ 3 * (2 * ↑(#Y) - ↑(#X)) ≤ ∑ x ∈ Y, ∑ x_1 ∈ Y.erase x, f 1 ‖R x - R x_1‖ + ↑(#Y) * f 1 0
  --> a2 : (A 2 - ε) * x ^ 3 * (2 * ↑(#W) - ↑(#X)) ≤ ∑ x ∈ W, ∑ x_1 ∈ W.erase x, f 2 ‖R x - R x_1‖ + ↑(#W) * f 2 0
  --> b1 : 0 ≤ a₀ * ↑(#Y) + ∑ x ∈ Y, ∑ x_1 ∈ Y.erase x, ka ‖R x - R x_1‖ + ∑ a ∈ Y, ∑ b ∈ Y.erase a, ∑ c ∈ (Y.erase a).erase b, Ka ‖R a - R b‖ ‖R a - R c‖ ‖R c - R b‖
  --> b2 : 0 ≤ b₀ * ↑(#W) + ∑ x ∈ W, ∑ x_1 ∈ W.erase x, kb ‖R x - R x_1‖ + ∑ a ∈ W, ∑ b ∈ W.erase a, ∑ c ∈ (W.erase a).erase b, Kb ‖R a - R b‖ ‖R a - R c‖ ‖R c - R b‖
  --> c2 : ∑ x ∈ W, ∑ x_1 ∈ W.erase x, ∑ x_2 ∈ (W.erase x).erase x_1, Ka ‖R x - R x_1‖ ‖R x - R x_2‖ ‖R x_2 - R x_1‖ + ∑ x ∈ W, ∑ x_1 ∈ W.erase x, ∑ x_2 ∈ (W.erase x).erase x_1, Kb ‖R x - R x_1‖ ‖R x - R x_2‖ ‖R x_2 - R x_1‖ ≤ 0 + 0
  --> e1 : ∑ x ∈ Y, ∑ x_1 ∈ Y.erase x, Yf δ (R x - R x_1) - ∑ x ∈ Y, ∑ x_1 ∈ Y.erase x, f 0 ‖R x - R x_1‖ - … ≤ ∑ x ∈ X, ∑ x_1 ∈ X.erase x, Yf δ (R x - R x_1) - ∑ x ∈ X, ∑ x_1 ∈ X.erase x, f 0 ‖R x - R x_1‖ - …
  --> e2 : ∑ x ∈ W, ∑ x_1 ∈ W.erase x, Yf δ (R x - R x_1) - ∑ x ∈ W, ∑ x_1 ∈ W.erase x, f 0 ‖R x - R x_1‖ - ∑ x ∈ W, ∑ x_1 ∈ W.erase x, f 1 ‖R x - R x_1‖ - ∑ x ∈ W, ∑ x_1 ∈ W.erase x, ka ‖R x - R x_1‖ - … ≤ ∑ x ∈ Y, ∑ x_1 ∈ Y.erase x, Yf δ (R x - R x_1) - ∑ x ∈ Y, ∑ x_1 ∈ Y.erase x, f 0 ‖R x - R x_1‖ - ∑ x ∈ Y, ∑ x_1 ∈ Y.erase x, f 1 ‖R x - R x_1‖ - ∑ x ∈ Y, ∑ x_1 ∈ Y.erase x, ka ‖R x - R x_1‖ - …
  --> e3 : ∑ x ∈ W, ∑ x_1 ∈ W.erase x, f 0 ‖R x - R x_1‖ + ∑ x ∈ W, ∑ x_1 ∈ W.erase x, f 1 ‖R x - R x_1‖ + ∑ x ∈ W, ∑ x_1 ∈ W.erase x, f 2 ‖R x - R x_1‖ + ∑ x ∈ W, ∑ x_1 ∈ W.erase x, ka ‖R x - R x_1‖ + ∑ x ∈ W, ∑ x_1 ∈ W.erase x, kb ‖R x - R x_1‖ ≤ ∑ a ∈ W, ∑ b ∈ W.erase a, Yf δ (R a - R b)
  --> ⊢ ↑(#X) * (x ^ 3 / δ ^ 2 + 2 * δ - 2 * C * x) ≤ ∑ a ∈ X, ∑ b ∈ X.erase a, Yf δ (R a - R b)
  linarith [mul_le_mul_of_nonneg_left hε.le (Nat.cast_nonneg X.card)]

end BH
end
noncomputable section
namespace BH
open Finset

/-! ## Reading the numerical facts -/

theorem facts_gn (F : Facts) : GNI Numerics.gG := by
  obtain ⟨h0, S0, PK, wK, wl, P0, band, β0, cv, val, hG⟩ := F.1
  --> h0 : 0 < Numerics.gstep;  S0 : 0 < Numerics.gS;  PK : Numerics.press Numerics.gK = 0
  --> wK : 0 < Numerics.level Numerics.gK;  wl : Numerics.level Numerics.gK ^ 2 ≤ Numerics.glam
  --> P0 : ∀ k < Numerics.gK + 1, 0 ≤ Numerics.press k
  --> band : ∀ k < Numerics.gK, 0 < Numerics.band (k / Numerics.gF) (Numerics.level k) (Numerics.level (k + 1)) (Numerics.weight k) (Numerics.press k) (Numerics.press (k + 1))
  --> β0 : ∀ j < Numerics.gJ, 0 < Numerics.gbeta j
  --> cv : ∀ i < Numerics.gN, ∀ j < Numerics.gJ, Numerics.gicpt i + Numerics.gkappa j ≤ min (Numerics.gbot i * (Numerics.gbeta j - Numerics.gtilt i)) (Numerics.gtop i * (Numerics.gbeta j - Numerics.gtilt i))
  --> val : Numerics.gS ≤ ∑ j ∈ range (Numerics.gJ * Numerics.gF), (((↑j + 1) * Numerics.gstep) ^ 3 - (↑j * Numerics.gstep) ^ 3) / Numerics.gbeta (j / Numerics.gF) ^ 3 * (Numerics.gkappa (j / Numerics.gF) - ((↑j + 1) * Numerics.gstep) ^ 2)
  --> hG : Numerics.glam + 262144 / Numerics.level 0 ^ 10 + 4 / (27 * (Real.pi * 4 / 3) ^ 2 * Numerics.gS ^ 2) ≤ Numerics.gG
  simp only [Numerics.band, lt_min_iff, sub_pos] at band
  have dv : ∀ {k n : ℕ}, k < n * Numerics.gF → k / Numerics.gF < n := fun h => Nat.div_lt_of_lt_mul (by rwa [mul_comm])
  refine fun ρ D => (gni_of_transport (K := Numerics.gK) (J := Numerics.gJ * Numerics.gF) (w := Numerics.level) (η := Numerics.weight) (P := Numerics.press)
    (β := fun j => Numerics.gbeta (j / Numerics.gF)) (κ := fun j => Numerics.gkappa (j / Numerics.gF))
    ⟨h0, S0, fun k hk => (band k hk).1.2.1, fun k hk => P0 _ (by omega), PK, P0 _ (by omega), fun k hk => (band k hk).1.2.2.le, fun j hj => β0 _ (dv hj), fun k hk j hj => ?_, val⟩
    wK wl (fun k hk => ⟨(band k hk).1.1.1, (band k hk).1.1.2.le⟩) ρ D).trans hG
  --> ρ : Space → ℝ;  D : Dens ρ;  k : ℕ;  hk : k < Numerics.gK;  j : ℕ;  hj : j < Numerics.gJ * Numerics.gF
  --> ⊢ Numerics.level k ^ 8 - Numerics.glam * Numerics.level (k + 1) ^ 6 + Numerics.weight k ^ 6 * Numerics.gkappa (j / Numerics.gF) ≤ Numerics.press (k + 1) * Numerics.weight k ^ 2 * Numerics.gbeta (j / Numerics.gF)
  obtain ⟨⟨-, η0, -⟩, ⟨a, b⟩, c⟩ := band k hk
  --> η0 : 0 < Numerics.weight k
  --> c : (Numerics.level k ^ 8 - Numerics.glam * Numerics.level (k + 1) ^ 6) / Numerics.weight k ^ 6 < Numerics.gtilt (k / Numerics.gF) * (Numerics.press (k + 1) / Numerics.weight k ^ 4) + Numerics.gicpt (k / Numerics.gF)
  --> a : Numerics.gbot (k / Numerics.gF) < Numerics.press (k + 1) / Numerics.weight k ^ 4
  --> b : Numerics.press (k + 1) / Numerics.weight k ^ 4 < Numerics.gtop (k / Numerics.gF)
  have d := le_min_iff.1 (cv _ (dv hk) _ (dv hj))
  --> d : Numerics.gicpt (k / Numerics.gF) + Numerics.gkappa (j / Numerics.gF) ≤ Numerics.gbot (k / Numerics.gF) * (Numerics.gbeta (j / Numerics.gF) - Numerics.gtilt (k / Numerics.gF)) ∧ Numerics.gicpt (k / Numerics.gF) + Numerics.gkappa (j / Numerics.gF) ≤ Numerics.gtop (k / Numerics.gF) * (Numerics.gbeta (j / Numerics.gF) - Numerics.gtilt (k / Numerics.gF))
  have key : ∀ η P W bot top tilt i κ β : ℝ, 0 < η → bot < P / η ^ 4 → P / η ^ 4 < top → W / η ^ 6 < tilt * (P / η ^ 4) + i →
      i + κ ≤ bot * (β - tilt) ∧ i + κ ≤ top * (β - tilt) → W + η ^ 6 * κ ≤ P * η ^ 2 * β := fun η P W bot top tilt i κ β η0 a b c d => by
    --> η P W bot top tilt i κ β : ℝ;  η0 : 0 < η;  a : bot < P / η ^ 4;  b : P / η ^ 4 < top
    --> c : W / η ^ 6 < tilt * (P / η ^ 4) + i;  d : i + κ ≤ bot * (β - tilt) ∧ i + κ ≤ top * (β - tilt)
    --> ⊢ W + η ^ 6 * κ ≤ P * η ^ 2 * β
    have : W / η ^ 6 + κ ≤ P / η ^ 4 * β := by rcases le_total β tilt with h | h <;> nlinarith
    field_simp at this; /-> this : W + η ^ 6 * κ ≤ η ^ 2 * P * β -/ linarith
  exact key _ _ _ _ _ _ _ _ _ η0 a b c d

def cert : Cert := ⟨Numerics.jL, Numerics.jn, Numerics.jM, Numerics.colours, Numerics.jw, Numerics.jG, Numerics.jQ, Numerics.shell, Numerics.inner, Numerics.outer, Numerics.U, Numerics.jc, Numerics.polar, Numerics.jcs, Numerics.az⟩
def first : Cert := ⟨Numerics.jL1, Numerics.jn, Numerics.jM1, 0, Numerics.jw, 0, 0, Numerics.pieces + 1, 0, 0, Numerics.U1, Numerics.jc1, Numerics.polar, Numerics.jcs, Numerics.az⟩

open Lean Elab Tactic Meta in
/-- `rfl`, leaving the comparison of the two sides to the kernel. -/
elab "kernel_rfl" : tactic => withMainContext do
  let g ← getMainGoal
  g.assign (← mkEqRefl (← instantiateMVars (← g.getType)).appArg!)

lemma root_eq (s a b c κ D) : Numerics.root s a b c κ D = root Numerics.up κ D (Numerics.raw s a b c) := by kernel_rfl
lemma boxes_eq (s a b c κ D) : Numerics.boxes s a b c κ D = boxes (root Numerics.up κ D (Numerics.raw s a b c)) := by rw [← root_eq]; /-> ⊢ Numerics.boxes s a b c κ D = boxes (Numerics.root s a b c κ D) -/ rfl
lemma star_eq : Numerics.star = cert.Sc := rfl
lemma cornerOf_eq (s L a b) : Numerics.cornerOf s L a b = corner L Numerics.jn fun m i j => (first.Kc a b i j m + s * cert.Kc a b i j m) / 4 ^ m := rfl
lemma piece_eq (s a p lo hi n i) : Numerics.piece s a p lo hi n i = slack Numerics.delta Numerics.jg (Numerics.both s) Numerics.fb Numerics.fB (2 * Numerics.jn)
    (fun k => (if k = 0 then a else 0) + (first.k1c p k + (s - 1 : ℕ) * cert.k1c p k)) (mid lo hi n i) ((hi - lo) / (2 * n)) := rfl

lemma cert_ok (F : Facts) : cert.OK := ⟨fun m i j k => by change Numerics.az m i j k = _; rw [Numerics.az]; rfl, F.2.2.1.1, F.2.2.1.2.1⟩
lemma first_ok (F : Facts) : first.OK := ⟨(cert_ok F).T, Nat.zero_le _, (cert_ok F).nw⟩

lemma cornerOf_ev (F : Facts) (t s p q) {x y : ℝ} (x0 : 0 < x) (y0 : 0 < y) (z) (h1 : Numerics.jL1 ≤ Numerics.order s) (h2 : t = 0 ∨ Numerics.jL ≤ Numerics.order s ∧ (p = Numerics.shell → q = Numerics.shell → 2 * Numerics.jG ≤ Numerics.order s)) :
    ev3 (Numerics.size s) (Numerics.size s) (Numerics.size s) (Numerics.cornerOf t (Numerics.order s) p q) x y z = (x * y * z) ^ Numerics.order s * (first.K p q x y (hav x y z) + t * cert.K p q x y (hav x y z)) := by
  rw [cornerOf_eq, corner_hav (by simp only [Numerics.size]; omega) (by simp only [Numerics.size]; omega) (fun i j m => first.Kc p q i j m + t * cert.Kc p q i j m) x0 y0, ev3_add, ev3_smul,
    ← (first_ok F).Kc_eq h1 fun _ _ => Nat.zero_le _]
  --> ⊢ (x * y * z) ^ Numerics.order s * (ev3 Numerics.jn Numerics.jn (Numerics.order s + 1) (first.Kc p q) x y (hav x y z) + ↑t * ev3 Numerics.jn Numerics.jn (Numerics.order s + 1) (cert.Kc p q) x y (hav x y z)) = (x * y * z) ^ Numerics.order s * (ev3 first.n first.n (Numerics.order s + 1) (first.Kc p q) x y (hav x y z) + ↑t * cert.K p q x y (hav x y z))
  rcases h2 with rfl | h2
  --> ⊢ (x * y * z) ^ Numerics.order s * (… + ↑0 * …) = (x * y * z) ^ Numerics.order s * (… + ↑0 * cert.K p q x y (hav x y z))
  · simp only [Nat.cast_zero, zero_mul]; /-> ⊢ (x * y * z) ^ Numerics.order s * (… + 0) = (x * y * z) ^ Numerics.order s * (… + 0) -/ rfl
  --> h2 : Numerics.jL ≤ Numerics.order s ∧ (p = Numerics.shell → q = Numerics.shell → 2 * Numerics.jG ≤ Numerics.order s)
  · rw [← (cert_ok F).Kc_eq h2.1 h2.2]; /-> ⊢ … = (x * y * z) ^ Numerics.order s * (… + ↑t * ev3 cert.n cert.n (Numerics.order s + 1) (cert.Kc p q) x y (hav x y z)) -/ rfl

lemma ev3_three (D) (f g h : ℕ → ℕ → ℕ → ℝ) (x y z) : ev3 D D D (fun i j k => f i j k + g i k j + h j k i) x y z = ev3 D D D f x y z + ev3 D D D g x z y + ev3 D D D h y z x := by
  rw [ev3_add, ev3_add, ev3_swap _ _ _ (fun i j k => g i k j), ev3_rot _ _ _ (fun i j k => h j k i)]

lemma facts_sphere (F : Facts) : ∀ g < cert.nc, ∀ a < cert.nc, ∀ b < cert.nc, ∀ x y z, -1 ≤ x → x ≤ y → y ≤ z → z ≤ Numerics.tmax → 0 ≤ gram3 x y z →
    cert.S g a b x y z + cert.S a g b x z y + cert.S b g a y z x ≤ 0 := by
  intro g hg a ha b hb x y z h1 h2 h3 h4 h5
  --> g : ℕ;  hg : g < cert.nc;  a : ℕ;  ha : a < cert.nc;  b : ℕ;  hb : b < cert.nc;  x y z : ℝ
  --> h1 : -1 ≤ x;  h2 : x ≤ y;  h3 : y ≤ z;  h4 : z ≤ Numerics.tmax;  h5 : 0 ≤ gram3 x y z
  have := boxes_sound (up := Numerics.up) (D := Numerics.sD) (c := Numerics.raw 2 g a b) (A := 2) (B := 2) (C := 2) zero_le_one (le_max_left _ _) (by simp) (by simp) (by simp) (fun p hp => by
    --> p : ℕ;  hp : p < 432
    --> ⊢ boxes (root Numerics.up 1 Numerics.sD (Numerics.raw 2 g a b)) (-1) Numerics.tmax (-1) Numerics.tmax (-1) Numerics.tmax 2 2 2 p = 0
    obtain ⟨p, hp, rfl, rfl⟩ := unflat hb hp
    --> hp✝ : p < cert.nc * 432;  hb : p % cert.nc < cert.nc;  hp : p / cert.nc < 432
    --> ⊢ boxes (root Numerics.up 1 Numerics.sD (Numerics.raw 2 g a (p % cert.nc))) (-1) Numerics.tmax (-1) Numerics.tmax (-1) Numerics.tmax 2 2 2 (p / cert.nc) = 0
    obtain ⟨p, hp, rfl, rfl⟩ := unflat ha ‹p < _›
    --> hp✝¹ : p < cert.nc * (cert.nc * 432);  ha : p % cert.nc < cert.nc;  hp✝ : p / cert.nc < cert.nc * 432
    --> hb : p / cert.nc % cert.nc < cert.nc;  hp : p / cert.nc / cert.nc < 432
    --> ⊢ boxes (root Numerics.up 1 Numerics.sD (Numerics.raw 2 g (p % cert.nc) (p / cert.nc % cert.nc))) (-1) Numerics.tmax (-1) Numerics.tmax (-1) Numerics.tmax 2 2 2 (p / cert.nc / cert.nc) = 0
    obtain ⟨p, hp, rfl, rfl⟩ := unflat hg ‹p < _›
    --> hp✝² : p < cert.nc * (cert.nc * (cert.nc * 432));  hg : p % cert.nc < cert.nc
    --> hp✝¹ : p / cert.nc < cert.nc * (cert.nc * 432);  ha : p / cert.nc % cert.nc < cert.nc
    --> hp✝ : p / cert.nc / cert.nc < cert.nc * 432;  hb : p / cert.nc / cert.nc % cert.nc < cert.nc
    --> hp : p / cert.nc / cert.nc / cert.nc < 432
    --> ⊢ boxes (root Numerics.up 1 Numerics.sD (Numerics.raw 2 (p % cert.nc) (p / cert.nc % cert.nc) (p / cert.nc / cert.nc % cert.nc))) (-1) Numerics.tmax (-1) Numerics.tmax (-1) Numerics.tmax 2 2 2 (p / cert.nc / cert.nc / cert.nc) = 0
    rw [← boxes_eq]; exact F.2.2.2.2.2.1 p ‹p < _›) ⟨h2, h3, by simpa [edge]⟩ ⟨h1, h2.trans (h3.trans h4)⟩ ⟨h1.trans h2, h3.trans h4⟩ ⟨h1.trans (h2.trans h3), h4⟩
  --> this : ev3 Numerics.sD Numerics.sD Numerics.sD (Numerics.raw 2 g a b) x y z ≤ 0
  unfold Numerics.raw at this
  --> this : ev3 Numerics.sD Numerics.sD Numerics.sD (fun i j k => if 2 = 2 then Numerics.star g a b i j k + Numerics.star a g b i k j + Numerics.star b g a j k i else Numerics.corner 2 g a i j k + Numerics.corner 2 g b i k j + Numerics.corner 2 a b j k i) x y z ≤ 0
  simp only [if_true] at this
  --> this : ev3 Numerics.sD Numerics.sD Numerics.sD (fun i j k => …) x y z ≤ 0
  rw [ev3_three, star_eq] at this
  --> this : ev3 Numerics.sD Numerics.sD Numerics.sD (cert.Sc g a b) x y z + ev3 Numerics.sD Numerics.sD Numerics.sD (cert.Sc a g b) x z y + ev3 Numerics.sD Numerics.sD Numerics.sD (cert.Sc b g a) y z x ≤ 0
  simpa only [cert.Sc_eq (cert_ok F).T (show cert.G < Numerics.sD from le_max_right 16 (Numerics.jG + 1))] using this

lemma facts_flat (F : Facts) {a b c : ℕ} (ab : a ≤ b) (bc : b ≤ c) (hb : b < Numerics.pieces) (hc : c < Numerics.pieces + 1) {x y z : ℝ} (x0 : 0 < x) (xy : x ≤ y) (yz : y ≤ z) (t : z ≤ x + y)
    (hx : Numerics.knot a ≤ x ∧ x ≤ Numerics.knot (a + 1)) (hy : Numerics.knot b ≤ y ∧ y ≤ Numerics.knot (b + 1)) (hz : Numerics.knot c ≤ z ∧ z ≤ Numerics.knot (c + 1)) :
    first.K a b x y (hav x y z) + cert.K a b x y (hav x y z) + (first.K a c x z (hav x z y) + cert.K a c x z (hav x z y)) + (first.K b c y z (hav y z x) + cert.K b c y z (hav y z x)) ≤ 0 := by
  have LL : Numerics.jL1 ≤ Numerics.jL := F.2.1.2.2.2.2.2.2.2.1
  have f : ∀ p < 432, Numerics.flat a b c p = 0 := fun p hp => by
    --> p : ℕ;  hp : p < 432  ⊢ Numerics.flat a b c p = 0
    obtain ⟨p, hp, rfl, rfl⟩ := unflat hc hp
    --> hp✝ : p < (Numerics.pieces + 1) * 432;  bc : b ≤ p % (Numerics.pieces + 1)
    --> hc : p % (Numerics.pieces + 1) < Numerics.pieces + 1
    --> hz : Numerics.knot (p % (Numerics.pieces + 1)) ≤ z ∧ z ≤ Numerics.knot (p % (Numerics.pieces + 1) + 1)
    --> hp : p / (Numerics.pieces + 1) < 432
    --> ⊢ Numerics.flat a b (p % (Numerics.pieces + 1)) (p / (Numerics.pieces + 1)) = 0
    obtain ⟨p, hp, rfl, rfl⟩ := unflat hb ‹p < _›
    --> hp✝¹ : p < Numerics.pieces * ((Numerics.pieces + 1) * 432);  ab : a ≤ p % Numerics.pieces
    --> hb : p % Numerics.pieces < Numerics.pieces
    --> hy : Numerics.knot (p % Numerics.pieces) ≤ y ∧ y ≤ Numerics.knot (p % Numerics.pieces + 1)
    --> hp✝ : p / Numerics.pieces < (Numerics.pieces + 1) * 432
    --> hc : p / Numerics.pieces % (Numerics.pieces + 1) < Numerics.pieces + 1
    --> hz : Numerics.knot (p / Numerics.pieces % (Numerics.pieces + 1)) ≤ z ∧ z ≤ Numerics.knot (p / Numerics.pieces % (Numerics.pieces + 1) + 1)
    --> hp : p / Numerics.pieces / (Numerics.pieces + 1) < 432
    --> bc : p % Numerics.pieces ≤ p / Numerics.pieces % (Numerics.pieces + 1)
    --> ⊢ Numerics.flat a (p % Numerics.pieces) (p / Numerics.pieces % (Numerics.pieces + 1)) (p / Numerics.pieces / (Numerics.pieces + 1)) = 0
    obtain ⟨p, hp, rfl, rfl⟩ := unflat (ab.trans_lt hb) ‹p < _›
    --> hp✝² : p < Numerics.pieces * (Numerics.pieces * ((Numerics.pieces + 1) * 432))
    --> hx : Numerics.knot (p % Numerics.pieces) ≤ x ∧ x ≤ Numerics.knot (p % Numerics.pieces + 1)
    --> hp✝¹ : p / Numerics.pieces < Numerics.pieces * ((Numerics.pieces + 1) * 432)
    --> hb : p / Numerics.pieces % Numerics.pieces < Numerics.pieces
    --> hy : Numerics.knot (p / Numerics.pieces % Numerics.pieces) ≤ y ∧ y ≤ Numerics.knot (p / Numerics.pieces % Numerics.pieces + 1)
    --> hp✝ : p / Numerics.pieces / Numerics.pieces < (Numerics.pieces + 1) * 432
    --> hc : p / Numerics.pieces / Numerics.pieces % (Numerics.pieces + 1) < Numerics.pieces + 1
    --> hz : Numerics.knot (p / Numerics.pieces / Numerics.pieces % (Numerics.pieces + 1)) ≤ z ∧ z ≤ Numerics.knot (p / Numerics.pieces / Numerics.pieces % (Numerics.pieces + 1) + 1)
    --> hp : p / Numerics.pieces / Numerics.pieces / (Numerics.pieces + 1) < 432
    --> bc : p / Numerics.pieces % Numerics.pieces ≤ p / Numerics.pieces / Numerics.pieces % (Numerics.pieces + 1)
    --> ab : p % Numerics.pieces ≤ p / Numerics.pieces % Numerics.pieces
    --> ⊢ Numerics.flat (p % Numerics.pieces) (p / Numerics.pieces % Numerics.pieces) (p / Numerics.pieces / Numerics.pieces % (Numerics.pieces + 1)) (p / Numerics.pieces / Numerics.pieces / (Numerics.pieces + 1)) = 0
    exact F.2.2.2.2.1 p ‹p < _›
  have cu := fun p hp => (F.2.2.1.2.2.2.2.2.2 p hp).2.2
  --> cu : ∀ p < Numerics.pieces + 1, 0 < Numerics.cuts p ∧ Numerics.cuts p ≤ 6
  simp only [Numerics.flat, ab, bc, and_self, if_true, boxes_eq] at f
  generalize hs : (if b = Numerics.shell ∧ (a = Numerics.shell ∨ c = Numerics.shell) then 1 else 0) = s at f
  --> s : ℕ;  hs : (if b = Numerics.shell ∧ (a = Numerics.shell ∨ c = Numerics.shell) then 1 else 0) = s
  --> f : ∀ p < 432, boxes (root Numerics.up 0 (Numerics.size s) (Numerics.raw s a b c)) (Numerics.knot a) (Numerics.knot (a + 1)) (Numerics.knot b) (Numerics.knot (b + 1)) (Numerics.knot c) (Numerics.knot (c + 1)) (Numerics.cuts a) (Numerics.cuts b) (Numerics.cuts c * (s + 1)) p = 0
  replace hs : s = 1 ∧ (b = Numerics.shell ∧ (a = Numerics.shell ∨ c = Numerics.shell)) ∨ s = 0 ∧ ¬(b = Numerics.shell ∧ (a = Numerics.shell ∨ c = Numerics.shell)) := by split_ifs at hs <;> omega
  have := boxes_sound le_rfl (show 16 ≤ Numerics.size s from le_max_left _ _) (cu a (by omega)) (cu b (by omega)) (by have := cu c hc; rcases hs with ⟨rfl, -⟩ | ⟨rfl, -⟩ <;> omega) f ⟨xy, yz, by simpa [edge]⟩ hx hy hz
  --> this : ev3 (Numerics.size s) (Numerics.size s) (Numerics.size s) (Numerics.raw s a b c) x y z ≤ 0
  unfold Numerics.raw at this
  --> this : ev3 (Numerics.size s) (Numerics.size s) (Numerics.size s) (fun i j k => if s = 2 then Numerics.star a b c i j k + Numerics.star b a c i k j + Numerics.star c a b j k i else Numerics.corner s a b i j k + Numerics.corner s a c i k j + Numerics.corner s b c j k i) x y z ≤ 0
  simp only [show s ≠ 2 by omega, if_false] at this
  --> this : ev3 (Numerics.size s) (Numerics.size s) (Numerics.size s) (fun i j k => …) x y z ≤ 0
  have k : ∀ p q x y z, 0 < x → 0 < y → p ≤ q → (s = 1 ∧ (p = Numerics.shell ∨ q = Numerics.shell) ∨ s = 0 ∧ ¬(p = Numerics.shell ∧ q = Numerics.shell)) →
      ev3 (Numerics.size s) (Numerics.size s) (Numerics.size s) (Numerics.corner s p q) x y z = (x * y * z) ^ Numerics.order s * (first.K p q x y (hav x y z) + cert.K p q x y (hav x y z)) := fun p q x y z x0 y0 pq h => by
    --> x0✝ : 0 < x✝;  xy : x✝ ≤ y✝;  yz : y✝ ≤ z✝;  t : z✝ ≤ x✝ + y✝
    --> hx : Numerics.knot a ≤ x✝ ∧ x✝ ≤ Numerics.knot (a + 1)
    --> hy : Numerics.knot b ≤ y✝ ∧ y✝ ≤ Numerics.knot (b + 1)
    --> hz : Numerics.knot c ≤ z✝ ∧ z✝ ≤ Numerics.knot (c + 1)
    --> this : ev3 (Numerics.size s) (Numerics.size s) (Numerics.size s) … x✝ y✝ z✝ ≤ 0;  p q : ℕ;  y0 : 0 < y
    --> pq : p ≤ q
    --> h : s = 1 ∧ (p = Numerics.shell ∨ q = Numerics.shell) ∨ s = 0 ∧ ¬(p = Numerics.shell ∧ q = Numerics.shell)
    --> ⊢ ev3 (Numerics.size s) (Numerics.size s) (Numerics.size s) (Numerics.corner s p q) x y z = (x * y * z) ^ Numerics.order s * (first.K p q x y (hav x y z) + cert.K p q x y (hav x y z))
    have e : Numerics.corner s p q = Numerics.cornerOf 1 (Numerics.order s) p q := by
      ext i j k
      --> i j k : ℕ  ⊢ Numerics.corner s p q i j k = Numerics.cornerOf 1 (Numerics.order s) p q i j k
      rcases h with ⟨rfl, h⟩ | ⟨rfl, h⟩
      --> h : p = Numerics.shell ∨ q = Numerics.shell
      --> f : ∀ p < 432, boxes (root Numerics.up 0 (Numerics.size 1) (Numerics.raw 1 a b c)) (Numerics.knot a) (Numerics.knot (a + 1)) (Numerics.knot b) (Numerics.knot (b + 1)) (Numerics.knot c) (Numerics.knot (c + 1)) (Numerics.cuts a) (Numerics.cuts b) (Numerics.cuts c * (1 + 1)) p = 0
      --> hs : 1 = 1 ∧ … ∨ 1 = 0 ∧ …
      --> this : ev3 (Numerics.size 1) (Numerics.size 1) (Numerics.size 1) (fun i j k => Numerics.corner 1 a b i j k + Numerics.corner 1 a c i k j + Numerics.corner 1 b c j k i) x✝ y✝ z✝ ≤ 0
      --> ⊢ Numerics.corner 1 p q i j k = Numerics.cornerOf 1 (Numerics.order 1) p q i j k
      · rw [Numerics.corner, if_neg one_ne_zero, if_pos rfl, Numerics.corner1, show min (p + q - Numerics.shell) Numerics.shell = p by omega, show max (p + q - Numerics.shell) Numerics.shell = q by omega]
      --> h : ¬(p = Numerics.shell ∧ q = Numerics.shell)
      --> f : ∀ p < 432, boxes (root Numerics.up 0 (Numerics.size 0) (Numerics.raw 0 a b c)) (Numerics.knot a) (Numerics.knot (a + 1)) (Numerics.knot b) (Numerics.knot (b + 1)) (Numerics.knot c) (Numerics.knot (c + 1)) (Numerics.cuts a) (Numerics.cuts b) (Numerics.cuts c * (0 + 1)) p = 0
      --> hs : 0 = 1 ∧ … ∨ 0 = 0 ∧ …
      --> this : ev3 (Numerics.size 0) (Numerics.size 0) (Numerics.size 0) (fun i j k => Numerics.corner 0 a b i j k + Numerics.corner 0 a c i k j + Numerics.corner 0 b c j k i) x✝ y✝ z✝ ≤ 0
      --> ⊢ Numerics.corner 0 p q i j k = Numerics.cornerOf 1 (Numerics.order 0) p q i j k
      · rw [Numerics.corner, if_pos rfl, Numerics.corner0, if_pos pq]
    rw [e, cornerOf_ev F 1 s p q x0 y0 z (by simp only [Numerics.order]; split_ifs <;> omega) (by simp only [Numerics.order]; split_ifs <;> omega), Nat.cast_one, one_mul]
  have y0 := x0.trans_le xy
  --> y0 : 0 < y
  have z0 := y0.trans_le yz
  --> z0 : 0 < z
  rw [ev3_three, k _ _ _ _ _ x0 y0 ab (by omega), k _ _ _ _ _ x0 z0 (by omega) (by omega), k _ _ _ _ _ y0 z0 bc (by omega)] at this
  --> this : (x * y * z) ^ Numerics.order s * (first.K a b x y (hav x y z) + cert.K a b x y (hav x y z)) + (x * z * y) ^ Numerics.order s * (first.K a c x z (hav x z y) + cert.K a c x z (hav x z y)) + (y * z * x) ^ Numerics.order s * (first.K b c y z (hav y z x) + cert.K b c y z (hav y z x)) ≤ 0
  exact nonpos_of_mul_nonpos_right (le_of_eq_of_le (by ring) this) (show 0 < (x * y * z) ^ Numerics.order s by positivity)

theorem facts_jellium (F : Facts) : JB Numerics.jC := by
  obtain ⟨-, ⟨δ0, x0, d0, d01, far0, N0, L25, LL, b0, A0, m0, m1, hμ1, hμ0, hC, cr⟩, ⟨-, -, sp, t0, t1, t2, kn⟩, ⟨hb, tl, p0, p1, p4, p2, p3⟩, -, -, ⟨bx1, bx2⟩, -⟩ := id F
  --> δ0 : 0 < Numerics.delta;  x0 : 0 < Numerics.jx;  d0 : 0 < Numerics.core0
  --> d01 : Numerics.core0 ≤ Numerics.core;  far0 : 0 ≤ Numerics.far;  N0 : 0 < Numerics.jN
  --> L25 : Numerics.jL < 25;  LL : Numerics.jL1 ≤ Numerics.jL;  b0 : ∀ i < Numerics.jg, 0 < Numerics.jb i
  --> A0 : ∀ s < 3, 0 < Numerics.mass s;  m0 : 0 ≤ Numerics.mu0;  m1 : 0 ≤ Numerics.mu1
  --> hμ1 : 2 * Numerics.mass 2 * Numerics.jx ^ 3 - Numerics.peak 2 - Numerics.k0 ≤ 2 * Numerics.mu1
  --> hμ0 : 2 * Numerics.mass 1 * Numerics.jx ^ 3 - Numerics.peak 1 - Numerics.k01 + 2 * Numerics.mu1 ≤ 2 * Numerics.mu0
  --> hC : Numerics.jx ^ 3 / Numerics.delta ^ 2 + 2 * Numerics.delta - 2 * Numerics.jC * Numerics.jx < (Numerics.mass 0 + Numerics.mass 1 + Numerics.mass 2) * Numerics.jx ^ 3 - (Numerics.peak 0 + Numerics.peak 1 + Numerics.peak 2) - Numerics.k01 - Numerics.k0
  --> cr : Numerics.core < Numerics.reach;  sp : Numerics.shell < Numerics.pieces;  t0 : Numerics.tmax ≤ 0
  --> t1 : (Numerics.inner - Numerics.outer) ^ 2 - Numerics.core ^ 2 ≤ Numerics.tmax * (4 * Numerics.inner * Numerics.outer)
  --> t2 : -Numerics.core ^ 2 ≤ Numerics.tmax * (4 * Numerics.outer * Numerics.outer)
  --> kn : ∀ p < Numerics.pieces + 1, 0 ≤ Numerics.knot p ∧ 2 * Numerics.knot p ≤ Numerics.knot (Numerics.pieces + 1) ∧ 0 < Numerics.cuts p ∧ Numerics.cuts p ≤ 6
  --> hb : ∀ i < Numerics.jg, ∀ j < Numerics.jg, |Numerics.fb i j| ≤ Numerics.fB ∧ Real.pi * (1.01 * Numerics.delta) ^ 2 ≤ Numerics.fb i j
  --> tl : ∀ s < 3, ∑ i ∈ range Numerics.jg, ∑ j ∈ range Numerics.jg, |Numerics.both s i j| * Real.exp ((Real.pi * (1.01 * Numerics.delta) ^ 2 - Numerics.fb i j) * Numerics.far ^ 2) ≤ 2e-2 * Numerics.delta
  --> p0 : ∀ i < 1000, 0 < Numerics.piece 0 Numerics.mu0 Numerics.pieces 0 Numerics.core0 1000 i
  --> p1 : ∀ i < 2 * Numerics.jN, 0 < Numerics.piece 0 0 Numerics.pieces Numerics.core0 Numerics.reach (2 * Numerics.jN) i
  --> p4 : ∀ i < Numerics.jN, 0 < Numerics.piece 1 Numerics.mu1 0 Numerics.core0 Numerics.core Numerics.jN i
  --> p2 : ∀ s < 2, ∀ p < Numerics.pieces, ∀ i < Numerics.jN, 0 < Numerics.piece (s + 1) 0 p (Numerics.knot p) (Numerics.knot (p + 1)) Numerics.jN i
  --> p3 : ∀ s < 3, ∀ i < 3 * Numerics.jN, 0 < Numerics.piece s 0 Numerics.pieces Numerics.reach Numerics.far (3 * Numerics.jN) i
  --> bx1 : ∀ p < 432, Numerics.boxes 3 0 0 0 0 (Numerics.size 3) Numerics.core0 Numerics.reach Numerics.core0 Numerics.reach Numerics.core0 Numerics.reach 4 4 4 p = 0
  --> bx2 : ∀ p < 432, Numerics.boxes 3 0 0 Numerics.pieces 0 (Numerics.size 3) Numerics.core0 Numerics.reach Numerics.core0 Numerics.reach Numerics.reach (2 * Numerics.reach) 4 3 4 p = 0
  have d1 := d0.trans_le d01
  --> d1 : 0 < Numerics.core
  have P0 : 0 < Numerics.pieces := by omega
  simp only [piece_eq] at p0 p1 p2 p3 p4
  --> p0 : ∀ i < 1000, 0 < slack Numerics.delta Numerics.jg (Numerics.both 0) Numerics.fb Numerics.fB (2 * Numerics.jn) (fun k => (if k = 0 then Numerics.mu0 else 0) + (first.k1c Numerics.pieces k + ↑(0 - 1) * cert.k1c Numerics.pieces k)) (mid 0 Numerics.core0 1000 i) ((Numerics.core0 - 0) / (2 * ↑1000))
  --> p1 : ∀ i < 2 * Numerics.jN, 0 < slack Numerics.delta Numerics.jg (Numerics.both 0) Numerics.fb Numerics.fB (2 * Numerics.jn) (fun k => (if k = 0 then 0 else 0) + (first.k1c Numerics.pieces k + ↑(0 - 1) * cert.k1c Numerics.pieces k)) (mid Numerics.core0 Numerics.reach (2 * Numerics.jN) i) ((Numerics.reach - Numerics.core0) / (2 * ↑(2 * Numerics.jN)))
  --> p4 : ∀ i < Numerics.jN, 0 < slack Numerics.delta Numerics.jg (Numerics.both 1) Numerics.fb Numerics.fB (2 * Numerics.jn) (fun k => (if k = 0 then Numerics.mu1 else 0) + (first.k1c 0 k + ↑(1 - 1) * cert.k1c 0 k)) (mid Numerics.core0 Numerics.core Numerics.jN i) ((Numerics.core - Numerics.core0) / (2 * ↑Numerics.jN))
  --> p2 : ∀ s < 2, ∀ p < Numerics.pieces, ∀ i < Numerics.jN, 0 < slack Numerics.delta Numerics.jg (Numerics.both (s + 1)) Numerics.fb Numerics.fB (2 * Numerics.jn) (fun k => (if k = 0 then 0 else 0) + (first.k1c p k + ↑(s + 1 - 1) * cert.k1c p k)) (mid (Numerics.knot p) (Numerics.knot (p + 1)) Numerics.jN i) ((Numerics.knot (p + 1) - Numerics.knot p) / (2 * ↑Numerics.jN))
  --> p3 : ∀ s < 3, ∀ i < 3 * Numerics.jN, 0 < slack Numerics.delta Numerics.jg (Numerics.both s) Numerics.fb Numerics.fB (2 * Numerics.jn) (fun k => (if k = 0 then 0 else 0) + (first.k1c Numerics.pieces k + ↑(s - 1) * cert.k1c Numerics.pieces k)) (mid Numerics.reach Numerics.far (3 * Numerics.jN) i) ((Numerics.far - Numerics.reach) / (2 * ↑(3 * Numerics.jN)))
  have ep : ∀ (a s : ℝ) p r, ev1 (2 * Numerics.jn + 2) (fun k => (if k = 0 then a else 0) + (first.k1c p k + s * cert.k1c p k)) r = a + (first.k1 p r + s * cert.k1 p r) := fun a s p r => by
    --> a s : ℝ;  p : ℕ;  r : ℝ
    --> ⊢ ev1 (2 * Numerics.jn + 2) (fun k => (if k = 0 then a else 0) + (first.k1c p k + s * cert.k1c p k)) r = a + (first.k1 p r + s * cert.k1 p r)
    rw [ev1_add, ev1_add, ev1_smul, ← (cert_ok F).k1c_eq, ← (first_ok F).k1c_eq]; /-> ⊢ ev1 (2 * Numerics.jn + 2) (fun k => if k = 0 then a else 0) r + (ev1 (2 * Numerics.jn + 2) (first.k1c p) r + s * ev1 (2 * Numerics.jn + 2) (cert.k1c p) r) = a + (ev1 (2 * first.n + 2) (first.k1c p) r + s * ev1 (2 * cert.n + 2) (cert.k1c p) r) -/ exact congrArg (· + _) (by simp [ev1])
  have zU : ∀ l q r, ev1 cert.n (cert.U Numerics.pieces l q) r = 0 := by simp [ev1, cert, Numerics.U]
  have zU' : ∀ l q r, ev1 first.n (first.U Numerics.pieces l q) r = 0 := by simp [ev1, first, Numerics.U1]
  have zw : ∀ a r, cert.w Numerics.pieces a r = 0 := fun a r => if_neg sp.ne'
  have nc : first.nc = 0 := rfl
  have zk : ∀ r, cert.k1 Numerics.pieces r = 0 ∧ first.k1 Numerics.pieces r = 0 := by simp [Cert.k1, zU, zU', zw, nc]
  have zK : ∀ p r r' t, cert.K p Numerics.pieces r r' t = 0 ∧ first.K p Numerics.pieces r r' t = 0 := by simp [Cert.K, Cert.H, zU, zU', zw, nc]
  have sU : ∀ p < Numerics.pieces, first.U p = first.U 0 := fun p hp => by ext l q i; /-> p : ℕ;  hp : p < Numerics.pieces;  l q i : ℕ  ⊢ first.U p l q i = first.U 0 l q i -/ simp only [first, Numerics.U1, hp, P0]
  have sk : ∀ p < Numerics.pieces, first.k1 p = first.k1 0 := fun p hp => by ext; /-> p : ℕ;  hp : p < Numerics.pieces;  x✝ : ℝ  ⊢ first.k1 p x✝ = first.k1 0 x✝ -/ simp [Cert.k1, nc, sU p hp]
  have sK : ∀ p < Numerics.pieces, ∀ q, first.K p q = first.K 0 q ∧ first.K q p = first.K q 0 := fun p hp q => by constructor <;> ext <;> simp [Cert.K, Cert.H, nc, sU p hp]
  let f := fun s => gsum Numerics.jg (Numerics.fc s) Numerics.fb
  have eb : ∀ s r, gsum Numerics.jg (Numerics.both s) Numerics.fb r = ∑ t ∈ range (s + 1), f t r := fun s r => ev2_sum _ _ _ _
  have e0 : ∀ s, f s 0 = Numerics.peak s := fun s => by simp [f, gsum, Numerics.peak]
  have hb1 := fun i hi j hj => (hb i hi j hj).1
  --> hb1 : ∀ i < Numerics.jg, ∀ j < Numerics.jg, |Numerics.fb i j| ≤ Numerics.fB
  have q0 := fun (y : Space) y0 h => slack_sound δ0 hb1 (by omega) le_rfl p0 (y := y) y0 (norm_nonneg _) h
  --> q0 : ∀ (y : Space), y ≠ 0 → ‖y‖ ≤ Numerics.core0 → gsum Numerics.jg (Numerics.both 0) Numerics.fb ‖y‖ + ev1 (2 * Numerics.jn + 2) (fun k => (if k = 0 then Numerics.mu0 else 0) + (first.k1c Numerics.pieces k + ↑(0 - 1) * cert.k1c Numerics.pieces k)) ‖y‖ ≤ Yf Numerics.delta y
  have q1 := fun y y0 a b => slack_sound δ0 hb1 (by omega) d0.le p1 (y := y) y0 a b
  --> q1 : ∀ (y : Space), y ≠ 0 → Numerics.core0 ≤ ‖y‖ → ‖y‖ ≤ Numerics.reach → gsum Numerics.jg (Numerics.both 0) Numerics.fb ‖y‖ + ev1 (2 * Numerics.jn + 2) (fun k => (if k = 0 then 0 else 0) + (first.k1c Numerics.pieces k + ↑(0 - 1) * cert.k1c Numerics.pieces k)) ‖y‖ ≤ Yf Numerics.delta y
  have q4 := fun y y0 a b => slack_sound δ0 hb1 N0 d0.le p4 (y := y) y0 a b
  --> q4 : ∀ (y : Space), y ≠ 0 → Numerics.core0 ≤ ‖y‖ → ‖y‖ ≤ Numerics.core → gsum Numerics.jg (Numerics.both 1) Numerics.fb ‖y‖ + ev1 (2 * Numerics.jn + 2) (fun k => (if k = 0 then Numerics.mu1 else 0) + (first.k1c 0 k + ↑(1 - 1) * cert.k1c 0 k)) ‖y‖ ≤ Yf Numerics.delta y
  have q2 := fun s hs p (hp : p < Numerics.pieces) y y0 a b => slack_sound δ0 hb1 N0 (kn p (by omega)).1 (p2 s hs p hp) (y := y) y0 a b
  --> q2 : ∀ s < 2, ∀ p < Numerics.pieces, ∀ (y : Space), y ≠ 0 → Numerics.knot p ≤ ‖y‖ → ‖y‖ ≤ Numerics.knot (p + 1) → gsum Numerics.jg (Numerics.both (s + 1)) Numerics.fb ‖y‖ + ev1 (2 * Numerics.jn + 2) (fun k => (if k = 0 then 0 else 0) + (first.k1c p k + ↑(s + 1 - 1) * cert.k1c p k)) ‖y‖ ≤ Yf Numerics.delta y
  simp only [ep, eb, zk] at q0 q1 q2 q4
  --> q0 : ∀ (y : Space), y ≠ 0 → ‖y‖ ≤ Numerics.core0 → ∑ t ∈ range (0 + 1), f t ‖y‖ + (Numerics.mu0 + (0 + ↑(0 - 1) * 0)) ≤ Yf Numerics.delta y
  --> q1 : ∀ (y : Space), y ≠ 0 → Numerics.core0 ≤ ‖y‖ → ‖y‖ ≤ Numerics.reach → ∑ t ∈ range (0 + 1), f t ‖y‖ + (0 + (0 + ↑(0 - 1) * 0)) ≤ Yf Numerics.delta y
  --> q2 : ∀ s < 2, ∀ p < Numerics.pieces, ∀ (y : Space), y ≠ 0 → Numerics.knot p ≤ ‖y‖ → ‖y‖ ≤ Numerics.knot (p + 1) → ∑ t ∈ range (s + 1 + 1), f t ‖y‖ + (0 + (first.k1 p ‖y‖ + ↑(s + 1 - 1) * cert.k1 p ‖y‖)) ≤ Yf Numerics.delta y
  --> q4 : ∀ (y : Space), y ≠ 0 → Numerics.core0 ≤ ‖y‖ → ‖y‖ ≤ Numerics.core → ∑ t ∈ range (1 + 1), f t ‖y‖ + (Numerics.mu1 + (first.k1 0 ‖y‖ + ↑(1 - 1) * cert.k1 0 ‖y‖)) ≤ Yf Numerics.delta y
  have q3 : ∀ s : ℕ, s < 3 → ∀ y : Space, y ≠ 0 → Numerics.reach ≤ ‖y‖ → ∑ t ∈ range (s + 1), f t ‖y‖ ≤ Yf Numerics.delta y := fun s hs y y0 h => by
    --> s : ℕ;  hs : s < 3;  y : Space;  y0 : y ≠ 0;  h : Numerics.reach ≤ ‖y‖
    --> ⊢ ∑ t ∈ range (s + 1), f t ‖y‖ ≤ Yf Numerics.delta y
    rw [← eb]
    --> ⊢ gsum Numerics.jg (Numerics.both s) Numerics.fb ‖y‖ ≤ Yf Numerics.delta y
    rcases le_total ‖y‖ Numerics.far with l | l
    --> l : ‖y‖ ≤ Numerics.far
    · have := slack_sound δ0 hb1 (by omega) (show 0 ≤ Numerics.reach from (kn _ (Nat.lt_succ_self _)).1) (p3 s hs) y0 h l
      --> this : gsum Numerics.jg (Numerics.both s) Numerics.fb ‖y‖ + ev1 (2 * Numerics.jn + 2) (fun k => (if k = 0 then 0 else 0) + (first.k1c Numerics.pieces k + ↑(s - 1) * cert.k1c Numerics.pieces k)) ‖y‖ ≤ Yf Numerics.delta y
      simp only [ep, zk] at this; /-> this : gsum Numerics.jg (Numerics.both s) Numerics.fb ‖y‖ + (0 + (0 + ↑(s - 1) * 0)) ≤ Yf Numerics.delta y -/ linarith
    --> l : Numerics.far ≤ ‖y‖
    · exact tail_sound δ0 far0 (fun i hi j hj => (hb i hi j hj).2) (tl s hs) y0 l
  obtain ⟨pc, mono, le, lo, hi⟩ := exists_piece Numerics.knot Numerics.pieces
  --> pc : ℝ → ℕ;  mono : Monotone pc;  le : ∀ (r : ℝ), pc r ≤ Numerics.pieces
  --> lo : ∀ r ≥ Numerics.knot 0, Numerics.knot (pc r) ≤ r
  --> hi : ∀ (r : ℝ) (p : ℕ), pc r < p → p ≤ Numerics.pieces → r < Numerics.knot p
  let pa := fun r => if r < Numerics.reach then 0 else Numerics.pieces
  have top : ∀ r ≥ Numerics.core, pc r = Numerics.pieces ∧ pa r = Numerics.pieces ∧ Numerics.reach ≤ r ∨ pc r < Numerics.pieces ∧ pa r = 0 := fun r hr => by
    --> r : ℝ;  hr : r ≥ Numerics.core
    --> ⊢ pc r = Numerics.pieces ∧ pa r = Numerics.pieces ∧ Numerics.reach ≤ r ∨ pc r < Numerics.pieces ∧ pa r = 0
    rcases (le r).eq_or_lt with e | e
    --> e : pc r = Numerics.pieces
    · have : Numerics.reach ≤ r := by have := lo r hr; /-> this : Numerics.knot (pc r) ≤ r -/ rwa [e] at this
      exact .inl ⟨e, if_neg this.not_gt, this⟩
    --> e : pc r < Numerics.pieces
    · exact .inr ⟨e, if_pos (hi r _ e le_rfl)⟩
  replace hi := fun r (h : pc r < Numerics.pieces) => (hi r _ (Nat.lt_succ_self _) h).le
  --> hi : ∀ (r : ℝ), pc r < Numerics.pieces → r ≤ Numerics.knot (pc r).succ
  have La := first.loc (LL.trans_lt L25) (tm := 0) d0 pa (fun r _ (e : pa r = Numerics.pieces + 1) => by simp only [pa] at e; split_ifs at e <;> omega) le_rfl
    (by simp [first, sq_nonneg]) (by simp [sq_nonneg]) (by simp [nc])
  --> La : Local Numerics.core0 (∑ q ∈ range first.M, first.c q ^ 2) (fun r => first.k1 (pa r) r) fun a b c => first.K (pa a) (pa b) a b (hav a b c)
  have Lb := cert.loc L25 d1 pc (fun r hr (e : pc r = Numerics.shell) => by have a := lo r hr; have b := hi r (by omega); rw [e] at a b; exact ⟨a, b⟩) t0 t1 t2 (facts_sphere F)
  --> Lb : Local Numerics.core (∑ q ∈ range cert.M, cert.c q ^ 2) (fun r => cert.k1 (pc r) r) fun a b c => cert.K (pc a) (pc b) a b (hav a b c)
  have q5 : ∀ s < 2, ∀ y ≠ 0, Numerics.core ≤ ‖y‖ → ∑ t ∈ range (s + 1 + 1), f t ‖y‖ + first.k1 (pa ‖y‖) ‖y‖ + s * cert.k1 (pc ‖y‖) ‖y‖ ≤ Yf Numerics.delta y := fun s hs y y0 a => by
    --> s : ℕ;  hs : s < 2;  y : Space;  y0 : y ≠ 0;  a : Numerics.core ≤ ‖y‖
    --> ⊢ ∑ t ∈ range (s + 1 + 1), f t ‖y‖ + first.k1 (pa ‖y‖) ‖y‖ + ↑s * cert.k1 (pc ‖y‖) ‖y‖ ≤ Yf Numerics.delta y
    rcases top _ a with ⟨e, e', l⟩ | ⟨e, e'⟩
    --> e : pc ‖y‖ = Numerics.pieces;  e' : pa ‖y‖ = Numerics.pieces;  l : Numerics.reach ≤ ‖y‖
    · simp only [e, e', zk]; /-> ⊢ ∑ t ∈ range (s + 1 + 1), f t ‖y‖ + 0 + ↑s * 0 ≤ Yf Numerics.delta y -/ linarith [q3 (s + 1) (by omega) y y0 l]
    --> e : pc ‖y‖ < Numerics.pieces;  e' : pa ‖y‖ = 0
    · have := q2 s hs _ e y y0 (lo _ a) (hi _ e)
      --> this : ∑ t ∈ range (s + 1 + 1), f t ‖y‖ + (0 + (first.k1 (pc ‖y‖) ‖y‖ + ↑(s + 1 - 1) * cert.k1 (pc ‖y‖) ‖y‖)) ≤ Yf Numerics.delta y
      rw [sk _ e, Nat.add_sub_cancel] at this; rw [e']; /-> this : ∑ t ∈ range (s + 1 + 1), f t ‖y‖ + (0 + (first.k1 0 ‖y‖ + ↑s * cert.k1 (pc ‖y‖) ‖y‖)) ≤ Yf Numerics.delta y  ⊢ ∑ t ∈ range (s + 1 + 1), f t ‖y‖ + first.k1 0 ‖y‖ + ↑s * cert.k1 (pc ‖y‖) ‖y‖ ≤ Yf Numerics.delta y -/ linarith
  refine jb_stages (f := f) (A := Numerics.mass) δ0 x0 (fun s => low_gauss b0 (Numerics.V s)) A0 La Lb
    ⟨fun a b c => by dsimp only; rw [first.K_symm, hav_symm], fun a b c da ab bc t => ?_⟩ ⟨fun a b c => by dsimp only; rw [first.K_symm, cert.K_symm, hav_symm], fun a b c da ab bc t => ?_⟩ m0 m1
    (fun y y0 h => by simpa using q0 y y0 h) (fun y y0 a => (le_total ‖y‖ Numerics.reach).elim (fun b => by simpa using q1 y y0 a b) fun b => by simpa using q3 0 (by simp) y y0 b)
    (fun y y0 a b => by have := q4 y y0 a b; simp [sum_range_succ] at this; simp only [pa, if_pos (b.trans_lt cr)]; /-> y : Space;  y0 : y ≠ 0;  a : Numerics.core0 ≤ ‖y‖;  b : ‖y‖ ≤ Numerics.core;  this : f 0 ‖y‖ + f 1 ‖y‖ + (Numerics.mu1 + first.k1 0 ‖y‖) ≤ Yf Numerics.delta y  ⊢ f 0 ‖y‖ + f 1 ‖y‖ + first.k1 0 ‖y‖ + Numerics.mu1 ≤ Yf Numerics.delta y -/ linarith)
    (fun y y0 a => by simpa [sum_range_succ] using q5 0 (by simp) y y0 a) (fun y y0 a => by simpa [sum_range_succ] using q5 1 (by simp) y y0 a)
    (by rw [e0]; exact hμ1) (by rw [e0]; exact hμ0) (by simp only [e0]; /-> ⊢ Numerics.jx ^ 3 / Numerics.delta ^ 2 + 2 * Numerics.delta - 2 * Numerics.jC * Numerics.jx < (Numerics.mass 0 + Numerics.mass 1 + Numerics.mass 2) * Numerics.jx ^ 3 - (Numerics.peak 0 + Numerics.peak 1 + Numerics.peak 2) - ∑ q ∈ range first.M, first.c q ^ 2 - ∑ q ∈ range cert.M, cert.c q ^ 2 -/ exact hC)
  --> a b c : ℝ;  da : Numerics.core0 ≤ a;  ab : a ≤ b;  bc : b ≤ c;  t : c ≤ a + b
  --> ⊢ (fun a b c => first.K (pa a) (pa b) a b (hav a b c)) a b c + (fun a b c => first.K (pa a) (pa b) a b (hav a b c)) a c b + (fun a b c => first.K (pa a) (pa b) a b (hav a b c)) b c a ≤ 0
  · by_cases hb : b < Numerics.reach; swap
    --> hb : ¬b < Numerics.reach
    · simp [pa, hb, show ¬c < Numerics.reach from fun h => hb (bc.trans_lt h), zK]
    --> hb : b < Numerics.reach
    have a0 := d0.trans_le da
    --> a0 : 0 < a
    have b0 := a0.trans_le ab
    --> b0 : 0 < b
    have c0 := b0.trans_le bc
    --> c0 : 0 < c
    rw [boxes_eq] at bx1 bx2
    --> bx1 : ∀ p < 432, boxes (root Numerics.up 0 (Numerics.size 3) (Numerics.raw 3 0 0 0)) Numerics.core0 Numerics.reach Numerics.core0 Numerics.reach Numerics.core0 Numerics.reach 4 4 4 p = 0
    --> bx2 : ∀ p < 432, boxes (root Numerics.up 0 (Numerics.size 3) (Numerics.raw 3 0 0 Numerics.pieces)) Numerics.core0 Numerics.reach Numerics.core0 Numerics.reach Numerics.reach (2 * Numerics.reach) 4 3 4 p = 0
    have D : Dom 0 a b c := ⟨ab, bc, by simpa [edge]⟩
    have : ev3 (Numerics.size 3) (Numerics.size 3) (Numerics.size 3) (Numerics.raw 3 0 0 (pa c)) a b c ≤ 0 := by
      simp only [pa]; split_ifs with hc
      --> hc : c < Numerics.reach
      --> ⊢ ev3 (Numerics.size 3) (Numerics.size 3) (Numerics.size 3) (Numerics.raw 3 0 0 0) a b c ≤ 0
      · refine boxes_sound le_rfl (le_max_left _ _) (by simp) (by simp) (by simp) bx1 D ?_ ?_ ?_ <;> constructor <;> linarith
      --> hc : ¬c < Numerics.reach
      --> ⊢ ev3 (Numerics.size 3) (Numerics.size 3) (Numerics.size 3) (Numerics.raw 3 0 0 Numerics.pieces) a b c ≤ 0
      · refine boxes_sound le_rfl (le_max_left _ _) (by simp) (by simp) (by simp) bx2 D ?_ ?_ ?_ <;> constructor <;> linarith
    rw [show Numerics.raw 3 0 0 (pa c) = fun i j k => Numerics.cornerOf 0 (Numerics.order 3) 0 0 i j k + Numerics.cornerOf 0 (Numerics.order 3) 0 (pa c) i k j + Numerics.cornerOf 0 (Numerics.order 3) 0 (pa c) j k i from rfl, ev3_three,
      cornerOf_ev F _ 3 _ _ a0 b0 _ le_rfl (.inl rfl), cornerOf_ev F _ 3 _ _ a0 c0 _ le_rfl (.inl rfl), cornerOf_ev F _ 3 _ _ b0 c0 _ le_rfl (.inl rfl)] at this
    --> this : (a * b * c) ^ Numerics.order 3 * (first.K 0 0 a b (hav a b c) + ↑0 * cert.K 0 0 a b (hav a b c)) + (a * c * b) ^ Numerics.order 3 * (first.K 0 (pa c) a c (hav a c b) + ↑0 * cert.K 0 (pa c) a c (hav a c b)) + (b * c * a) ^ Numerics.order 3 * (first.K 0 (pa c) b c (hav b c a) + ↑0 * cert.K 0 (pa c) b c (hav b c a)) ≤ 0
    simp only [show pa a = 0 from if_pos (ab.trans_lt hb), show pa b = 0 from if_pos hb]
    --> ⊢ first.K 0 0 a b (hav a b c) + first.K 0 (pa c) a c (hav a c b) + first.K 0 (pa c) b c (hav b c a) ≤ 0
    exact nonpos_of_mul_nonpos_right (le_of_eq_of_le (by push_cast; ring) this) (show 0 < (a * b * c) ^ Numerics.order 3 by positivity)
  --> a b c : ℝ;  da : Numerics.core ≤ a;  ab : a ≤ b;  bc : b ≤ c;  t : c ≤ a + b
  --> ⊢ (fun a b c => first.K (pa a) (pa b) a b (hav a b c) + cert.K (pc a) (pc b) a b (hav a b c)) a b c + (fun a b c => first.K (pa a) (pa b) a b (hav a b c) + cert.K (pc a) (pc b) a b (hav a b c)) a c b + (fun a b c => first.K (pa a) (pa b) a b (hav a b c) + cert.K (pc a) (pc b) a b (hav a b c)) b c a ≤ 0
  · have db := da.trans ab
    --> db : Numerics.core ≤ b
    have dc := db.trans bc
    --> dc : Numerics.core ≤ c
    have ta := top a da; have tb := top b db; have tc := top c dc
    --> ta : pc a = Numerics.pieces ∧ pa a = Numerics.pieces ∧ Numerics.reach ≤ a ∨ pc a < Numerics.pieces ∧ pa a = 0
    --> tb : pc b = Numerics.pieces ∧ pa b = Numerics.pieces ∧ Numerics.reach ≤ b ∨ pc b < Numerics.pieces ∧ pa b = 0
    --> tc : pc c = Numerics.pieces ∧ pa c = Numerics.pieces ∧ Numerics.reach ≤ c ∨ pc c < Numerics.pieces ∧ pa c = 0
    have mab := mono ab; have mbc := mono bc
    --> mab : pc a ≤ pc b;  mbc : pc b ≤ pc c
    rcases tb with ⟨e, e', -⟩ | ⟨e, e'⟩
    --> e : pc b = Numerics.pieces;  e' : pa b = Numerics.pieces
    · obtain ⟨k, k', -⟩ := tc.resolve_right (by omega)
      --> k : pc c = Numerics.pieces;  k' : pa c = Numerics.pieces
      simp [e, e', k, k', zK]
    --> e : pc b < Numerics.pieces;  e' : pa b = 0
    obtain ⟨ea, ea'⟩ := ta.resolve_left fun h => by omega
    --> ea : pc a < Numerics.pieces;  ea' : pa a = 0
    have := facts_flat F mab mbc e (Nat.lt_succ_of_le (le c)) (d1.trans_le da) ab bc t ⟨lo _ da, hi _ ea⟩ ⟨lo _ db, hi _ e⟩ ⟨lo _ dc, by
      --> ⊢ c ≤ Numerics.knot (pc c + 1)
      rcases (le c).eq_or_lt with ec | ec
      --> ec : pc c = Numerics.pieces
      · rw [ec]; /-> ⊢ c ≤ Numerics.knot (Numerics.pieces + 1) -/ linarith [hi _ ea, hi _ e, (kn (pc a + 1) (by omega)).2.1, (kn (pc b + 1) (by omega)).2.1]
      --> ec : pc c < Numerics.pieces
      · exact hi _ ec⟩
    --> this : first.K (pc a) (pc b) a b (hav a b c) + cert.K (pc a) (pc b) a b (hav a b c) + (first.K (pc a) (pc c) a c (hav a c b) + cert.K (pc a) (pc c) a c (hav a c b)) + (first.K (pc b) (pc c) b c (hav b c a) + cert.K (pc b) (pc c) b c (hav b c a)) ≤ 0
    have k : first.K 0 (pc c) = first.K 0 (pa c) := by rcases tc with ⟨k, k', -⟩ | ⟨k, k'⟩; /-> k : pc c = Numerics.pieces;  k' : pa c = Numerics.pieces -/ exacts [by rw [k, k'], by rw [k', (sK _ k _).2]]
    simpa only [(sK _ ea _).1, (sK _ e _).1, (sK _ e _).2, k, ea', e'] using this

end BH
end

theorem main : Facts → Claim (-0.0952428002) ∧ ¬Claim (-0.0950170867) := by
  intro F
  --> F : Facts
  obtain ⟨⟨C0, G0, lo⟩, ⟨he, M0, y0, hy, m0, up⟩, -⟩ := F.2.2.2.2.2.2.2
  --> C0 : 0 < Numerics.jC;  G0 : 0 < Numerics.gG
  --> lo : -952428002e-10 < -1 ^ 3 * (Numerics.jC * Numerics.gG) ^ 2 / 2
  --> he : ∀ k < Numerics.tm, 0 < Numerics.te k;  M0 : 0 < Numerics.tM;  y0 : 0 < Numerics.ty
  --> hy : 2 * Numerics.tM * Numerics.ty ^ 3 < 1;  m0 : Numerics.madelung < 0
  --> up : (1 * (Numerics.tT / Numerics.tM) + 1 ^ 2 * (Numerics.madelung * Numerics.ty * (Numerics.tP / Numerics.tM))) / 2 < -950170867e-10
  refine ⟨BH.lower (BH.facts_jellium F) (BH.facts_gn F) C0 G0 (by unfold Z; push_cast; /-> ⊢ -952428002e-10 < -1 ^ 3 * (Numerics.jC * Numerics.gG) ^ 2 / 2 -/ linarith),
    BH.trial (c := Numerics.tc) (M := Numerics.tM) (P := Numerics.tP) (T := Numerics.tT) he rfl rfl rfl M0 y0 hy m0 ?_ (by norm_num)⟩
  --> ⊢ ↑Z * (Numerics.tT / Numerics.tM) + ↑Z ^ 2 * (BH.madUp * Numerics.ty * (Numerics.tP / Numerics.tM)) < 2 * -950170867e-10
  rw [show BH.madUp = Numerics.madelung from rfl]
  --> ⊢ ↑Z * (Numerics.tT / Numerics.tM) + ↑Z ^ 2 * (Numerics.madelung * Numerics.ty * (Numerics.tP / Numerics.tM)) < 2 * -950170867e-10
  unfold Z; push_cast; /-> ⊢ 1 * (Numerics.tT / Numerics.tM) + 1 ^ 2 * … < 2 * -950170867e-10 -/ linarith
```
